# Cost of the random three-index assignment problem with capped costs: bounds proved in Lean

## Problem

There are n workers, n jobs and n machines. Each triple of a worker, a job and a machine costs min(n²U, 20), where the U are independent and uniform on [0,1]. An assignment is a set of n triples that uses each worker, each job and each machine once (the axial assignment problem). The number is the limit superior, as n goes to infinity, of the expected least cost of an assignment, divided by n.

## Result

The exact value is between 2.9132419 and 2.91407968. The gap is 0.029% of its size.

## The claim in Lean 4

```lean
import Mathlib

namespace Problem

noncomputable section

abbrev Draws (n : ℕ) := Fin n × Fin n × Fin n → unitInterval

def least {n : ℕ} (U : Draws n) : ℝ :=
  ⨅ job : Equiv.Perm (Fin n), ⨅ machine : Equiv.Perm (Fin n),
    ∑ i, min ((n : ℝ) ^ 2 * (U (i, job i, machine i) : ℝ)) 20

def meanLeast (n : ℕ) : ℝ := ∫ U : Draws n, least U

end

end Problem

noncomputable def value : ℝ :=
  Filter.limsup (fun n : ℕ => Problem.meanLeast n / (n : ℝ)) Filter.atTop

def Lower (b : ℝ) : Prop := b ≤ value

def Upper (b : ℝ) : Prop := value ≤ b
```

## Numerical facts for the lower bound

These assertions were checked in ball arithmetic. The proof assumes them, as the proposition `Facts` about exact real numbers, with their definitions in the namespace `Numerics`. A body of `...` stands for an array in the certificate.

```python
def gz(U:Nat,m:Nat,i:Nat) -> Real:
    return exp(U*(1+cos(pi*i/(5*U*m)))/2)
@table(518)
def sn(k:Nat) -> Real:
    return exp(0.14*k-68)
@table(12000)
def lz(k:Nat) -> Real:
    return exp(12.52069/2560*k)
def ex(s:Real,z:Real) -> Real:
    return exp(-(s*z))
def wn(k:Nat) -> Real:
    return 0.14*sn(k)
def qs(z:Real) -> Real:
    return sum(wn(k)*ex(sn(k),z) for k in range(518))
assert sum(abs(wn(k)) for k in range(518))<=100 and qs(1e30)<=2e-29 and all(abs(qs(gz(70,35,i))-1/gz(70,35,i))<=0.72*2e-29 for i in range(5*70*35+1))

def td(c:Nat,i:Nat) -> Real: ...
def ty(s:Nat,c:Nat) -> Real: ...
def tm(s:Nat) -> Real: ...
def pn() -> Nat: ...
def py(i:Nat,c:Nat) -> Real: ...
def pq(i:Nat) -> Real: ...
pm=sum(abs(pq(i)) for i in range(pn()))
@table(pn())
def pp(i:Nat) -> Real:
    return abs(pq(i)/pm)
@table(2586,2,48)
def et(i:Nat,c:Nat,s:Nat) -> Real:
    return ex(1e-18*abs(ty(s,c)),gz(47,11,i))
@table(2586,2,pn())
def ep(i:Nat,c:Nat,s:Nat) -> Real:
    return ex(1e-18*abs(py(s,c)),gz(47,11,i))
@table(2586)
def eh(i:Nat) -> Real:
    return ex(5e-19,gz(47,11,i))
def df(i:Nat,j:Nat) -> Real:
    return (exp(sum(abs(tm(s))*(et(i,0,s)*et(j,1,s)-1) for s in range(48)))-sum(pp(s)*(ep(i,0,s)*ep(j,1,s)) for s in range(pn())))*(eh(i)*eh(j))
assert 0<pm and sum(abs(tm(s)) for s in range(48))<=25 and all(abs(df(i,j))<=0.72*35e-11 for j in range(2586) for i in range(2586)) and sum(abs(tm(s))*(abs(ty(s,0))+abs(ty(s,1))) for s in range(48))+sum(pp(s)*(abs(py(s,0))+abs(py(s,1))) for s in range(pn()))<=1e4
@table(2,77)
def ta(c:Nat,k:Nat) -> Real:
    return sum(abs(td(c,i)) if k<=i else 0 for i in range(76))
def cd(y:Real,z:Real,k:Nat) -> Real:
    return 0 if k==0 else ex(ta(0,k-1),y)*ex(ta(1,k-1),z)
def qq(y:Real,z:Real,k:Nat) -> Real:
    return cd(y,z,k+1)-cd(y,z,k)
@table(77)
def xe(k:Nat) -> Real:
    return exp(12.351*(k/76))
@table(2737)
def xl(t:Nat) -> Real:
    return exp(12.351*(t/2736))
def Z(y:Real,z:Real) -> Real:
    return sum(qq(y,z,k)*xe(k) for k in range(77))
@table(pn())
def z1(a:Nat) -> Real:
    return Z(abs(py(a,0)),abs(py(a,1)))
@table(pn(),77)
def c1(a:Nat,k:Nat) -> Real:
    return qq(abs(py(a,0)),abs(py(a,1)),k)
@table(pn(),pn(),77)
def c2(a:Nat,b:Nat,n:Nat) -> Real:
    return sum(c1(a,i)*c1(b,n-i) for i in range(n+1))
def c3(a:Nat,b:Nat,c:Nat,n:Nat) -> Real:
    return sum(c1(a,i)*c2(b,c,n-i) for i in range(n+1))
def fe(a:Nat,b:Nat,c:Nat) -> Real:
 @table(77)
 def u(n:Nat) -> Real:
     return c3(a,b,c,n)
 @table(77)
 def v(n:Nat) -> Real:
     return u(n)*xe(n)
 @table(77)
 def cA(k:Nat) -> Real:
     return sum(u(n) for n in range(k+1))
 @table(77)
 def cB(k:Nat) -> Real:
     return z1(a)*z1(b)*z1(c)-sum(v(n) for n in range(k+1))
 def f(t:Nat) -> Real:
     return cA(t//36)*xl(t)+cB(t//36)
 return log(prod(f(t) for t in range(2736)))+(0.5+5e-13)*(log(f(2736))-log(f(0)))
def mu(a:Nat,b:Nat,c:Nat) -> Nat:
    return (1 if a==c else 3 if a==b or b==c else 6) if a<=b and b<=c else 0
def fx(a:Nat,b:Nat,c:Nat) -> Real:
    return 101600 if pp(a)*pp(b)*pp(c)<1e-15 else fe(a,b,c)
@table(pn(),pn())
def fs(a:Nat,b:Nat) -> Real:
    return sum(pp(c)*(0 if mu(a,b,c)==0 else mu(a,b,c)*fx(a,b,c)) for c in range(pn()))
def V(y:Real,z:Real) -> Real:
    return sum(pp(a)*log(Z(abs(py(a,0))+y,abs(py(a,1))+z)) for a in range(pn()))
assert sum((xe(k+1)-xe(k))*(1/cd(0.5,0.5,k+1)-1) for k in range(76))<=0.9
assert 2.9132419<=show(20-20/12.351*(3*V(0,0)-3*sum(abs(tm(s))*(V(abs(ty(s,0)),abs(ty(s,1)))-V(0,0)-16e-9) for s in range(48))+20*(1+1e-12)**2*(sum(pp(a)*sum(pp(b)*fs(a,b) for b in range(pn())) for a in range(pn()))/2736-3*V(0,0)+50e-9)+1e-7))
```

The certificate's arrays, by value or by size: td: 2 × 76; ty: 48 × 2; tm: 48; pn = 230; py: 230 × 2; pq: 230.

The calls to `show` printed:

```text
[2.913241934704485255815516 +/- 1.39e-25]
```

## Proof for the lower bound

Comments that start with `-->` or `/->` are Lean's own output: what is new in the first goal and its hypotheses before the next tactic, apart from very long entries. In them, … is a subterm that hasn't changed since that goal or hypothesis was last shown.

```lean
section -- A.Tame

set_option autoImplicit false
noncomputable section
namespace A
open Finset Filter Topology
open scoped NNReal
open Real (exp log)
class Sp (X:Type) [TopologicalSpace X] : Type extends T2Space X where
  sz : X→ℝ
  two : ∀x,2≤ sz x
  cont : Continuous sz
  cpt : ∀R,∃K,IsCompact K∧∀x,sz x≤ R→ x∈K
export Sp (sz)
variable {X Y Z ι:Type} [TopologicalSpace X] [Sp X] [TopologicalSpace Y] [Sp Y] [TopologicalSpace Z] [Sp Z]
lemma sz1 (x:X) : 1≤ sz x := by linarith [Sp.two x]
lemma sz0 (x:X) : 0<sz x := by linarith [Sp.two x]
instance : Sp ℝ := ⟨(2+|·|),by simp,by fun_prop,fun R=>⟨_,isCompact_Icc (a:=-R) (b:=R),fun x h=>abs_le.1 (by linarith)⟩⟩
instance : Sp ℝ≥0 := ⟨(2+·),by simp,by fun_prop,fun R=>⟨_,isCompact_Icc (a:=0) (b:=R.toNNReal),fun x h=>⟨by simp,NNReal.le_toNNReal_of_coe_le (by linarith)⟩⟩⟩
instance : Sp ℕ := ⟨(2+·),by simp,by fun_prop,fun R=>⟨_,(Set.finite_Iic ⌊R⌋₊).isCompact,fun x h=>Nat.le_floor (by linarith)⟩⟩
instance {n} : Sp (Fin n) := ⟨fun _=>2,by simp,by fun_prop,fun _=>⟨_,isCompact_univ,by simp⟩⟩
instance : TopologicalSpace (Multiset ι) := ⊥
instance : DiscreteTopology (Multiset ι) := ⟨rfl⟩
instance [Finite ι] : Sp (Multiset ι) := ⟨(2+·.card),by simp,by fun_prop,fun R=>⟨_,((List.finite_length_le ι ⌊R⌋₊).image Multiset.ofList).isCompact,
  fun x h=>⟨x.toList,Nat.le_floor (by simp;linarith),by simp⟩⟩⟩
instance : Sp (X×Y) := ⟨fun p=>sz p.1*sz p.2,fun p=>by nlinarith [Sp.two p.1,Sp.two p.2],Sp.cont.fst'.mul Sp.cont.snd',fun R=>by
  --> ⊢ ∃ K, IsCompact K ∧ ∀ (x : X × Y), sz x.1 * sz x.2 ≤ R → x ∈ K
  obtain ⟨K,a,b⟩:=Sp.cpt (X:=X) R;obtain ⟨L,c,d⟩:=Sp.cpt (X:=Y) R
  --> K : Set X;  a : IsCompact K;  b : ∀ (x : X), sz x ≤ R → x ∈ K;  L : Set Y;  c : IsCompact L
  --> d : ∀ (x : Y), sz x ≤ R → x ∈ L
  refine ⟨_,a.prod c,fun p h=>⟨b _ ?_,d _ ?_⟩⟩<;>nlinarith [sz1 p.1,sz1 p.2]⟩
instance [Fintype ι] : Sp (ι→ X) := ⟨fun p=>2+∑i,sz (p i),fun p=>by simp [sum_nonneg,(sz0 _).le],by have:=Sp.cont (X:=X);fun_prop,fun R=>by
  --> ⊢ ∃ K, IsCompact K ∧ ∀ (x : ι → X), 2 + ∑ i, sz (x i) ≤ R → x ∈ K
  obtain ⟨K,a,b⟩:=Sp.cpt (X:=X) R
  --> K : Set X;  a : IsCompact K;  b : ∀ (x : X), sz x ≤ R → x ∈ K
  exact ⟨_,isCompact_univ_pi fun _=>a,fun p h i _=>b _ (by linarith [single_le_sum (fun i _=>(sz0 (p i)).le) (mem_univ i)])⟩⟩
class Mn (X:Type) [TopologicalSpace X] [Sp X] [AddCommMonoid X] : Prop where
  cont : ContinuousAdd X
  sub : ∀x y:X,sz (x+y)≤ sz x*sz y
instance : Mn ℝ := ⟨inferInstance,fun x y=>by simp [sz];/-> ⊢ 2 + |x + y| ≤ (2 + |x|) * (2 + |y|) -/ nlinarith [abs_add_le x y,abs_nonneg x,abs_nonneg y]⟩
instance : Mn ℝ≥0 := ⟨inferInstance,fun x y=>by simp [sz];/-> ⊢ 2 + (↑x + ↑y) ≤ (2 + ↑x) * (2 + ↑y) -/ nlinarith [x.coe_nonneg,y.coe_nonneg]⟩
instance : Mn ℕ := ⟨inferInstance,fun x y=>by simp [sz];norm_cast;/-> ⊢ 2 + (x + y) ≤ (2 + x) * (2 + y) -/ nlinarith⟩
instance [Finite ι] : Mn (Multiset ι) := ⟨inferInstance,fun x y=>by simp [sz];norm_cast;/-> ⊢ 2 + (x.card + y.card) ≤ (2 + x.card) * (2 + y.card) -/ nlinarith⟩
instance [AddCommMonoid X] [Mn X] [AddCommMonoid Y] [Mn Y] : Mn (X×Y) := ⟨by have:=Mn.cont (X:=X);have:=Mn.cont (X:=Y);infer_instance,fun x y=>
  (mul_le_mul (Mn.sub x.1 y.1) (Mn.sub x.2 y.2) (sz0 _).le (mul_pos (sz0 _) (sz0 _)).le).trans_eq (mul_mul_mul_comm ..)⟩
instance [Fintype ι] [AddCommMonoid X] [Mn X] : Mn (ι→ X) := ⟨by have:=Mn.cont (X:=X);infer_instance,fun x y=>by
  --> ⊢ sz (x + y) ≤ sz x * sz y
  have:∑i,sz (x i+y i)≤(∑i,sz (x i))*∑i,sz (y i) := by
    rw [sum_mul];/-> ⊢ ∑ i, sz (x i + y i) ≤ ∑ i, sz (x i) * ∑ i, sz (y i) -/ exact sum_le_sum fun i h=>(Mn.sub ..).trans (mul_le_mul_of_nonneg_left (single_le_sum (fun i _=>(sz0 (y i)).le) h) (sz0 _).le)
  have a:=Sp.two x;have b:=Sp.two y;simp [sz] at *;/-> a : 0 ≤ ∑ i, sz (x i);  b : 0 ≤ ∑ i, sz (y i)  ⊢ 2 + ∑ x_1, sz (x x_1 + y x_1) ≤ (2 + ∑ i, sz (x i)) * (2 + ∑ i, sz (y i)) -/ linarith⟩

@[fun_prop] structure Tame (f:X→ Y) : Prop where
  c : Continuous f
  b : ∃k:ℕ,∀x,sz (f x)≤ sz x^k
namespace Tame
lemma of {f:X→ Y} (c:Continuous f) (C:ℝ) (k:ℕ) (h:∀x,sz (f x)≤ C*sz x^k) : Tame f := by
  obtain ⟨n,hn⟩:=pow_unbounded_of_one_lt C one_lt_two
  --> n : ℕ;  hn : C < 2 ^ n
  refine ⟨c,n+k,fun x=>?_⟩;have:=sz0 x;grw [h,hn,pow_add];gcongr;/-> x : X;  this : 0 < sz x  ⊢ 2 ≤ sz x -/ exact Sp.two x
lemma of1 {f:X→ Y} (c:Continuous f) (h:∀x,sz (f x)≤ sz x) : Tame f := ⟨c,1,by simpa⟩
@[fun_prop] lemma id : Tame fun x:X=>x := of1 continuous_id (by simp)
@[fun_prop] lemma const (y:Y) : Tame fun _:X=>y := of continuous_const (sz y) 0 (by simp)
@[fun_prop] lemma comp {g:Y→ Z} {f:X→ Y} (a:Tame g) (b:Tame f) : Tame fun x=>g (f x) := by
  obtain ⟨k,h⟩:=a.b;obtain ⟨l,i⟩:=b.b
  --> k : ℕ;  h : ∀ (x : Y), sz (g x) ≤ sz x ^ k;  l : ℕ;  i : ∀ (x : X), sz (f x) ≤ sz x ^ l
  exact ⟨a.c.comp b.c,l*k,fun x=>by have:=sz0 (f x);/-> x : X;  this : 0 < sz (f x)  ⊢ sz (g (f x)) ≤ sz x ^ (l * k) -/ grw [h,i,pow_mul]⟩
@[fun_prop] lemma pair {f:X→ Y} {g:X→ Z} (a:Tame f) (b:Tame g) : Tame fun x=>(f x,g x) := by
  obtain ⟨k,h⟩:=a.b;obtain ⟨l,i⟩:=b.b
  --> k : ℕ;  h : ∀ (x : X), sz (f x) ≤ sz x ^ k;  l : ℕ;  i : ∀ (x : X), sz (g x) ≤ sz x ^ l
  exact ⟨a.c.prodMk b.c,k+l,fun x=>pow_add (sz x) k l▸mul_le_mul (h x) (i x) (sz0 _).le (pow_pos (sz0 x) _).le⟩
@[fun_prop] lemma fst {f:X→ Y×Z} (a:Tame f) : Tame fun x=>(f x).1 := (of1 continuous_fst fun _=>le_mul_of_one_le_right (sz0 _).le (sz1 _)).comp a
@[fun_prop] lemma snd {f:X→ Y×Z} (a:Tame f) : Tame fun x=>(f x).2 := (of1 continuous_snd fun _=>le_mul_of_one_le_left (sz0 _).le (sz1 _)).comp a
@[fun_prop] lemma app [Fintype ι] (i:ι) : Tame fun x:ι→ X=>x i := of1 (continuous_apply i) fun p=>le_add_of_nonneg_of_le zero_le_two (single_le_sum (fun i _=>(sz0 (p i)).le) (mem_univ i))
@[fun_prop] lemma add [AddCommMonoid Y] [Mn Y] {f g:X→ Y} (a:Tame f) (b:Tame g) : Tame fun x=>f x+g x :=
  (of1 (Mn.cont (X:=Y)).1 fun _=>Mn.sub ..).comp (a.pair b)
@[fun_prop] lemma sum [AddCommMonoid Y] [Mn Y] {f:X→ι→ Y} (s:Finset ι) (a:∀i,Tame fun x=>f x i) : Tame fun x=>∑i∈s,f x i := by
  induction s using Finset.cons_induction<;>simp only [sum_empty,sum_cons]<;>fun_prop
@[fun_prop] lemma size {f:X→ Y} (a:Tame f) : Tame fun x=>sz (f x) := (of Sp.cont 2 1 fun x:Y=>by simp [sz,abs_of_pos (sz0 x)];linarith [Sp.two x]).comp a
lemma le {f:X→ℝ} (a:Tame f) : ∃k:ℕ,∀x,|f x|≤ sz x^k := a.b.imp fun k h x=>le_trans (by simp [sz]) (h x)
lemma of_le {f:X→ Y} (c:Continuous f) (g:X→ℝ) (a:Tame g) (h:∀x,sz (f x)≤ g x) : Tame f := ⟨c,a.le.imp fun _ i x=>(h x).trans (le_of_abs_le (i x))⟩
@[fun_prop] lemma pi [Fintype ι] {f:X→ι→ Y} (a:∀i,Tame fun x=>f x i) : Tame fun x i=>f x i :=
  of_le (continuous_pi fun i=>(a i).c) (fun x=>2+∑i,sz (f x i)) (by fun_prop) fun _=>le_rfl
variable {f g:X→ℝ}
@[fun_prop] lemma mul (a:Tame f) (b:Tame g) : Tame fun x=>f x*g x :=
  (of1 continuous_mul fun p:ℝ×ℝ=>by simp [sz];nlinarith [abs_nonneg p.1,abs_nonneg p.2]).comp (a.pair b)
@[fun_prop] lemma neg (a:Tame f) : Tame fun x=> -f x := by simpa using a.mul (const (-1))
@[fun_prop] lemma sub (a:Tame f) (b:Tame g) : Tame fun x=>f x-g x := a.add b.neg
@[fun_prop] lemma divc (c:ℝ) (a:Tame f) : Tame fun x=>f x/c := a.mul (const _)
@[fun_prop] lemma pow (n:ℕ) (a:Tame f) : Tame fun x=>f x^n := by induction n<;>simp only [pow_zero,pow_succ]<;>fun_prop
@[fun_prop] lemma abs (a:Tame f) : Tame fun x=>|f x| := ⟨a.c.abs,by simpa [sz] using a.b⟩
lemma of_abs (c:Continuous f) (a:Tame g) (h:∀x,|f x|≤ g x) : Tame f := of_le c (2+g ·) (by fun_prop) (by simpa [sz])
@[fun_prop] lemma max (a:Tame f) (b:Tame g) : Tame fun x=>max (f x) (g x) := of_abs (a.c.max b.c) (a.abs.add b.abs) (by grind)
@[fun_prop] lemma min (a:Tame f) (b:Tame g) : Tame fun x=>min (f x) (g x) := of_abs (a.c.min b.c) (a.abs.add b.abs) (by grind)
@[fun_prop] lemma coe {f:X→ℝ≥0} (a:Tame f) : Tame fun x=>(f x:ℝ) := ⟨NNReal.continuous_coe.comp a.c,by simpa [sz] using a.b⟩
lemma nn {f:X→ℝ≥0} (a:Tame fun x=>(f x:ℝ)) : Tame f := ⟨continuous_induced_rng.2 a.c,by simpa [sz] using a.b⟩
@[fun_prop] lemma toNN (a:Tame f) : Tame fun x=>(f x).toNNReal := (a.max (const 0)).nn
@[fun_prop] lemma nmul {f g:X→ℝ≥0} (a:Tame f) (b:Tame g) : Tame fun x=>f x*g x := (a.coe.mul b.coe).nn
@[fun_prop] lemma nmin {f g:X→ℝ≥0} (a:Tame f) (b:Tame g) : Tame fun x=>Min.min (f x) (g x) := (a.coe.min b.coe).nn
@[fun_prop] lemma cast {f:X→ℕ} (a:Tame f) : Tame fun x=>(f x:ℝ) := ⟨continuous_of_discreteTopology.comp a.c,by simpa [sz] using a.b⟩
@[fun_prop] lemma card [Finite ι] {f:X→ Multiset ι} (a:Tame f) : Tame fun x=>(f x).card := ⟨continuous_of_discreteTopology.comp a.c,by simpa [sz] using a.b⟩
@[fun_prop] lemma ite (p:Prop) [Decidable p] {f g:X→ Y} (a:Tame f) (b:Tame g) : Tame fun x=>if p then f x else g x := by split_ifs<;>assumption
lemma disc [DiscreteTopology X] (C:ℝ) (h:∀x,|f x|≤ C) : Tame f := of_abs (by fun_prop) (const C) h
lemma fin [DiscreteTopology X] [Finite ι] (f:X→ι) (g:ι→ Y) : Tame fun x=>g (f x) := by
  obtain ⟨C,h⟩:=Finite.exists_le fun i=>sz (g i);/-> C : ℝ;  h : ∀ (i : ι), sz (g i) ≤ C -/ exact of (by fun_prop) C 0 (by simp [h])
end Tame
/-- Positive, with tame inverse. -/
@[fun_prop] structure Pos (f:X→ℝ) : Prop where
  t : Tame f
  i : Tame fun x=>(f x)⁻¹
  p : ∀x,0<f x
@[fun_prop] structure NN (f:X→ℝ) : Prop where
  t : Tame f
  p : ∀x,0≤ f x
section
variable {f g:X→ℝ}
@[fun_prop] lemma Pos.const {c:ℝ} (h:0<c) : Pos fun _:X=>c := ⟨.const _,.const _,fun _=>h⟩
@[fun_prop] lemma Pos.mul (a:Pos f) (b:Pos g) : Pos fun x=>f x*g x := ⟨a.t.mul b.t,by simpa using b.i.mul a.i,fun x=>mul_pos (a.p x) (b.p x)⟩
@[fun_prop] lemma Pos.div (a:Pos f) (b:Pos g) : Pos fun x=>f x/g x := a.mul ⟨b.i,by simpa using b.t,by simp [b.p]⟩
@[fun_prop] lemma Pos.pow (n:ℕ) (a:Pos f) : Pos fun x=>f x^n := ⟨a.t.pow n,by simpa using a.i.pow n,by simp [a.p]⟩
@[fun_prop] lemma Pos.add (a:Pos f) (b:Tame g) (h:∀x,0≤ g x) : Pos fun x=>f x+g x := by
  have p x:=add_pos_of_pos_of_nonneg (a.p x) (h x)
  --> p : ∀ (x : X), 0 < f x + g x
  exact ⟨a.t.add b,.of_abs ((a.t.add b).c.inv₀ fun x=>(p x).ne') a.i fun x=>by rw [abs_inv,abs_of_pos (p x)];exact inv_anti₀ (a.p x) (by simp [h]),p⟩
@[fun_prop] lemma Pos.add' (a:Pos f) (b:Tame g) (h:∀x,0≤ g x) : Pos fun x=>g x+f x := by simpa only [add_comm] using a.add b h
@[fun_prop] lemma Tame.div (a:Tame f) (b:Pos g) : Tame fun x=>f x/g x := a.mul b.i
@[fun_prop] lemma Tame.log (a:Pos f) : Tame fun x=>(f x).log := .of_abs (a.t.c.log fun x=>(a.p x).ne') (a.t.add a.i) fun x=>by
  --> ⊢ |Real.log (f x)| ≤ f x + (f x)⁻¹
  have h:=a.p x;have:=inv_pos.2 h;have:=Real.log_le_self h.le;have:=Real.one_sub_inv_le_log_of_pos h;/-> h : 0 < f x;  this✝¹ : 0 < (f x)⁻¹;  this✝ : Real.log (f x) ≤ f x;  this : 1 - (f x)⁻¹ ≤ Real.log (f x) -/ grind
@[fun_prop] lemma Tame.exp (a:Tame f) (h:∀x,0≤ f x) : Tame fun x=>(-f x).exp := .of_abs a.c.neg.rexp (.const 1) (by simpa)
@[fun_prop] lemma Tame.sqrt (a:Tame f) : Tame fun x=>√(f x) := .of_abs a.c.sqrt (a.abs.add (.const 1)) fun x=>by
  --> ⊢ |√(f x)| ≤ |f x| + 1
  rw [abs_of_nonneg (by positivity),Real.sqrt_le_left (by positivity)];/-> ⊢ f x ≤ (|f x| + 1) ^ 2 -/ nlinarith [le_abs_self (f x),abs_nonneg (f x)]
@[fun_prop] lemma Pos.sqrt (a:Pos f) : Pos fun x=>√(f x) := ⟨a.t.sqrt,by simpa using a.i.sqrt,by simp [a.p]⟩
end
macro "tame":tactic=>`(tactic|fun_prop (disch:=(intros;positivity)))
example (c:ℝ) (h:0≤ c) (f:ℝ≥0→ℝ) (a:Tame f) : Tame fun p:ℝ≥0×(Fin 3→ℝ≥0)=>f (p.1+p.2 1)/(p.1+(1+p.1)*(1+p.2 0+c))^2*Real.log ((1+p.1)/(c+(1+p.1)))*Real.exp (-(c*p.1)) := by tame
end A
end

end

section -- A.Law

set_option autoImplicit false
noncomputable section
namespace A
open Finset Filter Topology
open scoped NNReal
open Real (exp log)
/-! A law is a linear functional on all functions; it is good if it is positive on the tame ones. -/
abbrev Law (X:Type) := (X→ℝ)→ₗ[ℝ]ℝ
variable {X Y ι:Type}
def E (m:Law X) (f:X→ℝ) : ℝ := m f
section
variable (m n:Law X) (f g:X→ℝ) (c:ℝ)
lemma E_add : E m (fun x=>f x+g x)=E m f+E m g := m.map_add f g
lemma E_sub : E m (fun x=>f x-g x)=E m f-E m g := m.map_sub f g
lemma E_neg : E m (fun x=> -f x)= -E m f := m.map_neg f
lemma E_mul : E m (fun x=>c*f x)=c*E m f := m.map_smul c f
lemma E_mulr : E m (fun x=>f x*c)=E m f*c := by simp only [mul_comm _ c,E_mul]
lemma E_div : E m (fun x=>f x/c)=E m f/c := E_mulr ..
lemma E_sum (s:Finset ι) (f:ι→ X→ℝ) : E m (fun x=>∑i∈s,f i x)=∑i∈s,E m (f i) := by simp only [E,←map_sum,sum_fn]
def ms := E m fun _=>1
@[simp] lemma E_const : E m (fun _=>c)=ms m*c := by simpa [ms] using E_mulr m (fun _=>1) c
def dirac (x:X) : Law X := LinearMap.proj x
def bind (K:X→ Law Y) : Law Y := m∘ₗLinearMap.pi K
def push (φ:X→ Y) := bind m fun x=>dirac (φ x)
def wt := bind m fun x=>g x•dirac x
def prd (n:Law Y) := bind m fun x=>push n (x,·)
@[simp] lemma E_dirac (x:X) : E (dirac x) f=f x := rfl
@[simp] lemma E_bind (K:X→ Law Y) (f) : E (bind m K) f=E m fun x=>E (K x) f := rfl
@[simp] lemma E_push (φ:X→ Y) (f) : E (push m φ) f=E m fun x=>f (φ x) := rfl
@[simp] lemma E_wt : E (wt m g) f=E m fun x=>g x*f x := rfl
@[simp] lemma E_prd (n:Law Y) (f) : E (prd m n) f=E m fun x=>E n fun y=>f (x,y) := rfl
@[simp] lemma E_smul : E (c•m) f=c*E m f := rfl
@[simp] lemma E_ladd : E (m+n) f=E m f+E n f := rfl
@[simp] lemma E_lsub : E (m-n) f=E m f-E n f := rfl
@[simp] lemma E_lzero : E 0 f=0 := rfl
@[simp] lemma E_lsum (s:Finset ι) (m:ι→ Law X) : E (∑i∈s,m i) f=∑i∈s,E (m i) f := by simp [E]
@[simp] lemma ms_sub : ms (m-n)=ms m-ms n := rfl
@[simp] lemma ms_add : ms (m+n)=ms m+ms n := rfl
@[simp] lemma ms_smul : ms (c•m)=c*ms m := rfl
@[simp] lemma ms_dirac (x:X) : ms (dirac x)=1 := rfl
@[simp] lemma ms_push (φ:X→ Y) : ms (push m φ)=ms m := rfl
@[simp] lemma ms_sum (s:Finset ι) (m:ι→ Law X) : ms (∑i∈s,m i)=∑i∈s,ms (m i) := E_lsum ..
@[simp] lemma ms_prd (n:Law Y) : ms (prd m n)=ms m*ms n := E_const m (ms n)
end
lemma E_congr {m:Law X} {f g} (h:∀x,f x=g x) : E m f=E m g := by rw [funext h]
lemma lext {m n:Law X} (h:∀f,E m f=E n f) : m=n := LinearMap.ext h
open Lean.Parser.Tactic in
macro "lin" "[" a:simpLemma,* "]" l:(location)?:tactic=>`(tactic|simp only [E_add,E_sub,E_neg,E_mul,E_mulr,E_div,E_sum,E_const,E_dirac,E_bind,E_push,E_wt,E_prd,E_smul,mul_one,one_mul,$[$a:simpLemma],*] $l ?)
open Lean.Parser.Tactic in
macro "ev" "[" a:simpLemma,* "]" l:(location)?:tactic=>`(tactic|simp only [E_dirac,E_bind,E_push,E_wt,E_prd,E_smul,E_lsum,$[$a:simpLemma],*] $l ?)
macro "merge":tactic=>`(tactic|try simp only [←E_add,←E_sub,←E_neg,←E_mul,←E_mulr,←E_div,←E_sum])
macro "ec" x:(colGt ident)*:tactic=>`(tactic|(merge;($[refine E_congr fun $x=>?_];*)))
lemma extend {V:Type} [AddCommGroup V] [Module ℝ V] (R:V→ℝ→ Prop) (z:R 0 0) (u:∀r,R 0 r→ r=0) (h:∀(c:ℝ) v w r s,R v r→ R w s→ R (c•v+w) (c*r+s)) :
    ∃l:V→ₗ[ℝ]ℝ,∀v r,R v r→ l v=r := by
  let G:Submodule ℝ (V×ℝ):=⟨⟨⟨{p|R p.1 p.2},fun a b=>by simpa using h 1 _ _ _ _ a b⟩,z⟩,fun c _ a=>by simpa using h c _ _ _ _ a z⟩
  have g:∀x∈G,x.1=0→ x.2=0:=fun x a b=>u _ (b▸a)
  obtain ⟨l,e⟩:=G.toLinearPMap.toFun.exists_extend
  --> l : V →ₗ[ℝ] ℝ;  e : l ∘ₗ G.toLinearPMap.domain.subtype = G.toLinearPMap.toFun
  refine ⟨l,fun v r (a:(v,r)∈G)=>?_⟩
  --> v : V;  r : ℝ;  a : (v, r) ∈ G
  rw [←G.toLinearPMap_graph_eq g,LinearPMap.mem_graph_iff] at a
  --> a : ∃ y, ↑y = (v, r).1 ∧ ↑G.toLinearPMap y = (v, r).2
  obtain ⟨y,rfl,rfl⟩:=a;/-> y : ↥G.toLinearPMap.domain  ⊢ l ↑y = ↑G.toLinearPMap y -/ exact congr($e y)
abbrev U:Filter ℕ := hyperfilter ℕ
lemma U_le : U≤ atTop := Nat.hyperfilter_le_atTop
lemma U_inv : Tendsto (fun i:ℕ=>1/(i+1:ℝ)) U (𝓝 0) := tendsto_one_div_add_atTop_nhds_zero_nat.mono_left U_le
lemma ex_lim : ∃l:Law ℕ,∀v r,Tendsto v U (𝓝 r)→ E l v=r :=
  extend _ tendsto_const_nhds (fun _ h=>tendsto_nhds_unique h tendsto_const_nhds) fun c _ _ _ _ a b=>(a.const_mul c).add b

variable [TopologicalSpace X] [Sp X] [TopologicalSpace Y] [Sp Y] {m n:Law X} {f g:X→ℝ}
class Good (m:Law X) : Prop where
  p : ∀f,Tame f→(∀x,0≤ f x)→0≤ E m f
class Fine (m:Law X) : Prop where
  p : ∃n,Good n∧∀f g,Tame f→ Tame g→(∀x,|f x|≤ g x)→|E m f|≤ E n g
def Supp (m:Law X) (S:X→ Prop) := ∀f,Tame f→(∀x,S x→0≤ f x)→0≤ E m f
lemma Supp.good {S} (h:Supp m S) : Good m := ⟨fun f a b=>h f a fun x _=>b x⟩
lemma Supp.mono {S} (s:Supp m S) (h:∀x,S x→ f x≤ g x) (a:Tame f:=by tame) (b:Tame g:=by tame) : E m f≤ E m g := by
  simpa [E_sub] using s _ (b.sub a) (by simpa)
lemma Supp.eq {S} (s:Supp m S) (h:∀x,S x→ f x=g x) (a:Tame f:=by tame) (b:Tame g:=by tame) : E m f=E m g :=
  (s.mono fun x i=>(h x i).le).antisymm (s.mono fun x i=>(h x i).ge)
lemma Supp.abs {S} (s:Supp m S) (h:∀x,S x→|f x|≤ g x) (a:Tame f:=by tame) (b:Tame g:=by tame) : |E m f|≤ E m g :=
  abs_le.2 ⟨E_neg m g▸s.mono fun x i=>neg_le_of_abs_le (h x i),s.mono fun x i=>le_of_abs_le (h x i)⟩
lemma supp (m:Law X) [Good m] : Supp m fun _=>True := fun f a b=>Good.p f a (b · trivial)
lemma E_pos (m:Law X) [Good m] (h:∀x,0≤ f x) (a:Tame f:=by tame) : 0≤ E m f := Good.p f a h
lemma E_mono (m:Law X) [Good m] (h:∀x,f x≤ g x) (a:Tame f:=by tame) (b:Tame g:=by tame) : E m f≤ E m g := (supp m).mono fun x _=>h x
lemma E_abs (m:Law X) [Good m] (h:∀x,|f x|≤ g x) (a:Tame f:=by tame) (b:Tame g:=by tame) : |E m f|≤ E m g := (supp m).abs fun x _=>h x
macro "em" x:(colGt ident)*:tactic=>`(tactic|(merge;($[refine E_mono _ fun $x=>?_];*)))
macro "ep":tactic=>`(tactic|((repeat with_reducible refine E_pos _ (fun _=>?_) (by with_unfolding_all tame));try positivity))
instance (priority:=50) [Good m] : Fine m := ⟨m,‹_›,fun _ _ _ _ h=>E_abs m h⟩
instance (x:X) : Good (dirac x) := ⟨fun _ _ h=>h x⟩
instance [Good m] [Good n] : Good (m+n) := ⟨fun _ _ h=>add_nonneg (E_pos m h) (E_pos n h)⟩
instance (s:Finset ι) (m:ι→ Law X) [∀i,Good (m i)] : Good (∑i∈s,m i) := ⟨fun _ _ h=>by ev [];/-> ⊢ 0 ≤ ∑ i ∈ s, E (m i) x✝¹ -/ exact sum_nonneg fun i _=>E_pos _ h⟩
lemma Good.smul (m:Law X) [Good m] {c:ℝ} (h:0≤ c) : Good (c•m) := ⟨fun _ _ i=>mul_nonneg h (E_pos m i)⟩
instance [Good m] (c:ℝ≥0) : Good ((c:ℝ)•m) := .smul m c.2
lemma Good.push (m:Law X) [Good m] (φ:X→ Y) (a:Tame φ:=by tame) : Good (push m φ) := ⟨fun _ _ h=>by ev [];/-> ⊢ 0 ≤ E m fun x => x✝¹ (φ x) -/ exact E_pos m fun x=>h (φ x)⟩
instance [a:Fine m] [b:Fine n] : Fine (m-n) := by
  obtain ⟨p,_,a⟩:=a;obtain ⟨q,_,b⟩:=b
  --> p : Law X;  left✝¹ : Good p
  --> a : ∀ (f g : X → ℝ), Tame f → Tame g → (∀ (x : X), |f x| ≤ g x) → |E m f| ≤ E p g;  q : Law X
  --> left✝ : Good q;  b : ∀ (f g : X → ℝ), Tame f → Tame g → (∀ (x : X), |f x| ≤ g x) → |E n f| ≤ E q g
  exact ⟨p+q,inferInstance,fun f g c d e=>(abs_sub ..).trans (add_le_add (a f g c d e) (b f g c d e))⟩
lemma Fine.bd (m:Law X) [a:Fine m] (g:X→ℝ) (b:Tame g:=by tame) : ∃C,∀f ε,Tame f→(∀x,|f x|≤ε*g x)→|E m f|≤ε*C := by
  obtain ⟨p,_,a⟩:=a;/-> p : Law X;  left✝ : Good p;  a : ∀ (f g : X → ℝ), Tame f → Tame g → (∀ (x : X), |f x| ≤ g x) → |E m f| ≤ E p g -/ exact ⟨E p g,fun f ε c d=>E_mul p g ε▸a _ _ c (by tame) d⟩
lemma small (C:ℝ) {e:ℝ} (h:0<e) : ∃ε>0,ε*C<e := by simpa [mul_comm] using exists_pos_mul_lt h C
lemma le_of_eps {a b:ℝ} (C:ℝ) (h:∀ε>0,a≤ b+ε*C) : a≤ b := le_of_forall_pos_lt_add fun _ p=>by
  obtain ⟨ε,a,b⟩:=small C p;linarith [h ε a]
lemma eq_of_eps {a b:ℝ} (C:ℝ) (h:∀ε>0,|a-b|≤ε*C) : a=b := eq_of_abs_sub_nonpos (le_of_eps C (by simpa))
lemma far (X:Type) [TopologicalSpace X] [Sp X] (k:ℕ) (C:ℝ) {ε:ℝ} (h:0<ε) : ∃K:Set X,IsCompact K∧∀x∉K,C*sz x^k≤ε*sz x^(k+1) := by
  obtain ⟨K,a,b⟩:=Sp.cpt (X:=X) (C/ε);refine ⟨K,a,fun x i=>?_⟩
  --> K : Set X;  a : IsCompact K;  b : ∀ (x : X), sz x ≤ C / ε → x ∈ K;  x : X;  i : x ∉ K
  have:=sz0 x;grw [(div_lt_iff₀' h).1 (not_le.1 (mt (b x) i))];/-> this : 0 < sz x  ⊢ ε * sz x * sz x ^ k ≤ ε * sz x ^ (k + 1) -/ exact le_of_eq (by ring)
lemma sz_near (x:X) : ∀ᶠy in 𝓝 x,sz y≤ sz x+1 := (Sp.cont.tendsto x).eventually_le_const (by simp)
lemma Tame.near {F:X×Y→ℝ} (a:Tame F) {k:ℕ} (b:∀p,|F p|≤(sz p.1*sz p.2)^k) (z:X) {ε} (h:0<ε) : ∀ᶠx in 𝓝 z,∀y,|F (x,y)-F (z,y)|≤ε*sz y^(k+1) := by
  obtain ⟨K,c,d⟩:=far Y k ((sz z+1)^k+sz z^k) h
  --> K : Set Y;  c : IsCompact K;  d : ∀ x ∉ K, ((sz z + 1) ^ k + sz z ^ k) * sz x ^ k ≤ ε * sz x ^ (k + 1)
  have:=a.c
  --> this : Continuous[instTopologicalSpaceProd, _] F
  filter_upwards [sz_near z,c.eventually_forall_of_forall_eventually (x₀:=z) (P:=fun x y=>|F (x,y)-F (z,y)|<ε) fun y _=>
    ContinuousAt.eventually_lt (by fun_prop) (by fun_prop) (by simpa)] with x e f y
  --> x : X;  e : sz x ≤ sz z + 1;  f : ∀ y ∈ K, |F (x, y) - F (z, y)| < ε;  y : Y
  by_cases i:y∈K
  --> i : y ∈ K
  · grw [f y i,←sz1 y];/-> ⊢ ε ≤ ε * 1 ^ (k + 1) -/ simp
  --> i : y ∉ K
  have:=sz0 x;have:=sz0 y;grw [abs_sub,b,b,←d y i];dsimp;grw [e];/-> this✝ : 0 < sz x;  this : 0 < sz y  ⊢ ((sz z + 1) * sz y) ^ k + (sz z * sz y) ^ k ≤ ((sz z + 1) ^ k + sz z ^ k) * sz y ^ k -/ simp [mul_pow,←add_mul]
@[fun_prop] lemma Tame.law (m:Law Y) [Fine m] {F:X→ Y→ℝ} (a:Tame fun p:X×Y=>F p.1 p.2) : Tame fun x=>E m fun y=>F x y := by
  obtain ⟨k,b⟩:=a.le;have t x:Tame (F x):=a.comp (f:=(x,·)) (by tame)
  --> k : ℕ;  b : ∀ (x : X × Y), |F x.1 x.2| ≤ sz x ^ k
  obtain ⟨C,c⟩:=Fine.bd m (sz ·^k);obtain ⟨D,d⟩:=Fine.bd m (sz ·^(k+1))
  --> C : ℝ;  c : ∀ (f : Y → ℝ) (ε : ℝ), Tame f → (∀ (x : Y), |f x| ≤ ε * sz x ^ k) → |E m f| ≤ ε * C
  --> D : ℝ;  d : ∀ (f : Y → ℝ) (ε : ℝ), Tame f → (∀ (x : Y), |f x| ≤ ε * sz x ^ (k + 1)) → |E m f| ≤ ε * D
  refine .of_abs (continuous_iff_continuousAt.2 fun z=>Metric.tendsto_nhds.2 fun e p=>?_) (g:=(sz ·^k*C)) (by tame) fun x=>c _ _ (t x) fun y=>(b (x,y)).trans_eq (mul_pow ..)
  --> z : X;  e : ℝ;  p : e > 0
  --> ⊢ ∀ᶠ (x : X) in 𝓝 z, dist (E m fun y => F x y) ((fun x => E m fun y => F x y) z) < e
  obtain ⟨ε,h,i⟩:=small D p
  --> ε : ℝ;  h : ε > 0;  i : ε * D < e
  exact (a.near b z h).mono fun x j=>by rw [Real.dist_eq,←E_sub];/-> x : X;  j : ∀ (y : Y), |F (x, y).1 (x, y).2 - F (z, y).1 (z, y).2| ≤ ε * sz y ^ (k + 1)  ⊢ |E m fun x_1 => F x x_1 - F z x_1| < e -/ exact (d _ _ (by tame) j).trans_lt i
lemma Tame.approx {F:X→ Y→ℝ} (a:Tame fun p:X×Y=>F p.1 p.2) : ∃k:ℕ,∀ε>0,∃(s:Finset X) (φ:s→ X→ℝ),(∀i,Tame (φ i))∧(∀i x,0≤φ i x)∧(∀x,∑i,φ i x≤1)∧
    ∀y x,|F x y-∑i,φ i x*F i y|≤ε*sz y^k*(1+sz x^k) := by
  obtain ⟨k,b⟩:=a.le;refine ⟨k+1,fun ε h=>?_⟩
  --> k : ℕ;  b : ∀ (x : X × Y), |F x.1 x.2| ≤ sz x ^ k;  ε : ℝ;  h : ε > 0
  --> ⊢ ∃ s φ, (∀ (i : ↥s), Tame (φ i)) ∧ (∀ (i : ↥s) (x : X), 0 ≤ φ i x) ∧ (∀ (x : X), ∑ i, φ i x ≤ 1) ∧ ∀ (y : Y) (x : X), |F x y - ∑ i, φ i x * F (↑i) y| ≤ ε * sz y ^ (k + 1) * (1 + sz x ^ (k + 1))
  have:WeaklyLocallyCompactSpace X:=⟨fun x=>(Sp.cpt (sz x+1)).imp fun K h=>⟨h.1,mem_of_superset (sz_near x) h.2⟩⟩
  obtain ⟨K,c,d⟩:=far X k 1 h
  --> K : Set X;  c : IsCompact K;  d : ∀ x ∉ K, 1 * sz x ^ k ≤ ε * sz x ^ (k + 1)
  choose V e o m using fun z=>eventually_nhds_iff.1 (a.near b z h)
  --> V : X → Set X
  --> e : ∀ (z y : X), y ∈ V z → ∀ (y_1 : Y), |F (y, y_1).1 (y, y_1).2 - F (z, y_1).1 (z, y_1).2| ≤ ε * sz y_1 ^ (k + 1)
  --> o : ∀ (z : X), IsOpen[inst✝³] (V z);  m : ∀ (z : X), z ∈ V z
  obtain ⟨s,i⟩:=c.elim_finite_subcover V o fun x _=>Set.mem_iUnion.2 ⟨x,m x⟩
  --> s : Finset X;  i : K ⊆ ⋃ i ∈ s, V i
  obtain ⟨φ,u,-⟩:=PartitionOfUnity.exists_isSubordinate_of_locallyFinite_t2space c (fun i:s=>V i) (o ·) (locallyFinite_of_finite _) (by simpa [Set.iUnion_subtype])
  --> φ : PartitionOfUnity (↥s) X K;  u : φ.IsSubordinate fun i => V ↑i
  have l x:=finsum_eq_sum_of_fintype (φ · x)▸φ.sum_le_one x
  --> l : ∀ (x : X), ∑ i, (φ i) x ≤ 1
  refine ⟨s,(φ ·),fun i=>.of_abs (φ i).2 (.const 1) fun x=>by simp [abs_of_nonneg,φ.nonneg,φ.le_one],φ.nonneg,l,fun y x=>?_⟩
  --> y : Y;  x : X
  --> ⊢ |F x y - ∑ i, (fun x => ⇑(φ x)) i x * F (↑i) y| ≤ ε * sz y ^ (k + 1) * (1 + sz x ^ (k + 1))
  have:=sz0 x;have:=sz1 y
  --> this✝ : 0 < sz x;  this : 1 ≤ sz y
  have p i:|φ i x*(F x y-F i y)|≤φ i x*(ε*sz y^(k+1)):=by
    obtain z|z:=(φ.nonneg i x).eq_or_lt;/-> z : 0 = (φ i) x -/ simp [←z]
    --> z : 0 < (φ i) x
    grw [abs_mul,abs_of_pos z,←e i x (u i (subset_tsupport _ z.ne')) y]
  have q:|(1-∑i,φ i x)*F x y|≤ε*sz x^(k+1)*sz y^(k+1):=by
    by_cases z:x∈K
    --> z : x ∈ K
    · rw [←finsum_eq_sum_of_fintype,φ.sum_eq_one z];simp;/-> ⊢ 0 ≤ ε * sz x ^ (k + 1) * sz y ^ (k + 1) -/ positivity
    --> z : x ∉ K
    grw [abs_mul,abs_of_nonneg (sub_nonneg.2 (l x)),←sum_nonneg fun i _=>φ.nonneg i x,←d x z,←pow_le_pow_right₀ this (Nat.le_add_right k 1)]
    --> ⊢ (1 - 0) * |F x y| ≤ 1 * sz x ^ k * sz y ^ k
    simpa [sz,mul_pow] using b (x,y)
  rw [show F x y-∑i,φ i x*F i y=(1-∑i,φ i x)*F x y+∑i,φ i x*(F x y-F i y) by simp [mul_sub,sub_mul,sum_mul]]
  --> ⊢ |(1 - ∑ i, (φ i) x) * F x y + ∑ i, (φ i) x * (F x y - F (↑i) y)| ≤ ε * sz y ^ (k + 1) * (1 + sz x ^ (k + 1))
  grw [abs_add_le,q,abs_sum_le_sum_abs,sum_le_sum fun i _=>p i,←sum_mul,l x];/-> ⊢ ε * sz x ^ (k + 1) * sz y ^ (k + 1) + 1 * (ε * sz y ^ (k + 1)) ≤ ε * sz y ^ (k + 1) * (1 + sz x ^ (k + 1)) -/ linarith
lemma approx2 {F:X→ Y→ℝ} (a:Tame fun p:X×Y=>F p.1 p.2) : ∃u v,Tame u∧Tame v∧∀ε>0,∃(ι:Type) (_:Fintype ι) (φ:ι→ X→ℝ) (ψ:ι→ Y→ℝ) (R:X×Y→ℝ),
    (∀i,Tame (φ i))∧(∀i,Tame (ψ i))∧Tame R∧(∀x y,|R (x,y)|≤ε*u x*v y)∧F=fun x y=>R (x,y)+∑i,φ i x*ψ i y := by
  obtain ⟨k,h⟩:=a.approx;refine ⟨(1+sz ·^k),(sz ·^k),by tame,by tame,fun ε p=>?_⟩
  --> k : ℕ
  --> h : ∀ ε > 0, ∃ s φ, (∀ (i : ↥s), Tame (φ i)) ∧ (∀ (i : ↥s) (x : X), 0 ≤ φ i x) ∧ (∀ (x : X), ∑ i, φ i x ≤ 1) ∧ ∀ (y : Y) (x : X), |F x y - ∑ i, φ i x * F (↑i) y| ≤ ε * sz y ^ k * (1 + sz x ^ k)
  --> ε : ℝ;  p : ε > 0
  --> ⊢ ∃ ι x φ ψ R, (∀ (i : ι), Tame (φ i)) ∧ (∀ (i : ι), Tame (ψ i)) ∧ Tame R ∧ (∀ (x : X) (y : Y), |R (x, y)| ≤ ε * (fun x => 1 + sz x ^ k) x * (fun x => sz x ^ k) y) ∧ …
  obtain ⟨s,φ,t,-,-,h⟩:=h ε p;have u x:Tame (F x):=a.comp (f:=(x,·)) (by tame)
  --> s : Finset X;  φ : ↥s → X → ℝ;  t : ∀ (i : ↥s), Tame (φ i)
  --> h : ∀ (y : Y) (x : X), |F x y - ∑ i, φ i x * F (↑i) y| ≤ ε * sz y ^ k * (1 + sz x ^ k)
  exact ⟨s,inferInstance,φ,(F ·),fun p=>F p.1 p.2-∑i,φ i p.1*F i p.2,t,(u ·),a.sub (by tame),fun x y=>by linarith [h y x],by simp⟩
lemma E_comm (m:Law X) (n:Law Y) [Fine m] [Fine n] {F:X→ Y→ℝ} (a:Tame fun p:X×Y=>F p.1 p.2) :
    E m (fun x=>E n fun y=>F x y)=E n fun y=>E m fun x=>F x y := by
  obtain ⟨u,v,_,_,h⟩:=approx2 a;obtain ⟨C,c⟩:=Fine.bd m u;obtain ⟨D,d⟩:=Fine.bd n v
  --> u : X → ℝ;  v : Y → ℝ;  left✝¹ : Tame u;  left✝ : Tame v
  --> h : ∀ ε > 0, ∃ ι x φ ψ R, (∀ (i : ι), Tame (φ i)) ∧ (∀ (i : ι), Tame (ψ i)) ∧ Tame R ∧ (∀ (x : X) (y : Y), |R (x, y)| ≤ ε * u x * v y) ∧ F = fun x_1 y => R (x_1, y) + ∑ i, φ i x_1 * ψ i y
  --> C : ℝ;  c : ∀ (f : X → ℝ) (ε : ℝ), Tame f → (∀ (x : X), |f x| ≤ ε * u x) → |E m f| ≤ ε * C;  D : ℝ
  --> d : ∀ (f : Y → ℝ) (ε : ℝ), Tame f → (∀ (x : Y), |f x| ≤ ε * v x) → |E n f| ≤ ε * D
  refine eq_of_eps (2*C*D) fun ε p=>?_
  --> ε : ℝ;  p : ε > 0
  --> ⊢ |(E m fun x => E n fun y => F x y) - E n fun y => E m fun x => F x y| ≤ ε * (2 * C * D)
  obtain ⟨ι,_,φ,ψ,R,-,-,t,l,rfl⟩:=h ε p
  --> ι : Type;  w✝ : Fintype ι;  φ : ι → X → ℝ;  ψ : ι → Y → ℝ;  R : X × Y → ℝ;  t : Tame R
  --> l : ∀ (x : X) (y : Y), |R (x, y)| ≤ ε * u x * v y
  --> a : Tame fun p => (fun x y => R (x, y) + ∑ i, φ i x * ψ i y) p.1 p.2
  --> h : ∀ ε > 0, ∃ ι_1 x φ_1 ψ_1 R_1, (∀ (i : ι_1), Tame (φ_1 i)) ∧ (∀ (i : ι_1), Tame (ψ_1 i)) ∧ Tame R_1 ∧ (∀ (x : X) (y : Y), |R_1 (x, y)| ≤ ε * u x * v y) ∧ (fun x y => R (x, y) + ∑ i, φ i x * ψ i y) = fun x_1 y => R_1 (x_1, y) + ∑ i, φ_1 i x_1 * ψ_1 i y
  --> ⊢ |(E m fun x => E n fun y => (fun x y => R (x, y) + ∑ i, φ i x * ψ i y) x y) - E n fun y => E m fun x => (fun x y => R (x, y) + ∑ i, φ i x * ψ i y) x y| ≤ ε * (2 * C * D)
  lin [add_sub_add_right_eq_sub]
  --> ⊢ |(E m fun x => E n fun x_1 => R (x, x_1)) - E n fun x => E m fun x_1 => R (x_1, x)| ≤ ε * (2 * C * D)
  grw [abs_sub,c _ (ε*D) (by tame) fun x=>(d _ _ (by tame) (l x)).trans_eq (by ring),
    d _ (ε*C) (by tame) fun y=>(c _ (ε*v y) (by tame) fun x=>(l x y).trans_eq (by ring)).trans_eq (by ring)]
  --> ⊢ ε * D * C + ε * C * D ≤ ε * (2 * C * D)
  linarith
macro "swp" m:term:max n:term:max:tactic=>`(tactic|first|(rewrite [E_comm $m $n];swap;(· tame);try with_reducible rfl)|simp (disch:=tame) only [E_comm $m $n])
lemma vanish [Good m] (h:E m g≤0) (p:∀x,0≤ g x) (z:∀x,g x=0→ f x=0) (a:Tame f:=by tame) (b:Tame g:=by tame) : E m f=0 := by
  obtain ⟨k,l⟩:=a.le
  --> k : ℕ;  l : ∀ (x : X), |f x| ≤ sz x ^ k
  refine eq_of_eps (E m (1+sz ·^(k+1))) fun ε e=>?_
  --> ε : ℝ;  e : ε > 0  ⊢ |E m f - 0| ≤ ε * E m fun x => 1 + sz x ^ (k + 1)
  obtain ⟨K,c,d⟩:=far X k 1 e
  --> K : Set X;  c : IsCompact K;  d : ∀ x ∉ K, 1 * sz x ^ k ≤ ε * sz x ^ (k + 1)
  have n x (h:ε≤|f x|):0<g x:=by grind
  obtain ⟨C,C0,i⟩:=((c.inter_right (isClosed_le (continuous_const (y:=ε)) a.c.abs)).bddAbove_image (a.c.abs.continuousOn.div b.c.continuousOn fun x h=>(n x h.2).ne')).exists_ge 0
  --> C : ℝ;  C0 : 0 ≤ C;  i : ∀ y ∈ ((fun x => |f x|) / g) '' (K ∩ {b | ε ≤ |f b|}), y ≤ C
  grw [sub_zero,E_abs m (g:=fun x=>ε*(1+sz x^(k+1))+C*g x),E_add,E_mul,E_mul,h];/-> ⊢ (ε * E m fun x => 1 + sz x ^ (k + 1)) + C * 0 ≤ ε * E m fun x => 1 + sz x ^ (k + 1) -/ simp
  --> ⊢ ∀ (x : X), |f x| ≤ ε * (1 + sz x ^ (k + 1)) + C * g x
  intro x;have:=mul_nonneg C0 (p x);have:=mul_pos e (pow_pos (sz0 x) (k+1))
  --> x : X;  this✝ : 0 ≤ C * g x;  this : 0 < ε * sz x ^ (k + 1)
  by_contra! o;have u:ε≤|f x|:=by linarith
  --> o : ε * (1 + sz x ^ (k + 1)) + C * g x < |f x|  ⊢ False
  linarith [(div_le_iff₀ (n x u)).1 (i _ ⟨x,⟨by_contra fun j=>by linarith [d x j,l x],u⟩,rfl⟩)]
lemma E_sq (m:Law X) [Good m] (h:ms m=1) (f:X→ℝ) (a:Tame f:=by tame) : E m f^2≤ E m (f ·^2) := by
  have:=E_mono m fun x=>two_mul_le_add_sq (E m f) (f x);lin [h] at this;/-> this : 2 * E m f * E m f ≤ E m f ^ 2 + E m fun x => f x ^ 2 -/ linarith

structure Cv (m:ℕ→ Law X) (n:Law X) : Prop where
  g : ∀i,Good (m i)
  t : ∀f,Tame f→ Tendsto (fun i=>E (m i) f) U (𝓝 (E n f))
variable {M:ℕ→ Law X} {N:ℕ→ Law Y}
lemma Cv.good (h:Cv M m) : Good m := ⟨fun f a b=>ge_of_tendsto' (h.t f a) fun i=>(h.g i).p f a b⟩
lemma Cv.const (m:Law X) [Good m] : Cv (fun _=>m) m := ⟨fun _=>‹_›,fun _ _=>tendsto_const_nhds⟩
lemma Cv.prd {n} (h:Cv M m) (k:Cv N n) : Cv (fun i=>prd (M i) (N i)) (prd m n) := by
  have:=h.g;have:=k.g;have:=h.good;have:=k.good
  --> this✝² : ∀ (i : ℕ), Good (M i);  this✝¹ : ∀ (i : ℕ), Good (N i);  this✝ : Good m;  this : Good n
  refine ⟨fun i=>⟨fun f a b=>by ev [];ep;apply b⟩,fun f a=>Metric.tendsto_nhds.2 fun e p=>?_⟩
  --> f : X × Y → ℝ;  a : Tame f;  e : ℝ;  p : e > 0
  --> ⊢ ∀ᶠ (x : ℕ) in U, dist (E (A.prd (M x) (N x)) f) (E (A.prd m n) f) < e
  obtain ⟨u,v,b,c,d⟩:=approx2 (F:=fun x y=>f (x,y)) a
  --> u : X → ℝ;  v : Y → ℝ;  b : Tame u;  c : Tame v
  --> d : ∀ ε > 0, ∃ ι x φ ψ R, (∀ (i : ι), Tame (φ i)) ∧ (∀ (i : ι), Tame (ψ i)) ∧ Tame R ∧ (∀ (x : X) (y : Y), |R (x, y)| ≤ ε * u x * v y) ∧ (fun x y => f (x, y)) = fun x_1 y => R (x_1, y) + ∑ i, φ i x_1 * ψ i y
  obtain ⟨ε,p,q⟩:=small (2*E m u*E n v) p
  --> ε : ℝ;  p : ε > 0;  q : ε * (2 * E m u * E n v) < e
  obtain ⟨ι,_,φ,ψ,R,r,s,t,l,w⟩:=d ε p
  --> ι : Type;  w✝ : Fintype ι;  φ : ι → X → ℝ;  ψ : ι → Y → ℝ;  R : X × Y → ℝ;  r : ∀ (i : ι), Tame (φ i)
  --> s : ∀ (i : ι), Tame (ψ i);  t : Tame R;  l : ∀ (x : X) (y : Y), |R (x, y)| ≤ ε * u x * v y
  --> w : (fun x y => f (x, y)) = fun x y => R (x, y) + ∑ i, φ i x * ψ i y
  have o (m:Law X) (n:Law Y) [Good m] [Good n]:|E (A.prd m n) f-∑i,E m (φ i)*E n (ψ i)|≤ε*E m u*E n v:=by
    have:=E_abs m fun x=>E_abs n (l x);lin [fun x y=>congr($w x y),add_sub_cancel_right] at this⊢;/-> this : |E m fun x => E n fun x_1 => R (x, x_1)| ≤ ε * E m u * E n v  ⊢ |E m fun x => E n fun x_1 => R (x, x_1)| ≤ ε * E m u * E n v -/ exact this
  have z:=(((h.t u b).const_mul ε).mul (k.t v c)).add ((tendsto_finsetSum univ fun i _=>(h.t _ (r i)).mul (k.t _ (s i))).sub_const (∑i,E m (φ i)*E n (ψ i))).abs
  --> z : Tendsto (fun x => ε * E (M x) u * E (N x) v + |∑ c, E (M x) (φ c) * E (N x) (ψ c) - ∑ i, E m (φ i) * E n (ψ i)|) U (𝓝 (ε * E m u * E n v + |∑ c, E m (φ c) * E n (ψ c) - ∑ i, E m (φ i) * E n (ψ i)|))
  filter_upwards [z.eventually_lt_const (u:=e-ε*E m u*E n v) (by simp;linarith)] with i j
  --> i : ℕ
  --> j : ε * E (M i) u * E (N i) v + |∑ c, E (M i) (φ c) * E (N i) (ψ c) - ∑ i, E m (φ i) * E n (ψ i)| < e - ε * E m u * E n v
  --> ⊢ dist (E (A.prd (M i) (N i)) f) (E (A.prd m n) f) < e
  have:=o m n;have:=o (M i) (N i);rw [Real.dist_eq];/-> this✝ : |E (A.prd m n) f - ∑ i, E m (φ i) * E n (ψ i)| ≤ ε * E m u * E n v;  this : |E (A.prd (M i) (N i)) f - ∑ i_1, E (M i) (φ i_1) * E (N i) (ψ i_1)| ≤ ε * E (M i) u * E (N i) v  ⊢ |E (A.prd (M i) (N i)) f - E (A.prd m n) f| < e -/ grind only [abs,max_def]
lemma Cv.map (h:Cv M m) (g:X→ℝ) (φ:X→ Y) (p:∀x,0≤ g x:=by intros;positivity) (a:Tame g:=by tame) (b:Tame φ:=by tame) : Cv (fun i=>push (wt (M i) g) φ) (push (wt m g) φ) :=
  ⟨fun i=>⟨fun f _ c=>(h.g i).p (fun x=>g x*f (φ x)) (by tame) fun x=>mul_nonneg (p x) (c _)⟩,fun f _=>h.t (fun x=>g x*f (φ x)) (by tame)⟩
lemma Cv.push (h:Cv M m) (φ:X→ Y) (b:Tame φ:=by tame) : Cv (fun i=>push (M i) φ) (push m φ) :=
  ⟨fun i=>(h.g i).push _ φ,fun _ a=>h.t _ (a.comp b)⟩
instance (n:Law Y) [Good m] [Good n] : Good (prd m n) := ((Cv.const m).prd (.const n)).g 0
lemma Cv.eq {n} {g:Y→ℝ} (h:Cv M m) (k:Cv N n) (e:∀i,E (M i) f=E (N i) g) (a:Tame f:=by tame) (b:Tame g:=by tame) : E m f=E n g :=
  tendsto_nhds_unique ((h.t f a).congr e) (k.t g b)
lemma Cv.supp {S} (h:Cv M m) (s:∀i,Supp (M i) S) : Supp m S := fun f a b=>ge_of_tendsto' (h.t f a) (s · f a b)
lemma Cv.mass {c} (h:Cv M m) (s:∀i,ms (M i)=c) : ms m=c := tendsto_nhds_unique ((h.t _ (.const 1)).congr s) tendsto_const_nhds
lemma ex_cv {S c} (s:∀i,Supp (M i) S) (t:∀i,ms (M i)=c) (R) (r:∀x,S x→ sz x≤ R) : ∃m,Cv M m := by
  obtain ⟨l,h⟩:=ex_lim
  --> l : Law ℕ;  h : ∀ (v : ℕ → ℝ) (r : ℝ), Tendsto v U (𝓝 r) → E l v = r
  refine ⟨bind l M,fun i=>(s i).good,fun f a=>?_⟩
  --> f : X → ℝ;  a : Tame f  ⊢ Tendsto (fun i => E (M i) f) U (𝓝 (E (bind l M) f))
  obtain ⟨k,b⟩:=a.le
  --> k : ℕ;  b : ∀ (x : X), |f x| ≤ sz x ^ k
  obtain ⟨x,-,e⟩:=(isCompact_closedBall 0 (c*R^k)).ultrafilter_le_nhds' ((hyperfilter ℕ).map fun i=>E (M i) f) (mem_map.2 (univ_mem' fun i=>by
    --> i : ℕ  ⊢ i ∈ (fun i => E (M i) f) ⁻¹' Metric.closedBall 0 (c * R ^ k)
    simpa [t] using (s i).abs fun x i=>(b x).trans (pow_le_pow_left₀ (sz0 x).le (r x i) k)))
  --> x : ℝ;  e : ↑(Ultrafilter.map (fun i => E (M i) f) (hyperfilter ℕ)) ≤ 𝓝 x
  rwa [E_bind,h _ x e]
lemma log_series (m:Law X) [Fine m] {r} (r0:0≤ r) (r1:r<1) (h:∀x,|g x|≤ r) (a:Tame g:=by tame) : Tame (fun x=>log (1-g x))∧
    Tendsto (fun n=>∑k∈range n,E m (g ·^(k+1))/(k+1)) atTop (𝓝 (-E m fun x=>log (1-g x))) := by
  have p:0<1-r:=by linarith
  have b n x:|∑k∈range n,g x^(k+1)/(k+1)+log (1-g x)|≤ r^n*(r/(1-r)):=by
    grw [Real.abs_log_sub_add_sum_range_le ((h x).trans_lt r1),mul_div,←pow_succ];/-> ⊢ |g x| ^ (n + 1) / (1 - |g x|) ≤ r ^ (n + 1) / (1 - r) -/ gcongr<;>apply h
  have t:Tame fun x=>log (1-g x):=.of_abs ((continuous_const.sub a.c).log fun x=>by have:=h x;dsimp;grind) (.const _) (by simpa using b 0)
  obtain ⟨C,c⟩:=Fine.bd m fun _=>r/(1-r)
  --> C : ℝ;  c : ∀ (f : X → ℝ) (ε : ℝ), Tame f → (∀ (x : X), |f x| ≤ ε * (r / (1 - r))) → |E m f| ≤ ε * C
  refine ⟨t,tendsto_sub_nhds_zero_iff.1 (squeeze_zero_norm (fun n=>?_) (by simpa using (tendsto_pow_atTop_nhds_zero_of_lt_one r0 r1).mul_const C))⟩
  --> n : ℕ
  --> ⊢ ‖∑ k ∈ range n, (E m fun x => g x ^ (k + 1)) / (↑k + 1) - -E m fun x => log (1 - g x)‖ ≤ r ^ n * C
  simpa [E_add,E_sum,E_div] using c _ _ (.add (by tame) t) (b n)
end A
end

end

section -- A.Pois

set_option autoImplicit false
noncomputable section
namespace A
open Finset Filter Topology
open scoped NNReal
open Real (exp log)
/-! Compound Poisson laws. -/
lemma ex_ser : ∃l:Law ℕ,∀(v:ℕ→ℝ) r,HasSum (fun k=>v k/k.factorial) r→ E l v=r :=
  extend _ (by simp) (fun _ h=>h.unique (by simp)) fun c _ _ _ _ a b=>by simpa [add_div,mul_div] using (a.mul_left c).add b
def ser := ex_ser.choose
def Sm (v:ℕ→ℝ) (r:ℝ) := HasSum (fun k=>v k/k.factorial) r
lemma Sm.eq {v r} (h:Sm v r) : E ser v=r := ex_ser.choose_spec _ _ h
lemma Sm.pow (B:ℝ) : Sm (B^·) (exp B) := Real.exp_eq_exp_ℝ▸NormedSpace.expSeries_div_hasSum_exp B
lemma Sm.mul {v r} (h:Sm v r) (c) : Sm (c*v ·) (c*r) := by simpa [Sm,mul_div] using h.mul_left c
lemma Sm.add {v w r s} (h:Sm v r) (k:Sm w s) : Sm (fun k=>v k+w k) (r+s) := by simpa [Sm,add_div] using HasSum.add h k
lemma Sm.le {v w r s} (h:Sm v r) (k:Sm w s) (l:∀k,v k≤ w k) : r≤ s := hasSum_le (fun k=>by grw [l]) h k
lemma Sm.sh {v r} (h:Sm v r) : Sm (fun k=>k*v (k-1)) r := (hasSum_nat_add_iff' 1).1 (by
  --> ⊢ HasSum (fun n => (fun k => ↑k * v (k - 1)) (n + 1) / ↑(n + 1).factorial) (r - ∑ i ∈ range 1, (fun k => ↑k * v (k - 1)) i / ↑i.factorial)
  simpa [Sm,Nat.factorial_succ,mul_div_mul_left,Nat.cast_add_one_ne_zero] using h)
lemma Sm.of {v w r} (h:Sm v r) (l:∀k,|w k|≤ v k) : Sm w (E ser w) := by
  obtain ⟨r,(h:Sm w r)⟩:=h.summable.of_norm_bounded (f:=fun k=>w k/k.factorial) fun k=>by grw [←l];/-> k : ℕ  ⊢ ‖w k / ↑k.factorial‖ ≤ |w k| / ↑k.factorial -/ simp
  --> h✝ : Sm v r✝;  h : Sm w r
  rwa [h.eq]
variable {X Y Z:Type} [AddCommMonoid X] [AddCommMonoid Y] [AddCommMonoid Z]
def op (m:Law X) (f:X→ℝ) (x:X) := E m fun a=>f (x+a)
def conv (m n:Law X) := push (prd m n) fun p=>p.1+p.2
@[simp] lemma E_conv (m n:Law X) (f) : E (conv m n) f=E m (op n f) := rfl
def pw (m:Law X) : ℕ→ Law X | 0=>dirac 0 | k+1=>conv (pw m k) m
def T (m:Law X) := exp (-ms m)•bind ser (pw m)
lemma E_T (m:Law X) (f) : E (T m) f=exp (-ms m)*E ser fun k=>E (pw m k) f := rfl
lemma pw_char (m:Law X) {f:X→ℝ} (z:f 0=1) (h:∀x y,f (x+y)=f x*f y) (k) : E (pw m k) f=E m f^k := by
  induction k<;>simp +unfoldPartialApp [*,pw,op,E_mul,E_mulr,pow_succ]
lemma T_char (m:Law X) {f:X→ℝ} (z:f 0=1) (h:∀x y,f (x+y)=f x*f y) : E (T m) f=exp (E m f-ms m) := by
  simp [E_T,pw_char m z h,(Sm.pow _).eq,←Real.exp_add,neg_add_eq_sub]
@[simp] lemma ms_T (m:Law X) : ms (T m)=1 := by rw [ms,T_char]<;>simp
@[simp] lemma ms_pw (m:Law X) (k) : ms (pw m k)=ms m^k := pw_char m rfl (by simp) k
variable [TopologicalSpace X] [Sp X] [Mn X] [TopologicalSpace Y] [Sp Y] [Mn Y] [TopologicalSpace Z] [Sp Z] [Mn Z] {f g w:X→ℝ} (m n:Law X)
@[fun_prop] lemma Tame.op [Fine m] (a:Tame f) : Tame (op m f) := by unfold A.op;/-> ⊢ Tame fun x => E m fun a => f (x + a) -/ tame
lemma op_comm [Fine m] [Fine n] (a:Tame f:=by tame) : op m (op n f)=op n (op m f) := by
  ext x;unfold op;swp m n;/-> x : X  ⊢ (E n fun y => E m fun x_1 => f (x + x_1 + y)) = E n fun a => E m fun a_1 => f (x + a + a_1) -/ simp only [add_right_comm]
lemma op_sub : op (m-n) f=fun x=>op m f x-op n f x := rfl
lemma Cv.conv {M N} {m n:Law X} (a:Cv M m) (b:Cv N n) : Cv (fun i=>conv (M i) (N i)) (conv m n) := (a.prd b).push _
lemma Cv.pw {M} {m:Law X} (a:Cv M m) : ∀k,Cv (fun i=>pw (M i) k) (pw m k) | 0=>.const (dirac 0) | k+1=>(a.pw k).conv a
instance [Good m] [Good n] : Good (conv m n) := .push _ _
instance [Good m] (k) : Good (pw m k) := ((Cv.const m).pw k).good
structure Sub (w:X→ℝ) : Prop where
  t : Tame w
  p : ∀x,0≤ w x
  s : ∀x y,w (x+y)≤ w x*w y
lemma Sub.pow (h:Sub w) (k:ℕ) : Sub (w ·^k) := ⟨h.t.pow k,fun x=>pow_nonneg (h.p x) k,fun x y=>by have:=h.p (x+y);/-> this : 0 ≤ w (x + y)  ⊢ w (x + y) ^ k ≤ w x ^ k * w y ^ k -/ grw [h.s,mul_pow]⟩
lemma Sub.size : Sub (sz:X→ℝ) := ⟨.size .id,(sz0 · |>.le),Mn.sub⟩
lemma Sub.conv (s:Sub w) [Good m] [Good n] {B C} (a:E m w≤ C) (b:E n w≤ B) : E (conv m n) w≤ C*B := by
  have:=s.t;have:=E_pos m s.p;have:=E_pos n s.p
  --> this✝¹ : Tame w;  this✝ : 0 ≤ E m w;  this : 0 ≤ E n w
  have:=E_mono m fun x=>E_mono n (s.s x);lin [] at this;/-> this : (E m fun x => E n fun x_1 => w (x + x_1)) ≤ E m w * E n w -/ exact this.trans (by nlinarith)
lemma Sub.pw (s:Sub w) [Good m] {B} (b:E m w≤ B) : ∀k,E (pw m k) w≤ w 0*B^k
  | 0=>by simp [A.pw]
  | k+1=>(s.conv _ m (s.pw b k) b).trans_eq (by ring)
lemma sm_pw [Good m] (f:X→ℝ) (a:Tame f:=by tame) : Sm (fun k=>E (pw m k) f) (exp (ms m)*E (T m) f) := by
  obtain ⟨p,h⟩:=a.le
  --> p : ℕ;  h : ∀ (x : X), |f x| ≤ sz x ^ p
  simpa [E_T,Real.exp_neg] using ((Sm.pow _).mul _).of fun k=>(E_abs _ h).trans ((Sub.size.pow p).pw m le_rfl k)
instance [Good m] : Good (T m) := ⟨fun f a b=>nonneg_of_mul_nonneg_right ((sm_pw m f).nonneg fun k=>div_nonneg (E_pos _ b) (by simp)) (Real.exp_pos _)⟩
lemma Sub.T (s:Sub w) [Good m] {B} (b:E m w≤ B) : E (T m) w≤ w 0*exp (B-ms m) := by
  rw [Real.exp_sub,mul_div,le_div_iff₀' (by positivity)];/-> ⊢ exp (ms m) * E (A.T m) w ≤ w 0 * exp B -/ exact (sm_pw m w s.t).le ((Sm.pow _).mul _) (s.pw m b)
lemma Cv.T {M} {m:Law X} (h:Cv M m) : Cv (fun i=>T (M i)) (T m) := by
  have:=h.g;have:=h.good;refine ⟨inferInstance,fun f a=>?_⟩
  --> this✝ : ∀ (i : ℕ), Good (M i);  this : Good m;  f : X → ℝ;  a : Tame f
  --> ⊢ Tendsto (fun i => E (A.T (M i)) f) U (𝓝 (E (A.T m) f))
  have e (m:Law X) [Good m]:E (A.T m) f=exp (-ms m)*∑'k,E (A.pw m k) f/k.factorial:=by simp [(sm_pw m f).tsum_eq,Real.exp_neg]
  obtain ⟨p,b⟩:=a.le;simp only [e]
  --> p : ℕ;  b : ∀ (x : X), |f x| ≤ sz x ^ p
  --> ⊢ Tendsto (fun i => exp (-ms (M i)) * ∑' (k : ℕ), E (A.pw (M i) k) f / ↑k.factorial) U (𝓝 (exp (-ms m) * ∑' (k : ℕ), E (A.pw m k) f / ↑k.factorial))
  refine (h.t _ (.const 1)).neg.rexp.mul (tendsto_tsum_of_dominated_convergence ((Sm.pow (E m (sz ·^p)+1)).mul (sz (0:X)^p)).summable (fun k=>((h.pw k).t f a).div_const _) ?_)
  --> ⊢ ∀ᶠ (n : ℕ) in U, ∀ (k : ℕ), ‖E (A.pw (M n) k) f / ↑k.factorial‖ ≤ (fun x => sz 0 ^ p * ((E m fun x => sz x ^ p) + 1) ^ x) k / ↑k.factorial
  filter_upwards [(h.t (sz ·^p) (by tame)).eventually_le_const (lt_add_one _)] with i j k
  --> i : ℕ;  j : (E (M i) fun x => sz x ^ p) ≤ (E m fun x => sz x ^ p) + 1;  k : ℕ
  --> ⊢ ‖E (A.pw (M i) k) f / ↑k.factorial‖ ≤ sz 0 ^ p * ((E m fun x => sz x ^ p) + 1) ^ k / ↑k.factorial
  grw [←(Sub.size.pow p).pw _ j k,←E_abs _ b];/-> ⊢ ‖E (A.pw (M i) k) f / ↑k.factorial‖ ≤ |E (A.pw (M i) k) f| / ↑k.factorial -/ simp
def Eqv (m n:Law X) := ∀g,Tame g→ E m g=E n g
lemma T_cone {m n:Law X} [Good m] [Good n] (C:(X→ℝ)→ Prop) (e:ms m=ms n) (h:∀g,Tame g→ C g→ E m g≤ E n g∧C (op n g)∧∀z,C (g <|z+·))
    (c:C g) (a:Tame g:=by tame) : E (T m) g≤ E (T n) g := by
  refine le_of_mul_le_mul_left ((sm_pw m g).le (e▸sm_pw n g) fun k=>?_) (by positivity)
  --> k : ℕ  ⊢ E (pw m k) g ≤ E (pw n k) g
  induction k generalizing g with
  --> ⊢ E (pw m 0) g ≤ E (pw n 0) g
  | zero=>rfl
  --> i : ∀ {g : X → ℝ}, C g → Tame g → E (pw m k) g ≤ E (pw n k) g
  --> ⊢ E (pw m (k + 1)) g ≤ E (pw n (k + 1)) g
  | succ k i=>exact (E_mono (pw m k) fun z=>(h _ (by tame) ((h g a c).2.2 z)).1).trans (i (h g a c).2.1 (by tame))
lemma Eqv.good {m n:Law X} [Good n] (h:Eqv m n) : Good m := ⟨fun f a b=>h f a▸E_pos n b⟩
lemma Eqv.T {m n:Law X} [Good n] (h:Eqv m n) : Eqv (T m) (T n) := fun g a=>by
  --> ⊢ E (A.T m) g = E (A.T n) g
  have:=h.good;have e:=h _ (.const 1)
  --> this : Good m;  e : (E m fun x => 1) = E n fun x => 1
  exact (T_cone (fun _=>True) e (fun g a=>by simp [h g a]) trivial).antisymm (T_cone (fun _=>True) e.symm (fun g a=>by simp [h g a]) trivial)
omit [TopologicalSpace X] [Sp X] [Mn X] [TopologicalSpace Y] [Sp Y] [Mn Y] in
lemma T_push (φ:X→ Y) (z:φ 0=0) (h:∀x y,φ (x+y)=φ x+φ y) : T (push m φ)=push (T m) φ := by
  have (k:ℕ):pw (push m φ) k=push (pw m k) φ:=by induction k<;>refine lext fun f=>?_<;>simp +unfoldPartialApp [*,pw,op]
  exact lext fun f=>by simp [E_T,this]
lemma T_hom {m:Law X} {n:Law Y} [Good n] (φ:X→ Z) (ψ:Y→ Z) (h:∀g,Tame g→ E m (g <|φ ·)=E n (g <|ψ ·))
    (z:φ 0=0∧ψ 0=0∧(∀x y,φ (x+y)=φ x+φ y)∧∀x y,ψ (x+y)=ψ x+ψ y:=by simp) (t:Tame ψ:=by tame) : ∀g,Tame g→ E (T m) (g <|φ ·)=E (T n) (g <|ψ ·) := by
  have:=Good.push n ψ t;have:=Eqv.T (m:=push m φ) (n:=push n ψ) h
  --> this✝ : Good (push n ψ);  this : Eqv (T (push m φ)) (T (push n ψ))
  rwa [T_push _ _ z.1 z.2.2.1,T_push _ _ z.2.1 z.2.2.2] at this
lemma mecke [Good m] (u:X→ℝ) (f:X→ℝ) (h:∀x y,u (x+y)=u x+u y:=by simp) (a:Tame f:=by tame) (b:Tame u:=by tame) :
    E (T m) (fun x=>u x*f x)=E m fun a=>u a*E (T m) fun x=>f (x+a) := by
  have e k:E (pw m k) (fun x=>u x*f x)=k*E (pw m (k-1)) fun x=>E m fun a=>u a*f (x+a):=by
    induction k generalizing f with
    --> ⊢ (E (pw m 0) fun x => u x * f x) = ↑0 * E (pw m (0 - 1)) fun x => E m fun a => u a * f (x + a)
    | zero=>simp [pw,show u 0=0 by simpa using h 0 0]
    | succ k i=>
      --> i : ∀ (f : X → ℝ), Tame f → (E (pw m k) fun x => u x * f x) = ↑k * E (pw m (k - 1)) fun x => E m fun a => u a * f (x + a)
      --> ⊢ (E (pw m (k + 1)) fun x => u x * f x) = ↑(k + 1) * E (pw m (k + 1 - 1)) fun x => E m fun a => u a * f (x + a)
      have:=i (op m f) (by tame)
      --> this : (E (pw m k) fun x => u x * op m f x) = ↑k * E (pw m (k - 1)) fun x => E m fun a => u a * op m f (x + a)
      simp +unfoldPartialApp only [pw,E_conv,op,h,add_mul,E_add,E_mul] at this⊢
      --> this : (E (pw m k) fun x => u x * E m fun a => f (x + a)) = ↑k * E (pw m (k - 1)) fun x => E m fun a => u a * E m fun a_1 => f (x + a + a_1)
      --> ⊢ ((E (pw m k) fun x => u x * E m fun x_1 => f (x + x_1)) + E (pw m k) fun x => E m fun x_1 => u x_1 * f (x + x_1)) = ↑(k + 1) * E (pw m (k + 1 - 1)) fun x => E m fun x_1 => u x_1 * f (x + x_1)
      rw [this];cases k;/-> i : ∀ (f : X → ℝ), Tame f → (E (pw m 0) fun x => u x * f x) = ↑0 * E (pw m (0 - 1)) …;  this : (E (pw m 0) …) = ↑0 * E (pw m (0 - 1)) …  ⊢ ((↑0 * E (pw m (0 - 1)) fun x => E m fun a => u a * E m fun a_1 => f (x + a + a_1)) + E (pw m 0) …) = ↑(0 + 1) * E (pw m (0 + 1 - 1)) … -/ simp
      --> i : ∀ (f : X → ℝ), Tame f → (E (pw m (n✝ + 1)) fun x => u x * f x) = ↑(n✝ + 1) * E (pw m (n✝ + 1 - 1)) …
      --> this : (E (pw m (n✝ + 1)) …) = ↑(n✝ + 1) * E (pw m (n✝ + 1 - 1)) …
      --> ⊢ ((↑(n✝ + 1) * E (pw m (n✝ + 1 - 1)) fun x => E m fun a => u a * E m fun a_1 => f (x + a + a_1)) + E (pw m (n✝ + 1)) …) = ↑(n✝ + 1 + 1) * E (pw m (n✝ + 1 + 1 - 1)) …
      simp +unfoldPartialApp [pw,op,←E_mul m];rw [add_one_mul (_+1)];congr 2;ec x;swp m m;/-> x : X  ⊢ (E m fun y => E m fun x_1 => u x_1 * f (x + x_1 + y)) = E m fun a => E m fun x_1 => u x_1 * f (x + a + x_1) -/ simp only [add_right_comm]
  have:=(funext e▸sm_pw m fun x=>u x*f x).unique (sm_pw m _).sh
  --> this : (exp (ms m) * E (T m) fun x => u x * f x) = exp (ms m) * E (T m) fun x => E m fun a => u a * f (x + a)
  rw [mul_left_cancel₀ (by positivity) this];swp _ m;/-> ⊢ (E m fun y => E (T m) fun x => u y * f (x + y)) = E m fun a => u a * E (T m) fun x => f (x + a) -/ lin []
lemma T_add [Good m] [Good n] (a:Tame f:=by tame) : E (T (m+n)) f=E (T m) fun x=>E (T n) fun y=>f (x+y) := by
  have e k:E (pw (m+n) k) f=∑p∈antidiagonal k,k.choose p.1*E (pw m p.1) (op (pw n p.2) f):=by
    induction k generalizing f with
    --> ⊢ E (pw (m + n) 0) f = ∑ p ∈ HasAntidiagonal.antidiagonal 0, ↑(Nat.choose 0 p.1) * E (pw m p.1) (op (pw n p.2) f)
    | zero=>simp [pw,op]
    | succ k i=>
      --> i : ∀ {f : X → ℝ}, Tame f → E (pw (m + n) k) f = ∑ p ∈ HasAntidiagonal.antidiagonal k, ↑(k.choose p.1) * E (pw m p.1) (op (pw n p.2) f)
      --> ⊢ E (pw (m + n) (k + 1)) f = ∑ p ∈ HasAntidiagonal.antidiagonal (k + 1), ↑((k + 1).choose p.1) * E (pw m p.1) (op (pw n p.2) f)
      rw [sum_antidiagonal_choose_succ_mul fun i j=>E (pw m i) (op (pw n j) f)]
      --> ⊢ E (pw (m + n) (k + 1)) f = ∑ ij ∈ HasAntidiagonal.antidiagonal k, ↑(k.choose ij.1) * E (pw m ij.1) (op (pw n (ij.2 + 1)) f) + ∑ ij ∈ HasAntidiagonal.antidiagonal k, ↑(k.choose ij.2) * E (pw m (ij.1 + 1)) (op (pw n ij.2) f)
      refine (E_add _ (op m f) (op n f)).trans ?_
      --> ⊢ E (pw (m + n) k) (op m f) + E (pw (m + n) k) (op n f) = …
      rw [i (by tame),i (by tame),add_comm];congr 1<;>refine sum_congr rfl fun p h=>?_
      --> p : ℕ × ℕ;  h : p ∈ HasAntidiagonal.antidiagonal k
      --> ⊢ ↑(k.choose p.1) * E (pw m p.1) (op (pw n p.2) (op n f)) = ↑(k.choose p.1) * E (pw m p.1) (op (pw n (p.2 + 1)) f)
      · simp +unfoldPartialApp [pw,op,add_assoc]
      --> p : ℕ × ℕ;  h : p ∈ HasAntidiagonal.antidiagonal k
      --> ⊢ ↑(k.choose p.1) * E (pw m p.1) (op (pw n p.2) (op m f)) = ↑(k.choose p.2) * E (pw m (p.1 + 1)) (op (pw n p.2) f)
      · rw [Nat.choose_symm_of_eq_add (mem_antidiagonal.1 h).symm,op_comm _ m];/-> ⊢ ↑(k.choose p.2) * E (pw m p.1) (op m (op (pw n p.2) f)) = … -/ rfl
  obtain ⟨p,b⟩:=a.le;have s:=Sub.size.pow (X:=X) p
  --> p : ℕ;  b : ∀ (x : X), |f x| ≤ sz x ^ p;  s : Sub fun x => sz x ^ p
  have t (m:Law X):=((Sm.pow (E m (sz ·^p))).mul (sz (0:X)^p)).summable.norm
  --> t : ∀ (m : Law X), Summable fun x => ‖(fun x => sz 0 ^ p * (E m fun x => sz x ^ p) ^ x) x / ↑x.factorial‖
  obtain ⟨r,h⟩:Summable fun p:ℕ×ℕ=>E (pw m p.1) (op (pw n p.2) f)/p.2.factorial/p.1.factorial:=
    (summable_mul_of_summable_norm (t m) (t n)).of_norm_bounded fun q=>by
      --> q : ℕ × ℕ
      --> ⊢ ‖E (pw m q.1) (op (pw n q.2) f) / ↑q.2.factorial / ↑q.1.factorial‖ ≤ (fun x => sz 0 ^ p * (E m fun x => sz x ^ p) ^ x) q.1 / ↑q.1.factorial * ((fun x => sz 0 ^ p * (E n fun x => sz x ^ p) ^ x) q.2 / ↑q.2.factorial)
      simp [←E_conv];grw [E_abs _ b,s.conv _ _ (s.pw m le_rfl _) (s.pw n le_rfl _)];/-> ⊢ sz 0 ^ p * (E m fun x => sz x ^ p) ^ q.1 * (sz 0 ^ p * (E n fun x => sz x ^ p) ^ q.2) / ↑q.2.factorial / ↑q.1.factorial ≤ sz 0 ^ p * (E m fun x => sz x ^ p) ^ q.1 / ↑q.1.factorial * (sz 0 ^ p * (E n fun x => sz x ^ p) ^ q.2 / ↑q.2.factorial) -/ exact le_of_eq (by ring)
  have u:Sm (fun k=>E (pw (m+n) k) f) r:=(HasAntidiagonal.sigmaAntidiagonalEquivProd.hasSum_iff.2 h).sigma fun k=>by
    --> k : ℕ
    --> ⊢ HasSum (fun c => ((fun p => E (pw m p.1) (op (pw n p.2) f) / ↑p.2.factorial / ↑p.1.factorial) ∘ ⇑HasAntidiagonal.sigmaAntidiagonalEquivProd) ⟨k, c⟩) ((fun k => E (pw (m + n) k) f) k / ↑k.factorial)
    refine (congrArg (HasSum _ ·) ?_).mpr ((antidiagonal k).hasSum fun p=>E (pw m p.1) (op (pw n p.2) f)/p.2.factorial/p.1.factorial)
    --> ⊢ (fun k => E (pw (m + n) k) f) k / ↑k.factorial = ∑ b ∈ HasAntidiagonal.antidiagonal k, E (pw m b.1) (op (pw n b.2) f) / ↑b.2.factorial / ↑b.1.factorial
    simp only [e,sum_div];refine sum_congr rfl fun p h=>?_
    --> b : ∀ (x : X), |f x| ≤ sz x ^ p✝;  s : Sub fun x => sz x ^ p✝
    --> t : ∀ (m : Law X), Summable fun x => ‖(fun x => sz 0 ^ p✝ * (E m fun x => sz x ^ p✝) ^ x) x / ↑x.factorial‖
    --> p : ℕ × ℕ;  h : p ∈ HasAntidiagonal.antidiagonal k
    --> ⊢ ↑(k.choose p.1) * E (pw m p.1) (op (pw n p.2) f) / ↑k.factorial = E (pw m p.1) (op (pw n p.2) f) / ↑p.2.factorial / ↑p.1.factorial
    rw [←mem_antidiagonal.1 h,Nat.cast_add_choose];/-> ⊢ ↑(p.1 + p.2).factorial / (↑p.1.factorial * ↑p.2.factorial) * E (pw m p.1) (op (pw n p.2) f) / ↑(p.1 + p.2).factorial = … -/ field_simp
  have v:Sm (fun k=>exp (ms n)*E (pw m k) (op (T n) f)) r:=h.prod_fiberwise fun k=>by
    --> k : ℕ
    --> ⊢ HasSum (fun c => E (pw m (k, c).1) (op (pw n (k, c).2) f) / ↑(k, c).2.factorial / ↑(k, c).1.factorial) ((fun k => exp (ms n) * E (pw m k) (op (T n) f)) k / ↑k.factorial)
    unfold op;swp (pw m k) _;/-> ⊢ HasSum (fun c => (E (pw n c) fun y => E (pw m k) fun x => f (x + y)) / ↑c.factorial / ↑k.factorial) ((exp (ms n) * E (T n) fun y => E (pw m k) fun x => f (x + y)) / ↑k.factorial) -/ exact (sm_pw n _).div_const _
  have:=((sm_pw (m+n) f).unique u).trans (v.unique ((sm_pw m _).mul _))
  --> this : exp (ms (m + n)) * E (T (m + n)) f = exp (ms n) * (exp (ms m) * E (T m) (op (T n) f))
  rw [ms_add,Real.exp_add] at this;field_simp at this;/-> this : E (T (m + n)) f = E (T m) (op (T n) f) -/ exact this
def du : ℕ→ Law X | 0=>0 | k+1=>conv (du k) n+((k:ℝ≥0):ℝ)•pw m (k-1)
lemma duhamel [Good m] [Good n] (e:ms n=ms m) : ∃d,Good d∧(∀w B,Sub w→ E m w≤ B→ E n w≤ B→ E d w≤ w 0*exp (B-ms m))∧
    ∀f,Tame f→ E (T n) f=E (T m) f+E (T m) (op (n-m) f)+E d (op (n-m) (op (n-m) f)) := by
  have g k:Good (du m n k):=by induction k;exact ⟨by simp [du]⟩;rw [du];/-> a✝ : Good (du m n n✝)  ⊢ Good (conv (du m n n✝) n + ↑↑n✝ • pw m (n✝ - 1)) -/ infer_instance
  have b w B (s:Sub w) (a:E m w≤ B) (b:E n w≤ B) k:E (du m n k) w≤ k*((k-1:ℕ)*(w 0*B^(k-1-1))):=by
    have:=s.p 0;have:=(E_pos m s.p s.t).trans a
    --> this✝ : 0 ≤ w 0;  this : 0 ≤ B
    induction k with
    --> ⊢ E (du m n 0) w ≤ ↑0 * (↑(0 - 1) * (w 0 * B ^ (0 - 1 - 1)))
    | zero=>simp [du]
    | succ k i=>
      --> i : E (du m n k) w ≤ ↑k * (↑(k - 1) * (w 0 * B ^ (k - 1 - 1)))
      --> ⊢ E (du m n (k + 1)) w ≤ ↑(k + 1) * (↑(k + 1 - 1) * (w 0 * B ^ (k + 1 - 1 - 1)))
      grw [du,E_ladd,s.conv _ n i b,E_smul,s.pw m a]
      --> ⊢ ↑k * (↑(k - 1) * (w 0 * B ^ (k - 1 - 1))) * B + ↑↑k * (w 0 * B ^ (k - 1)) ≤ …
      obtain _|_|k:=k<;>simp;/-> i : E (du m n (0 + 1)) w ≤ ↑(0 + 1) * (↑(0 + 1 - 1) * (w 0 * B ^ (0 + 1 - 1 - 1)))  ⊢ w 0 ≤ 2 * w 0 -/ linarith
      --> i : E (du m n (k + 1 + 1)) w ≤ ↑(k + 1 + 1) * (↑(k + 1 + 1 - 1) * (w 0 * B ^ (k + 1 + 1 - 1 - 1)))
      --> ⊢ (↑k + 1 + 1) * ((↑k + 1) * (w 0 * B ^ k)) * B + (↑k + 1 + 1) * (w 0 * B ^ (k + 1)) ≤ (↑k + 1 + 1 + 1) * ((↑k + 1 + 1) * (w 0 * B ^ (k + 1)))
      linear_combination (k+2)*(by positivity:0≤ w 0*B^(k+1))
  have s f (a:Tame f):Sm (fun k=>E (du m n k) f) (E (bind ser (du m n)) f):=by
    obtain ⟨p,h⟩:=a.le
    --> p : ℕ;  h : ∀ (x : X), |f x| ≤ sz x ^ p
    exact ((Sm.pow _).mul _).sh.sh.of fun k=>(E_abs _ h).trans (b _ _ (Sub.size.pow p) (le_max_left ..) (le_max_right ..) k)
  refine ⟨(exp (ms m))⁻¹•bind ser (du m n),⟨fun f a b=>mul_nonneg (by positivity) ((s f a).nonneg fun k=>div_nonneg (E_pos _ b) (by simp))⟩,fun w B t c d=>?_,fun f a=>?_⟩
  --> w : X → ℝ;  B : ℝ;  t : Sub w;  c : E m w ≤ B;  d : E n w ≤ B
  --> ⊢ E ((exp (ms m))⁻¹ • bind ser (du m n)) w ≤ w 0 * exp (B - ms m)
  · grw [E_smul,(s w t.t).le ((Sm.pow _).mul _).sh.sh (b w B t c d),Real.exp_sub];/-> ⊢ (exp (ms m))⁻¹ * (w 0 * exp B) ≤ w 0 * (exp B / exp (ms m)) -/ exact le_of_eq (by ring)
  --> f : X → ℝ;  a : Tame f
  --> ⊢ E (T n) f = E (T m) f + E (T m) (op (n - m) f) + E ((exp (ms m))⁻¹ • bind ser (du m n)) (op (n - m) (op (n - m) f))
  have h k:E (pw n k) f=E (pw m k) f+k*E (pw m (k-1)) (op (n-m) f)+E (du m n k) (op (n-m) (op (n-m) f)):=by
    induction k generalizing f with
    --> ⊢ E (pw n 0) f = E (pw m 0) f + ↑0 * E (pw m (0 - 1)) (op (n - m) f) + E (du m n 0) (op (n - m) (op (n - m) f))
    | zero=>simp [pw,du]
    | succ k i=>
      --> i : ∀ (f : X → ℝ), Tame f → E (pw n k) f = E (pw m k) f + ↑k * E (pw m (k - 1)) (op (n - m) f) + E (du m n k) (op (n - m) (op (n - m) f))
      --> ⊢ E (pw n (k + 1)) f = E (pw m (k + 1)) f + ↑(k + 1) * E (pw m (k + 1 - 1)) (op (n - m) f) + E (du m n (k + 1)) (op (n - m) (op (n - m) f))
      rw [pw,E_conv,i _ (by tame),op_comm _ n,op_comm _ n]
      --> ⊢ E (pw m k) (op n f) + ↑k * E (pw m (k - 1)) (op n (op (n - m) f)) + E (du m n k) (op n (op (n - m) (op (n - m) f))) = …
      have (q:Law X) g:E q (op n g)=E q (op m g)+E q (op (n-m) g):=by simp [op_sub,E_sub]
      rw [this,this];cases k<;>simp [pw,du];/-> i : ∀ (f : X → ℝ), Tame f → E (pw n (n✝ + 1)) f = E (pw m (n✝ + 1)) f + ↑(n✝ + 1) * E (pw m (n✝ + 1 - 1)) (op (n - m) f) + E (du m n (n✝ + 1)) (op (n - m) (op (n - m) f))  ⊢ (long) -/ ring
  have:=(funext h▸sm_pw n f).unique (((sm_pw m f).add (sm_pw m _).sh).add (s _ (by tame)))
  --> this : exp (ms n) * E (T n) f = exp (ms m) * E (T m) f + exp (ms m) * E (T m) (op (n - m) f) + E (bind ser (du m n)) (op (n - m) (op (n - m) f))
  rw [e] at this;rw [E_smul];field_simp;/-> this : exp (ms m) * E (T n) f = …  ⊢ E (T n) f * exp (ms m) = (E (T m) f + E (T m) (op (n - m) f)) * exp (ms m) + E (bind ser (du m n)) (op (n - m) (op (n - m) f)) -/ linarith
lemma tangent [Good m] [Good n] (e:ms n=ms m) (h:∀x,op (n-m) (op (n-m) f) x≤0) (a:Tame f:=by tame) : E (T n) f≤ E (T m) f+E (T m) (op (n-m) f) := by
  obtain ⟨d,_,-,k⟩:=duhamel m n e;/-> d : Law X;  left✝ : Good d;  k : ∀ (f : X → ℝ), Tame f → E (T n) f = E (T m) f + E (T m) (op (n - m) f) + E d (op (n - m) (op (n - m) f)) -/ simpa [k f a] using E_mono d h
omit [TopologicalSpace X] [Sp X] [Mn X] in
@[simp] lemma T_zero (c:ℝ) : T (c•dirac (0:X))=dirac 0 := lext fun f=>by
  --> ⊢ E (T (c • dirac 0)) f = E (dirac 0) f
  have (k:ℕ):E (pw (c•dirac 0) k) f=f 0*c^k:=by induction k<;>simp +unfoldPartialApp [*,pw,op,E_mul];/-> a✝ : E (pw (c • dirac 0) n✝) f = f 0 * c ^ n✝  ⊢ c * (f 0 * c ^ n✝) = f 0 * c ^ (n✝ + 1) -/ ring
  simp [E_T,this,E_mul,(Sm.pow c).eq,Real.exp_neg];/-> ⊢ (exp c)⁻¹ * (f 0 * exp c) = f 0 -/ field_simp
end A
end

end

section -- A.Ex

set_option autoImplicit false
noncomputable section
namespace A
open Finset Filter Topology
open scoped NNReal
open Real (exp log)
/-! Finite products, and Poisson multisets. -/
variable {X ι κ Ω:Type} [Fintype ι] [Fintype κ] [Fintype Ω]
macro "sm" x:(colGt ident)*:tactic=>`(tactic|($[refine sum_le_sum fun $x _=>?_];*))
macro "sc" x:(colGt ident)*:tactic=>`(tactic|($[refine sum_congr rfl fun $x _=>?_];*))
macro "pos":tactic=>`(tactic|(intros;first|positivity|(repeat' first|positivity|(apply_assumption;done)|with_reducible first|refine sum_nonneg fun _ _=>?_|refine prod_nonneg fun _ _=>?_|apply mul_nonneg|apply add_nonneg|apply div_nonneg)))
macro "eqr":tactic=>`(tactic|exact le_of_eq (by first|ring1|(field_simp<;>ring1)))
lemma Tame.finite [TopologicalSpace ι] [Sp ι] (f:ι→ℝ) : Tame f := .fin (·) f
def atm (p:ι→ℝ) (x:ι→ X) : Law X := ∑i,|p i|•dirac (x i)
lemma E_atm {p:ι→ℝ} (h:∀i,0≤ p i) (x:ι→ X) (f) : E (atm p x) f=∑i,p i*f (x i) := by simp [atm,abs_of_nonneg (h _)]
instance [TopologicalSpace X] [Sp X] (m:Law X) [Good m] (c:ℝ) : Good (|c|•m) := .smul m (abs_nonneg c)
instance [TopologicalSpace X] [Sp X] (p:ι→ℝ) (x:ι→ X) : Good (atm p x) := by unfold atm;/-> ⊢ Good (∑ i, |p i| • dirac (x i)) -/ infer_instance
structure Pm (p:Ω→ℝ) : Prop where
  p0 : ∀x,0≤ p x
  s : ∑x,p x=1
lemma Pm.c {p:Ω→ℝ} (h:Pm p) (c) : ∑x,p x*c=c := by simp [←sum_mul,h.s]
lemma Pm.le {p f g:Ω→ℝ} (h:Pm p) (l:∀x,f x≤ g x) : ∑x,p x*f x≤∑x,p x*g x := by sm x;have:=h.p0 x;/-> x : Ω;  x✝ : x ∈ univ;  this : 0 ≤ p x  ⊢ p x * f x ≤ p x * g x -/ grw [l]
lemma Pm.unif (n:ℕ) [NeZero n] : Pm fun _:Fin n=>(n:ℝ)⁻¹ := ⟨by simp,by simp [NeZero.ne]⟩
lemma Pm.prod {p:ι→ℝ} {q:κ→ℝ} (a:Pm p) (b:Pm q) : Pm fun x:ι×κ=>p x.1*q x.2 :=
  ⟨fun _=>mul_nonneg (a.p0 _) (b.p0 _),by simp [Fintype.sum_prod_type,←mul_sum,a.s,b.s]⟩
def fl (p:Ω→ℝ) : Law Ω := ∑x,p x•dirac x
lemma E_fl (p f:Ω→ℝ) : E (fl p) f=∑x,p x*f x := by simp [fl]
lemma Pm.ms {p:Ω→ℝ} (h:Pm p) : ms (fl p)=1 := by rw [A.ms,E_fl,h.c]
lemma Pm.mono {p f g:Ω→ℝ} (h:Pm p) (l:∀x,f x≤ g x) : E (fl p) f≤ E (fl p) g := by simpa only [E_fl] using h.le l
section
variable [DecidableEq ι] {p:Ω→ℝ}
abbrev Ex (ι) [Fintype ι] [DecidableEq ι] (p:Ω→ℝ) := fl fun ω:ι→Ω=>∏i,p (ω i)
lemma Ex_prod (f:ι→Ω→ℝ) : E (Ex ι p) (fun ω=>∏i,f i (ω i))=∏i,∑x,p x*f i x := by simp [E_fl,Fintype.prod_sum,prod_mul_distrib]
variable (h:Pm p)
include h
lemma Pm.pi (ι) [Fintype ι] [DecidableEq ι] : Pm fun ω:ι→Ω=>∏i,p (ω i) := ⟨by have:=h.p0;pos,by simp [←Fintype.prod_sum fun _:ι=>p,h.s]⟩
open Function in
lemma Pm.upd (i:ι) (f) : E (Ex ι p) f=E (Ex ι p) fun ω=>∑x,p x*f (update ω i x) := by
  rw [E_congr fun ω=>(h.c (f ω)).symm];simp only [E_fl,mul_sum,←Fintype.sum_prod_type']
  --> ⊢ ∑ x, (∏ i, p (x.1 i)) * (p x.2 * f x.1) = ∑ x, (∏ i, p (x.1 i)) * (p x.2 * f (update x.1 i x.2))
  refine Fintype.sum_bijective (fun a=>(update a.1 i a.2,a.1 i)) (Involutive.bijective fun a=>by simp) _ _ fun a=>?_
  --> a : (ι → Ω) × Ω
  --> ⊢ (∏ i, p (a.1 i)) * (p a.2 * f a.1) = (∏ i_1, p ((update a.1 i a.2, a.1 i).1 i_1)) * (p (update a.1 i a.2, a.1 i).2 * f (update (update a.1 i a.2, a.1 i).1 i (update a.1 i a.2, a.1 i).2))
  simp [apply_update fun _=>p,prod_update_of_mem];rw [←mul_prod_erase _ _ (mem_univ i),erase_eq];/-> ⊢ (p (a.1 i) * ∏ x ∈ univ \ {i}, p (a.1 x)) * (p a.2 * f a.1) = (p a.2 * ∏ i ∈ univ \ {i}, p (a.1 i)) * (p (a.1 i) * f a.1) -/ ring
lemma Pm.inj {φ:κ→ι} (j:φ.Injective) (f:κ→Ω→ℝ) (s:Finset κ) : E (Ex ι p) (fun ω=>∏k∈s,f k (ω (φ k)))=∏k∈s,∑x,p x*f k x := by
  induction s using Finset.cons_induction with
  --> ⊢ (E (Ex ι p) fun ω => ∏ k ∈ ∅, f k (ω (φ k))) = ∏ k ∈ ∅, ∑ x, p x * f k x
  | empty=>simp [(h.pi ι).ms]
  | cons a s n i=>
    --> a : κ;  n : a ∉ s;  i : (E (Ex ι p) fun ω => ∏ k ∈ s, f k (ω (φ k))) = ∏ k ∈ s, ∑ x, p x * f k x
    --> ⊢ (E (Ex ι p) fun ω => ∏ k ∈ cons a s n, f k (ω (φ k))) = ∏ k ∈ cons a s n, ∑ x, p x * f k x
    rw [h.upd (φ a),prod_cons,←i];ec ω;rw [sum_mul];sc x
    --> ω : ι → Ω;  x : Ω;  x✝ : x ∈ univ
    --> ⊢ p x * ∏ k ∈ cons a s n, f k (Function.update ω (φ a) x (φ k)) = p x * f a x * ∏ k ∈ s, f k (ω (φ k))
    rw [prod_cons,prod_congr rfl fun k m=>by rw [Function.update_of_ne (by grind)]];/-> ⊢ p x * (f a (Function.update ω (φ a) x (φ a)) * ∏ k ∈ s, f k (ω (φ k))) = p x * f a x * ∏ k ∈ s, f k (ω (φ k)) -/ simp [mul_assoc]
variable [DecidableEq Ω]
def cnt (ω:ι→Ω) (x:Ω) := ∑i,if ω i=x then 1 else 0
def chi (p:Ω→ℝ) (ω:ι→Ω) := ∑x,(cnt ω x-Fintype.card ι*p x)^2
lemma Pm.chi [DecidableEq κ] {φ:κ→ι} (k:φ.Injective) : E (Ex ι p) (fun ω=>chi p (ω <|φ ·))≤ Fintype.card κ := by
  have e x i j:E (Ex ι p) (fun ω=>((if ω (φ i)=x then 1 else 0)-p x)*((if ω (φ j)=x then 1 else 0)-p x))≤ if i=j then p x else 0:=by
    rw [h.upd (φ j)];refine ((h.pi ι).mono (g:=fun _=>if i=j then p x else 0) fun ω=>?_).trans (by lin [(h.pi ι).ms,le_rfl])
    --> ω : ι → Ω
    --> ⊢ ∑ x_1, p x_1 * (((if Function.update ω (φ j) x_1 (φ i) = x then 1 else 0) - p x) * ((if Function.update ω (φ j) x_1 (φ j) = x then 1 else 0) - p x)) ≤ if i = j then p x else 0
    rw [←E_fl];/-> ⊢ (E (fl p) fun x_1 => … * …) ≤ if i = j then p x else 0 -/ by_cases e:i=j<;>lin [e,k.eq_iff,Function.update_apply,if_true,if_false,mul_sub,sub_mul,h.ms]<;>simp [E_fl,mul_self_nonneg]
  rw [←h.c (Fintype.card κ)];unfold A.chi;lin [];sm x
  --> x : Ω;  x✝ : x ∈ univ
  --> ⊢ (E (Ex ι p) fun x_1 => (↑(cnt (fun x => x_1 (φ x)) x) - ↑(Fintype.card κ) * p x) ^ 2) ≤ p x * ↑(Fintype.card κ)
  simpa [←E_sum,←sum_mul_sum,sq,cnt,mul_comm (p x)] using sum_le_sum (s:=univ) fun i _=>sum_le_sum (s:=univ) fun j _=>e x i j
omit h
lemma sum_cnt {R} [CommSemiring R] (ω:ι→Ω) (f:Ω→ R) : ∑i,f (ω i)=∑x,cnt ω x*f x := by
  simp only [cnt,Nat.cast_sum,sum_mul];rw [sum_comm];/-> ⊢ ∑ i, f (ω i) = ∑ y, ∑ x, ↑(if ω y = x then 1 else 0) * f x -/ simp
lemma le_chi {n} (p) (ω:Fin n→Ω) (x) : (cnt ω x-n*p x)^2≤ chi p ω := by
  simpa [chi] using single_le_sum (fun x _=>sq_nonneg (cnt ω x-n*p x)) (mem_univ x)
end
lemma pw_Ex [AddCommMonoid X] {p:Ω→ℝ} (h:∀i,0≤ p i) (x:Ω→ X) (n f) : E (pw (atm p x) n) f=E (Ex (Fin n) p) fun ω=>f (∑i,x (ω i)) := by
  induction n generalizing f with
  --> ⊢ E (pw (atm p x) 0) f = E (Ex (Fin 0) p) fun ω => f (∑ i, x (ω i))
  | zero=>rw [E_fl];/-> ⊢ E (pw (atm p x) 0) f = ∑ x_1, (∏ i, p (x_1 i)) * f (∑ i, x (x_1 i)) -/ simp [pw]
  | succ n i=>
    --> i : ∀ (f : X → ℝ), E (pw (atm p x) n) f = E (Ex (Fin n) p) fun ω => f (∑ i, x (ω i))
    --> ⊢ E (pw (atm p x) (n + 1)) f = E (Ex (Fin (n + 1)) p) fun ω => f (∑ i, x (ω i))
    rw [pw,E_conv,i,E_fl,E_fl,←(Fin.consEquiv fun _=>Ω).sum_comp,Fintype.sum_prod_type_right];sc ω
    --> ω : Fin n → Ω;  x✝ : ω ∈ univ
    --> ⊢ (∏ i, p (ω i)) * op (atm p x) f (∑ i, x (ω i)) = ∑ x_1, (∏ i, p ((Fin.consEquiv fun x => Ω) (x_1, ω) i)) * f (∑ i, x ((Fin.consEquiv fun x => Ω) (x_1, ω) i))
    simp [op,E_atm h,mul_sum,Fin.sum_univ_succ,Fin.prod_univ_succ];sc a;rw [add_comm];/-> a : Ω;  x✝ : a ∈ univ  ⊢ (∏ i, p (ω i)) * (p a * f (x a + ∑ i, x (ω i))) = (p a * ∏ i, p (ω i)) * f (x a + ∑ i, x (ω i)) -/ ring

abbrev Po (r:ι→ℝ) : Law (Multiset ι) := T (atm r ({·}))
def Df (a:ι) (F:Multiset ι→ℝ) (g) := F (g+{a})-F g
def Lip (F:Multiset ι→ℝ) (C:ℝ) := ∀a g,|Df a F g|≤ C
variable {F:Multiset ι→ℝ} {r s:ι→ℝ} {C:ℝ}
@[fun_prop] lemma Tame.df (a) (t:Tame F) : Tame (Df a F) := by unfold Df;/-> ⊢ Tame fun g => F (g + {a}) - F g -/ tame
lemma Lip.add (h:Lip F C) (g k) : |F (g+k)-F g|≤ C*k.card := by
  induction k using Multiset.induction with
  --> ⊢ |F (g + 0) - F g| ≤ C * ↑(Multiset.card 0)
  | empty=>simp
  --> a : ι;  i : |F (g + k) - F g| ≤ C * ↑k.card  ⊢ |F (g + a ::ₘ k) - F g| ≤ C * ↑(a ::ₘ k).card
  | cons a k i=>have:=h a (g+k);simp [Df,add_comm _ {a}] at *;/-> this : |F (a ::ₘ (g + k)) - F (g + k)| ≤ C  ⊢ |F (a ::ₘ (g + k)) - F g| ≤ C * (↑k.card + 1) -/ grind
lemma Lip.t (h:Lip F C) : Tame F := .of_abs (by fun_prop) (g:=fun g=>|F 0|+C*g.card) (by tame) fun g=>by have:=h.add 0 g;simp at this;/-> this : |F g - F 0| ≤ C * ↑g.card  ⊢ |F g| ≤ |F 0| + C * ↑g.card -/ grind
lemma Lip.sh (h:Lip F C) (k) : Lip (F <|k+·) C := fun a g=>by simpa only [Df,add_assoc] using h a (k+g)
lemma taylor (a:∀i,0≤ r i) (b:∀i,0≤ s i) (t:Tame F) (h:∀g,∑i,∑j,(s i-r i)*(s j-r j)*Df i (Df j F) g≤ C) (c:0≤ C) :
    E (Po s) F≤ E (Po r) F+∑i,(s i-r i)*E (Po r) (Df i F)+C := by
  have u:0≤∑i,r i:=by pos
  have v:0≤∑i,s i:=by pos
  have m {r:ι→ℝ} (a:∀i,0≤ r i):ms (atm r ({·}:ι→ Multiset ι))=∑i,r i:=by simpa using E_atm a _ fun _=>1
  obtain ⟨d,_,k,e⟩:=duhamel (atm r ({·})+|∑i,s i|•dirac (0:Multiset ι)) (atm s ({·})+|∑i,r i|•dirac 0) (by simp [*,abs_of_nonneg,add_comm])
  --> d : Law (Multiset ι);  left✝ : Good d
  --> k : ∀ (w : Multiset ι → ℝ) (B : ℝ), Sub w → E ((atm r fun x => {x}) + |∑ i, s i| • dirac 0) w ≤ B → E ((atm s fun x => {x}) + |∑ i, r i| • dirac 0) w ≤ B → E d w ≤ w 0 * exp (B - ms ((atm r fun x => {x}) + |∑ i, s i| • dirac 0))
  have k:=k (fun _=>1) (∑i,r i+∑i,s i) ⟨by tame,by simp,by simp⟩
  --> k : (E … fun x => 1) ≤ ∑ i, r i + ∑ i, s i → (E … fun x => 1) ≤ ∑ i, r i + ∑ i, s i → (E d fun x => 1) ≤ 1 * exp (∑ i, r i + ∑ i, s i - …)
  have w (m:Law (Multiset ι)) [Good m] (c:ℝ) f (t:Tame f):E (T (m+|c|•dirac 0)) f=E (T m) f:=by simp [T_add _ _ t]
  have e:=e F t;rw [w _ _ _ t,w _ _ _ t,w _ _ _ (by tame)] at e
  --> e : E (T (atm s fun x => {x})) F = E (T (atm r fun x => {x})) F + E (T (atm r fun x => {x})) (op ((atm s fun x => {x}) + |∑ i, r i| • dirac 0 - ((atm r fun x => {x}) + |∑ i, s i| • dirac 0)) F) + E d (op ((atm s fun x => {x}) + |∑ i, r i| • dirac 0 - ((atm r fun x => {x}) + |∑ i, s i| • dirac 0)) (op ((atm s fun x => {x}) + |∑ i, r i| • dirac 0 - ((atm r fun x => {x}) + |∑ i, s i| • dirac 0)) F))
  generalize z:(_-_:Law _)=q at e
  --> q : Law (Multiset ι)
  --> z : (atm s fun x => {x}) + |∑ i, r i| • dirac 0 - ((atm r fun x => {x}) + |∑ i, s i| • dirac 0) = q
  --> e : E (T (atm s fun x => {x})) F = E (T (atm r fun x => {x})) F + E (T (atm r fun x => {x})) (op q F) + E d (op q (op q F))
  have o f:op q f=fun g=>∑i,(s i-r i)*Df i f g:=by
    ext g;simp [←z,op,E_atm,abs_of_nonneg,a,b,u,v,Df,sub_mul,mul_sub,sum_mul];/-> g : Multiset ι  ⊢ ∑ i, s i * f (g + {i}) + ∑ i, r i * f g - (∑ i, r i * f (g + {i}) + ∑ i, s i * f g) = ∑ x, s x * f (g + {x}) - ∑ x, r x * f (g + {x}) - (∑ i, s i * f g - ∑ i, r i * f g) -/ ring
  simp [m,a,b,u,v,abs_of_nonneg,add_comm] at k
  --> k : ms d ≤ 1
  have:E d (op q (op q F))≤ ms d*C:=by
    simp only [o,←E_const];refine E_mono d fun g=>le_trans ?_ (h g)
    --> g : Multiset ι
    --> ⊢ ∑ i, (s i - r i) * Df i (fun g => ∑ i, (s i - r i) * Df i F g) g ≤ ∑ i, ∑ j, (s i - r i) * (s j - r j) * Df i (Df j F) g
    sm i;rw [Df,←sum_sub_distrib,mul_sum];sm j;unfold Df;/-> i : ι;  x✝¹ : i ∈ univ;  j : ι;  x✝ : j ∈ univ  ⊢ (s i - r i) * ((s j - r j) * (F (g + {i} + {j}) - F (g + {i})) - (s j - r j) * (F (g + {j}) - F g)) ≤ (s i - r i) * (s j - r j) * (F (g + {i} + {j}) - F (g + {i}) - (F (g + {j}) - F g)) -/ eqr
  nth_rw 1 [o] at e;lin [T_zero,add_zero] at e;simp only [Po];grw [e,this,k];/-> e : E (T (atm s fun x => {x})) F = E (T (atm r fun x => {x})) F + ∑ x, (s x - r x) * E (T (atm r fun x => {x})) (Df x F) + E d (op q (op q F))  ⊢ E (T (atm r fun x => {x})) F + ∑ x, (s x - r x) * E (T (atm r fun x => {x})) (Df x F) + 1 * C ≤ E (T (atm r fun x => {x})) F + ∑ x, (s x - r x) * E (T (atm r fun x => {x})) (Df x F) + C -/ simp
lemma Po0 : Po (fun _:ι=>0)=dirac 0 := by simpa [Po,atm] using T_zero (X:=Multiset ι) 0
lemma Po_add (a:∀i,0≤ r i) (b:∀i,0≤ s i) (t:Tame F) : E (Po fun i=>r i+s i) F=E (Po r) fun g=>E (Po s) (F <|g+·) := by
  rw [←T_add _ _ t,Po];congr;/-> ⊢ (atm (fun i => r i + s i) fun x => {x}) = (atm r fun x => {x}) + atm s fun x => {x} -/ exact lext fun f=>by simp [E_atm,a,b,add_nonneg,add_mul,sum_add_distrib]
lemma Po_map (a:∀i,0≤ r i) {s:κ→ℝ} (b:∀i,0≤ s i) (φ:ι→κ) (h:∀f:κ→ℝ,∑k,s k*f k=∑i,r i*f (φ i)) : Po s=push (Po r) (.map φ) := by
  rw [←T_push _ _ rfl (by simp),Po];congr;/-> ⊢ (atm s fun x => {x}) = push (atm r fun x => {x}) (Multiset.map φ) -/ exact lext fun f=>by simp [E_atm,a,b,h]
lemma Po_le {G} (a:∀i,0≤ r i) {s:κ→ℝ} (b:∀i,0≤ s i) (φ:ι→κ) (j:φ.Injective) (l:∀i,r i≤ s (φ i)) (t:Tame F) (u:Tame G)
    (h:∀g k,F g≤ G (g.map φ+k)) : E (Po r) F≤ E (Po s) G := by classical
  let q k:=∑i,if φ i=k then r i else 0
  have p k:0≤ q k∧0≤ s k-q k:=by
    by_cases e:∃i,φ i=k
    --> e : ∃ i, φ i = k
    · obtain ⟨i,rfl⟩:=e;/-> i : ι  ⊢ 0 ≤ q (φ i) ∧ 0 ≤ s (φ i) - q (φ i) -/ simp [q,j.eq_iff,a,l]
    --> e : ¬∃ i, φ i = k
    · simp_all [q]
  have:=Po_add (p · |>.1) (p · |>.2) u;simp only [add_sub_cancel] at this
  --> this : E (Po fun i => s i) G = E (Po q) fun g => E (Po fun x => s x - q x) fun x => G (g + x)
  have v:Tame (Multiset.map φ):=.of1 (by fun_prop) (by simp [sz])
  rw [this,Po_map a (p · |>.1) φ fun f=>by simp only [q,sum_mul];rw [sum_comm];simp,E_push]
  --> ⊢ E (Po r) F ≤ E (Po r) fun x => E (Po fun x => s x - q x) fun x_1 => G (Multiset.map φ x + x_1)
  em g;/-> g : Multiset ι  ⊢ F g ≤ E (Po fun x => s x - q x) fun x => G (Multiset.map φ g + x) -/ simpa using E_mono (Po _) (h g)
lemma Lip.one (h:Lip F C) (c:0≤ C) (a:∀i,0≤ r i) : |E (Po r) F-(F 0+∑i,r i*Df i F 0)|≤(∑i,r i)^2*(2*C) := by
  have k F (h:Lip F C):=taylor (C:=(∑i,r i)^2*(2*C)) (fun _=>le_rfl) a h.t (fun g=>by
    --> h✝ : Lip F✝ C;  g : Multiset ι
    --> ⊢ ∑ i, ∑ j, (r i - 0) * (r j - 0) * Df i (Df j F) g ≤ (∑ i, r i) ^ 2 * (2 * C)
    rw [sq,sum_mul_sum];simp only [sum_mul,sub_zero];sm i j;gcongr;/-> i : ι;  x✝¹ : i ∈ univ;  j : ι;  x✝ : j ∈ univ  ⊢ 0 ≤ r i * r j -/ pos
    --> i : ι;  x✝¹ : i ∈ univ;  j : ι;  x✝ : j ∈ univ  ⊢ Df i (Df j F) g ≤ 2 * C
    have:=h j g;have:=h j (g+{i});rw [Df];grind) (by pos)
  --> k : ∀ (F : Multiset ι → ℝ), Lip F C → E (Po r) F ≤ E (Po fun x => 0) F + ∑ i, (r i - 0) * E (Po fun x => 0) (Df i F) + (∑ i, r i) ^ 2 * (2 * C)
  have e i g:Df i (-F ·) g= -Df i F g:=by unfold Df;/-> ⊢ (fun x => -F x) (g + {i}) - (fun x => -F x) g = -(F (g + {i}) - F g) -/ ring
  have u:=k F h;have v:=k (-F ·) (by simpa [Lip,e])
  --> u : E (Po r) F ≤ E (Po fun x => 0) F + ∑ i, (r i - 0) * E (Po fun x => 0) (Df i F) + (∑ i, r i) ^ 2 * (2 * C)
  --> v : (E (Po r) fun x => -F x) ≤ (E (Po fun x => 0) fun x => -F x) + ∑ i, (r i - 0) * E (Po fun x => 0) (Df i fun x => -F x) + (∑ i, r i) ^ 2 * (2 * C)
  simp [Po0,e,E_neg] at u v;rw [abs_le];/-> u : E (Po r) F ≤ F 0 + ∑ x, r x * Df x F 0 + (∑ i, r i) ^ 2 * (2 * C);  v : -E (Po r) F ≤ -F 0 + -∑ x, r x * Df x F 0 + (∑ i, r i) ^ 2 * (2 * C)  ⊢ -((∑ i, r i) ^ 2 * (2 * C)) ≤ … ∧ E (Po r) F - (F 0 + ∑ i, r i * Df i F 0) ≤ (∑ i, r i) ^ 2 * (2 * C) -/ constructor<;>linarith
def opt {J} (i:ι) : Fin (J+1)→ Multiset (ι×Fin J) := Fin.cases 0 fun j=>{(i,j)}
lemma lecam [DecidableEq ι] {J} {p:Fin (J+1)→ℝ} (h:Pm p) {F:Multiset (ι×Fin J)→ℝ} (l:Lip F 1) :
    |E (Po (p ·.2.succ)) F-E (Ex ι p) fun ω=>F (∑i,opt i (ω i))|≤∑_:ι,(∑j:Fin J,p j.succ)^2*2 := by
  suffices ∀s:Finset ι,|E (Po fun a=>if a.1∈s then p a.2.succ else 0) F-E (Ex ι p) fun ω=>F (∑i∈s,opt i (ω i))|≤∑_∈s,(∑j:Fin J,p j.succ)^2*2 by simpa using this univ
  --> ⊢ ∀ (s : Finset ι), |E (Po fun a => if a.1 ∈ s then p a.2.succ else 0) F - E (Ex ι p) fun ω => F (∑ i ∈ s, opt i (ω i))| ≤ ∑ x ∈ s, (∑ j, p j.succ) ^ 2 * 2
  have n (s:Finset ι) (a:ι×Fin J):0≤ if a.1∈s then p a.2.succ else 0:=ite_nonneg (h.p0 _) le_rfl
  intro s;induction s using Finset.induction generalizing F with
  --> ⊢ |E (Po fun a => if a.1 ∈ ∅ then p a.2.succ else 0) F - E (Ex ι p) fun ω => F (∑ i ∈ ∅, opt i (ω i))| ≤ ∑ x ∈ ∅, (∑ j, p j.succ) ^ 2 * 2
  | empty=>simp [Po0,(h.pi ι).ms]
  | insert i s m ih=>
    --> i : ι;  s : Finset ι;  m : i ∉ s
    --> ih : ∀ {F : Multiset (ι × Fin J) → ℝ}, Lip F 1 → |E (Po fun a => if a.1 ∈ s then p a.2.succ else 0) F - E (Ex ι p) fun ω => F (∑ i ∈ s, opt i (ω i))| ≤ ∑ x ∈ s, (∑ j, p j.succ) ^ 2 * 2
    --> ⊢ |E (Po fun a => if a.1 ∈ insert i s then p a.2.succ else 0) F - E (Ex ι p) fun ω => F (∑ i ∈ insert i s, opt i (ω i))| ≤ ∑ x ∈ insert i s, (∑ j, p j.succ) ^ 2 * 2
    have t:=l.t;have:Good (Ex ι p):=⟨fun f _ k=>by simpa using (h.pi ι).mono k⟩
    --> t : Tame F
    have e:=Po_add (n {i}) (n s) t
    --> e : E (Po fun i_1 => (if i_1.1 ∈ {i} then p i_1.2.succ else 0) + if i_1.1 ∈ s then p i_1.2.succ else 0) F = E (Po fun i_1 => if i_1.1 ∈ {i} then p i_1.2.succ else 0) fun g => E (Po fun i => if i.1 ∈ s then p i.2.succ else 0) fun x => F (g + x)
    rw [show (fun a:ι×Fin J=>_+_)=fun a=>if a.1∈insert i s then p a.2.succ else 0 by ext;grind only [mem_insert,mem_singleton]] at e
    --> e : E (Po fun a => if a.1 ∈ insert i s then p a.2.succ else 0) F = …
    let G (ω:ι→ Fin (J+1)):Multiset (ι×Fin J):=∑i∈s,opt i (ω i)
    have:Tame G:=.fin id G
    have u ω:=(l.sh (G ω)).one zero_le_one (n {i})
    --> u : ∀ (ω : ι → Fin (J + 1)), |(E (Po fun i_1 => if i_1.1 ∈ {i} then p i_1.2.succ else 0) fun x => F (G ω + x)) - (F (G ω + 0) + ∑ i_1, (if i_1.1 ∈ {i} then p i_1.2.succ else 0) * Df i_1 (fun x => F (G ω + x)) 0)| ≤ (∑ i_1, if i_1.1 ∈ {i} then p i_1.2.succ else 0) ^ 2 * (2 * 1)
    set P:=Po fun a:ι×Fin J=>if a.1∈({i}:Finset ι) then p a.2.succ else 0
    have a:=E_abs P (f:=fun g=>E (Po _) _-E (Ex ι p) fun ω=>F (g+G ω)) fun g=>ih (l.sh g)
    --> a : |E P fun g => (E (Po fun a => if a.1 ∈ s then p a.2.succ else 0) fun x => F (g + x)) - E (Ex ι p) fun ω => F (g + G ω)| ≤ E P fun g => ∑ x ∈ s, (∑ j, p j.succ) ^ 2 * 2
    have b:=E_abs (Ex ι p) u (.finite _)
    --> b : |E (Ex ι p) fun x => (E P fun x_1 => F (G x + x_1)) - (F (G x + 0) + ∑ i_1, (if i_1.1 ∈ {i} then p i_1.2.succ else 0) * Df i_1 (fun x_1 => F (G x + x_1)) 0)| ≤ E (Ex ι p) fun x => (∑ i_1, if i_1.1 ∈ {i} then p i_1.2.succ else 0) ^ 2 * (2 * 1)
    rw [E_sub,E_comm P (Ex ι p) (by tame)] at a;rw [E_sub] at b;simp only [add_comm (G _)] at b
    --> a : |(E P fun g => E … fun x => F (g + x)) - E (Ex ι p) fun y => E P fun x => F (x + G y)| ≤ …
    --> b : |(E (Ex ι p) fun x => E P fun x_1 => F (x_1 + G x)) - E (Ex ι p) fun x => F (0 + G x) + ∑ x_1, (if x_1.1 ∈ {i} then p x_1.2.succ else 0) * Df x_1 (fun x_2 => F (x_2 + G x)) 0| ≤ …
    convert! (abs_sub_le ..).trans (add_le_add a b) using 1
    --> ⊢ … = |(E P fun g => E (Po fun a => if a.1 ∈ s then p a.2.succ else 0) fun x => F (g + x)) - E (Ex ι p) fun x => F (0 + G x) + ∑ x_1, (if x_1.1 ∈ {i} then p x_1.2.succ else 0) * Df x_1 (fun x_2 => F (x_2 + G x)) 0|
    · rw [e,h.upd i];congr 2;ec ω
      --> ω : ι → Fin (J + 1)
      --> ⊢ ∑ x, p x * F (∑ i_1 ∈ insert i s, opt i_1 (Function.update ω i x i_1)) = F (0 + G ω) + ∑ x, (if x.1 ∈ {i} then p x.2.succ else 0) * Df x (fun x => F (x + G ω)) 0
      have this x:G (Function.update ω i x)=G ω:=by sc j;/-> j : ι;  x✝ : j ∈ s  ⊢ opt j (Function.update ω i x j) = opt j (ω j) -/ rw [Function.update_of_ne (by grind only)]
      simp only [sum_insert m];unfold G at this⊢
      --> this : ∀ (x : Fin (J + 1)), ∑ i_1 ∈ s, opt i_1 (Function.update ω i x i_1) = ∑ i ∈ s, opt i (ω i)
      --> ⊢ ∑ x, p x * F (opt i (Function.update ω i x i) + ∑ i_1 ∈ s, opt i_1 (Function.update ω i x i_1)) = F (0 + ∑ i ∈ s, opt i (ω i)) + ∑ x, … * Df x (fun x => F (x + ∑ i ∈ s, opt i (ω i))) 0
      simp only [this];simp [opt,Fintype.sum_prod_type_right,Fin.sum_univ_succ,Df,mul_sub,add_comm {(i,_)}]
      --> ⊢ p 0 * F (∑ i ∈ s, Fin.cases 0 (fun j => {(i, j)}) (ω i)) + ∑ x, p x.succ * F (∑ i ∈ s, Fin.cases 0 (fun j => {(i, j)}) (ω i) + {(i, x)}) = F (∑ i ∈ s, Fin.cases 0 (fun j => {(i, j)}) (ω i)) + (∑ x, p x.succ * F ((i, x) ::ₘ ∑ i ∈ s, Fin.cases 0 (fun j => {(i, j)}) (ω i)) - ∑ x, p x.succ * F (∑ i ∈ s, Fin.cases 0 (fun j => {(i, j)}) (ω i)))
      have:=h.s;rw [Fin.sum_univ_succ] at this;simp [←sum_mul,eq_sub_of_add_eq this,add_comm _ ({_}:Multiset (ι×Fin J))];/-> this : p 0 + ∑ i, p i.succ = 1  ⊢ (1 - ∑ i, p i.succ) * … + … = … + (∑ x, p x.succ * F ((i, x) ::ₘ ∑ i ∈ s, Fin.cases 0 (fun j => {(i, j)}) (ω i)) - (∑ i, p i.succ) * F (∑ i ∈ s, Fin.cases 0 (fun j => {(i, j)}) (ω i))) -/ ring
    --> ⊢ … = (E P fun g => ∑ x ∈ s, (∑ j, p j.succ) ^ 2 * 2) + E (Ex ι p) fun x => (∑ i_1, if i_1.1 ∈ {i} then p i_1.2.succ else 0) ^ 2 * (2 * 1)
    · simp [m,P,(h.pi ι).ms,Fintype.sum_prod_type_right];/-> ⊢ (↑(#s) + 1) * ((∑ j, p j.succ) ^ 2 * 2) = ↑(#s) * ((∑ j, p j.succ) ^ 2 * 2) + (∑ j, p j.succ) ^ 2 * 2 -/ ring
lemma Lip.op (l:Lip F C) (h:Pm r) : Lip (op (atm r ({·})) F) C := fun a g=>by
  --> ⊢ |Df a (A.op (atm r fun x => {x}) F) g| ≤ C
  simp only [Df,A.op,←E_sub,add_right_comm g {a}];rw [E_atm h.p0,abs_le,←h.c (-C)]
  --> ⊢ ∑ x, r x * -C ≤ ∑ i, r i * (F (g + {i} + {a}) - F (g + {i})) ∧ ∑ i, r i * (F (g + {i} + {a}) - F (g + {i})) ≤ C
  exact ⟨h.le fun _=>(abs_le.1 (l ..)).1,h.c C▸h.le fun _=>(abs_le.1 (l ..)).2⟩
lemma Lip.mgf (l:Lip F 1) (h:Pm r) {θ} (p:0≤θ) (q:θ≤1) (m) : E (pw (atm r ({·})) m) (exp <|θ*F ·)≤ exp (θ*E (pw (atm r ({·})) m) F+m*θ^2) := by
  induction m generalizing F with
  --> ⊢ (E (pw (atm r fun x => {x}) 0) fun x => exp (θ * F x)) ≤ exp (θ * E (pw (atm r fun x => {x}) 0) F + ↑0 * θ ^ 2)
  | zero=>simp [pw]
  | succ m i=>
    --> i : ∀ {F : Multiset ι → ℝ}, Lip F 1 → (E (pw (atm r fun x => {x}) m) fun x => exp (θ * F x)) ≤ exp (θ * E (pw (atm r fun x => {x}) m) F + ↑m * θ ^ 2)
    --> ⊢ (E (pw (atm r fun x => {x}) (m + 1)) fun x => exp (θ * F x)) ≤ exp (θ * E (pw (atm r fun x => {x}) (m + 1)) F + ↑(m + 1) * θ ^ 2)
    push_cast;grw [pw,E_conv,E_conv,add_one_mul,←add_assoc,Real.exp_add,←i (l.op h),←E_mulr,pw_Ex h.p0,pw_Ex h.p0]
    --> ⊢ (E (Ex (Fin m) r) fun ω => A.op (atm r fun x => {x}) (fun x => exp (θ * F x)) (∑ i, {ω i})) ≤ E (Ex (Fin m) r) fun ω => exp (θ * A.op (atm r fun x => {x}) F (∑ i, {ω i})) * exp (θ ^ 2)
    refine (h.pi _).mono fun ω=>?_;generalize ∑i,({ω i}:Multiset ι)=g
    --> ω : Fin m → ι;  g : Multiset ι
    --> ⊢ A.op (atm r fun x => {x}) (fun x => exp (θ * F x)) g ≤ exp (θ * A.op (atm r fun x => {x}) F g) * exp (θ ^ 2)
    have k a:exp (θ*F (g+{a}))≤ exp (θ*F g)*(θ*F (g+{a})+θ^2-θ*F g+1):=by
      have b:|θ*Df a F g|≤θ:=by grw [abs_mul,l a g,abs_of_nonneg p,mul_one]
      have:=(le_of_abs_le (Real.abs_exp_sub_one_sub_id_le (b.trans q))).trans (sq_le_sq.2 (b.trans (le_abs_self θ)))
      --> this : exp (θ * Df a F g) - 1 - θ * Df a F g ≤ θ ^ 2
      rw [←div_le_iff₀' (by pos),←Real.exp_sub];rw [Df,mul_sub] at this;/-> this : exp (θ * F (g + {a}) - θ * F g) - 1 - (θ * F (g + {a}) - θ * F g) ≤ θ ^ 2  ⊢ exp (θ * F (g + {a}) - θ * F g) ≤ θ * F (g + {a}) + θ ^ 2 - θ * F g + 1 -/ linarith
    simp only [A.op,E_atm h.p0,←E_fl];grw [h.mono k];lin [h.ms];grw [Real.add_one_le_exp];/-> ⊢ exp (θ * F g) * exp ((θ * E (fl r) fun x => F (g + {x})) + θ ^ 2 - θ * F g) ≤ exp (θ * E (fl r) fun x => F (g + {x})) * exp (θ ^ 2) -/ simp [←Real.exp_add]
lemma Lip.pois (l:Lip F 1) (h:Pm r) (m:ℕ) {s:ℝ} (p:0<s) : E (pw (atm r ({·})) m) F≤ E (Po (m*r ·)) F+s+m/s := by
  have t:=l.t;set ν:Law (Multiset ι):=atm r ({·})
  --> t : Tame F  ⊢ E (pw ν m) F ≤ E (Po fun x => ↑m * r x) F + s + ↑m / s
  have o:ms ν=1:=(E_atm h.p0 ..).trans (h.c 1)
  have a k d:|E (pw ν (k+d)) F-E (pw ν k) F|≤ d:=by
    induction d with
    --> ⊢ |E (pw ν (k + 0)) F - E (pw ν k) F| ≤ ↑0
    | zero=>simp
    | succ d i=>
      --> i : |E (pw ν (k + d)) F - E (pw ν k) F| ≤ ↑d  ⊢ |E (pw ν (k + (d + 1))) F - E (pw ν k) F| ≤ ↑(d + 1)
      have:=E_abs (pw ν (k+d)) fun g=>E_abs ν (l.add g)
      --> this : |E (pw ν (k + d)) fun g => E ν fun x => F (g + x) - F g| ≤ E (pw ν (k + d)) fun g => E ν fun x => 1 * ↑x.card
      simp [E_sub,o,show E ν (·.card)=1 by simp [ν,E_atm h.p0,h.s]] at this
      --> this : |(E (pw ν (k + d)) fun x => E ν fun x_1 => F (x + x_1)) - E (pw ν (k + d)) F| ≤ 1
      push_cast;grw [←i,←this,add_comm |_|];/-> ⊢ … ≤ |(E (pw ν (k + d)) fun x => E ν fun x_1 => F (x + x_1)) - E (pw ν (k + d)) F| + |E (pw ν (k + d)) F - E (pw ν k) F| -/ apply abs_sub_le
  have b k:E (pw ν m) F≤ E (pw ν k) F+s+(k-m)^2/s:=by
    have u (d:ℝ):d-s≤ d^2/s:=by rw [le_div_iff₀ p];/-> ⊢ (d - s) * s ≤ d ^ 2 -/ nlinarith [sq_nonneg (d-s)]
    obtain c|c:=le_total k m<;>obtain ⟨d,rfl⟩:=exists_add_of_le c<;>simp
    --> d : ℕ;  c : k ≤ k + d  ⊢ E (pw ν (k + d)) F ≤ E (pw ν k) F + s + ↑d ^ 2 / s
    linarith [abs_le.1 (a k d),u d];/-> d : ℕ;  c : m ≤ m + d  ⊢ E (pw ν m) F ≤ E (pw ν (m + d)) F + s + ↑d ^ 2 / s -/ linarith [abs_le.1 (a m d),u d]
  have e:atm (m*r ·) ({·})=(m:ℝ)•ν:=by simp [ν,atm,smul_sum,mul_smul]
  have c k f:E (pw ((m:ℝ)•ν) k) f=m^k*E (pw ν k) f:=by induction k generalizing f<;>simp +unfoldPartialApp [*,pw,A.op,E_mul];/-> a✝ : ∀ (f : Multiset ι → ℝ), E (pw (↑m • ν) n✝) f = ↑m ^ n✝ * E (pw ν n✝) f  ⊢ ↑m ^ n✝ * (↑m * E (pw ν n✝) fun x => E ν fun a => f (x + a)) = ↑m ^ (n✝ + 1) * E (pw ν n✝) fun x => E ν fun a => f (x + a) -/ ring
  have u:=sm_pw (atm (m*r ·) ({·})) F;have v:=Sm.pow m
  --> u : Sm (fun k => E (pw (atm (fun x => ↑m * r x) fun x => {x}) k) F) (exp (ms (atm (fun x => ↑m * r x) fun x => {x})) * E (T (atm (fun x => ↑m * r x) fun x => {x})) F)
  --> v : Sm (fun x => ↑m ^ x) (exp ↑m)
  have:=(v.mul (E (pw ν m) F)).le (((u.add (v.mul (s+m^2/s))).add (v.sh.sh.mul (m^2/s))).add (v.sh.mul ((1-2*m)*m/s))) fun k=>by
    --> k : ℕ
    --> ⊢ E (pw ν m) F * ↑m ^ k ≤ E (pw (atm (fun x => ↑m * r x) fun x => {x}) k) F + (s + ↑m ^ 2 / s) * ↑m ^ k + ↑m ^ 2 / s * (↑k * (↑(k - 1) * ↑m ^ (k - 1 - 1))) + (1 - 2 * ↑m) * ↑m / s * (↑k * ↑m ^ (k - 1))
    grw [b k,e,c];/-> ⊢ (E (pw ν k) F + s + (↑k - ↑m) ^ 2 / s) * ↑m ^ k ≤ ↑m ^ k * E (pw ν k) F + (s + ↑m ^ 2 / s) * ↑m ^ k + … + … -/ obtain _|_|k:=k<;>push_cast [Nat.add_sub_cancel]<;>eqr
  --> this : E (pw ν m) F * exp ↑m ≤ exp (ms (atm (fun x => ↑m * r x) fun x => {x})) * E (T (atm (fun x => ↑m * r x) fun x => {x})) F + (s + ↑m ^ 2 / s) * exp ↑m + ↑m ^ 2 / s * exp ↑m + (1 - 2 * ↑m) * ↑m / s * exp ↑m
  nth_rw 1 [e] at this;rw [ms_smul,o,mul_one] at this
  --> this : E (pw ν m) F * exp ↑m ≤ exp ↑m * … + (s + ↑m ^ 2 / s) * exp ↑m + ↑m ^ 2 / s * exp ↑m + (1 - 2 * ↑m) * ↑m / s * exp ↑m
  exact le_of_mul_le_mul_right (this.trans (by eqr)) (Real.exp_pos m)
def Cnd (F:Multiset ι→ℝ) (S:ι→ Prop) := ∀c:ι→ℝ,(∀a,¬S a→ c a=0)→∀g,∑i,∑j,c i*c j*Df i (Df j F) g≤0
open Function in
/-- Averaging the rates over independent vertex features can only increase the mean. -/
theorem mix [DecidableEq κ] {p:Ω→ℝ} (h:Pm p) (t:Tame F) {S:κ→ι→ Prop} (c:∀v,Cnd F (S v)) (r:(κ→Ω)→ι→ℝ) (n:∀ω a,0≤ r ω a)
    (l:∀a ω τ,(∀v,S v a→ω v=τ v)→ r ω a=r τ a) : E (Ex κ p) (fun ω=>E (Po (r ω)) F)≤ E (Po fun a=>E (Ex κ p) (r · a)) F := by
  replace l a ω τ (e:∀v∈univ,S v a→ω v=τ v):=l a ω τ (by simpa using e)
  --> l : ∀ (a : ι) (ω τ : κ → Ω), (∀ v ∈ univ, S v a → ω v = τ v) → r ω a = r τ a
  generalize (univ:Finset κ)=s at l
  --> s : Finset κ;  l : ∀ (a : ι) (ω τ : κ → Ω), (∀ v ∈ s, S v a → ω v = τ v) → r ω a = r τ a
  induction s using Finset.induction generalizing r with
  | empty=>
    --> l : ∀ (a : ι) (ω τ : κ → Ω), (∀ v ∈ ∅, S v a → ω v = τ v) → r ω a = r τ a
    have this ω:r ω=fun a=>E (Ex κ p) (r · a):=by ext a;/-> a : ι  ⊢ r ω a = E (Ex κ p) fun x => r x a -/ simp [E_congr fun τ=>l a τ ω (by simp),(h.pi κ).ms]
    rw [E_congr fun ω=>by rw [this]];/-> ⊢ (E (Ex κ p) fun ω => …) ≤ E (Po fun a => E (Ex κ p) fun x => r x a) F -/ simp [(h.pi κ).ms]
  | insert v s _ i=>
    --> v : κ;  a✝ : v ∉ s
    --> i : ∀ (r : (κ → Ω) → ι → ℝ), (∀ (ω : κ → Ω) (a : ι), 0 ≤ r ω a) → (∀ (a : ι) (ω τ : κ → Ω), (∀ v ∈ s, S v a → ω v = τ v) → r ω a = r τ a) → (E (Ex κ p) fun ω => E (Po (r ω)) F) ≤ E (Po fun a => E (Ex κ p) fun x => r x a) F
    --> l : ∀ (a : ι) (ω τ : κ → Ω), (∀ v_1 ∈ insert v s, S v_1 a → ω v_1 = τ v_1) → r ω a = r τ a
    let q ω a:=∑x,p x*r (update ω v x) a
    have m ω a:0≤ q ω a:=by have:=h.p0;unfold q;/-> this : ∀ (x : Ω), 0 ≤ p x  ⊢ 0 ≤ ∑ x, p x * r (update ω v x) a -/ pos
    rw [h.upd v,funext fun a=>h.upd v (r · a)]
    --> ⊢ (E (Ex κ p) fun ω => ∑ x, p x * E (Po (r (update ω v x))) F) ≤ E (Po fun a => E (Ex κ p) fun ω => ∑ x, p x * r (update ω v x) a) F
    refine ((h.pi κ).mono fun ω=>?_).trans (i q m fun a ω τ e=>sum_congr rfl fun x _=>congrArg _ (l _ _ _ (by grind only [update,mem_insert])))
    --> ω : κ → Ω  ⊢ ∑ x, p x * E (Po (r (update ω v x))) F ≤ E (Po (q ω)) F
    grw [h.le fun x=>taylor (m ω) (n _) t (c v _ fun a k=>by simp [q,fun x=>l a (update ω v x) ω (by grind only [update]),h.c]) le_rfl,←E_fl]
    --> ⊢ (E (fl p) fun x => E (Po (q ω)) F + ∑ i, (r (update ω v x) i - q ω i) * E (Po (q ω)) (Df i F) + 0) ≤ E (Po (q ω)) F
    lin [h.ms];/-> ⊢ E (Po (q ω)) F + ∑ x, ((E (fl p) fun x_1 => r (update ω v x_1) x) - q ω x) * E (Po (q ω)) (Df x F) + 0 ≤ E (Po (q ω)) F -/ simp [q,E_fl]
end A
end

end

section -- A.Graph


set_option autoImplicit false
noncomputable section
namespace A
open Finset Filter Topology
open scoped NNReal
open Real (exp log)
/-! Heaviest matchings in the Poisson model, and the link with the problem. -/
section
variable {V V' R R':Type} [Fintype R] [Fintype R'] (inc:V→ R→ Prop) (w:R→ℝ)
def Ok (g:Multiset R) (M:Finset R) := (∀a∈M,a∈g)∧∀a∈M,∀b∈M,∀v,inc v a→ inc v b→ a=b
def W (g) := ⨆M:{M//Ok inc g M},∑a∈M.1,w a
lemma ex_W (g) : ∃M,Ok inc g M∧W inc w g=∑a∈M,w a :=
  have:Nonempty {M//Ok inc g M}:=⟨∅,by simp [Ok]⟩
  let ⟨M,h⟩:=exists_eq_ciSup_of_finite (f:=fun M:{M//Ok inc g M}=>∑a∈M.1,w a);⟨M,M.2,h.symm⟩
variable {inc w}
lemma Ok.le {g M} (h:Ok inc g M) : ∑a∈M,w a≤ W inc w g := Finite.le_ciSup (fun M:{M//Ok inc g M}=>∑a∈M.1,w a) ⟨M,h⟩
lemma W0 (g) : 0≤ W inc w g := Ok.le (M:=∅) (by simp [Ok])
lemma W_mono {g k} (h:∀a∈g,a∈k) : W inc w g≤ W inc w k := by
  obtain ⟨M,a,e⟩:=ex_W inc w g;/-> M : Finset R;  a : Ok inc g M;  e : W inc w g = ∑ a ∈ M, w a -/ exact e▸Ok.le ⟨fun x m=>h x (a.1 x m),a.2⟩
lemma W_map {inc':V'→ R'→ Prop} {w' g k} (φ:R→ R') (h:∀a∈g,φ a∈k) (l:∀a,w a≤ w' (φ a)) (n:∀a,∃v,inc' v (φ a))
    (i:∀a b v,inc' v (φ a)→ inc' v (φ b)→∃v,inc v a∧inc v b) : W inc w g≤ W inc' w' k := by classical
  obtain ⟨M,⟨a,b⟩,e⟩:=ex_W inc w g
  --> M : Finset R;  e : W inc w g = ∑ a ∈ M, w a;  a : ∀ a ∈ M, a ∈ g
  --> b : ∀ a ∈ M, ∀ b ∈ M, ∀ (v : V), inc v a → inc v b → a = b
  grw [e,←Ok.le (M:=M.image φ) (by simp [Ok];grind),sum_image fun x _ y _ _=>by obtain ⟨v,_⟩:=n x;have:=i x y v;grind];sm x;/-> x : R;  x✝ : x ∈ M  ⊢ w x ≤ w' (φ x) -/ apply l
lemma W_lip (h:∀a,w a≤1) : Lip (W inc w) 1 := fun a g=>by classical
  --> ⊢ |Df a (W inc w) g| ≤ 1
  obtain ⟨M,⟨b,c⟩,e⟩:=ex_W inc w (g+{a})
  --> M : Finset R;  e : W inc w (g + {a}) = ∑ a ∈ M, w a;  b : ∀ a_1 ∈ M, a_1 ∈ g + {a}
  --> c : ∀ a ∈ M, ∀ b ∈ M, ∀ (v : V), inc v a → inc v b → a = b
  grw [Df,abs_of_nonneg (sub_nonneg.2 (W_mono (by simp +contextual))),e,←Ok.le (g:=g) (inc:=inc) (M:=M.erase a) (by simp [Ok] at *;/-> b : ∀ a_1 ∈ M, a_1 ∈ g ∨ a_1 = a  ⊢ (∀ (a_1 : R), ¬a_1 = a → a_1 ∈ M → a_1 ∈ g) ∧ ∀ (a_1 : R), ¬a_1 = a → a_1 ∈ M → ∀ (b : R), ¬b = a → b ∈ M → ∀ (v : V), inc v a_1 → inc v b → a_1 = b -/ grind)]
  --> ⊢ ∑ a ∈ M, w a - ∑ a ∈ M.erase a, w a ≤ 1
  by_cases m:a∈M<;>simp [m,h]
lemma W_max {v a b} (i:inc v a) (j:inc v b) (g) : W inc w (g+{a}+{b})=max (W inc w (g+{a})) (W inc w (g+{b})) := by
  refine le_antisymm ?_ (by apply max_le<;>apply W_mono<;>simp<;>tauto)
  --> ⊢ W inc w (g + {a} + {b}) ≤ max (W inc w (g + {a})) (W inc w (g + {b}))
  obtain ⟨M,⟨c,d⟩,e⟩:=ex_W inc w (g+{a}+{b});rw [e,le_max_iff]
  --> M : Finset R;  e : W inc w (g + {a} + {b}) = ∑ a ∈ M, w a;  c : ∀ a_1 ∈ M, a_1 ∈ g + {a} + {b}
  --> d : ∀ a ∈ M, ∀ b ∈ M, ∀ (v : V), inc v a → inc v b → a = b
  --> ⊢ ∑ a ∈ M, w a ≤ W inc w (g + {a}) ∨ ∑ a ∈ M, w a ≤ W inc w (g + {b})
  by_cases a∈M<;>[left;right]<;>exact Ok.le ⟨by simp at *;grind,d⟩
lemma min_psd (f:R→ℝ) (h:∀a,0≤ f a) : (Matrix.of fun a b=>min (f a) (f b)).PosSemidef := by
  simpa [Set.Icc_inter_Icc,h] using MeasureTheory.posSemidef_matrix_measure_inter (μ:=MeasureTheory.volume) (s:=fun a=>Set.Icc 0 (f a)) (by simp) (by simp)
lemma psd_sum {K:R→ R→ℝ} (h:(Matrix.of K).PosSemidef) (c:R→ℝ) : 0≤∑i,∑j,c i*c j*K i j :=
  (h.dotProduct_mulVec_nonneg c).trans_eq (by simp [dotProduct,Matrix.mulVec,mul_sum];sc i j;/-> i : R;  x✝¹ : i ∈ univ;  j : R;  x✝ : j ∈ univ  ⊢ c i * (K i j * c j) = c i * c j * K i j -/ ring)
lemma W_cnd (v) : Cnd (W inc w) (inc v) := fun c h g=>by
  --> ⊢ ∑ i, ∑ j, c i * c j * Df i (Df j (W inc w)) g ≤ 0
  refine le_trans ?_ (neg_nonpos.2 (psd_sum (min_psd (Df · (W inc w) g) fun a=>sub_nonneg.2 (W_mono (by simp +contextual))) c))
  --> ⊢ … ≤ -∑ i, ∑ j, c i * c j * min (Df i (W inc w) g) (Df j (W inc w) g)
  simp only [←sum_neg_distrib];sm a b
  --> a : R;  x✝¹ : a ∈ univ;  b : R;  x✝ : b ∈ univ
  --> ⊢ c a * c b * Df a (Df b (W inc w)) g ≤ -(c a * c b * min (Df a (W inc w) g) (Df b (W inc w) g))
  by_cases i:inc v a;swap;/-> i : ¬inc v a -/ simp [h a i]
  --> i : inc v a
  by_cases j:inc v b;swap;/-> j : ¬inc v b -/ simp [h b j]
  --> j : inc v b
  simp only [Df,W_max i j,←mul_neg];apply le_of_eq;congr 1;/-> ⊢ max (W inc w (g + {a})) (W inc w (g + {b})) - W inc w (g + {a}) - (W inc w (g + {b}) - W inc w g) = -min (W inc w (g + {a}) - W inc w g) (W inc w (g + {b}) - W inc w g) -/ grind
end
variable {V C D:Type} [Fintype V] [Fintype C] [Fintype D]
def tc (v:Fin 3×V) (a:(Fin 3→ V)×C) := a.1 v.1=v.2
omit [Fintype V] [Fintype C] in
lemma tc_self (i) (a:(Fin 3→ V)×C) : tc (i,a.1 i) a := rfl
abbrev WG (V) (w:C→ℝ) := W (tc (V:=V)) (w ·.2)
lemma WG_lip (V) [Fintype V] {w:C→ℝ} (h:∀a,w a≤1) : Lip (WG V w) 1 := W_lip (h ·.2)
lemma WG_map {V'} [Fintype V'] (φ:Fin 3→ V↪V') (ψ:C→ D) (w:D→ℝ) (g k) : WG V (w∘ψ) g≤ WG V' w (g.map (fun a=>(fun i=>φ i (a.1 i),ψ a.2))+k) :=
  W_map _ (fun _ h=>Multiset.mem_add.2 (.inl (Multiset.mem_map_of_mem _ h))) (fun _=>le_rfl) (fun _=>⟨_,tc_self 0 _⟩)
    fun _ _ v h k=>⟨(v.1,_),(φ _).injective (h.trans k.symm),rfl⟩
def un (n:ℕ) (p w:C→ℝ) := E (Po fun a=>20/n^2*p a.2) (WG (Fin n) w)
def Ach (p w:C→ℝ) (b:ℝ) := ∀ᶠn:ℕ in atTop,b≤ un n p w/n
lemma Ach.map {p:C→ℝ} {q w:D→ℝ} {b} (a:∀c,0≤ q c) (m:Pm p) (l:∀a,w a≤1) (h:Ach (fun c:D×C=>q c.1*p c.2) (w ·.1) b) : Ach q w b := h.mono fun n h=>by
  --> ⊢ b ≤ un n q w / ↑n
  have:=m.p0;grw [h];gcongr
  --> this : ∀ (x : C), 0 ≤ p x  ⊢ (un n (fun c => q c.1 * p c.2) fun x => w x.1) ≤ un n q w
  rw [un,un,Po_map (κ:=(Fin 3→ Fin n)×D) (r:=fun a:_×D×C=>20/n^2*(q a.2.1*p a.2.2)) (by pos) (by pos) (fun a=>(a.1,a.2.1)) fun f=>by
    --> f : (Fin 3 → Fin n) × D → ℝ
    --> ⊢ ∑ k, 20 / ↑n ^ 2 * q k.2 * f k = ∑ i, 20 / ↑n ^ 2 * (q i.2.1 * p i.2.2) * f (i.1, i.2.1)
    simp [Fintype.sum_prod_type,←sum_mul,←mul_sum,m.s]]
  --> ⊢ E (Po fun a => 20 / ↑n ^ 2 * (q a.2.1 * p a.2.2)) (WG (Fin n) fun x => w x.1) ≤ E (push (Po fun a => 20 / ↑n ^ 2 * (q a.2.1 * p a.2.2)) (Multiset.map fun a => (a.1, a.2.1))) (WG (Fin n) w)
  exact E_mono _ (fun g=>by simpa using! WG_map (fun _=>.refl _) Prod.fst w g 0) (W_lip fun _=>l _).t ((WG_lip _ l).t.comp (.of1 (by fun_prop) (by simp [sz])))
lemma t_inv (c:ℝ) : Tendsto (fun n:ℕ=>c/n) atTop (𝓝 0) := tendsto_const_div_atTop_nhds_zero_nat c
lemma t_div (R:ℕ) : Tendsto (fun N:ℕ=>(N/(R+1):ℕ)/(N:ℝ)) atTop (𝓝 (R+1:ℝ)⁻¹) :=
  ((tendsto_nat_floor_mul_div_atTop (by pos)).comp tendsto_natCast_atTop_atTop).congr fun N=>by simp [←Nat.floor_div_eq_div (K:=ℝ),inv_mul_eq_div]
lemma embed (R N:ℕ) [NeZero R] (n:0<N) {w:C→ℝ} (l:∀a,w a≤1) (r:(Fin 3→ Fin R)→ C→ℝ) (p:∀a c,0≤ r a c) :
    (1-3*(R*(R+1))^2/N)*E (Po fun a=>r (a.1 · |>.1) a.2) (WG (Fin R×Fin (N/(R+1))) w)≤
    E (Ex (Fin 3×Fin N) fun _:Fin R=>(R:ℝ)⁻¹) fun ω=>E (Po fun a=>r (fun i=>ω (i,a.1 i)) a.2) (WG (Fin N) w) := by
  set x:=E _ (WG _ w);have x0:0≤ x:=E_pos _ W0 (WG_lip _ l).t
  --> ⊢ (1 - 3 * (↑R * (↑R + 1)) ^ 2 / ↑N) * x ≤ …
  have u:=Pm.unif R;have:=NeZero.pos R
  --> u : Pm fun x => (↑R)⁻¹;  this : 0 < R
  grw [←(u.pi _).mono (f:=fun ω=>(1-(R*(R+1)/N)^2*∑i,chi (fun _=>(R:ℝ)⁻¹) (ω ⟨i,·⟩))*x)]
  --> ⊢ … ≤ E (fl fun ω => ∏ i, (↑R)⁻¹) fun ω => (1 - (↑R * (↑R + 1) / ↑N) ^ 2 * ∑ i, chi (fun x => (↑R)⁻¹) fun x => ω (i, x)) * x
  · lin [(u.pi _).ms];grw [sum_le_sum fun i _=>u.chi (Prod.mk_right_injective i)];simp;/-> ⊢ (1 - 3 * (↑R * (↑R + 1)) ^ 2 / ↑N) * x ≤ (1 - (↑R * (↑R + 1) / ↑N) ^ 2 * (3 * ↑N)) * x -/ eqr
  --> ⊢ ∀ (x_1 : Fin 3 × Fin N → Fin R), (1 - (↑R * (↑R + 1) / ↑N) ^ 2 * ∑ i, chi (fun x => (↑R)⁻¹) fun x => x_1 (i, x)) * x ≤ E (Po fun a => r (fun i => x_1 (i, a.1 i)) a.2) (WG (Fin N) w)
  intro ω;by_cases! h:∀i c,N/(R+1)≤ cnt (ω ⟨i,·⟩) c
  --> ω : Fin 3 × Fin N → Fin R;  h : ∀ (i : Fin 3) (c : Fin R), N / (R + 1) ≤ cnt (fun x => ω (i, x)) c
  --> ⊢ (1 - (↑R * (↑R + 1) / ↑N) ^ 2 * ∑ i, chi (fun x => (↑R)⁻¹) fun x => ω (i, x)) * x ≤ E (Po fun a => r (fun i => ω (i, a.1 i)) a.2) (WG (Fin N) w)
  · have φ i c:Fin (N/(R+1))↪{v//ω (i,v)=c}:=(Function.Embedding.nonempty_of_card_le (by simpa [cnt,Fintype.card_subtype] using h i c)).some
    let ψ i:Fin R×_↪Fin N:=⟨fun a=>φ i a.1 a.2,fun (c,a) (d,b) e=>by
      --> i : Fin 3;  x✝¹ x✝ : Fin R × Fin (N / (R + 1));  c : Fin R;  a : Fin (N / (R + 1));  d : Fin R
      --> b : Fin (N / (R + 1));  e : (fun a => ↑((φ i a.1) a.2)) (c, a) = (fun a => ↑((φ i a.1) a.2)) (d, b)
      --> ⊢ (c, a) = (d, b)
      obtain rfl:c=d:=(φ i c a).2.symm.trans (congr(ω (i,$e)).trans (φ i d b).2)
      --> ⊢ (c, a) = (c, b)
      simpa [Subtype.val_inj] using e⟩
    refine (mul_le_of_le_one_left x0 (sub_le_self _ (by unfold chi;pos))).trans (Po_le (by pos) (by pos) _ (fun a b=>?_) (fun a=>?_) (WG_lip _ l).t (WG_lip _ l).t (WG_map ψ id w))
    --> a b : (Fin 3 → Fin R × Fin (N / (R + 1))) × C
    --> ⊢ (fun i => (ψ i) (a.1 i), id a.2) = (fun i => (ψ i) (b.1 i), id b.2) → a = b
    · simp [funext_iff,Prod.ext_iff]
    --> a : (Fin 3 → Fin R × Fin (N / (R + 1))) × C
    --> ⊢ r (fun x => (a.1 x).1) a.2 ≤ r (fun i => ω (i, (fun i => (ψ i) (a.1 i), id a.2).1 i)) (fun i => (ψ i) (a.1 i), id a.2).2
    · simp only [ψ,DFunLike.coe,fun i c a=>((φ i c).toFun a).2];/-> ⊢ r (fun x => (a.1 x).1) a.2 ≤ r (fun x => (a.1 x).1) (id a.2) -/ rfl
  --> ω : Fin 3 × Fin N → Fin R;  h : ∃ i c, cnt (fun x => ω (i, x)) c < N / (R + 1)
  --> ⊢ (1 - (↑R * (↑R + 1) / ↑N) ^ 2 * ∑ i, chi (fun x => (↑R)⁻¹) fun x => ω (i, x)) * x ≤ E (Po fun a => r (fun i => ω (i, a.1 i)) a.2) (WG (Fin N) w)
  obtain ⟨i,c,h⟩:=h
  --> i : Fin 3;  c : Fin R;  h : cnt (fun x => ω (i, x)) c < N / (R + 1)
  refine (mul_nonpos_of_nonpos_of_nonneg ?_ x0).trans (E_pos _ W0 (WG_lip _ l).t)
  --> ⊢ (1 - (↑R * (↑R + 1) / ↑N) ^ 2 * ∑ i, chi (fun x => (↑R)⁻¹) fun x => ω (i, x)) ≤ 0
  have:N/(R*(R+1):ℝ)≤|cnt (ω ⟨i,·⟩) c-N*(R:ℝ)⁻¹|:=by grw [←neg_le_abs,h,Nat.cast_div_le];push_cast;/-> ⊢ ↑N / (↑R * (↑R + 1)) ≤ -(↑N / (↑R + 1) - ↑N * (↑R)⁻¹) -/ eqr
  grw [←single_le_sum (by unfold chi;pos) (mem_univ i),←le_chi _ _ c,←sq_abs (_-_),←this];/-> ⊢ 1 - (↑R * (↑R + 1) / ↑N) ^ 2 * (↑N / (↑R * (↑R + 1))) ^ 2 ≤ 0 -/ eqr
theorem couple {R d:ℕ} [NeZero R] {p w:C→ℝ} (a:∀c,0≤ p c) (l:∀a,w a≤1) (cl:C→ Fin 3→ Fin R) (s:d*(R+1:ℝ)^2<20*R^3) {b b':ℝ} (e:b<b'*(R+1:ℝ)⁻¹)
    (h:∀ᶠn:ℕ in atTop,b'≤ E (Po fun a:(Fin 3→ Fin n)×C=>d/n^2*p a.2) (W (fun v:Fin 3×_=>fun a=>(cl a.2 v.1,a.1 v.1)=v.2) (w ·.2))/n) : Ach p w b := by
  have:=NeZero.pos R
  --> this : 0 < R
  filter_upwards [(Nat.tendsto_div_const_atTop R.succ_ne_zero).eventually (h.and (eventually_gt_atTop 0)),eventually_gt_atTop 0,
    (((t_div R).pow 2).const_mul (20*R^3:ℝ)).eventually_const_le (u:=(d:ℝ)) (by field_simp;/-> ⊢ ↑d * (↑R + 1) ^ 2 < 20 * ↑R ^ 3 -/ linarith),
    (((t_inv (3*(R*(R+1))^2)).const_sub 1).mul ((t_div R).const_mul b')).eventually_const_le (u:=b) (by simpa),
    (t_inv (3*(R*(R+1))^2)).eventually_le_const one_pos] with N ⟨h,n⟩ m s e o
  --> N : ℕ;  h : b' ≤ E (Po fun a => ↑d / ↑(N / R.succ) ^ 2 * p a.2) … / ↑(N / R.succ);  n : 0 < N / R.succ
  --> m : 0 < N;  s : ↑d ≤ 20 * ↑R ^ 3 * (↑(N / (R + 1)) / ↑N) ^ 2
  --> e : b ≤ (1 - 3 * (↑R * (↑R + 1)) ^ 2 / ↑N) * (b' * (↑(N / (R + 1)) / ↑N))
  --> o : 3 * (↑R * (↑R + 1)) ^ 2 / ↑N ≤ 1  ⊢ b ≤ un N p w / ↑N
  have t:=WG_lip (Fin R×Fin (N/(R+1))) l;have o:=sub_nonneg.2 o
  --> t : Lip (WG (Fin R × Fin (N / (R + 1))) w) 1;  o : 0 ≤ 1 - 3 * (↑R * (↑R + 1)) ^ 2 / ↑N
  have k:=(embed R N m l (fun x c=>20*R^3/N^2*p c*∏i,if x i=cl c i then 1 else 0) (by pos)).trans
    (mix (.unif R) (WG_lip _ l).t W_cnd _ (by pos) fun a ω τ e=>by simp only [fun i=>e _ (tc_self i a)])
  --> k : (1 - 3 * (↑R * (↑R + 1)) ^ 2 / ↑N) * E (Po fun a => 20 * ↑R ^ 3 / ↑N ^ 2 * p a.2 * ∏ i, if (fun x => (a.1 x).1) i = cl a.2 i then 1 else 0) (WG (Fin R × Fin (N / (R + 1))) w) ≤ E (Po fun a => E (Ex (Fin 3 × Fin N) fun x => (↑R)⁻¹) fun x => 20 * ↑R ^ 3 / ↑N ^ 2 * p a.2 * ∏ i, if (fun i => x (i, a.1 i)) i = cl a.2 i then 1 else 0) (WG (Fin N) w)
  simp only [E_mul,fun a:_×C=>(Pm.unif R).inj (φ:=fun i:Fin 3=>(i,(a.1:_→ Fin N) i)) (fun _ _=>congrArg Prod.fst) fun i x=>if x=cl a.2 i then 1 else 0] at k
  --> k : (1 - 3 * (↑R * (↑R + 1)) ^ 2 / ↑N) * E (Po fun a => 20 * ↑R ^ 3 / ↑N ^ 2 * p a.2 * ∏ x, if (a.1 x).1 = cl a.2 x then 1 else 0) (WG (Fin R × Fin (N / (R + 1))) w) ≤ E (Po fun a => 20 * ↑R ^ 3 / ↑N ^ 2 * p a.2 * ∏ k, ∑ x, (↑R)⁻¹ * if x = cl a.2 k then 1 else 0) (WG (Fin N) w)
  grw [e,h,←k.trans_eq (c:=un N p w) (by unfold un;congr;ext;simp;/-> x✝ : (Fin 3 → Fin N) × C  ⊢ 20 * ↑R ^ 3 / ↑N ^ 2 * p x✝.2 * (↑R ^ 3)⁻¹ = 20 / ↑N ^ 2 * p x✝.2 -/ field_simp)]
  --> ⊢ (1 - 3 * (↑R * (↑R + 1)) ^ 2 / ↑N) * (E (Po fun a => ↑d / ↑(N / R.succ) ^ 2 * p a.2) (W (fun v a => (cl a.2 v.1, a.1 v.1) = v.2) fun x => w x.2) / ↑(N / R.succ) * (↑(N / (R + 1)) / ↑N)) ≤ (1 - 3 * (↑R * (↑R + 1)) ^ 2 / ↑N) * E (Po fun a => 20 * ↑R ^ 3 / ↑N ^ 2 * p a.2 * ∏ x, if (a.1 x).1 = cl a.2 x then 1 else 0) (WG (Fin R × Fin (N / (R + 1))) w) / ↑N
  rw [div_mul_div_cancel₀ (by pos),mul_div];gcongr
  --> ⊢ E (Po fun a => ↑d / ↑(N / R.succ) ^ 2 * p a.2) (W (fun v a => (cl a.2 v.1, a.1 v.1) = v.2) fun x => w x.2) ≤ E (Po fun a => 20 * ↑R ^ 3 / ↑N ^ 2 * p a.2 * ∏ x, if (a.1 x).1 = cl a.2 x then 1 else 0) (WG (Fin R × Fin (N / (R + 1))) w)
  refine Po_le (by pos) (by pos) (fun a=>(fun i=>(cl a.2 i,a.1 i),a.2)) (fun a b=>by simp +contextual [funext_iff,Prod.ext_iff]) (fun c=>?_) (W_lip fun _=>l _).t t.t fun g k=>
    W_map _ (fun _ h=>Multiset.mem_add.2 (.inl (Multiset.mem_map_of_mem _ h))) (fun _=>le_rfl) (fun _=>⟨_,tc_self 0 _⟩) fun _ _ v h k=>⟨v,h,k⟩
  --> c : (Fin 3 → Fin (N / R.succ)) × C
  --> ⊢ ↑d / ↑(N / R.succ) ^ 2 * p c.2 ≤ 20 * ↑R ^ 3 / ↑N ^ 2 * p (fun i => (cl c.2 i, c.1 i), c.2).2 * ∏ x, if ((fun i => (cl c.2 i, c.1 i), c.2).1 x).1 = cl (fun i => (cl c.2 i, c.1 i), c.2).2 x then 1 else 0
  simp;gcongr ?_*_;pos;grw [s];/-> ⊢ 20 * ↑R ^ 3 * (↑(N / (R + 1)) / ↑N) ^ 2 / ↑(N / (R + 1)) ^ 2 ≤ 20 * ↑R ^ 3 / ↑N ^ 2 -/ eqr

section
open MeasureTheory Problem
variable (J n:ℕ) [NeZero J]
def cell (u:unitInterval) : Fin (J+1) := ⟨⌈J*(1-n^2*u/20:ℝ)⌉₊,Nat.lt_succ_of_le (Nat.ceil_le.2 (mul_le_of_le_one_right (by pos) (sub_le_self _ (by have:=u.2.1;/-> this : 0 ≤ ↑u  ⊢ 0 ≤ ↑n ^ 2 * ↑u / 20 -/ pos))))⟩
def gr (U:Draws n) := ∑t:Fin 3→ Fin n,opt t (cell J n (U (t 0,t 1,t 2)))
lemma cell_eq (u j) : cell J n u=.succ j↔(j/J:ℝ)<1-n^2*(u:ℝ)/20∧1-n^2*(u:ℝ)/20≤(j+1:ℝ)/J := by
  have:(0:ℝ)<J:=by simp [NeZero.pos]
  rw [div_lt_iff₀' this,le_div_iff₀' this];/-> ⊢ cell J n u = j.succ ↔ ↑↑j < ↑J * (1 - ↑n ^ 2 * ↑u / 20) ∧ ↑J * (1 - ↑n ^ 2 * ↑u / 20) ≤ ↑↑j + 1 -/ exact (Fin.ext_iff.trans (Nat.ceil_eq_iff (R:=ℝ) (n:=j.succ) (by simp))).trans (by simp)
lemma mem_gr (U a) : a∈gr J n U↔cell J n (U (a.1 0,a.1 1,a.1 2))=a.2.succ := by
  have this t c:a∈opt t c↔a.1=t∧c=a.2.succ:=by cases c using Fin.cases<;>simp [opt,Prod.ext_iff,eq_comm]
  simp [gr,Multiset.mem_sum,this]
lemma least_le (U) : least U≤20*n-20*WG _ (·/J:Fin J→ℝ) (gr J n U) := by
  obtain ⟨M,⟨a,b⟩,e⟩:=ex_W tc (·.2/J:_×Fin J→ℝ) (gr J n U)
  --> M : Finset ((Fin 3 → Fin n) × Fin J);  e : W tc (fun x => ↑↑x.2 / ↑J) (gr J n U) = ∑ a ∈ M, ↑↑a.2 / ↑J
  --> a : ∀ a ∈ M, a ∈ gr J n U;  b : ∀ a ∈ M, ∀ b ∈ M, ∀ (v : Fin 3 × Fin n), tc v a → tc v b → a = b
  have j i:(fun a:M=>a.1.1 i).Injective:=fun x y e=>Subtype.ext (b _ x.2 _ y.2 (i,_) e rfl)
  choose σ h using fun i=>Equiv.Perm.exists_extending_pair _ _ (j 0) (j i)
  --> σ : Fin 3 → Equiv.Perm (Fin n);  h : ∀ (i : Fin 3) (a : ↥M), (σ i) ((↑a).1 0) = (↑a).1 i
  grw [least,Finite.ciInf_le _ (σ 1),Finite.ciInf_le _ (σ 2),WG,e,←sum_coe_sort M]
  --> ⊢ ∑ i, min (↑n ^ 2 * ↑(U (i, (σ 1) i, (σ 2) i))) 20 ≤ 20 * ↑n - 20 * ∑ i, ↑↑(↑i).2 / ↑J
  have:=sum_le_univ_sum_of_nonneg (s:=univ.map ⟨_,j 0⟩) fun i=>sub_nonneg.2 (min_le_right (n^2*U (i,σ 1 i,σ 2 i):ℝ) 20)
  --> this : ∑ x ∈ Finset.map { toFun := fun a => (↑a).1 0, inj' := ⋯ } univ, (20 - min (↑n ^ 2 * ↑(U (x, (σ 1) x, (σ 2) x))) 20) ≤ ∑ x, (20 - min (↑n ^ 2 * ↑(U (x, (σ 1) x, (σ 2) x))) 20)
  rw [sum_map,sum_sub_distrib (ι:=Fin n)] at this
  --> this : ∑ x, (20 - min (↑n ^ 2 * ↑(U (… x, (σ 1) ({ toFun := fun a => (↑a).1 0, inj' := ⋯ } x), (σ 2) ({ toFun := fun a => (↑a).1 0, inj' := ⋯ } x)))) 20) ≤ ∑ x, 20 - ∑ x, …
  grw [le_sub_comm,mul_sum];refine le_trans ?_ (this.trans (by simp [mul_comm]));sm x
  --> x : ↥M;  x✝ : x ∈ univ
  --> ⊢ 20 * (↑↑(↑x).2 / ↑J) ≤ 20 - min (↑n ^ 2 * ↑(U ({ toFun := fun a => (↑a).1 0, inj' := ⋯ } x, (σ 1) ({ toFun := fun a => (↑a).1 0, inj' := ⋯ } x), (σ 2) ({ toFun := fun a => (↑a).1 0, inj' := ⋯ } x)))) 20
  have:=a _ x.2;rw [mem_gr,cell_eq] at this;dsimp;grw [h,h,min_le_left];/-> this : ↑↑(↑x).2 / ↑J < 1 - ↑n ^ 2 * ↑(U ((↑x).1 0, (↑x).1 1, (↑x).1 2)) / 20 ∧ 1 - ↑n ^ 2 * ↑(U ((↑x).1 0, (↑x).1 1, (↑x).1 2)) / 20 ≤ (↑↑(↑x).2 + 1) / ↑J  ⊢ 20 * (↑↑(↑x).2 / ↑J) ≤ 20 - ↑n ^ 2 * ↑(U ((↑x).1 0, (↑x).1 1, (↑x).1 2)) -/ linarith
lemma le_least (U) : 20*n-20*WG _ (fun j:Fin J=>(j+1)/J) (gr J n U)≤ least U := le_ciInf fun σ=>le_ciInf fun τ=>by
  --> ⊢ 20 * ↑n - 20 * WG (Fin n) (fun j => (↑↑j + 1) / ↑J) (gr J n U) ≤ ∑ i, min (↑n ^ 2 * ↑(U (i, σ i, τ i))) 20
  have j:Function.Injective fun a:Fin n×Fin J=>(![a.1,σ a.1,τ a.1],a.2):=fun a b=>by simp [Prod.ext_iff]
  grw [WG,←Ok.le (M:=map ⟨_,j⟩ {a|cell J n (U (a.1,σ a.1,τ a.1))=a.2.succ})]
  --> ⊢ 20 * ↑n - 20 * ∑ a ∈ Finset.map { toFun := fun a => (![a.1, σ a.1, τ a.1], a.2), inj' := j } {a | cell J n (U (a.1, σ a.1, τ a.1)) = a.2.succ}, (↑↑a.2 + 1) / ↑J ≤ …
  · rw [sum_map,sum_filter,Fintype.sum_prod_type,mul_sum,show (20*n:ℝ)=∑_:Fin n,20 by simp [mul_comm],←sum_sub_distrib];sm i
    --> i : Fin n;  x✝ : i ∈ univ
    --> ⊢ (20 - 20 * ∑ y, if cell J n (U ((i, y).1, σ (i, y).1, τ (i, y).1)) = (i, y).2.succ then (↑↑(… (i, y)).2 + 1) / ↑J else 0) ≤ …
    dsimp;obtain e|⟨j,e⟩:=(cell J n (U (i,σ i,τ i))).eq_zero_or_eq_succ<;>simp [e,(Fin.succ_ne_zero _).symm]
    --> e : cell J n (U (i, σ i, τ i)) = 0  ⊢ 20 ≤ ↑n ^ 2 * ↑(U (i, σ i, τ i))
    · simp [cell] at e;/-> e : ↑J * (1 - ↑n ^ 2 * ↑(U (i, σ i, τ i)) / 20) ≤ 0 -/ linarith [nonpos_of_mul_nonpos_right e (by simp [NeZero.pos])]
    --> j : Fin J;  e : cell J n (U (i, σ i, τ i)) = j.succ
    --> ⊢ 20 ≤ ↑n ^ 2 * ↑(U (i, σ i, τ i)) + 20 * ((↑↑j + 1) / ↑J) ∧ 0 ≤ (↑↑j + 1) / ↑J
    · rw [cell_eq] at e;/-> e : ↑↑j / ↑J < 1 - ↑n ^ 2 * ↑(U (i, σ i, τ i)) / 20 ∧ 1 - ↑n ^ 2 * ↑(U (i, σ i, τ i)) / 20 ≤ (↑↑j + 1) / ↑J -/ exact ⟨by linarith,by pos⟩
  --> ⊢ Ok tc (gr J n U) (Finset.map { toFun := fun a => (![a.1, σ a.1, τ a.1], a.2), inj' := j } {a | cell J n (U (a.1, σ a.1, τ a.1)) = a.2.succ})
  simp only [Ok,forall_mem_map];refine ⟨by simp [mem_gr],fun (a,j) h (b,k) l (i,v) x y=>?_⟩
  --> x✝² x✝¹ : Fin n × Fin J;  x✝ : Fin 3 × Fin n;  a : Fin n;  j : Fin J
  --> h : (a, j) ∈ {a | cell J n (U (a.1, σ a.1, τ a.1)) = a.2.succ};  b : Fin n;  k : Fin J
  --> l : (b, k) ∈ {a | cell J n (U (a.1, σ a.1, τ a.1)) = a.2.succ};  i : Fin 3;  v : Fin n
  --> x : tc (i, v) ({ toFun := fun a => (![a.1, σ a.1, τ a.1], a.2), inj' := j✝ } (a, j))
  --> y : tc (i, v) ({ toFun := fun a => (![a.1, σ a.1, τ a.1], a.2), inj' := j✝ } (b, k))
  --> ⊢ { toFun := …, inj' := j✝ } (a, j) = { toFun := fun a => (![a.1, σ a.1, τ a.1], a.2), inj' := j✝ } (b, k)
  obtain rfl:a=b:=by have:=x.trans y.symm;/-> this : ({ toFun := fun a => (![a.1, σ a.1, τ a.1], a.2), inj' := j✝ } (a, j)).1 (i, v).1 = ({ toFun := fun a => (![a.1, σ a.1, τ a.1], a.2), inj' := j✝ } (b, k)).1 (i, v).1 -/ fin_cases i<;>simpa using this
  --> ⊢ { toFun := fun a => (![a.1, σ a.1, τ a.1], a.2), inj' := j✝ } (a, j) = { toFun := fun a => (![a.1, σ a.1, τ a.1], a.2), inj' := j✝ } (a, k)
  simp_all
lemma link {w:Fin J→ℝ} (l:∀a,w a≤1) {ε} (p:0<ε) : ∀ᶠn in atTop,Integrable (fun U=>20*n-20*WG _ w (gr J n U))∧
    |(∫U,20*n-20*WG _ w (gr J n U))/n-(20-20*(un n (fun _=>(J:ℝ)⁻¹) w/n))|≤ε := by
  filter_upwards [eventually_ge_atTop 5,((t_inv 16000).mul (t_inv 1)).eventually_le_const (u:=ε) (by simpa)] with n h e
  --> n : ℕ;  h : 5 ≤ n;  e : 16000 / ↑n * (1 / ↑n) ≤ ε
  have:=NeZero.pos J
  --> this : 0 < J
  have m:Measurable (cell J n):=measurable_to_countable' fun j=>by simp only [Set.preimage,Set.mem_singleton_iff,cell,Fin.ext_iff];/-> j : Fin (J + 1)  ⊢ MeasurableSet {x | ⌈↑J * (1 - ↑n ^ 2 * ↑x / 20)⌉₊ = ↑j} -/ measurability
  let q j:=volume.real (cell J n⁻¹'{j})
  have a:Pm q:=⟨by simp [q],by rw [sum_measureReal_preimage_singleton _ fun _ _=>m (by simp)];/-> ⊢ volume.real (cell J n ⁻¹' ↑univ) = 1 -/ simp⟩
  have b j:q (.succ j)=20/n^2*(J:ℝ)⁻¹:=by
    have c:(20/n^2:ℝ)≤1:=by grw [←h];/-> ⊢ 20 / ↑5 ^ 2 ≤ 1 -/ norm_num
    have d:(j+1:ℝ)/J≤1:=by rw [div_le_one (by pos)];/-> ⊢ ↑↑j + 1 ≤ ↑J -/ exact mod_cast j.2
    have f:(j:ℝ)/J≤(j+1)/J:=by gcongr;/-> ⊢ ↑↑j ≤ ↑↑j + 1 -/ simp
    have i (x:ℝ) (a:x≤1) (b:0≤ x):20/n^2*(1-x)∈unitInterval:=unitInterval.mul_mem ⟨by pos,c⟩ (by grind)
    have:cell J n⁻¹'{j.succ}=.Ico ⟨_,i _ d (by pos)⟩ ⟨_,i _ (f.trans d) (by pos)⟩:=by
      ext ⟨u,_⟩;simp [cell_eq];field_simp;/-> u : ℝ;  property✝ : u ∈ unitInterval  ⊢ ↑↑j * 20 < ↑J * (20 - ↑n ^ 2 * u) ∧ ↑J * 20 ≤ 20 * (↑↑j + 1) + ↑J * ↑n ^ 2 * u ↔ 20 * (↑J - (↑↑j + 1)) ≤ ↑J * ↑n ^ 2 * u ∧ ↑J * ↑n ^ 2 * u < 20 * (↑J - ↑↑j) -/ constructor<;>intro h<;>constructor<;>linarith
    --> this : cell J n ⁻¹' {j.succ} = Set.Ico ⟨20 / ↑n ^ 2 * (1 - (↑↑j + 1) / ↑J), ⋯⟩ ⟨20 / ↑n ^ 2 * (1 - ↑↑j / ↑J), ⋯⟩
    simp [q,this,Measure.real,←mul_sub,add_div];/-> ⊢ 0 ≤ 20 / ↑n ^ 2 * (↑J)⁻¹ -/ pos
  let ω (U:Draws n) (t:Fin 3→ Fin n):=cell J n (U (t 0,t 1,t 2))
  have o:Measurable ω:=by fun_prop
  let f (τ:(Fin 3→ Fin n)→_):=WG _ w (∑t,opt t (τ t))
  have i:Integrable fun U=>WG _ w (gr J n U):=(Integrable.of_finite (f:=f)).comp_measurable o
  --> i : Integrable (fun U => WG (Fin n) w (gr J n U)) volume
  have k:∫U,WG _ w (gr J n U)=E (Ex _ q) f:=by
    refine (integral_map (f:=f) o.aemeasurable .of_discrete).symm.trans ?_
    --> ⊢ ∫ (y : (Fin 3 → Fin n) → Fin (J + 1)), f y ∂Measure.map ω volume = E (Ex (Fin 3 → Fin n) q) f
    rw [integral_fintype .of_finite,E_fl];sc τ;congr 1
    --> τ : (Fin 3 → Fin n) → Fin (J + 1);  x✝ : τ ∈ univ  ⊢ (Measure.map ω volume).real {τ} = ∏ i, q (τ i)
    let e:_≃(Fin 3→ Fin n):=⟨fun t:_×_×_=>![t.1,t.2.1,t.2.2],fun t=>(t 0,t 1,t 2),fun _=>rfl,fun _=>List.ofFn_inj.1 rfl⟩
    have:ω⁻¹'{τ}=.pi .univ fun t=>cell J n⁻¹'{τ (e t)}:=by ext;/-> x✝ : Draws n  ⊢ x✝ ∈ ω ⁻¹' {τ} ↔ x✝ ∈ Set.univ.pi fun t => cell J n ⁻¹' {τ (e t)} -/ exact (funext_iff.trans e.surjective.forall).trans Set.mem_univ_pi.symm
    rw [map_measureReal_apply o (by simp),this,Measure.real,volume_pi_pi,ENNReal.toReal_prod,←e.prod_comp];/-> ⊢ ∏ i, (volume (cell J n ⁻¹' {τ (e i)})).toReal = ∏ i, q (τ (e i)) -/ rfl
  --> k : ∫ (U : Draws n), WG (Fin n) w (gr J n U) = E (Ex (Fin 3 → Fin n) q) f
  have c:=lecam a (WG_lip (Fin n) l);simp only [b] at c
  --> c : |E (Po fun x => 20 / ↑n ^ 2 * (↑J)⁻¹) (WG (Fin n) w) - E (Ex (Fin 3 → Fin n) q) fun ω => WG (Fin n) w (∑ i, opt i (ω i))| ≤ ∑ x, (∑ x, 20 / ↑n ^ 2 * (↑J)⁻¹) ^ 2 * 2
  replace i:=i.const_mul 20
  --> i : Integrable (fun x => 20 * WG (Fin n) w (gr J n x)) volume
  refine ⟨.sub (integrable_const _) i,le_trans ?_ ((mul_le_mul_of_nonneg_left c (abs_nonneg (20/n:ℝ))).trans (le_trans ?_ e))⟩
  --> ⊢ … ≤ |20 / ↑n| * |E (Po fun x => 20 / ↑n ^ 2 * (↑J)⁻¹) (WG (Fin n) w) - E (Ex (Fin 3 → Fin n) q) fun ω => WG (Fin n) w (∑ i, opt i (ω i))|
  · rw [integral_sub (integrable_const _) i,integral_const_mul _ (WG _ w <|gr J n ·),k,←abs_mul];refine (congrArg _ ?_).le;simp [un,f];field_simp;/-> ⊢ (↑n - E (Ex (Fin 3 → Fin n) q) fun τ => WG (Fin n) w (∑ t, opt t (τ t))) - (↑n - E (Po fun a => 20 / (↑n ^ 2 * ↑J)) (WG (Fin n) w)) = E (Po fun a => 20 / (↑n ^ 2 * ↑J)) (WG (Fin n) w) - E (Ex (Fin 3 → Fin n) q) fun τ => WG (Fin n) w (∑ t, opt t (τ t)) -/ ring
  --> ⊢ |20 / ↑n| * ∑ x, (∑ x, 20 / ↑n ^ 2 * (↑J)⁻¹) ^ 2 * 2 ≤ 16000 / ↑n * (1 / ↑n)
  · rw [abs_of_nonneg (by pos)];simp;/-> ⊢ 20 / ↑n * (↑n ^ 3 * ((↑J * (20 / ↑n ^ 2 * (↑J)⁻¹)) ^ 2 * 2)) ≤ 16000 / ↑n * (↑n)⁻¹ -/ eqr
lemma least0 (U:Draws n):0≤ least U:=le_ciInf fun _=>le_ciInf fun _=>sum_nonneg fun i _=>le_min (mul_nonneg (by pos) (U _).2.1) (by pos)
lemma mean_mem : meanLeast n/n∈Set.Icc 0 20 := by
  have a:=least0 n
  --> a : ∀ (U : Draws n), 0 ≤ least U
  refine ⟨div_nonneg (integral_nonneg a) (by pos),div_le_of_le_mul₀ (by pos) (by pos) ?_⟩
  --> ⊢ meanLeast n ≤ 20 * ↑n
  simpa using! integral_mono_of_nonneg (μ:=volume) (.of_forall a) (integrable_const (20*n:ℝ)) (.of_forall fun U=>by dsimp;grw [least_le 1,WG,←W0];/-> U : Draws n  ⊢ 20 * ↑n - 20 * 0 ≤ 20 * ↑n -/ simp)
theorem Ach.upper {b} (h:Ach (fun _=>(J:ℝ)⁻¹) (·/J:Fin J→ℝ) b) : value≤20-20*b := le_of_forall_pos_le_add fun ε p=>by
  --> ⊢ value ≤ 20 - 20 * b + ε
  refine limsup_le_of_le (isCoboundedUnder_le_of_le _ (mean_mem · |>.1)) ?_
  --> ⊢ ∀ᶠ (n : ℕ) in atTop, meanLeast n / ↑n ≤ 20 - 20 * b + ε
  filter_upwards [h,link J (w:=(·/J)) (fun j=>div_le_one_of_le₀ (by simp) (by pos)) p] with n a ⟨i,c⟩
  --> n : ℕ;  a : b ≤ (un n (fun x => (↑J)⁻¹) fun x => ↑↑x / ↑J) / ↑n
  --> i : Integrable (fun U => 20 * ↑n - 20 * WG (Fin n) (fun x => ↑↑x / ↑J) (gr J n U)) volume
  --> c : |(∫ (U : Draws n), 20 * ↑n - 20 * WG (Fin n) (fun x => ↑↑x / ↑J) (gr J n U)) / ↑n - (20 - 20 * ((un n (fun x => (↑J)⁻¹) fun x => ↑↑x / ↑J) / ↑n))| ≤ ε
  grw [meanLeast,integral_mono_of_nonneg (.of_forall (least0 n)) i (.of_forall (least_le J n))];/-> ⊢ (∫ (a : Draws n), 20 * ↑n - 20 * WG (Fin n) (fun x => ↑↑x / ↑J) (gr J n a) ∂volume) / ↑n ≤ 20 - 20 * b + ε -/ linarith [abs_le.1 c]
theorem ach_lower {b} (h:value<20-20*b) : Ach (fun _=>(J:ℝ)⁻¹) (fun j:Fin J=>(j+1)/J) b := by
  obtain ⟨x,h,k⟩:=exists_between h
  --> x : ℝ;  h : value < x;  k : x < 20 - 20 * b
  filter_upwards [eventually_lt_of_limsup_lt h (isBoundedUnder_of ⟨20,(mean_mem · |>.2)⟩),
    link J (w:=fun j=>(j+1)/J) (fun j=>div_le_one_of_le₀ (mod_cast j.2) (by pos)) (sub_pos.2 k)] with n a ⟨i,c⟩
  --> n : ℕ;  a : meanLeast n / ↑n < x
  --> i : Integrable (fun U => 20 * ↑n - 20 * WG (Fin n) (fun j => (↑↑j + 1) / ↑J) (gr J n U)) volume
  --> c : |(∫ (U : Draws n), 20 * ↑n - 20 * WG (Fin n) (fun j => (↑↑j + 1) / ↑J) (gr J n U)) / ↑n - (20 - 20 * ((un n (fun x => (↑J)⁻¹) fun j => (↑↑j + 1) / ↑J) / ↑n))| ≤ 20 - 20 * b - x
  --> ⊢ b ≤ (un n (fun x => (↑J)⁻¹) fun j => (↑↑j + 1) / ↑J) / ↑n
  have:Continuous (least (n:=n)):=by
    unfold least;simp only [←inf'_univ_eq_ciInf];/-> ⊢ Continuous fun U => univ.inf' ⋯ fun i => univ.inf' ⋯ fun i_1 => ∑ i_2, min (↑n ^ 2 * ↑(U (i_2, i i_2, i_1 i_2))) 20 -/ exact .finset_inf'_apply _ fun _ _=>.finset_inf'_apply _ fun _ _=>by fun_prop
  grw [meanLeast,←integral_mono i (this.integrable_of_hasCompactSupport (.of_compactSpace _)) (le_least J n)] at a;/-> a : (∫ (x : Draws n), 20 * ↑n - 20 * WG (Fin n) (fun j => (↑↑j + 1) / ↑J) (gr J n x) ∂volume) / ↑n < x -/ linarith [abs_le.1 c]
end
end A
end

end

section -- A.Surv

set_option autoImplicit false
noncomputable section
namespace A
open Finset Filter Topology
open scoped NNReal
open Real (exp log)
/-! Product laws of random heights, and concavity of the free energy in the rates at one vertex. -/
open Classical
section
variable {X Y Z:Type} [AddCommMonoid X] [AddCommMonoid Y] [AddCommMonoid Z] [TopologicalSpace X] [Sp X] [Mn X] [TopologicalSpace Y] [Sp Y] [Mn Y] [TopologicalSpace Z] [Sp Z] [Mn Z]
  (n:Law X) (a:Law Y) (b:Law Z) [Good n] [Good a] [Good b]
lemma T_one (φ:X→+Y) (t:Tame φ) (h:∀g:_→ℝ,g 0=0→ E n (g <|φ ·)=E a g) (f) (u:Tame f) : E (T n) (f <|φ ·)=E (T a) f := by
  have k (a b:Law Y) [Good a] [Good b]:E (T (a+|ms b|•dirac 0)) f=E (T a) f:=by rw [T_add _ _ u];/-> ⊢ (E (T a) fun x => E (T (|ms b| • dirac 0)) fun y => f (x + y)) = E (T a) f -/ simp [op]
  have:=Good.push n φ t;rw [←E_push,←T_push _ _ φ.map_zero φ.map_add,←k _ a,←k a (push n φ)];refine Eqv.T (fun g _=>?_) f u
  --> this : Good (push n ⇑φ);  g : Y → ℝ;  x✝ : Tame g
  --> ⊢ E (push n ⇑φ + |ms a| • dirac 0) g = E (a + |ms (push n ⇑φ)| • dirac 0) g
  have:=h (g ·-g 0);simp [E_sub,abs_of_nonneg (show 0≤ ms n from E_pos n (by simp)),abs_of_nonneg (show 0≤ ms a from E_pos a (by simp))] at this⊢;/-> this : (E n fun x => g (φ x)) - ms n * g 0 = E a g - ms a * g 0  ⊢ (E n fun x => g (φ x)) + ms a * g 0 = E a g + ms n * g 0 -/ linarith
abbrev two := push a (·,(0:Z))+push b ((0:Y),·)
instance : Good (push a (·,(0:Z))) := .push _ _
instance : Good (push b ((0:Y),·)) := .push _ _
lemma T_two (f) (u:Tame f) : E (T (two a b)) f=E (T a) fun y=>E (T b) fun z=>f (y,z) := by rw [T_add _ _ u,T_push,T_push]<;>simp [op]
end
variable {V Ω ι S:Type} [Fintype V] [DecidableEq V] [Fintype Ω] [Fintype ι] [Fintype S] {p:V→Ω→ℝ}
def sm (u:ι→ℝ) (g:Multiset ι) := (g.map u).sum
@[fun_prop] lemma tsm (u:ι→ℝ) : Tame (sm u) := Lip.t (C:=‖u‖) fun a g=>by simpa [Df,sm] using norm_le_pi_norm u a
lemma E_sm {r:ι→ℝ} (h:∀i,0≤ r i) (u) : E (Po r) (sm u)=∑i,r i*u i∧E (Po r) (fun g=>sm u g*sm u g)=∑i,r i*(u i*(E (Po r) (sm u)+u i)) := by
  have k f t:=mecke (atm r ({·}:ι→ Multiset ι)) (sm u) f (by simp [sm]) t
  --> k : ∀ (f : Multiset ι → ℝ), Tame f → (E (T (atm r fun x => {x})) fun x => sm u x * f x) = E (atm r fun x => {x}) fun a => sm u a * E (T (atm r fun x => {x})) fun x => f (x + a)
  exact ⟨by simpa [E_atm h,sm] using! k _ (.const 1),by simpa [E_atm h,sm,E_add] using! k _ (tsm u)⟩
lemma Po_supp {r:ι→ℝ} (h:∀i,0≤ r i) {f} (t:Tame f) (l:∀g,(∀a∈g,r a≠0)→0≤ f g) : 0≤ E (Po r) f := by
  grw [←E_mono _ fun g=>min_le_left (f g) 0,vanish (g:=sm fun a=>if r a=0 then 1 else 0) (by simp+contextual [(E_sm h _).1]) (fun _=>Multiset.sum_nonneg (by simp;grind)) fun g e=>min_eq_right (l g fun a m z=>?_)]
  --> g : Multiset ι;  e : sm (fun a => if r a = 0 then 1 else 0) g = 0;  a : ι;  m : a ∈ g;  z : r a = 0
  --> ⊢ False
  exact one_ne_zero (Multiset.all_zero_of_le_zero_le_of_sum_eq_zero (by simp;grind) e 1 (by simp;/-> ⊢ ∃ a ∈ g, r a = 0 -/ grind))
abbrev Px (p:V→Ω→ℝ) := fl fun h:V→Ω=>∏v,p v (h v)
lemma Px_prod (f:V→Ω→ℝ) : E (Px p) (fun h=>∏v,f v (h v))=∏v,∑k,p v k*f v k := by simp [E_fl,Fintype.prod_sum,prod_mul_distrib]
lemma pm_px (h:∀v,Pm (p v)) : Pm fun h:V→Ω=>∏v,p v (h v) := ⟨fun _=>prod_nonneg fun _ _=>(h _).p0 _,by simp [←Fintype.prod_sum p,(h _).s]⟩
lemma pext (a b:Law (V→Ω)) (h:∀f:V→Ω→ℝ,E a (fun h=>∏v,f v (h v))=E b fun h=>∏v,f v (h v)) (f) : E a f=E b f := by
  rw [show f=fun h=>∑k,f k*∏v,if h v=k v then 1 else 0 by simp [prod_boole,←funext_iff]];/-> ⊢ (E a fun h => ∑ k, f k * ∏ v, if h v = k v then 1 else 0) = E b fun h => ∑ k, f k * ∏ v, if h v = k v then 1 else 0 -/ lin [fun k:V→Ω=>h fun v a=>if a=k v then 1 else 0]
lemma Px_op (a b:V→Ω→ℝ) (o:V→Ω→Ω→Ω) (h:∀v (f:Ω→ℝ),∑k,p v k*f k=∑i,a v i*∑j,b v j*f (o v i j)) (f) : E (Px p) f=E (Px a) fun i=>E (Px b) fun j=>f fun v=>o v (i v) (j v) :=
  pext _ (push (prd (Px a) (Px b)) fun x v=>o v (x.1 v) (x.2 v)) (fun f=>by ev [Px_prod,h];rw [←Px_prod];exact E_congr fun i=>(Px_prod _).symm) f
lemma Px_inj [DecidableEq ι] (h:∀v,Pm (p v)) (φ:ι→ V) (j:φ.Injective) (f) : E (Px p) (fun h=>f (h <|φ ·))=E (Px (p <|φ ·)) f :=
  pext (push (Px p) (·∘φ)) _ (fun f=>by
    --> ⊢ (E (push (Px p) fun x => x ∘ φ) fun h => ∏ v, f v (h v)) = E (Px fun x => p (φ x)) fun h => ∏ v, f v (h v)
    have k (G:V→(Ω→ℝ)→ℝ) (e:∀v,G v 1=1):=Fintype.prod_of_injective φ j (fun i=>G (φ i) (f i)) (fun v=>G v (φ.extend f 1 v)) (fun v n=>by rw [Function.extend_apply' _ _ _ n];apply e) (by simp [j.extend_apply])
    --> k : ∀ (G : V → (Ω → ℝ) → ℝ), (∀ (v : V), G v 1 = 1) → ∏ i, G (φ i) (f i) = ∏ j, G j (Function.extend φ f 1 j)
    rw [Px_prod,k (fun v f=>∑k,p v k*f k) (by simp [(h _).s]),←Px_prod];rw [E_push];exact E_congr fun h:V→Ω=>k (fun v f=>f (h v)) (by simp)) f
lemma Pm.one {p f:Ω→ℝ} (h:Pm p) (l:∀x,0≤ f x) : 1≤ E (fl p) (exp <|f ·) := h.ms.ge.trans (h.mono (by simpa))
lemma log_psd {P:ι→ι→ℝ} (h:(Matrix.of P).PosSemidef) {r} (a:0≤ r) (b:r<1) (l:∀i j,|P i j|≤ r) (c:ι→ℝ) : ∑i,∑j,c i*c j*log (1-P i j)≤0 := by
  have k n:(Matrix.of fun i j=>P i j^(n+1)).PosSemidef:=by induction n with | zero=>simpa | succ n i=>exact i.hadamard h
  simpa using (hasSum_sum (s:=univ) fun i _=>hasSum_sum (s:=univ) fun j _=>(Real.hasSum_pow_div_log_of_abs_lt_one ((l i j).trans_lt b)).mul_left (c i*c j)).nonneg fun n=>by
    --> n : ℕ  ⊢ 0 ≤ ∑ i, ∑ i_1, c i * c i_1 * (P i i_1 ^ (n + 1) / (↑n + 1))
    simp only [←mul_div_assoc,←sum_div];/-> ⊢ 0 ≤ (∑ i, ∑ i_1, c i * c i_1 * P i i_1 ^ (n + 1)) / (↑n + 1) -/ exact div_nonneg (psd_sum (k n) c) (by pos)
lemma log_max {p:V→ℝ} {q:ι→Ω→ℝ} (h:Pm p) (k:∀i,Pm (q i)) (G:V→Ω→ℝ) (l:∀x y,0≤ G x y) (c:ι→ℝ) (z:∑i,c i=0) :
    ∑i,∑j,c i*c j*log (E (fl p) fun x=>E (fl (q i)) fun y=>E (fl (q j)) fun z=>exp (max (G x y) (G x z)))≤0 := by
  let K:=exp ‖G‖;have b x y:exp (G x y)≤ K:=by grw [Real.le_norm_self (G x y),norm_le_pi_norm (G x),norm_le_pi_norm G]
  let M i j:=E (fl p) fun x=>E (fl (q i)) fun y=>E (fl (q j)) fun z=>exp (max (G x y) (G x z))
  have m i j:1≤ M i j:=h.ms.ge.trans (h.mono fun _=>(k i).ms.ge.trans ((k i).mono fun _=>(k j).one (by simp [l])))
  have n i j:M i j≤ K:=(h.mono fun _=>(k i).mono fun _=>(k j).mono (g:=fun _=>K) (by simp [Real.exp_monotone.map_max,b])).trans (by simp [h.ms,(k _).ms])
  have K0:0< K:=by pos
  refine le_trans (le_of_eq ?_) (log_psd (P:=fun i j=>1-M i j/K) ?_ (r:=1-1/K) (by simp [K,inv_le_one₀,K0]) (by simpa) (fun i j=>by grw [abs_of_nonneg (by grw [n];simp [K0.ne']),←m]) c)
  --> ⊢ … = ∑ i, ∑ j, c i * c j * log (1 - (1 - M i j / K))
  · simp [Real.log_div (one_pos.trans_le (m ..)).ne' K0.ne',mul_sub,←sum_mul,←mul_sum,z];/-> ⊢ … = ∑ x, ∑ x_1, c x * c x_1 * log (M x x_1) -/ rfl
  --> ⊢ (Matrix.of fun i j => 1 - M i j / K).PosSemidef
  convert Matrix.posSemidef_sum univ fun x _=>((min_psd (fun y=>1-exp (G x y)/K) fun y=>sub_nonneg.2 ((div_le_one K0).2 (b x y))).mul_mul_conjTranspose_same (.of q)).smul (h.p0 x)
  --> ⊢ … = ∑ i, p i • ((Matrix.of q * Matrix.of fun a b => min (1 - exp (G i a) / K) (1 - exp (G i b) / K)) * (Matrix.of q).conjTranspose)
  ext i j;simp only [Matrix.mul_assoc];/-> i j : ι  ⊢ Matrix.of (fun i j => 1 - M i j / K) i j = (∑ x, p x • (Matrix.of q * ((Matrix.of fun a b => min (1 - exp (G x a) / K) (1 - exp (G x b) / K)) * (Matrix.of q).conjTranspose))) i j -/ simp [Matrix.sum_apply,Matrix.mul_apply,min_sub_sub_left,max_div_div_right K0.le,mul_comm _ (q _ _),←E_fl,E_sub,E_div,h.ms,(k _).ms,M,Real.exp_monotone.map_max]
/-- A family of laws of heights that is closed under independent maxima. -/
structure Sv (S:Type) (H:ℕ) where
  q : Multiset S→ Fin (H+1)→ℝ
  p : ∀y,Pm (q y)
  z : ∀k≠0,q 0 k=0
  m : ∀a b (f:_→ℝ),∑k,q (a+b) k*f k=∑i,q a i*∑j,q b j*f (max i j)
abbrev Eg (N J) := (Fin 3→ Fin N)×Fin J
abbrev Vx (N) := Fin 3×Fin N
abbrev Sx (N J S) := Multiset (Eg N J)×(Vx N→ Multiset S)
variable {H N J:ℕ} (Q:Sv S H) (L:ℝ≥0)
abbrev wj (j:Fin J) : ℝ := (j+1)/J
lemma wj1 (j:Fin J) : wj j≤1 := div_le_one_of_le₀ (mod_cast j.2) (by pos)
abbrev xh (k:Fin (H+1)) : ℝ := L*(k/H)
def vl (M:Finset (Eg N J)) (h:Vx N→ Fin (H+1)) := ∑e∈M,L*wj e.2+∑v,if ∃e∈M,tc v e then 0 else xh L (h v)
def Wh (g:Multiset (Eg N J)) (h:Vx N→ Fin (H+1)) := ⨆M:{M//Ok tc g M},vl L M.1 h
variable (g:Multiset (Eg N J)) (h:Vx N→ Fin (H+1))
lemma ex_Wh : ∃M,Ok tc g M∧Wh L g h=vl L M h := by
  have:Nonempty {M//Ok tc g M}:=⟨∅,by simp [Ok]⟩;obtain ⟨M,e⟩:=exists_eq_ciSup_of_finite (f:=fun M:{M//Ok tc g M}=>vl L M.1 h);/-> M : { M // Ok tc g M };  e : vl L (↑M) h = ⨆ i, vl L (↑i) h -/ exact ⟨M,M.2,e.symm⟩
lemma le_Wh (M) (o:Ok tc g M) : vl L M h≤ Wh L g h := Finite.le_ciSup (fun M:{M//Ok tc g M}=>vl L M.1 h) ⟨M,o⟩
lemma Wh0 : 0≤ Wh L g h := by obtain ⟨M,-,e⟩:=ex_Wh L g h;rw [e,vl];/-> M : Finset ((Fin 3 → Fin N) × Fin J);  e : Wh L g h = vl L M h  ⊢ 0 ≤ ∑ e ∈ M, ↑L * wj e.2 + ∑ v, if ∃ e ∈ M, tc v e then 0 else xh L (h v) -/ pos
lemma Wh_mono {a k} (i:∀e∈g,e∈a) (j:h≤ k) : Wh L g h≤ Wh L a k := by
  obtain ⟨M,o,e⟩:=ex_Wh L g h;grw [e,←le_Wh L a k M ⟨fun e m=>i e (o.1 e m),o.2⟩,vl,vl];gcongr with v;split_ifs;rfl;unfold xh;gcongr;/-> M : Finset ((Fin 3 → Fin N) × Fin J);  o : Ok tc g M;  e : Wh L g h = vl L M h;  v : Fin 3 × Fin N;  a✝ : v ∈ univ;  h✝ : ¬∃ e ∈ M, tc v e  ⊢ ↑(h v) ≤ ↑(k v) -/ exact j v
lemma Wh_max {v a b i j} (x:∀e∈a,tc v e) (y:∀e∈b,tc v e) (k:∀u≠v,i u=0) (l:∀u≠v,j u=0) : Wh L (g+a+b) (h⊔i⊔j)=max (Wh L (g+a) (h⊔i)) (Wh L (g+b) (h⊔j)) := by
  refine le_antisymm ?_ (max_le (Wh_mono _ _ _ (by simp;tauto) le_sup_left) (Wh_mono _ _ _ (by simp;tauto) (by gcongr;/-> ⊢ h ≤ h ⊔ i -/ simp)))
  --> ⊢ Wh L (g + a + b) (h ⊔ i ⊔ j) ≤ max (Wh L (g + a) (h ⊔ i)) (Wh L (g + b) (h ⊔ j))
  obtain ⟨M,⟨o,p⟩,e⟩:=ex_Wh L (g+a+b) (h⊔i⊔j);rw [e,le_max_iff];clear e
  --> M : Finset ((Fin 3 → Fin N) × Fin J);  o : ∀ a_1 ∈ M, a_1 ∈ g + a + b
  --> p : ∀ a ∈ M, ∀ b ∈ M, ∀ (v : Fin 3 × Fin N), tc v a → tc v b → a = b
  --> ⊢ vl L M (h ⊔ i ⊔ j) ≤ Wh L (g + a) (h ⊔ i) ∨ vl L M (h ⊔ i ⊔ j) ≤ Wh L (g + b) (h ⊔ j)
  have t a n (m:∀u≠v,n u=0) (o:(∀e∈M,e∈g+a)∧((∃e∈M,tc v e)∨max (i v) (j v)=n v)):vl L M (h⊔i⊔j)≤ Wh L (g+a) (h⊔n):=by
    grw [←le_Wh L _ _ M ⟨o.1,p⟩,vl,vl];gcongr with u;by_cases e:u=v
    --> x : ∀ e ∈ a✝¹, tc v e;  o✝ : ∀ a ∈ M, a ∈ g + a✝¹ + b;  u : Fin 3 × Fin N;  a✝ : u ∈ univ;  e : u = v
    --> ⊢ (if ∃ e ∈ M, tc u e then 0 else xh L ((h ⊔ i ⊔ j) u)) ≤ if ∃ e ∈ M, tc u e then 0 else xh L ((h ⊔ n) u)
    · obtain o|o:=o.2<;>simp only [e,o,if_true,Pi.sup_apply,max_assoc,le_rfl]
    --> x : ∀ e ∈ a✝¹, tc v e;  o✝ : ∀ a ∈ M, a ∈ g + a✝¹ + b;  u : Fin 3 × Fin N;  a✝ : u ∈ univ;  e : ¬u = v
    --> ⊢ (if ∃ e ∈ M, tc u e then 0 else xh L ((h ⊔ i ⊔ j) u)) ≤ if ∃ e ∈ M, tc u e then 0 else xh L ((h ⊔ n) u)
    simp [k,l,m,e]
  refine .imp (t a i k) (t b j l) ?_;clear t k l;simp only [Multiset.mem_add] at o⊢;have:=max_choice (i v) (j v);/-> o : ∀ a_1 ∈ M, (a_1 ∈ g ∨ a_1 ∈ a) ∨ a_1 ∈ b;  this : max (i v) (j v) = i v ∨ max (i v) (j v) = j v  ⊢ (∀ e ∈ M, e ∈ g ∨ e ∈ a) ∧ ((∃ e ∈ M, tc v e) ∨ max (i v) (j v) = i v) ∨ (∀ e ∈ M, e ∈ g ∨ e ∈ b) ∧ ((∃ e ∈ M, tc v e) ∨ max (i v) (j v) = j v) -/ grind only
namespace Sv
abbrev Ht (Y:V→ Multiset S) := Px (Q.q <|Y ·)
lemma pm (Y:V→ Multiset S) : Pm fun h:V→_=>∏v,Q.q (Y v) (h v) := pm_px fun _=>Q.p _
lemma mono (Y:V→ Multiset S) {f g} (l:∀h:V→_,(∀v,Y v=0→ h v=0)→ f h≤ g h) : E (Q.Ht Y) f≤ E (Q.Ht Y) g := by
  simp only [E_fl];sm h;by_cases! e:∀v,Y v=0→ h v=0;/-> h : V → Fin (H + 1);  x✝ : h ∈ univ;  e : ∀ (v : V), Y v = 0 → h v = 0  ⊢ (∏ x, Q.q (Y x) (h x)) * f h ≤ (∏ x, Q.q (Y x) (h x)) * g h -/ exact mul_le_mul_of_nonneg_left (l h e) ((Q.pm Y).p0 h)
  --> h : V → Fin (H + 1);  x✝ : h ∈ univ;  e : ∃ v, Y v = 0 ∧ h v ≠ 0
  --> ⊢ (∏ x, Q.q (Y x) (h x)) * f h ≤ (∏ x, Q.q (Y x) (h x)) * g h
  obtain ⟨v,a,b⟩:=e;rw [prod_eq_zero (mem_univ v) (a▸Q.z _ b)];/-> v : V;  a : Y v = 0;  b : h v ≠ 0  ⊢ 0 * f h ≤ 0 * g h -/ simp
def Φ (x:Sx N J S) := log (E (Q.Ht x.2) (exp <|Wh L x.1 ·))
def ef : Eg N J⊕Vx N×S→ Sx N J S := Sum.elim ({·},0) fun p=>(0,Pi.single p.1 {p.2})
def Loc (v:Vx N) (x:Sx N J S) := (∀e∈x.1,tc v e)∧∀u≠v,x.2 u=0
lemma cnd0 {v} (x) (y:ι→ Sx N J S) (c:ι→ℝ) (l:∀i,c i=0∨Loc v (y i)) (z:∑i,c i=0) : ∑i,∑j,c i*c j*Q.Φ L (x+y i+y j)≤0 := by
  have d (i:ι):Pm fun j=>if j=i then 1 else 0:=⟨by pos,by simp⟩
  refine le_trans ?_ (log_max (Q.pm x.2) (fun i=>(d i).prod (Q.pm (y i).2)) (fun h p=>Wh L (x.1+(y p.1).1) (h⊔p.2)) (fun _ _=>Wh0 ..) c z)
  --> ⊢ … ≤ ∑ i, ∑ j, c i * c j * log (E (fl fun h => ∏ v, Q.q (x.2 v) (h v)) fun x_1 => E (fl fun x => (if x.1 = i then 1 else 0) * ∏ v, Q.q ((y i).2 v) (x.2 v)) fun y_1 => E (fl fun x => (if x.1 = j then 1 else 0) * ∏ v, Q.q ((y j).2 v) (x.2 v)) fun z => exp (max (Wh L (x.1 + (y y_1.1).1) (x_1 ⊔ y_1.2)) (Wh L (x.1 + (y z.1).1) (x_1 ⊔ z.2))))
  sm i j;obtain a|a:=l i;simp [a];obtain b|b:=l j;/-> i : ι;  x✝¹ : i ∈ univ;  j : ι;  x✝ : j ∈ univ;  a : Loc v (y i);  b : c j = 0  ⊢ c i * c j * Q.Φ L (x + y i + y j) ≤ … -/ simp [b]
  --> i : ι;  x✝¹ : i ∈ univ;  j : ι;  x✝ : j ∈ univ;  a : Loc v (y i);  b : Loc v (y j)
  --> ⊢ c i * c j * Q.Φ L (x + y i + y j) ≤ …
  have e (i:ι) (Y:Vx N→_) f:E (fl fun p:ι×(Vx N→_)=>(if p.1=i then 1 else 0)*∏v,Q.q (Y v) (p.2 v)) f=E (Q.Ht Y) fun h=>f (i,h):=by simp [E_fl,Fintype.sum_prod_type]
  --> e : ∀ (i : ι) (Y : Vx N → Multiset S) (f : ι × (Vx N → Fin (H + 1)) → ℝ), E (fl fun p => (if p.1 = i then 1 else 0) * ∏ v, Q.q (Y v) (p.2 v)) f = E (Q.Ht Y) fun h => f (i, h)
  have f (a b:Vx N→_) f:E (Q.Ht (a+b)) f=E (Q.Ht a) fun i=>E (Q.Ht b) fun j=>f (i⊔j):=Px_op _ _ (fun _=>max) (fun _=>Q.m _ _) f
  simp only [e,Φ,Prod.snd_add,f];refine le_of_eq congr(_*log $(E_congr fun h=>?_));apply le_antisymm
  --> h : Vx N → Fin (H + 1)
  --> ⊢ (E (Q.Ht (y i).2) fun j_1 => E (Q.Ht (y j).2) fun j_2 => exp (Wh L (x + y i + y j).1 (h ⊔ j_1 ⊔ j_2))) ≤ E (Q.Ht (y i).2) fun h_1 => E (Q.Ht (y j).2) fun h_2 => exp (max (Wh L (x.1 + (y i).1) (h ⊔ h_1)) (Wh L (x.1 + (y j).1) (h ⊔ h_2)))
  all_goals refine Q.mono _ fun _ k=>Q.mono _ fun _ l=>?_;rw [←Wh_max L _ _ a.1 b.1 (fun u n=>k u (a.2 u n)) fun u n=>l u (b.2 u n)];rfl
lemma cnd (v:Vx N) : Cnd (fun g=>Q.Φ L (g.map (ef (J:=J))).sum) (Loc v <|ef ·) := fun c h g=>by
  --> ⊢ ∑ i, ∑ j, c i * c j * Df i (Df j fun g => Q.Φ L (Multiset.map ef g).sum) g ≤ 0
  refine le_trans (le_of_eq ?_) (Q.cnd0 L (v:=v) (g.map ef).sum (Option.elim · 0 ef) (·.elim (-∑i,c i) c) (Option.forall.2 ⟨by simp [Loc],fun i=>or_iff_not_imp_right.2 (h i)⟩) (by simp))
  --> ⊢ … = ∑ i, ∑ j, i.elim (-∑ i, c i) c * j.elim (-∑ i, c i) c * Q.Φ L ((Multiset.map ef g).sum + i.elim 0 ef + j.elim 0 ef)
  simp only [Df,Fintype.sum_option,Option.elim,Multiset.map_add,Multiset.sum_add,Multiset.map_singleton,Multiset.sum_singleton,add_zero,sum_add_distrib];simp only [mul_assoc,←mul_sum,←E_fl]
  lin [show ∑i,c i=ms (fl c) by simp [ms,-E_const,E_fl]];ring
end Sv
end A
end

end

section -- A.Cx

set_option autoImplicit false
noncomputable section
namespace A
open Finset Filter Topology
open scoped NNReal
open Real (exp log)
/-! Derivatives under a law, trilinear forms, and the convex order. -/
variable {X:Type} [TopologicalSpace X] [Sp X]
macro "dv":tactic=>`(tactic|(apply HasDerivAt.congr_deriv;(·repeat' with_reducible first|exact hasDerivAt_const _ _|exact hasDerivAt_id' _|apply HasDerivAt.fun_add|apply HasDerivAt.fun_sub|apply HasDerivAt.fun_neg|apply HasDerivAt.const_mul|apply HasDerivAt.div_const|apply HasDerivAt.fun_mul|apply HasDerivAt.fun_div|apply HasDerivAt.fun_pow|apply HasDerivAt.log|apply HasDerivAt.exp|apply HasDerivAt.sqrt|(apply HasDerivAt.fun_sum;intro _ _)|with_unfolding_all positivity)))
macro "fr":tactic=>`(tactic|first|ring1|(field_simp<;>ring1))
lemma mvt {f g:ℝ→ℝ} {a b C} (h:∀x∈Set.uIcc a b,HasDerivAt f (g x) x∧|g x|≤ C) : |f b-f a|≤ C*|b-a| :=
  (convex_uIcc a b).norm_image_sub_le_of_norm_hasDerivWithin_le (h · · |>.1.hasDerivWithinAt) (h · · |>.2) (by simp) (by simp)
structure D1 (f g:X×ℝ≥0→ℝ) : Prop where
  a : Tame f
  b : Tame g
  d : ∀x,∀t>0,HasDerivAt (fun t:ℝ=>f (x,t.toNNReal)) (g (x,t.toNNReal)) t
lemma D1.of (f g:X→ℝ→ℝ) (h:∀x,∀t>0,HasDerivAt (fun t=>f x t) (g x t) t:=by intros;dv<;>(try dsimp)<;>fr) (a:Tame fun p:X×ℝ≥0=>f p.1 p.2:=by tame)
    (b:Tame fun p:X×ℝ≥0=>g p.1 p.2:=by tame) : D1 (fun p=>f p.1 p.2) fun p=>g p.1 p.2 :=
  ⟨a,b,fun x t p=>((h x t p).congr_of_eventuallyEq ((eventually_ge_nhds p).mono fun _ h=>by simp [h])).congr_deriv (by simp [p.le])⟩
lemma D1.ex {g:X×ℝ≥0→ℝ} (b:Tame g) : ∃f,D1 f g := by
  have:=b.c;obtain ⟨k,h⟩:=b.le
  --> this : Continuous[instTopologicalSpaceProd, _] g;  k : ℕ;  h : ∀ (x : X × ℝ≥0), |g x| ≤ sz x ^ k
  refine ⟨fun p=>∫t in 0..p.2,g (p.1,t.toNNReal),?_⟩
  --> ⊢ D1 (fun p => ∫ (t : ℝ) in 0..↑p.2, g (p.1, t.toNNReal)) g
  simpa using D1.of (fun x s=>∫t in 0..s,g (x,t.toNNReal)) (fun x t=>g (x,t.toNNReal)) (fun x t _=>(Continuous.integral_hasStrictDerivAt (by fun_prop) ..).hasDerivAt)
    (.of_abs (by fun_prop) (g:=fun p=>sz p^k*|(p.2:ℝ)-0|) (by tame) fun p=>intervalIntegral.norm_integral_le_of_norm_le_const (E:=ℝ) fun t m=>(h _).trans (by
      --> p : X × ℝ≥0;  t : ℝ;  m : t ∈ Set.uIoc 0 ↑p.2  ⊢ sz (p.1, t.toNNReal) ^ k ≤ sz p ^ k
      have:=sz0 p.1;simp [sz] at m⊢;/-> this : 0 < sz p.1;  m : 0 < t ∧ t ≤ ↑p.2  ⊢ (sz p.1 * (2 + max t 0)) ^ k ≤ (sz p.1 * (2 + ↑p.2)) ^ k -/ gcongr<;>simp [m]))
lemma D1.sh {Y} [TopologicalSpace Y] [Sp Y] {f g:X×ℝ≥0→ℝ} (h:D1 f g) (φ:Y→ X) (u:Y→ℝ≥0) (a:Tame φ:=by tame) (b:Tame u:=by tame) :
    D1 (fun p=>f (φ p.1,u p.1+p.2)) fun p=>g (φ p.1,u p.1+p.2) := ⟨h.a.comp (by tame),h.b.comp (by tame),fun x t p=>
  (((h.d (φ x) (u x+t) (by pos)).comp_const_add ..).congr_of_eventuallyEq ((eventually_ge_nhds p).mono fun _ h=>by simp [Real.toNNReal_add,h])).congr_deriv (by simp [Real.toNNReal_add,p.le])⟩
lemma D1.law {f g:X×ℝ≥0→ℝ} (h:D1 f g) (m:Law X) [Fine m] {t:ℝ} (p:0<t) : HasDerivAt (fun t:ℝ=>E m fun x=>f (x,t.toNNReal)) (E m fun x=>g (x,t.toNNReal)) t := by
  have:=h.a;have:=h.b;have a:Tame fun p:ℝ×X=>g (p.2,p.1.toNNReal):=by tame
  --> this✝ : Tame f;  this : Tame g
  obtain ⟨k,b⟩:=a.le;obtain ⟨C,c⟩:=Fine.bd m (sz ·^(k+1))
  --> k : ℕ;  b : ∀ (x : ℝ × X), |g (x.2, x.1.toNNReal)| ≤ sz x ^ k;  C : ℝ
  --> c : ∀ (f : X → ℝ) (ε : ℝ), Tame f → (∀ (x : X), |f x| ≤ ε * sz x ^ (k + 1)) → |E m f| ≤ ε * C
  refine .of_isLittleO (.of_bound fun e q=>?_);obtain ⟨ε,q,l⟩:=small C q
  --> e : ℝ;  q✝ : 0 < e;  ε : ℝ;  q : ε > 0;  l : ε * C < e
  --> ⊢ ∀ᶠ (x : ℝ) in 𝓝 t, ‖((E m fun x_1 => f (x_1, x.toNNReal)) - E m fun x => f (x, t.toNNReal)) - (x - t) • E m fun x => g (x, t.toNNReal)‖ ≤ e * ‖x - t‖
  obtain ⟨r,q,i⟩:=Metric.eventually_nhds_iff_ball.1 ((a.near b t q).and (eventually_gt_nhds p))
  --> r : ℝ;  q : r > 0
  --> i : ∀ y ∈ Metric.ball t r, (∀ (y_1 : X), |g ((y, y_1).2, (y, y_1).1.toNNReal) - g ((t, y_1).2, (t, y_1).1.toNNReal)| ≤ ε * sz y_1 ^ (k + 1)) ∧ 0 < y
  filter_upwards [Metric.ball_mem_nhds t q] with s j
  --> s : ℝ;  j : s ∈ Metric.ball t r
  --> ⊢ ‖((E m fun x => f (x, s.toNNReal)) - E m fun x => f (x, t.toNNReal)) - (s - t) • E m fun x => g (x, t.toNNReal)‖ ≤ e * ‖s - t‖
  simp [←E_sub,←E_mul];refine (c _ (ε*|s-t|) (by tame) fun x=>?_).trans (by grw [←l];/-> ⊢ ε * |s - t| * C ≤ ε * C * |s - t| -/ eqr)
  --> x : X
  --> ⊢ |f (x, s.toNNReal) - f (x, t.toNNReal) - (s - t) * g (x, t.toNNReal)| ≤ ε * |s - t| * sz x ^ (k + 1)
  have:=mvt (f:=fun s=>f (x,s.toNNReal)-s*g (x,t.toNNReal)) fun u v=>have ⟨a,b⟩:=i u ((convex_ball t r).ordConnected.uIcc_subset (Metric.mem_ball_self q) j v)
    ⟨(h.d x u b).sub (hasDerivAt_mul_const _),a x⟩
  --> this : |f (x, s.toNNReal) - s * g (x, t.toNNReal) - (f (x, t.toNNReal) - t * g (x, t.toNNReal))| ≤ ε * sz x ^ (k + 1) * |s - t|
  convert! this using 1<;>ring_nf
def tri (F:X→ X→ X→ℝ) (a b c:Law X) := E a fun x=>E b fun y=>E c fun z=>F x y z
structure Sy (F:X→ X→ X→ℝ) : Prop where
  t : Tame fun p:X×X×X=>F p.1 p.2.1 p.2.2
  a : ∀x y z,F x y z=F y x z
  b : ∀x y z,F x y z=F x z y
section
variable {F:X→ X→ X→ℝ} (h:Sy F) (a b c d:Law X)
@[simp] lemma tri1 : tri F (a-d) b c=tri F a b c-tri F d b c := rfl
@[simp] lemma tri2 : tri F a (b-d) c=tri F a b c-tri F a d c := E_sub ..
@[simp] lemma tri3 : tri F a b (c-d)=tri F a b c-tri F a b d := by simp [tri,E_sub]
variable [Fine a] [Fine b]
include h
lemma Sy.l [Fine d] : tri F a b d=tri F b a d := by have:=h.t;unfold tri;swp a b;ec x y z;/-> this : Tame fun p => F p.1 p.2.1 p.2.2;  x y z : X  ⊢ F y x z = F x y z -/ apply h.a
lemma Sy.r : tri F d a b=tri F d b a := by have:=h.t;ec x;swp a b;ec y z;/-> this : Tame fun p => F p.1 p.2.1 p.2.2;  x y z : X  ⊢ F x z y = F x y z -/ apply h.b
lemma Sy.cub : tri F b b b=tri F a a a+3*tri F (b-a) a a+2*tri F (b-a) (b-a) a+tri F (b-a) (b-a) b := by
  simp only [tri1];simp only [tri2];/-> ⊢ tri F b b b = tri F a a a + 3 * (tri F b a a - tri F a a a) + 2 * (tri F b b a - tri F b a a - (tri F a b a - tri F a a a)) + (tri F b b b - tri F b a b - (tri F a b b - tri F a a b)) -/ linarith [h.l a b a,h.l a b b,h.r a b a,h.r a b b,h.r (b-a) a b,h.r (b-a) a a]
end
protected lemma Cv.tri {F:X→ X→ X→ℝ} (h:Sy F) {A B C a b c} (x:Cv A a) (y:Cv B b) (z:Cv C c) : Tendsto (fun n=>tri F (A n) (B n) (C n)) U (𝓝 (tri F a b c)) :=
  (x.prd (y.prd z)).t _ h.t
lemma Cv.eqv {M} {m n:Law X} (h:Cv M m) (e:Eqv m n) : Cv M n := ⟨h.g,fun f t=>e f t▸h.t f t⟩
abbrev P2 := ℝ≥0×ℝ≥0
def Cx (f:P2→ℝ) := ∀x s t a b:ℝ≥0,a+b=1→ f (x,a*s+b*t)≤ a*f (x,s)+b*f (x,t)
def D2 (f g:P2→ℝ) := ∃h,D1 f h∧D1 h g
variable {f g:P2→ℝ} {m n k:Law P2}
lemma D2.t (h:D2 f g) : Tame f∧Tame g := let ⟨_,a,b⟩:=h;⟨a.a,b.b⟩
lemma D2.sh (h:D2 f g) (z:P2) : D2 (f <|z+·) (g <|z+·) := let ⟨_,a,b⟩:=h;⟨_,a.sh (z.1+·) fun _=>z.2,b.sh (z.1+·) fun _=>z.2⟩
lemma D2.cx (h:D2 f g) (p:∀x,0≤ g x) : Cx f := fun x s t a b e=>by
  --> ⊢ f (x, a * s + b * t) ≤ ↑a * f (x, s) + ↑b * f (x, t)
  obtain ⟨h,u,v⟩:=h;have:=u.a.c
  --> h : ℝ≥0 × ℝ≥0 → ℝ;  u : D1 f h;  v : D1 h g;  this : Continuous f
  have:=(convexOn_of_hasDerivWithinAt2_nonneg (f:=fun t=>f (x,t.toNNReal)) (convex_Ici 0) (by fun_prop) (fun t m=>(u.d x t (by simpa using m)).hasDerivWithinAt)
    (fun t m=>(v.d x t (by simpa using m)).hasDerivWithinAt) fun _ _=>p _).2 s.coe_nonneg t.coe_nonneg a.coe_nonneg b.coe_nonneg (mod_cast e)
  --> this : (fun t => f (x, t.toNNReal)) (↑a • ↑s + ↑b • ↑t) ≤ ↑a • (fun t => f (x, t.toNNReal)) ↑s + ↑b • (fun t => f (x, t.toNNReal)) ↑t
  simpa only [smul_eq_mul,←NNReal.coe_mul,←NNReal.coe_add,Real.toNNReal_coe] using this
lemma D2.lc {u v} (h:D2 f g) (k:D2 u v) (c:ℝ) : D2 (fun p=>c*f p+u p) fun p=>c*g p+v p :=
  have l {f g u v:P2→ℝ} (h:D1 f g) (k:D1 u v):D1 (fun p=>c*f p+u p) fun p=>c*g p+v p:=
    ⟨.add (.mul (.const c) h.a) k.a,.add (.mul (.const c) h.b) k.b,fun x t p=>((h.d x t p).const_mul c).add (k.d x t p)⟩
  let ⟨_,a,b⟩:=h;let ⟨_,d,e⟩:=k;⟨_,l a d,l b e⟩
lemma D2.aff (u v:ℝ≥0→ℝ) (a:Tame u:=by tame) (b:Tame v:=by tame) : D2 (fun p=>u p.1+v p.1*p.2) fun _=>0 :=
  ⟨_,.of (fun x t=>u x+v x*t) fun x _=>v x,.of (fun x _=>v x) fun _ _=>0⟩
lemma Cx.sh (h:Cx f) (z:P2) : Cx (f <|z+·) := fun x s t a b e=>le_trans (le_of_eq congr(f (z.1+x,$(show z.2+(a*s+b*t)=a*(z.2+s)+b*(z.2+t) by linear_combination z.2*e.symm)))) (h _ _ _ a b e)
lemma Cx.law (m:Law X) [Good m] {F:P2→ X→ℝ} (h:∀x,Cx (F · x)) (t:Tame fun p:_×_=>F p.1 p.2:=by tame) : Cx fun p=>E m (F p) :=
  fun x s t a b e=>by em y;/-> y : X  ⊢ F (x, a * s + b * t) y ≤ ↑a * F (x, s) y + ↑b * F (x, t) y -/ exact h y x s t a b e
protected lemma Cx.op (h:Cx f) (m:Law P2) [Good m] (t:Tame f) : Cx (op m f) := .law m fun z=>by simpa only [add_comm] using h.sh z
structure Le (m n:Law P2) : Prop where
  a : Good m
  b : Good n
  l : ∀f,Tame f→ Cx f→ E m f≤ E n f
lemma Le.refl (m) [Good m] : Le m m := ⟨‹_›,‹_›,by simp⟩
lemma Le.trans (h:Le m n) (i:Le n k) : Le m k := ⟨h.a,i.b,fun f t c=>(h.l f t c).trans (i.l f t c)⟩
lemma Le.zero (h:Le m n) (d:D2 f fun _=>0) : E n f=E m f := by
  have e:=d.lc d (-2);have:=h.l _ e.t.1 (e.cx (by simp));lin [] at this;/-> e : D2 (fun p => -2 * f p + f p) fun p => -2 * 0 + 0;  this : -2 * E m f + E m f ≤ -2 * E n f + E n f -/ linarith [h.l f d.t.1 (d.cx (by simp))]
lemma Le.aff (h:Le m n) (f:P2→ℝ) (e:∀x t,f (x,t)=f (x,0)+(f (x,1)-f (x,0))*t) (t:Tame f:=by tame) : E n f=E m f :=
  h.zero (by simpa only [←e] using D2.aff (f ⟨·,0⟩) fun x=>f (x,1)-f (x,0))
protected lemma Le.ms (h:Le m n) : ms n=ms m := h.aff (fun _=>1) (by simp)
protected lemma Le.T (h:Le m n) : Le (T m) (T n) := have:=h.a;have:=h.b
  ⟨inferInstance,inferInstance,fun _ _ c=>T_cone Cx h.ms.symm (fun g t c=>⟨h.l g t c,c.op n t,c.sh⟩) c⟩
def Rep (δ D:Law P2) := ∀{f g},D2 f g→ E δ f=E D g
lemma Le.rep (h:Le m n) : ∃D,Good D∧Rep (n-m) D := by
  obtain ⟨D,e⟩:=extend (fun g r=>∃f,D2 f g∧E (n-m) f=r) ⟨_,.aff (fun _=>0) fun _=>0,by simp⟩ (fun r ⟨f,d,e⟩=>by simp [←e,h.zero d])
    fun c _ _ _ _ ⟨_,a,b⟩ ⟨_,d,e⟩=>⟨_,a.lc d c,by lin [b,e]⟩
  --> D : (P2 → ℝ) →ₗ[ℝ] ℝ;  e : ∀ (v : P2 → ℝ) (r : ℝ), (∃ f, D2 f v ∧ E (n - m) f = r) → D v = r
  have r:Rep (n-m) D:=fun d=>(e _ _ ⟨_,d,rfl⟩).symm
  refine ⟨D,⟨fun g t p=>?_⟩,r⟩
  --> g : P2 → ℝ;  t : Tame g;  p : ∀ (x : P2), 0 ≤ g x  ⊢ 0 ≤ E D g
  obtain ⟨u,a⟩:=D1.ex t;obtain ⟨f,b⟩:=D1.ex a.a
  --> u : ℝ≥0 × ℝ≥0 → ℝ;  a : D1 u g;  f : ℝ≥0 × ℝ≥0 → ℝ;  b : D1 f u
  exact r ⟨u,b,a⟩▸sub_nonneg.2 (h.l f b.a (D2.cx ⟨u,b,a⟩ p))
abbrev zz (p:P2) : ℝ := (1+p.2)^2
protected lemma Rep.ms (r:Rep m n) : E m zz=ms n*2 := (r ⟨_,.of (fun _ t=>(1+t)^2) fun _ t=>2*t+2,.of (fun _ t=>2*t+2) fun _ _=>2⟩).trans (E_const ..)
lemma Le.eqv (h:Le m n) (k:Le n m) : Eqv n m := fun g t=>by
  --> ⊢ E n g = E m g
  have:=h.a;have:=h.b;obtain ⟨D,_,r⟩:=h.rep;obtain ⟨G,_,s⟩:=k.rep
  --> this✝ : Good m;  this : Good n;  D : Law P2;  left✝¹ : Good D;  r : Rep (n - m) D;  G : Law P2
  --> left✝ : Good G;  s : Rep (m - n) G
  have z {f g:P2→ℝ} (d:D1 f g) (e:∀t,E (n-m) (fun p=>f (p.1,p.2+t))=0) t:E (n-m) (fun p=>g (p.1,p.2+t))=0:=by
    have:=d.b
    --> this : Tame g
    simpa using Set.EqOn.closure (s:=.Ioi 0) (g:=fun _=>0) (fun t p=>((d.sh Prod.fst Prod.snd).law (n-m) p).unique (by simp only [e];/-> t : ℝ;  p : t ∈ Set.Ioi 0  ⊢ HasDerivAt (fun t => 0) 0 t -/ apply hasDerivAt_const))
      (Tame.c (by tame)) continuous_const (x:=(t:ℝ)) (by simp)
  obtain ⟨u,a⟩:=D1.ex t;obtain ⟨f,b⟩:=D1.ex a.a
  --> u : ℝ≥0 × ℝ≥0 → ℝ;  a : D1 u g;  f : ℝ≥0 × ℝ≥0 → ℝ;  b : D1 f u
  simpa [sub_eq_zero] using z a (z b fun t=>by
    --> t : ℝ≥0  ⊢ (E (n - m) fun p => f (p.1, p.2 + t)) = 0
    have d:=D2.sh ⟨u,b,a⟩ (0,t)
    --> d : D2 (fun x => f ((0, t) + x)) fun x => g ((0, t) + x)
    rw [←vanish (m:=D) (g:=fun _=>1) (by have:=r.ms;have:=s.ms;have:=E_pos G fun _=>zero_le_one;simp at *;linarith) (by simp) (by simp) d.t.2,←r d]
    --> ⊢ (E (n - m) fun p => f (p.1, p.2 + t)) = E (n - m) fun x => f ((0, t) + x)
    simp [Prod.add_def,add_comm]) 0
lemma Cv.le {M N} (a:Cv M m) (b:Cv N n) (h:∀ᶠi in atTop,Le (M i) (N i)) : Le m n :=
  ⟨a.good,b.good,fun f t c=>le_of_tendsto_of_tendsto (a.t f t) (b.t f t) (U_le (h.mono fun _ h=>h.l f t c))⟩
lemma Cv.up {M N} (a:Cv M m) (b:Cv N n) (h:∀i,∀ᶠj in atTop,Le (M i) (N j)) : Le m n :=
  have:=a.g;have:=b.good;a.le (.const n) (.of_forall fun i=>(Cv.const _).le b (h i))
lemma Cv.down {M N} (a:Cv M m) (b:Cv N n) (h:∀j,∀ᶠi in atTop,Le (M i) (N j)) : Le m n :=
  have:=b.g;have:=a.good;(Cv.const m).le b (.of_forall fun i=>a.le (.const _) (h i))
end A
end

end

section -- A.Wave


set_option autoImplicit false
noncomputable section
namespace A
open Finset Filter Topology
open scoped NNReal
open Real (exp log)
/-! Density evolution with a moving front: the area theorem. -/
def mg (l y z:ℝ≥0) := l/((1+y)*(1+z))
@[push_cast] lemma mg_coe (l y z) : (mg l y z:ℝ)=l/((1+y)*(1+z)) := rfl
lemma mg_le (l y z) : mg l y z≤ l := div_le_self (by simp) (one_le_mul (by simp) (by simp))
lemma mg_comm (l y z) : mg l y z=mg l z y := by simp [mg,mul_comm]
section
variable {X:Type} [TopologicalSpace X] [Sp X]
@[fun_prop] protected lemma Tame.mg {f g h:X→ℝ≥0} (a:Tame f) (b:Tame g) (c:Tame h) : Tame fun x=>mg (f x) (g x) (h x) := .nn (by push_cast;/-> ⊢ Tame fun x => ↑(f x) / ((1 + ↑(g x)) * (1 + ↑(h x))) -/ tame)
def xl (t:ℝ) := t*log t
@[fun_prop] protected lemma Tame.xl {f:X→ℝ} (a:Pos f) : Tame fun x=>xl (f x) := a.t.mul (.log a)
def avg (w:ℕ) (A:ℕ→ Law X) := |(w:ℝ)⁻¹|•∑o∈range w,A o
lemma E_avg (w f) (A:ℕ→ Law X) : E (avg w A) f=(∑o∈range w,E (A o) f)/w := by simp [avg,inv_mul_eq_div]
instance (w) (A:ℕ→ Law X) [∀o,Good (A o)] : Good (avg w A) := by unfold avg;/-> ⊢ Good (|(↑w)⁻¹| • ∑ o ∈ range w, A o) -/ infer_instance
protected lemma Cv.avg {w} {M:ℕ→ℕ→ Law X} {m:ℕ→ Law X} (h:∀o,Cv (M · o) (m o)) : Cv (fun i=>avg w (M i)) (avg w m) :=
  ⟨fun i=>have:=fun o=>(h o).g i;inferInstance,fun f t=>by simp only [E_avg];/-> ⊢ Tendsto (fun i => (∑ o ∈ range w, E (M i o) f) / ↑w) U (𝓝 ((∑ o ∈ range w, E (m o) f) / ↑w)) -/ exact (tendsto_finsetSum _ fun o _=>(h o).t f t).div_const _⟩
end
protected lemma Le.avg {w} {A B:ℕ→_} (h:∀o,Le (A o) (B o)) : Le (avg w A) (avg w B) := have:=fun o=>(h o).a;have:=fun o=>(h o).b
  ⟨inferInstance,inferInstance,fun f t c=>by simp only [E_avg];gcongr;/-> o : ℕ;  a✝ : o ∈ range w  ⊢ E (A o) f ≤ E (B o) f -/ exact (h _).l f t c⟩
abbrev tl (p:P2) : ℝ := (1+p.2)/(1+p.1)
abbrev mg2 (l y z:P2) : P2 := (mg l.1 y.1 z.1,mg l.2 y.2 z.2)
def Ed (κ a b:Law P2) := push (wt (prd κ (prd a b)) fun p=>tl p.2.1*tl p.2.2) fun p=>mg2 p.1 p.2.1 p.2.2
lemma E_Ed (κ a b f) : E (Ed κ a b) f=E κ fun l=>E a fun y=>E b fun z=>tl y*tl z*f (mg2 l y z) := rfl
variable {κ κ' a b c d ν ν':Law P2} {R:ℝ≥0}
lemma Cv.ed {K A B} (x:Cv K κ) (y:Cv A a) (z:Cv B b) : Cv (fun i=>Ed (K i) (A i) (B i)) (Ed κ a b) := (x.prd (y.prd z)).map _ _
instance [Good κ] [Good a] [Good b] : Good (Ed κ a b) := ((Cv.const κ).ed (.const a) (.const b)).good
lemma Cx.per {f} (h:Cx f) (l z) : Cx fun y=>tl y*tl z*f (mg2 l y z) := fun x s t a b e=>by
  --> ⊢ (fun y => tl y * tl z * f (mg2 l y z)) (x, a * s + b * t) ≤ ↑a * (fun y => tl y * tl z * f (mg2 l y z)) (x, s) + ↑b * (fun y => tl y * tl z * f (mg2 l y z)) (x, t)
  have:=h (mg l.1 x z.1) (mg l.2 s z.2) (mg l.2 t z.2) (a*(1+s)/(1+(a*s+b*t))) (b*(1+t)/(1+(a*s+b*t))) (by field_simp;/-> ⊢ a * (1 + s) + b * (1 + t) = 1 + (a * s + b * t) -/ grind only)
  --> this : f (mg l.1 x z.1, a * (1 + s) / (1 + (a * s + b * t)) * mg l.2 s z.2 + b * (1 + t) / (1 + (a * s + b * t)) * mg l.2 t z.2) ≤ ↑(a * (1 + s) / (1 + (a * s + b * t))) * f (mg l.1 x z.1, mg l.2 s z.2) + ↑(b * (1 + t) / (1 + (a * s + b * t))) * f (mg l.1 x z.1, mg l.2 t z.2)
  rw [show _*mg _ s _+_=mg l.2 (a*s+b*t) z.2 by unfold mg;field_simp;simp [e]] at this
  --> this : f (mg l.1 x z.1, mg l.2 (a * s + b * t) z.2) ≤ …
  dsimp [mg2,tl];grw [this];push_cast;/-> ⊢ (1 + (↑a * ↑s + ↑b * ↑t)) / (1 + ↑x) * ((1 + ↑z.2) / (1 + ↑z.1)) * (↑a * (1 + ↑s) / (1 + (↑a * ↑s + ↑b * ↑t)) * f (mg l.1 x z.1, mg l.2 s z.2) + ↑b * (1 + ↑t) / (1 + (↑a * ↑s + ↑b * ↑t)) * f (mg l.1 x z.1, mg l.2 t z.2)) ≤ ↑a * ((1 + ↑s) / (1 + ↑x) * ((1 + ↑z.2) / (1 + ↑z.1)) * f (mg l.1 x z.1, mg l.2 s z.2)) + ↑b * ((1 + ↑t) / (1 + ↑x) * ((1 + ↑z.2) / (1 + ↑z.1)) * f (mg l.1 x z.1, mg l.2 t z.2)) -/ eqr
lemma Le.ed (x:Le κ κ') (y:Le a b) : Le (Ed κ a a) (Ed κ' b b) := by
  have:=x.a;have:=x.b;have:=y.a;have:=y.b
  --> this✝² : Good κ;  this✝¹ : Good κ';  this✝ : Good a;  this : Good b
  refine ⟨inferInstance,inferInstance,fun f t h=>le_trans (b:=E (Ed κ b b) f) ?_ ?_⟩<;>simp only [E_Ed]
  --> f : P2 → ℝ;  t : Tame f;  h : Cx f
  --> ⊢ (E κ fun l => E a fun y => E a fun z => tl y * tl z * f (mg2 l y z)) ≤ E κ fun l => E b fun y => E b fun z => tl y * tl z * f (mg2 l y z)
  · em l;refine le_trans ?_ (y.l _ (by tame) (.law b (h.per l)));em z
    --> l z : P2
    --> ⊢ (E a fun z_1 => tl z * tl z_1 * f (mg2 l z z_1)) ≤ E b fun z_1 => tl z * tl z_1 * f (mg2 l z z_1)
    exact y.l _ (by tame) (by simpa only [mg2,mg_comm,mul_comm (tl _) (tl _)] using h.per l z)
  --> f : P2 → ℝ;  t : Tame f;  h : Cx f
  --> ⊢ (E κ fun l => E b fun y => E b fun z => tl y * tl z * f (mg2 l y z)) ≤ E κ' fun l => E b fun y => E b fun z => tl y * tl z * f (mg2 l y z)
  refine x.l _ (by tame) (.law b fun y=>.law b fun z x s t a b e=>?_)
  --> y✝ : Le a✝ b✝;  this✝ : Good a✝;  this : Good b✝;  y z : P2;  x s t a b : ℝ≥0;  e : a + b = 1
  --> ⊢ (fun x => tl y * tl z * f (mg2 x y z)) (x, a * s + b * t) ≤ ↑a * (fun x => tl y * tl z * f (mg2 x y z)) (x, s) + ↑b * (fun x => tl y * tl z * f (mg2 x y z)) (x, t)
  dsimp [mg2];grw [show mg (a*s+b*t) y.2 z.2=a*mg s y.2 z.2+b*mg t y.2 z.2 by unfold mg;ring,h _ _ _ a b e];/-> ⊢ tl y * tl z * (↑a * f (mg x y.1 z.1, mg s y.2 z.2) + ↑b * f (mg x y.1 z.1, mg t y.2 z.2)) ≤ ↑a * (tl y * tl z * f (mg x y.1 z.1, mg s y.2 z.2)) + ↑b * (tl y * tl z * f (mg x y.1 z.1, mg t y.2 z.2)) -/ eqr
def Bd (ν:Law P2) (R:ℝ≥0) := Supp ν fun p=>p.1≤ R∧p.2≤ R
lemma Bd.ed (h:Bd κ R) (a b) [Good a] [Good b] : Bd (Ed κ a b) R := fun f t p=>by
  --> ⊢ 0 ≤ E (Ed κ a b) f
  rw [E_Ed];refine h _ (by tame) fun l m=>?_;ep;/-> l : P2;  m : (fun p => p.1 ≤ R ∧ p.2 ≤ R) l;  x✝¹ x✝ : P2  ⊢ 0 ≤ tl x✝¹ * tl x✝ * f (mg2 l x✝¹ x✝) -/ exact mul_nonneg (by pos) <|p (mg2 ..) (m.imp (mg_le ..).trans (mg_le ..).trans)
abbrev ff (p:P2) := xl (tl p)
lemma ff2 : D2 ff fun p=>1/(1+p.1)/(1+p.2) := ⟨_,.of (fun (x:ℝ≥0) t=>(1+t)/(1+x)*log ((1+t)/(1+x))) fun x t=>(log ((1+t)/(1+x))+1)/(1+x),
  .of (fun (x:ℝ≥0) t=>(log ((1+t)/(1+x))+1)/(1+x)) fun x t=>1/(1+x)/(1+t)⟩
def VV (ν:Law P2) := E (T ν) ff-E (conv (T ν) ν) ff
lemma Le.vv (h:Le ν ν') : VV ν'≤ VV ν-E (T ν'-T ν) (op ν ff) := by
  have:=h.a;have:=h.b;obtain ⟨D,_,r⟩:=h.rep
  --> this✝ : Good ν;  this : Good ν';  D : Law P2;  left✝ : Good D;  r : Rep (ν' - ν) D
  have:=tangent (f:=(-ff ·)) ν' ν h.ms.symm fun x=>by
    --> x : P2  ⊢ op (ν - ν') (op (ν - ν') fun x => -ff x) x ≤ 0
    have d:=D2.cx ⟨_,.of (fun (x:ℝ≥0) t=>1/(1+x)/(1+t)) fun x t=> -1/(1+x)/(1+t)^2,.of (fun (x:ℝ≥0) t=> -1/(1+x)/(1+t)^2) fun x t=>2/(1+x)/(1+t)^3⟩ (by pos)
    --> d : Cx fun p => 1 / (1 + ↑p.1) / (1 + ↑p.2)
    have this f:E (ν-ν') f= -E (ν'-ν) f:=by simp
    unfold op;simp only [this,neg_neg,E_neg,r (ff2.sh _)];/-> ⊢ (-E (ν' - ν) fun a => E D fun x_1 => 1 / (1 + ↑(x + a + x_1).1) / (1 + ↑(x + a + x_1).2)) ≤ 0 -/ exact neg_nonpos.2 (sub_nonneg.2 (h.l _ (by tame) ((d.op D (by tame)).sh x)))
  --> this : (E (T ν) fun x => -ff x) ≤ (E (T ν') fun x => -ff x) + E (T ν') (op (ν - ν') fun x => -ff x)
  unfold VV;simp +unfoldPartialApp [op,E_neg,E_add,E_sub] at this⊢;/-> this : E (T ν') ff ≤ ((E (T ν') fun x => E ν' fun x_1 => ff (x + x_1)) - E (T ν') fun x => E ν fun x_1 => ff (x + x_1)) + E (T ν) ff  ⊢ E (T ν') ff ≤ (E (T ν) ff - E (T ν') fun x => E ν fun a => ff (x + a)) + E (T ν') fun x => E ν' fun a => ff (x + a) -/ linarith
def KF (κ:Law P2) (x y z:P2) := E κ fun l=>xl (((1+x.2)*(1+y.2)*(1+z.2)+l.2)/((1+x.1)*(1+y.1)*(1+z.1)+l.1))
lemma syK (κ) [Good κ] : Sy (KF κ) := ⟨by unfold KF;tame,fun _ _ _=>by ec l;ring_nf,fun _ _ _=>by ec l;/-> l : P2  ⊢ xl (((1 + ↑x✝².2) * (1 + ↑x✝¹.2) * (1 + ↑x✝.2) + ↑l.2) / ((1 + ↑x✝².1) * (1 + ↑x✝¹.1) * (1 + ↑x✝.1) + ↑l.1)) = xl (((1 + ↑x✝².2) * (1 + ↑x✝.2) * (1 + ↑x✝¹.2) + ↑l.2) / ((1 + ↑x✝².1) * (1 + ↑x✝.1) * (1 + ↑x✝¹.1) + ↑l.1)) -/ ring_nf⟩
abbrev KK (κ a) := tri (KF κ) a a a
abbrev Be (κ ν) := 3*VV ν+KK κ (T ν)
abbrev K1 (κ:Law P2) (x y z:P2) := E κ fun l=>((1+y.2)*(1+z.2))^2/((1+x.1)*(1+y.1)*(1+z.1)+l.1)/((1+x.2)*(1+y.2)*(1+z.2)+l.2)
abbrev K2 (κ:Law P2) (x y z:P2) := E κ fun l=>2*(l.2*(1+z.2))^2/((1+x.1)*(1+y.1)*(1+z.1)+l.1)/((1+x.2)*(1+y.2)*(1+z.2)+l.2)^3
lemma Rep.of (r:Rep a b) (f g h:ℝ≥0→ℝ→ℝ) (u:∀x,∀t>0,HasDerivAt (fun t=>f x t) (g x t) t∧HasDerivAt (fun t=>g x t) (h x t) t:=by intros;constructor<;>dv<;>(try dsimp)<;>fr)
    (t:Tame fun p:P2=>(f p.1 p.2,g p.1 p.2,h p.1 p.2):=by tame) : E a (fun p=>f p.1 p.2)=E b fun p=>h p.1 p.2 :=
  r ⟨_,.of f g (u · · · |>.1) t.fst t.snd.fst,.of g h (u · · · |>.2) t.snd.fst t.snd.snd⟩
section
variable {δ D:Law P2} [Fine δ] [Fine D] (r:Rep δ D) (κ a b:Law P2) [Good κ] [Fine a] [Fine b]
include r
lemma Rep.k1 : tri (KF κ) δ a b=tri (K1 κ) D a b := by
  unfold tri KF K1;swp δ a;swp D a;ec y;swp δ b;swp D b;ec z;swp δ κ;swp D κ;ec l
  --> y z l : P2
  --> ⊢ (E δ fun x => xl (((1 + ↑x.2) * (1 + ↑y.2) * (1 + ↑z.2) + ↑l.2) / ((1 + ↑x.1) * (1 + ↑y.1) * (1 + ↑z.1) + ↑l.1))) = E D fun x => ((1 + ↑y.2) * (1 + ↑z.2)) ^ 2 / ((1 + ↑x.1) * (1 + ↑y.1) * (1 + ↑z.1) + ↑l.1) / ((1 + ↑x.2) * (1 + ↑y.2) * (1 + ↑z.2) + ↑l.2)
  exact r.of (fun x t=>beta% (fun u=>u*log u) (((1+t)*(1+y.2)*(1+z.2)+l.2)/((1+x)*(1+y.1)*(1+z.1)+l.1)))
    (fun x t=>(1+y.2)*(1+z.2)/((1+x)*(1+y.1)*(1+z.1)+l.1)*(log (((1+t)*(1+y.2)*(1+z.2)+l.2)/((1+x)*(1+y.1)*(1+z.1)+l.1))+1))
    fun x t=>((1+y.2)*(1+z.2))^2/((1+x)*(1+y.1)*(1+z.1)+l.1)/((1+t)*(1+y.2)*(1+z.2)+l.2)
lemma Rep.k2 : tri (K1 κ) a δ b=tri (K2 κ) a D b := by
  unfold tri K2 K1;ec x;swp δ b;swp D b;ec z;swp δ κ;swp D κ;ec l
  --> x z l : P2
  --> ⊢ (E δ fun x_1 => ((1 + ↑x_1.2) * (1 + ↑z.2)) ^ 2 / ((1 + ↑x.1) * (1 + ↑x_1.1) * (1 + ↑z.1) + ↑l.1) / ((1 + ↑x.2) * (1 + ↑x_1.2) * (1 + ↑z.2) + ↑l.2)) = E D fun x_1 => 2 * (↑l.2 * (1 + ↑z.2)) ^ 2 / ((1 + ↑x.1) * (1 + ↑x_1.1) * (1 + ↑z.1) + ↑l.1) / ((1 + ↑x.2) * (1 + ↑x_1.2) * (1 + ↑z.2) + ↑l.2) ^ 3
  exact r.of (fun y t=>((1+t)*(1+z.2))^2/((1+x.1)*(1+y)*(1+z.1)+l.1)/((1+x.2)*(1+t)*(1+z.2)+l.2))
    (fun y t=>(1+z.2)/(1+x.2)/((1+x.1)*(1+y)*(1+z.1)+l.1)*(1-(l.2/((1+x.2)*(1+t)*(1+z.2)+l.2))^2))
    fun y t=>2*(l.2*(1+z.2))^2/((1+x.1)*(1+y)*(1+z.1)+l.1)/((1+x.2)*(1+t)*(1+z.2)+l.2)^3
lemma Rep.ed [Good a] : E δ (op (Ed κ a a) ff)=tri (KF κ) δ a a := by
  rw [r.k1];unfold op tri K1;swp δ _
  --> ⊢ (E (Ed κ a a) fun y => E δ fun x => ff (x + y)) = E D fun x => E a fun y => E a fun z => E κ fun l => ((1 + ↑y.2) * (1 + ↑z.2)) ^ 2 / ((1 + ↑x.1) * (1 + ↑y.1) * (1 + ↑z.1) + ↑l.1) / ((1 + ↑x.2) * (1 + ↑y.2) * (1 + ↑z.2) + ↑l.2)
  rw [E_congr fun x=>(E_congr fun y=>by rw [add_comm]).trans (r (ff2.sh x)),E_Ed]
  --> ⊢ (E κ fun l => E a fun y => E a fun z => tl y * tl z * E D fun x => 1 / (1 + ↑(mg2 l y z + x).1) / (1 + ↑(mg2 l y z + x).2)) = …
  swp κ a;swp D a;ec y;swp κ a;swp D a;ec z;swp D κ;ec l x;dsimp [tl,mg_coe];/-> y z l x : P2  ⊢ (1 + ↑y.2) / (1 + ↑y.1) * ((1 + ↑z.2) / (1 + ↑z.1)) * (1 / (1 + (↑l.1 / ((1 + ↑y.1) * (1 + ↑z.1)) + ↑x.1)) / (1 + (↑l.2 / ((1 + ↑y.2) * (1 + ↑z.2)) + ↑x.2))) = … -/ fr
end
lemma Le.k2 (h:Le a b) (κ c) [Good κ] [Good c] : tri (KF κ) (b-a) (b-a) c≤ E κ (·.2^2)*ms c*E (b-a) zz^2 := by
  have:=h.a;have:=h.b;obtain ⟨D,_,r⟩:=h.rep;rw [r.k1,r.k2,r.ms]
  --> this✝ : Good a;  this : Good b;  D : Law P2;  left✝ : Good D;  r : Rep (b - a) D
  --> ⊢ tri (K2 κ) D D c ≤ (E κ fun x => ↑x.2 ^ 2) * ms c * (ms D * 2) ^ 2
  trans tri (fun _ _ _=>E κ (4*·.2^2)) D D c;swap;lin [tri];/-> ⊢ 4 * (ms c * (ms D * (ms D * E κ fun x => ↑x.2 ^ 2))) ≤ (E κ fun x => ↑x.2 ^ 2) * ms c * (ms D * 2) ^ 2 -/ eqr
  --> ⊢ tri (K2 κ) D D c ≤ tri (fun x x_1 x_2 => E κ fun x => 4 * ↑x.2 ^ 2) D D c
  unfold tri K2;em x y z l
  --> x y z l : P2
  --> ⊢ 2 * (↑l.2 * (1 + ↑z.2)) ^ 2 / ((1 + ↑x.1) * (1 + ↑y.1) * (1 + ↑z.1) + ↑l.1) / ((1 + ↑x.2) * (1 + ↑y.2) * (1 + ↑z.2) + ↑l.2) ^ 3 ≤ 4 * ↑l.2 ^ 2
  trans 4*(l.2*(1+z.2))^2*(1+z.2)/((1+0)*(1+0)*(1+0)+0)/((1+0)*(1+0)*(1+z.2)+0)^3
  --> ⊢ … ≤ 4 * (↑l.2 * (1 + ↑z.2)) ^ 2 * (1 + ↑z.2) / ((1 + 0) * (1 + 0) * (1 + 0) + 0) / ((1 + 0) * (1 + 0) * (1 + ↑z.2) + 0) ^ 3
  · gcongr ?_/((1+?_)*(1+?_)*(1+?_)+?_)/((1+?_)*(1+?_)*_+?_)^3<;>try pos
    --> ⊢ 2 * (↑l.2 * (1 + ↑z.2)) ^ 2 ≤ 4 * (↑l.2 * (1 + ↑z.2)) ^ 2 * (1 + ↑z.2)
    refine le_trans ?_ (le_mul_of_one_le_right (by pos) (by simp));gcongr;/-> ⊢ 2 ≤ 4 -/ norm_num
  --> ⊢ 4 * (↑l.2 * (1 + ↑z.2)) ^ 2 * (1 + ↑z.2) / ((1 + 0) * (1 + 0) * (1 + 0) + 0) / ((1 + 0) * (1 + 0) * (1 + ↑z.2) + 0) ^ 3 ≤ 4 * ↑l.2 ^ 2
  · simp;/-> ⊢ 4 * (↑l.2 * (1 + ↑z.2)) ^ 2 * (1 + ↑z.2) / (1 + ↑z.2) ^ 3 ≤ 4 * ↑l.2 ^ 2 -/ eqr
lemma Le.k1 (h:Le a b) (κ) [Good κ] {Q} (l:E b zz≤ Q) : |KK κ b-KK κ a|≤3*ms κ*Q^2*E (b-a) zz := by
  have:=h.a;have:=h.b;obtain ⟨D,_,r⟩:=h.rep
  --> this✝ : Good a;  this : Good b;  D : Law P2;  left✝ : Good D;  r : Rep (b - a) D
  have p:0≤ ms D:=E_pos D (by simp);have:0≤ ms κ:=E_pos κ (by simp)
  have k c d [Good c] [Good d] (x:E c zz≤ Q) (y:E d zz≤ Q):|tri (KF κ) (b-a) c d|≤ ms κ*Q^2*(ms D*2):=by
    rw [r.k1];trans tri (fun _ y z=>E κ fun _=>2*zz y*zz z/1/1) D c d
    --> ⊢ |tri (K1 κ) D c d| ≤ tri (fun x y z => E κ fun x => 2 * zz y * zz z / 1 / 1) D c d
    · refine E_abs D fun x=>E_abs c fun y=>E_abs d fun z=>E_abs κ fun l=>?_
      --> x y z l : P2
      --> ⊢ |((1 + ↑y.2) * (1 + ↑z.2)) ^ 2 / ((1 + ↑x.1) * (1 + ↑y.1) * (1 + ↑z.1) + ↑l.1) / ((1 + ↑x.2) * (1 + ↑y.2) * (1 + ↑z.2) + ↑l.2)| ≤ 2 * zz y * zz z / 1 / 1
      rw [abs_of_nonneg (by pos),mul_pow];gcongr;/-> ⊢ (1 + ↑y.2) ^ 2 ≤ 2 * zz y -/ exact le_mul_of_one_le_left (by pos) one_le_two
      --> ⊢ 1 ≤ (1 + ↑x.1) * (1 + ↑y.1) * (1 + ↑z.1) + ↑l.1
      all_goals ring_nf;simp [add_assoc];pos
    --> ⊢ tri (fun x y z => E κ fun x => 2 * zz y * zz z / 1 / 1) D c d ≤ ms κ * Q ^ 2 * (ms D * 2)
    have:0≤ E d zz:=by ep
    have:=this.trans y;lin [tri];grw [x,y];/-> this : 0 ≤ Q  ⊢ 2 * Q * (ms κ * (ms D * Q)) / 1 / 1 ≤ ms κ * Q ^ 2 * (ms D * 2) -/ eqr
  have m:E a zz≤ Q:=by linarith [E_lsub .. ▸r.ms]
  have x:=k a a m m;have y:=k a b m l;have z:=k b b l l
  --> x : |tri (KF κ) (b - a) a a| ≤ ms κ * Q ^ 2 * (ms D * 2)
  --> y : |tri (KF κ) (b - a) a b| ≤ ms κ * Q ^ 2 * (ms D * 2)
  --> z : |tri (KF κ) (b - a) b b| ≤ ms κ * Q ^ 2 * (ms D * 2)
  simp only [tri1,(syK κ).l a b,(syK κ).r a b,KK,r.ms,abs_le] at x y z⊢;constructor<;>linarith
lemma Cv.vv {M} (h:Cv M ν) : Tendsto (VV <|M ·) U (𝓝 (VV ν)) := (h.T.t _ ff2.t.1).sub ((h.T.conv h).t _ ff2.t.1)
lemma Cv.kk {M} (h:Cv M a) (κ) [Good κ] : Tendsto (KK κ <|M ·) U (𝓝 (KK κ a)) := Cv.tri (syK κ) h h h

structure Sys where
  (κ κ' ν : Law P2)
  R : ℝ≥0
  l : Le κ κ'
  a : Bd κ R
  b : Bd κ' R
  c : Bd ν R
  e : Eqv (Ed κ (T ν) (T ν)) ν
variable (S:Sys) (w:ℕ)
instance : Good S.κ := S.a.good
instance : Good S.κ' := S.b.good
instance : Good S.ν := S.c.good
abbrev bar (N:ℤ→ Law P2) (j:ℤ) := avg w fun o=>T (N (j-o))
variable [NeZero w]
@[simp] lemma avg_const : avg w (fun _=>a)=a := lext fun f=>by simp [E_avg,NeZero.ne]
namespace Sys
def K (j:ℤ) := if 0<j then S.κ' else S.κ
lemma Kb (j) : Bd (S.K j) S.R∧Le S.κ (S.K j) := by unfold K;split_ifs;/-> h✝ : 0 < j  ⊢ Bd S.κ' S.R ∧ Le S.κ S.κ' -/ exacts [⟨S.b,S.l⟩,⟨S.a,.refl _⟩]
instance (j) : Good (S.K j) := (S.Kb j).1.good
lemma Kl {i j} (h:i≤ j) : Le (S.K i) (S.K j) := by unfold K;split_ifs;/-> h✝¹ : 0 < i;  h✝ : 0 < j  ⊢ Le S.κ' S.κ' -/ exacts [.refl _,by omega,S.l,.refl _]
abbrev step (N) (k:ℤ) := avg w fun o=>Ed (S.K (k+o)) (bar w N (k+o)) (bar w N (k+o))
def M : ℕ→ℤ→ Law P2 | 0=>fun _=>S.ν | t+1=>S.step w (M t)
def Adm (ν) := Le S.ν ν∧Bd ν S.R
lemma adm (t k) : S.Adm (S.M w t k) := by
  induction t generalizing k with
  --> ⊢ S.Adm (S.M w 0 k)
  | zero=>exact ⟨.refl S.ν,S.c⟩
  | succ t i=>
    --> i : ∀ (k : ℤ), S.Adm (S.M w t k)  ⊢ S.Adm (S.M w (t + 1) k)
    have:=fun k=>(i k).1.b
    --> this : ∀ (k : ℤ), Good (S.M w t k)
    refine ⟨.trans ?_ (.avg fun o=>(S.Kb _).2.ed (.avg fun _=>(i _).1.T)),fun f t p=>?_⟩
    --> ⊢ Le S.ν (avg w fun o => Ed S.κ (avg w fun x => T S.ν) (avg w fun x => T S.ν))
    · simp;/-> ⊢ Le S.ν (Ed S.κ (T S.ν) (T S.ν)) -/ exact ⟨inferInstance,inferInstance,fun f t _=>(S.e f t).ge⟩
    --> i : ∀ (k : ℤ), S.Adm (S.M w t✝ k);  this : ∀ (k : ℤ), Good (S.M w t✝ k);  f : P2 → ℝ;  t : Tame f
    --> p : ∀ (x : P2), (fun p => p.1 ≤ S.R ∧ p.2 ≤ S.R) x → 0 ≤ f x  ⊢ 0 ≤ E (S.M w (t✝ + 1) k) f
    · rw [M,E_avg];pos;/-> x✝ : x✝¹ ∈ range w  ⊢ 0 ≤ E (Ed (S.K (k + ↑x✝¹)) (bar w (S.M w t✝) (k + ↑x✝¹)) (bar w (S.M w t✝) (k + ↑x✝¹))) f -/ exact (S.Kb _).1.ed _ _ f t p
instance (t k) : Good (S.M w t k) := (S.adm w t k).1.b
lemma mono : ∀{s t j k},s≤ t→ j≤ k→ Le (S.M w s j) (S.M w t k)
  | 0,_,_,_,_,_=>(S.adm ..).1
  | s+1,t+1,j,k,a,b=>.avg fun o=>(S.Kl (by omega)).ed (.avg fun _=>.T (mono (by omega) (by omega)))

lemma sat (t:ℕ) {j k:ℤ} (a:t*w≤ j) (b:t*w≤ k) : S.M w t j=S.M w t k := by
  induction t generalizing j k with
  --> a : ↑0 * ↑w ≤ j;  b : ↑0 * ↑w ≤ k  ⊢ S.M w 0 j = S.M w 0 k
  | zero=>rfl
  | succ t i=>
    --> i : ∀ {j k : ℤ}, ↑t * ↑w ≤ j → ↑t * ↑w ≤ k → S.M w t j = S.M w t k;  a : ↑(t + 1) * ↑w ≤ j
    --> b : ↑(t + 1) * ↑w ≤ k  ⊢ S.M w (t + 1) j = S.M w (t + 1) k
    have:=NeZero.pos w;have:0≤(t*w:ℤ):=by pos
    push_cast [add_one_mul] at a b;refine congrArg (|(w:ℝ)⁻¹|•·:Law P2→_) (sum_congr rfl fun o _=>?_)
    --> a : ↑t * ↑w + ↑w ≤ j;  b : ↑t * ↑w + ↑w ≤ k;  o : ℕ;  x✝ : o ∈ range w
    --> ⊢ (fun o => Ed (S.K (j + ↑o)) (bar w (S.M w t) (j + ↑o)) (bar w (S.M w t) (j + ↑o))) o = (fun o => Ed (S.K (k + ↑o)) (bar w (S.M w t) (k + ↑o)) (bar w (S.M w t) (k + ↑o))) o
    dsimp;rw [K,K,if_pos (by omega),if_pos (by omega),show bar w _ (j+o)=bar w (S.M w t) (k+o) from
      congrArg (|(w:ℝ)⁻¹|•·:Law P2→_) (sum_congr rfl fun _ h=>congrArg T (by simp at h;/-> h : x✝ < w  ⊢ S.M w t (j + ↑o - ↑x✝) = S.M w t (k + ↑o - ↑x✝) -/ apply i<;>omega))]
variable {S}
def Q (S:Sys) := exp (ms S.ν*(1+S.R)^2-ms S.ν)
lemma Adm.q (a:S.Adm ν) : E (T ν) zz≤ S.Q := have:=a.1.b;(Sub.T _ ⟨by tame,by pos,fun _ _=>by dsimp [zz];rw [←mul_pow,←sub_nonneg];ring_nf;/-> ⊢ 0 ≤ ↑x✝¹.2 * ↑x✝.2 * 2 + ↑x✝¹.2 * ↑x✝.2 ^ 2 * 2 + ↑x✝¹.2 ^ 2 * ↑x✝.2 * 2 + ↑x✝¹.2 ^ 2 * ↑x✝.2 ^ 2 -/ pos⟩
    (a.2.mono (g:=fun _=>(1+S.R)^2) fun _ h=>by grw [←h.2])).trans (by simp [a.1.ms,zz,Q])
lemma ex {M:ℕ→_} (h:∀i,S.Adm (M i)) : ∃m,Cv M m∧S.Adm m :=
  (ex_cv (h · |>.2) (h · |>.1.ms) ((2+S.R)*(2+S.R)) fun _ ⟨_,_⟩=>by dsimp [sz];gcongr).imp fun _ c=>⟨c,(Cv.const _).le c (.of_forall (h · |>.1)),c.supp (h · |>.2)⟩
end Sys
lemma area : ∃C,∀w [NeZero w] N A B,(∀k,S.Adm (N k))→(∀k,Le (N k) (N (k+1)))→(∀k,Eqv (N k) (S.step w N k))→
    (∀b:ℤ,Cv (N <|-·+b) A)→(∀b:ℤ,Cv (N <|·+b) B)→ Be S.κ' B≤ Be S.κ A+KK S.κ' (bar w N 0)-KK S.κ (bar w N 0)+C/w := by
  let Q:=exp (ms S.ν*(1+S.R)^2-ms S.ν);let c:=E S.κ' (·.2^2)
  refine ⟨3*(c*Q^2+(ms S.κ+ms S.κ')*Q^3),fun w _ N A B a l e x y=>?_⟩
  --> w : ℕ;  x✝ : NeZero w;  N : ℤ → Law P2;  A B : Law P2;  a : ∀ (k : ℤ), S.Adm (N k)
  --> l : ∀ (k : ℤ), Le (N k) (N (k + 1));  e : ∀ (k : ℤ), Eqv (N k) (S.step w N k)
  --> x : ∀ (b : ℤ), Cv (fun x => N (-↑x + b)) A;  y : ∀ (b : ℤ), Cv (fun x => N (↑x + b)) B
  --> ⊢ Be S.κ' B ≤ … + 3 * (c * Q ^ 2 + (ms S.κ + ms S.κ') * Q ^ 3) / ↑w
  have:=fun k=>(a k).1.b;have:=x 0|>.good;have:=y 0|>.good;have:=NeZero.pos w
  --> this✝² : ∀ (k : ℤ), Good (N k);  this✝¹ : Good A;  this✝ : Good B;  this : 0 < w
  have:0≤ c:=E_pos _ (by pos);have:0≤ ms S.κ:=E_pos _ (by simp);have:0≤ ms S.κ':=E_pos _ (by simp)
  have z (m) [Good m]:0≤ E m zz:=by ep
  have q k:E (T (N k)) zz≤ Q:=(a k).q
  have lb k:Le (bar w N k) (bar w N (k+1)):=.avg fun o=>add_sub_right_comm k 1 o▸(l _).T
  have d k f:E (bar w N (k+1)-bar w N k) f=(∑o∈range w,E (T (N (k-o+1))-T (N (k-o))) f)/w:=by simp [E_avg,sub_div,add_sub_right_comm]
  have s k:E (bar w N (k+1)-bar w N k) zz≤ Q/w:=by
    rw [d];gcongr;grw [←q (k-(0:ℕ)+1),←sub_le_self (E _ _) (z (T (N (k-w+1)))),←sum_range_sub' fun o=>E (T (N (k-o+1))) zz];/-> ⊢ ∑ o ∈ range w, E (T (N (k - ↑o + 1)) - T (N (k - ↑o))) zz ≤ ∑ i ∈ range w, (E (T (N (k - ↑i + 1))) zz - E (T (N (k - ↑(i + 1) + 1))) zz) -/ simp [←sub_sub]
  let g o k:=E (T (N (k-o+1))-T (N (k-o))) (op (Ed (S.K k) (bar w N k) (bar w N k)) ff)
  let J:=KK S.κ' (bar w N 1)-KK S.κ (bar w N 1)
  let Ψ k:=3*VV (N k)+(if 0<k then KK S.κ' (bar w N k)-J else KK S.κ (bar w N k))+3*((∑o∈range w,∑i∈range o,g o (k+i))/w)-3*c*(Q/w)*E (bar w N k) zz
  have m:Antitone Ψ:=antitone_int_of_succ_le fun k=>by
    --> k : ℤ  ⊢ Ψ (k + 1) ≤ Ψ k
    have v:=(l k).vv
    --> v : VV (N (k + 1)) ≤ VV (N k) - E (T (N (k + 1)) - T (N k)) (op (N k) ff)
    rw [show E _ (op (N k) ff)=(∑o∈range w,g o (k+o))/w by simp only [g,add_sub_cancel_right];ec x;exact (e k _ (by tame)).trans (E_avg ..)] at v
    --> v : VV (N (k + 1)) ≤ VV (N k) - (∑ o ∈ range w, g (↑o) (k + ↑o)) / ↑w
    have u:=congr(∑o∈range w,$((sum_range_succ (g o <|k+·) o).symm.trans (sum_range_succ' ..)))
    --> u : ∑ o ∈ range w, (∑ x ∈ range o, g (↑o) (k + ↑x) + g (↑o) (k + ↑o)) = ∑ o ∈ range w, (∑ k_1 ∈ range o, g (↑o) (k + ↑(k_1 + 1)) + g (↑o) (k + ↑0))
    simp only [sum_add_distrib,Nat.cast_succ,Nat.cast_zero,add_zero,←add_assoc,add_right_comm k _ 1] at u
    --> u : ∑ x ∈ range w, ∑ x_1 ∈ range x, g (↑x) (k + ↑x_1) + ∑ x ∈ range w, g (↑x) (k + ↑x) = ∑ x ∈ range w, ∑ x_1 ∈ range x, g (↑x) (k + 1 + ↑x_1) + ∑ x ∈ range w, g (↑x) k
    obtain ⟨D,_,r⟩:=(lb k).rep
    --> D : Law P2;  left✝ : Good D;  r : Rep (bar w N (k + 1) - bar w N k) D
    have t:=(r.ed (S.K k) (bar w N k)).symm.trans (d ..)
    --> t : tri (KF (S.K k)) (bar w N (k + 1) - bar w N k) (bar w N k) (bar w N k) = (∑ o ∈ range w, E (T (N (k - ↑o + 1)) - T (N (k - ↑o))) (op (Ed (S.K k) (bar w N k) (bar w N k)) ff)) / ↑w
    have:0≤ E (bar w N (k+1)-bar w N k) zz:=r.ms▸mul_nonneg (E_pos D (by simp)) (by pos)
    have p j:=((lb k).k2 (S.K k) (bar w N j)).trans (c:=c*(Q/w*E (bar w N (k+1)-bar w N k) zz)) (by
      --> j : ℤ
      --> ⊢ (E (S.K k) fun x => ↑x.2 ^ 2) * ms (bar w N j) * E (bar w N (k + 1) - bar w N k) zz ^ 2 ≤ c * (Q / ↑w * E (bar w N (k + 1) - bar w N k) zz)
      rw [show ms (bar w N j)=1 by simp [avg,NeZero.ne],mul_one,sq];gcongr
      --> ⊢ (E (S.K k) fun x => ↑x.2 ^ 2) ≤ c
      · unfold Sys.K;split_ifs;/-> h✝ : 0 < k  ⊢ (E S.κ' fun x => ↑x.2 ^ 2) ≤ c -/ rfl
        --> h✝ : ¬0 < k  ⊢ (E S.κ fun x => ↑x.2 ^ 2) ≤ c
        exact S.l.l _ (by tame) (D2.cx ⟨_,.of (fun _ t=>t^2) fun _ t=>2*t,.of (fun _ t=>2*t) fun _ _=>2⟩ (by pos))
      --> ⊢ E (bar w N (k + 1) - bar w N k) zz ≤ Q / ↑w
      apply s)
    --> p : ∀ (j : ℤ), tri (KF (S.K k)) (bar w N (k + 1) - bar w N k) (bar w N (k + 1) - bar w N k) (bar w N j) ≤ c * (Q / ↑w * E (bar w N (k + 1) - bar w N k) zz)
    have i:(if 0<k+1 then KK S.κ' (bar w N (k+1))-J else KK S.κ (bar w N (k+1)))-(if 0<k then KK S.κ' (bar w N k)-J else KK S.κ (bar w N k))=
        KK (S.K k) (bar w N (k+1))-KK (S.K k) (bar w N k):=by
      obtain h|rfl|h:=lt_trichotomy k 0<;>[simp [Sys.K,h.not_gt,h.not_ge];simp [J,Sys.K];simp [Sys.K,h,h.le]]
    linear_combination 3*v-3*u/w+i+(syK (S.K k)).cub (bar w N k) (bar w N (k+1))+3*t+2*p k+p (k+1)+3*c*Q/w*E_lsub (bar w N (k+1)) (bar w N k) zz
  have t (φ:ℕ→ℤ) A (P:Prop) [Decidable P] (x:∀b,Cv (N <|φ ·+b) A) (p:∀b,∀ᶠn in atTop,0<φ n+b↔P):
      Tendsto (Ψ <|φ ·) U (𝓝 (3*VV A+(if P then KK S.κ' (T A)-J else KK S.κ (T A))+3*((∑o∈range w,∑_∈range o,0)/w)-3*c*(Q/w)*E (T A) zz)):=by
    have y b:Cv (bar w N <|φ ·+b) (T A):=by simpa [←add_sub_assoc] using Cv.avg (w:=w) fun o=>(x (b-o)).T
    have u:=x 0;have v:=y 0;have o:=p 0;simp only [add_zero] at u v o
    --> u : Cv (fun x => N (φ x)) A;  v : Cv (fun x => bar w N (φ x)) (T A)
    --> o : ∀ᶠ (n : ℕ) in atTop, 0 < φ n ↔ P
    refine (((u.vv.const_mul 3).add (.congr' (U_le (o.mono fun _ h=>if_congr h.symm rfl rfl)) ?_)).add
      (((tendsto_finsetSum _ fun o _=>tendsto_finsetSum _ fun i _=>?_).div_const _).const_mul 3)).sub ((v.t _ (by tame)).const_mul _)
    --> ⊢ Tendsto (fun x => if P then KK S.κ' (bar w N (φ x)) - J else KK S.κ (bar w N (φ x))) U (𝓝 (if P then KK S.κ' (T A) - J else KK S.κ (T A)))
    · split_ifs;/-> h✝ : P  ⊢ Tendsto (fun x => KK S.κ' (bar w N (φ x)) - J) U (𝓝 (KK S.κ' (T A) - J)) -/ exacts [(v.kk _).sub_const _,v.kk _]
    --> o : ℕ;  x✝¹ : o ∈ range w;  i : ℕ;  x✝ : i ∈ range o  ⊢ Tendsto (fun x => g (↑o) (φ x + ↑i)) U (𝓝 0)
    have:Good (if P then S.κ' else S.κ):=by split_ifs<;>infer_instance
    have k b:=((x (i+b)).T.conv (Cv.ed (K:=(S.K <|φ ·+i)) (κ:=if P then S.κ' else S.κ)
      ⟨inferInstance,fun f _=>tendsto_const_nhds.congr' (U_le ((p i).mono fun _ h=>by simp [Sys.K,h]))⟩ (y i) (y i))).t _ ff2.t.1
    --> k : ∀ (b : ℤ), Tendsto (fun i_1 => E (conv (T (N (φ i_1 + (↑i + b)))) (Ed (S.K (φ i_1 + ↑i)) (bar w N (φ i_1 + ↑i)) (bar w N (φ i_1 + ↑i)))) ff) U (𝓝 (E (conv (T A) (Ed (if P then S.κ' else S.κ) (T A) (T A))) ff))
    simpa [g,sub_eq_add_neg (G:=ℤ),add_assoc] using (k (-o+1)).sub (k (-o))
  --> t : ∀ (φ : ℕ → ℤ) (A : Law P2) (P : Prop) [inst : Decidable P], (∀ (b : ℤ), Cv (fun x => N (φ x + b)) A) → (∀ (b : ℤ), ∀ᶠ (n : ℕ) in atTop, 0 < φ n + b ↔ P) → Tendsto (fun x => Ψ (φ x)) U (𝓝 ((3 * VV A + if P then KK S.κ' (T A) - J else KK S.κ (T A)) + 3 * ((∑ o ∈ range w, ∑ x ∈ range o, 0) / ↑w) - 3 * c * (Q / ↑w) * E (T A) zz))
  have h:=le_of_tendsto_of_tendsto' (t _ B True y fun b=>eventually_atTop.2 ⟨b.natAbs+1,by simp;/-> b : ℤ  ⊢ ∀ (b_1 : ℕ), b.natAbs < b_1 → 0 < ↑b_1 + b -/ omega⟩)
    (t _ A False x fun b=>eventually_atTop.2 ⟨b.natAbs,by simp;omega⟩) fun n=>m (by omega)
  --> h : (3 * VV B + if True then KK S.κ' (T B) - J else KK S.κ (T B)) + 3 * ((∑ o ∈ range w, ∑ x ∈ range o, 0) / ↑w) - 3 * c * (Q / ↑w) * E (T B) zz ≤ (3 * VV A + if False then KK S.κ' (T A) - J else KK S.κ (T A)) + 3 * ((∑ o ∈ range w, ∑ x ∈ range o, 0) / ↑w) - 3 * c * (Q / ↑w) * E (T A) zz
  have i:=le_of_abs_le ((lb 0).k1 S.κ' (Q:=Q) ?bb);have j:=neg_le_of_abs_le ((lb 0).k1 S.κ ?bb)
  case bb=>grw [E_avg,sum_le_sum fun _ _=>q _];simp;/-> ⊢ ↑w * Q / ↑w ≤ Q -/ eqr
  --> i : KK S.κ' (bar w N (0 + 1)) - KK S.κ' (bar w N 0) ≤ 3 * ms S.κ' * Q ^ 2 * E (bar w N (0 + 1) - bar w N 0) zz
  --> j : -(3 * ms S.κ * Q ^ 2 * E (bar w N (0 + 1) - bar w N 0) zz) ≤ KK S.κ (bar w N (0 + 1)) - KK S.κ (bar w N 0)
  grw [s] at i j;simp [J] at h i j
  --> h : 3 * VV B + (KK S.κ' (T B) - (KK S.κ' (bar w N 1) - KK S.κ (bar w N 1))) ≤ 3 * VV A + KK S.κ (T A) - 3 * c * (Q / ↑w) * E (T A) zz + 3 * c * (Q / ↑w) * E (T B) zz
  --> i : KK S.κ' (bar w N 1) ≤ 3 * ms S.κ' * Q ^ 2 * (Q / ↑w) + KK S.κ' (bar w N 0)
  --> j : KK S.κ (bar w N 0) ≤ KK S.κ (bar w N 1) + 3 * ms S.κ * Q ^ 2 * (Q / ↑w)
  linear_combination h+i+j+3*c*(Q/w)*(z (T A)+le_of_tendsto' ((y 0).T.t zz (by tame)) fun _=>q _)
theorem wave {η η'} (h:∀ν,S.Adm ν→ Eqv ν (Ed S.κ (T ν) (T ν))→ Be S.κ ν≤η) (l:η<η') : ∃w,∃_:NeZero w,∀ᶠt in U,
    Be S.κ' (S.M w t (t*w))≤ KK S.κ' (bar w (S.M w t) 0)-KK S.κ (bar w (S.M w t) 0)+η' := by
  obtain ⟨C,c⟩:=area S
  --> C : ℝ
  --> c : ∀ (w : ℕ) [NeZero w] (N : ℤ → Law P2) (A B : Law P2), (∀ (k : ℤ), S.Adm (N k)) → (∀ (k : ℤ), Le (N k) (N (k + 1))) → (∀ (k : ℤ), Eqv (N k) (S.step w N k)) → (∀ (b : ℤ), Cv (fun x => N (-↑x + b)) A) → (∀ (b : ℤ), Cv (fun x => N (↑x + b)) B) → Be S.κ' B ≤ Be S.κ A + KK S.κ' (bar w N 0) - KK S.κ (bar w N 0) + C / ↑w
  obtain ⟨w,n,l⟩:=((eventually_gt_atTop 0).and ((t_inv C).eventually_lt_const (sub_pos.2 l))).exists
  --> w : ℕ;  n : 0 < w;  l : C / ↑w < η' - η
  have:=NeZero.of_pos n;use w,this
  --> this : NeZero w
  --> ⊢ ∀ᶠ (t : ℕ) in U, Be S.κ' (S.M w t (↑t * ↑w)) ≤ KK S.κ' (bar w (S.M w t) 0) - KK S.κ (bar w (S.M w t) 0) + η'
  have q {M} {m n:Law P2} (a:Cv M m) (b:Cv M n):Eqv m n:=fun f _=>a.eq b fun _=>rfl
  choose N x a using fun k=>Sys.ex (S.adm w · k)
  --> N : ℤ → Law P2;  x : ∀ (k : ℤ), Cv (fun x => S.M w x k) (N k);  a : ∀ (k : ℤ), S.Adm (N k)
  have m {j k} (h:j≤ k):=(x j).le (x k) (.of_forall fun _=>S.mono w le_rfl h)
  --> m : ∀ {j k : ℤ}, j ≤ k → Le (N j) (N k)
  have s {M:ℕ→ℤ→ Law P2} {N:ℤ→_} (x:∀k,Cv (M · k) (N k)) k:Cv (fun t=>bar w (M t) k) (bar w N k):=.avg fun _=>(x _).T
  have e k:Eqv (N k) (S.step w N k):=
    have y:Cv (fun t=>S.M w (t+1) k) _:=.avg fun _=>.ed (.const _) (s x _) (s x _)
    (y.up (x k) fun _=>eventually_atTop.2 ⟨_,fun _ h=>S.mono w h le_rfl⟩).eqv ((x k).le y (.of_forall fun _=>S.mono w (by simp) le_rfl))
  choose A u p using fun b:ℤ=>Sys.ex (a <|-·+b)
  --> A : ℤ → Law P2;  u : ∀ (b : ℤ), Cv (fun x => N (-↑x + b)) (A b);  p : ∀ (b : ℤ), S.Adm (A b)
  choose B v _ using fun b:ℤ=>Sys.ex (a <|·+b)
  --> B : ℤ → Law P2;  v : ∀ (b : ℤ), Cv (fun x => N (↑x + b)) (B b);  a✝ : ∀ (b : ℤ), S.Adm (B b)
  have i b c:=(u b).down (u c) fun i=>eventually_atTop.2 ⟨i+(b-c).natAbs,fun _ _=>m (by omega)⟩
  --> i : ∀ (b c : ℤ), Le (A b) (A c)
  have j b c:=(v b).up (v c) fun i=>eventually_atTop.2 ⟨i+(b-c).natAbs,fun _ _=>m (by omega)⟩
  --> j : ∀ (b c : ℤ), Le (B b) (B c)
  replace u b:=(u b).eqv ((i 0 b).eqv (i ..))
  --> u : ∀ (b : ℤ), Cv (fun x => N (-↑x + b)) (A 0)
  have c:=c w N _ _ a (fun _=>m (by simp)) e u fun b=>(v b).eqv ((j 0 b).eqv (j ..))
  --> c : Be S.κ' (B 0) ≤ Be S.κ (A 0) + KK S.κ' (bar w N 0) - KK S.κ (bar w N 0) + C / ↑w
  have h:=h _ (p 0) fun f t=>by
    --> f : P2 → ℝ;  t : Tame f  ⊢ E (A 0) f = E (Ed S.κ (T (A 0)) (T (A 0))) f
    have y b:Cv (bar w N <|-·+b) (T (A 0)):=by simpa [←add_sub_assoc] using Cv.avg (w:=w) fun o=>(u (b-o)).T
    rw [←avg_const w (a:=Ed ..)]
    --> ⊢ E (A 0) f = E (avg w fun x => Ed S.κ (T (A 0)) (T (A 0))) f
    refine (u (-w)).eq (.avg fun o=>.ed (.const _) (y (-w+o)) (y (-w+o))) fun n=>?_
    --> n : ℕ
    --> ⊢ E (N (-↑n + -↑w)) f = E (avg w fun o => Ed S.κ (bar w N (-↑n + (-↑w + ↑o))) (bar w N (-↑n + (-↑w + ↑o)))) f
    rw [e _ f t,E_avg,E_avg];congr! 2;/-> a✝ : x✝ ∈ range w  ⊢ E (Ed (S.K (-↑n + -↑w + ↑x✝)) (bar w N (-↑n + -↑w + ↑x✝)) (bar w N (-↑n + -↑w + ↑x✝))) f = E (Ed S.κ (bar w N (-↑n + (-↑w + ↑x✝))) (bar w N (-↑n + (-↑w + ↑x✝)))) f -/ rw [Sys.K,if_neg (by grind only [mem_range]),add_assoc]
  --> h : Be S.κ (A 0) ≤ η
  obtain ⟨D,d,-⟩:=Sys.ex fun t=>S.adm w t (t*w)
  --> D : Law P2;  d : Cv (fun t => S.M w t (↑t * ↑w)) D
  have:=d.good
  --> this : Good D
  replace d:=d.eqv (Le.eqv ((v 0).le (.const D) (.of_forall fun k=>(x _).le d (eventually_atTop.2 ⟨k,fun _ _=>S.mono w le_rfl (by norm_cast;/-> k : ℕ;  x✝ : k ≤ x✝¹  ⊢ k + 0 ≤ x✝¹ * w -/ nlinarith)⟩)))
    (d.up (v 0) fun t=>eventually_atTop.2 ⟨t*w,fun k h=>(Cv.const _).le (x _) (eventually_atTop.2 ⟨t,fun _ i=>S.mono w i (mod_cast h)⟩)⟩))
  --> d : Cv (fun t => S.M w t (↑t * ↑w)) (B 0)
  exact (((d.vv.const_mul 3).add (d.T.kk S.κ')).eventually_lt ((((s x 0).kk S.κ').sub ((s x 0).kk S.κ)).add_const η') (by linarith)).mono fun _=>le_of_lt
end A
end

end

section -- A.Grid

set_option autoImplicit false
noncomputable section
namespace A
open Finset Filter Topology
open scoped NNReal
open Real (exp log)
/-! An analytic function that is small on a Chebyshev grid is small everywhere. -/
lemma strip {G:ℂ→ℂ} {r A:ℝ} {m:ℕ} (p:0< r) (q:0< m) (a:0< A) (h:∀z,|z.im|≤ m*r→ DifferentiableAt ℂ G z∧‖G z‖≤ A*8^m) (k:∀x:ℝ,‖G x‖≤ A) (z) (l:|z.im|≤ r) : ‖G z‖≤ A*8 := by
  wlog o:0≤ z.im generalizing G z
  --> this : ∀ {G : ℂ → ℂ}, (∀ (z : ℂ), |z.im| ≤ ↑m * r → DifferentiableAt ℂ G z ∧ ‖G z‖ ≤ A * 8 ^ m) → (∀ (x : ℝ), ‖G ↑x‖ ≤ A) → ∀ (z : ℂ), |z.im| ≤ r → 0 ≤ z.im → ‖G z‖ ≤ A * 8
  --> o : ¬0 ≤ z.im
  · simpa using this (G:=(G <| -·)) (fun z l=>(h (-z) (by simpa)).imp (·.comp z (by fun_prop)) id) (by simpa using k <| -·) (-z) (by simpa) (by simp;/-> ⊢ z.im ≤ 0 -/ linarith)
  --> o : 0 ≤ z.im
  have i (w:ℂ) (e:w.re∈Set.Icc 0 (m*r)):=h (w*.I) (by simp [abs_of_nonneg e.1,e.2])
  --> i : ∀ (w : ℂ), w.re ∈ Set.Icc 0 (↑m * r) → DifferentiableAt ℂ G (w * Complex.I) ∧ ‖G (w * Complex.I)‖ ≤ A * 8 ^ m
  have l:=le_of_abs_le l;have n:0< m*r:=by pos
  --> l : z.im ≤ r
  have:=Complex.HadamardThreeLines.norm_le_interp_of_mem_verticalClosedStrip' (f:=(G <|·*.I)) (z:=z/.I) (a:=A) (b:=A*8^m) n
    ⟨by simpa,by simp;grw [l,←Nat.one_le_of_lt q];simp⟩ (DifferentiableOn.diffContOnCl fun w e=>((i w (by
      --> w : ℂ;  e : w ∈ closure (Complex.HadamardThreeLines.verticalStrip 0 (↑m * r))
      --> ⊢ w.re ∈ Set.Icc 0 (↑m * r)
      rwa [Complex.HadamardThreeLines.verticalStrip,Complex.closure_preimage_re,closure_Ioo n.ne] at e)).1.comp w (f:=(·*Complex.I)) (by fun_prop)).differentiableWithinAt)
    ⟨_,Set.forall_mem_image.2 (i · · |>.2)⟩ (fun w e=>by convert! k (-w.im);simpa [Complex.ext_iff] using e) fun w e=>(i w (by simp_all [le_of_lt])).2
  --> this : ‖G (z / Complex.I * Complex.I)‖ ≤ A ^ (1 - ((z / Complex.I).re - 0) / (↑m * r - 0)) * (A * 8 ^ m) ^ (((z / Complex.I).re - 0) / (↑m * r - 0))
  rw [div_mul_cancel₀ _ (by simp),Real.mul_rpow a.le (by pos),←mul_assoc,←Real.rpow_add a,←Real.rpow_natCast_mul (by pos)] at this
  --> this : ‖G z‖ ≤ A ^ (1 - … + ((z / Complex.I).re - 0) / (↑m * r - 0)) * 8 ^ (↑m * …)
  simp at this;/-> this : ‖G z‖ ≤ A * 8 ^ (↑m * (z.im / (↑m * r))) -/ grw [this,l,mul_div,div_self n.ne']<;>norm_num
lemma cheb {G:ℂ→ℂ} {r ε:ℝ} {m n:ℕ} (p:0< r) (q:0< m) (e:0<ε) (o:9≤ n*r) (h:∀z,|z.im|≤ m*r→ DifferentiableAt ℂ (G <|.cos ·) z∧‖G z.cos‖≤ε*8^m)
    (re:∀x:ℝ,(G (.cos x)).im=0) (k:∀i< n+1,‖G (Real.cos (.pi*i/n))‖≤0.72*ε) (x) : ‖G (Real.cos x)‖≤ε := by
  obtain ⟨t,⟨t0,t1⟩,u⟩:=isCompact_Icc.exists_isMaxOn (Set.nonempty_Icc.2 Real.pi_nonneg) (f:=fun x:ℝ=>‖G (.cos x)‖)
    fun x _=>((h x (by simp;pos)).1.continuousAt.comp (by fun_prop)).norm.continuousWithinAt
  --> t : ℝ;  u : IsMaxOn (fun x => ‖G (Complex.cos ↑x)‖) (Set.Icc 0 Real.pi) t;  t0 : 0 ≤ t
  --> t1 : t ≤ Real.pi
  set A:=‖G (.cos t)‖
  replace u x:‖G (Real.cos x)‖≤ A:=by
    rw [←Real.cos_arccos x.neg_one_le_cos x.cos_le_one,Complex.ofReal_cos];/-> ⊢ ‖G (Complex.cos ↑(Real.arccos (Real.cos x)))‖ ≤ A -/ exact u ⟨Real.arccos_nonneg _,Real.arccos_le_pi _⟩
  refine (u x).trans (not_lt.1 fun l=>?_);push_cast at u k;have a:=e.trans l;have n0:=pos_of_mul_pos_left (o.trans_lt' (by pos)) p.le
  --> l : ε < A;  u : ∀ (x : ℝ), ‖G (Complex.cos ↑x)‖ ≤ A
  --> k : ∀ i < n + 1, ‖G (Complex.cos (↑Real.pi * ↑i / ↑n))‖ ≤ 0.72 * ε;  a : 0 < A;  n0 : 0 < ↑n  ⊢ False
  have b (d:ℂ) (i:‖d‖< r):DifferentiableAt ℂ (fun d=>G (.cos (t+d))) d∧‖G (.cos (t+d))‖≤ A*8:=
    have i:|(t+d).im|≤ r:=by simpa using d.abs_im_le_norm.trans i.le
    ⟨(h _ (by grw [i,←Nat.one_le_of_lt q];simp)).1.comp d (by fun_prop),strip p q a (fun z i=>(h z i).imp id (·.trans (by gcongr))) u _ i⟩
  have d:=(b 0 (by simpa)).1.hasDerivAt
  --> d : HasDerivAt (fun d => G (Complex.cos (↑t + d))) (deriv (fun d => G (Complex.cos (↑t + d))) 0) 0
  let i:=⌊t*n/.pi+1/2⌋₊
  have c:‖((.pi*i/n-t:ℝ):ℂ)‖≤0.175*r:=by
    have a:i≤(_:ℝ):=Nat.floor_le (by pos);have b:_<(i+1:ℝ):=Nat.lt_floor_add_one _;have:=Real.pi_lt_d2
    --> a : ↑i ≤ t * ↑n / Real.pi + 1 / 2;  b : t * ↑n / Real.pi + 1 / 2 < ↑i + 1;  this : Real.pi < 3.15
    rw [Complex.norm_real,Real.norm_eq_abs,abs_le];field_simp at a b⊢;/-> a : ↑i * Real.pi * 2 ≤ t * ↑n * 2 + Real.pi;  b : t * ↑n * 2 + Real.pi < Real.pi * 2 * (↑i + 1)  ⊢ -(↑n * 0.175 * r) ≤ ↑i * Real.pi - t * ↑n ∧ ↑i * Real.pi - t * ↑n ≤ ↑n * 0.175 * r -/ constructor<;>linarith
  have z:HasDerivAt (fun d=>G (.cos (t+d))) 0 0:=by
    have n (x:ℝ):(G (.cos x)).re^2=‖G (.cos x)‖^2:=by rw [←Complex.abs_re_eq_norm.2 (re x),sq_abs]
    have x:=IsLocalMax.hasDerivAt_eq_zero (.of_forall fun x=>by simp only [Pi.pow_apply,←Complex.ofReal_add,n,add_zero];grw [u]) ((d.real_of_complex (z:=0)).pow 2)
    --> x : ↑2 * (G (Complex.cos (↑t + ↑0))).re ^ (2 - 1) * (deriv (fun d => G (Complex.cos (↑t + d))) 0).re = 0
    have y:=IsLocalMax.hasDerivAt_eq_zero (.of_forall fun x=>by simp [-Complex.ofReal_add,←Complex.ofReal_add,re]) ((d.mul_const .I).real_of_complex (z:=0))
    --> y : (deriv (fun d => G (Complex.cos (↑t + d))) 0 * Complex.I).re = 0
    simp at x y;/-> x : (G (Complex.cos ↑t)).re = 0 ∨ (deriv (fun d => G (Complex.cos (↑t + d))) 0).re = 0;  y : (deriv (fun d => G (Complex.cos (↑t + d))) 0).im = 0 -/ exact d.congr_deriv (Complex.ext (x.resolve_left fun h=>by have:=n t;rw [h] at this;nlinarith only [this,a]) y)
  have s:=Complex.dist_le_mul_div_pow_of_mapsTo_ball_of_isLittleO (f:=fun d=>G (.cos (t+d))) (n:=1) (R₂:=9*A) (fun d i=>(b d (by simpa using i)).1.differentiableWithinAt)
    (fun d i=>by simp at i⊢;grw [dist_le_norm_add_norm,(b d i).2];/-> c : ‖↑(Real.pi * ↑i✝ / ↑n - t)‖ ≤ 0.175 * r;  d : ℂ;  i : ‖d‖ < r  ⊢ A * 8 + ‖G (Complex.cos ↑t)‖ ≤ 9 * A -/ linarith)
    (by simpa [-Asymptotics.isLittleO_norm_right] using z.isLittleO.norm_right) (mem_ball_zero_iff.2 (c.trans_lt (c:=r) (by linarith)))
  --> s : dist (G (Complex.cos (↑t + ↑(Real.pi * ↑i / ↑n - t)))) (G (Complex.cos (↑t + 0))) ≤ 9 * A * (dist (↑(Real.pi * ↑i / ↑n - t)) 0 / r) ^ (1 + 1)
  have j:=k i (Nat.floor_lt' (by simp)|>.2 (by grw [t1];field_simp;push_cast;/-> ⊢ ↑n * 2 + 1 < 2 * (↑n + 1) -/ linarith))
  --> j : ‖G (Complex.cos (↑Real.pi * ↑i / ↑n))‖ ≤ 0.72 * ε
  grw [dist_zero_right,c,dist_eq_norm',←norm_sub_norm_le] at s
  --> s : ‖G (Complex.cos (↑t + 0))‖ - ‖G …‖ ≤ 9 * A * (0.175 * r / r) ^ (1 + 1)
  simp [←two_mul,p.ne'] at s;/-> s : ‖G (Complex.cos ↑t)‖ ≤ 9 * A * 0.175 ^ 2 + ‖G (Complex.cos (↑Real.pi * ↑i / ↑n))‖ -/ linarith
def An (Z:ℝ) (f:ℝ→ℝ) (M:ℝ) := ∃g:ℂ→ℂ,(∀z≥(1:ℝ),g z=f z)∧∀z,1/6≤ z.re→‖z‖≤ Z→ DifferentiableAt ℂ g z∧‖g z‖≤ M
namespace An
variable {Z M N c:ℝ} {f g:ℝ→ℝ}
lemma mono (a:An Z f M) (h:M≤ N) : An Z f N := a.imp (by grind)
lemma const (h:|c|≤ M) : An Z (fun _=>c) M := ⟨fun _=>c,by simp [h]⟩
lemma var : An Z (fun z=>z) Z := ⟨id,by simp⟩
lemma add : An Z f M→ An Z g N→ An Z (fun z=>f z+g z) (M+N) | ⟨f,a,b⟩,⟨g,c,d⟩=>⟨f+g,by simp_all,fun z i j=>⟨(b z i j).1.add (d z i j).1,norm_add_le_of_le (b z i j).2 (d z i j).2⟩⟩
lemma mul : An Z f M→ An Z g N→ An Z (fun z=>f z*g z) (M*N) | ⟨f,a,b⟩,⟨g,c,d⟩=>⟨f*g,by simp_all,fun z i j=>⟨(b z i j).1.mul (d z i j).1,norm_mul_le_of_le (b z i j).2 (d z i j).2⟩⟩
lemma sub (a:An Z f M) (b:An Z g N) : An Z (fun z=>f z-g z) (M+N) := by simpa using! a.add (b.mul (const (c:= -1) le_rfl))
lemma pow (n:ℕ) (a:An Z f M) : An Z (f ·^n) (M^n) := by induction n<;>simp only [pow_zero,pow_succ];/-> ⊢ An Z (fun x => 1) 1 -/ exacts [const (by simp),mul ‹_› a]
lemma sum {ι} {s:Finset ι} {f:ι→ℝ→ℝ} {M:ι→ℝ} (a:∀i∈s,An Z (f i) (M i)) : An Z (∑i∈s,f i ·) (∑i∈s,M i) := by
  induction s using Finset.cons_induction<;>simp_all;/-> ⊢ An Z (fun x => 0) 0 -/ exacts [const (by simp),a.1.add ‹_›]
lemma ex (h:0≤ c) : An Z (fun z=>exp (-(c*z))) 1 := ⟨fun z=>.exp (-(c*z)),by simp,fun z i _=>⟨by fun_prop,by simp [Complex.norm_exp];/-> ⊢ 0 ≤ c * z.re -/ pos⟩⟩
lemma inv (h:0≤ c) (e:∀z,f z=z+c) : An Z (fun z=>(f z)⁻¹) 6 := ⟨fun z=>(z+c)⁻¹,by simp [e],fun z i _=>
  have:6⁻¹≤‖z+c‖:=le_trans (by simp;linarith) (Complex.re_le_norm _)
  ⟨.inv (by fun_prop) (norm_pos_iff.1 (by linarith)),norm_inv (z+c)▸inv_le_of_inv_le₀ (by pos) this⟩⟩
lemma sqrt : An 5e8 (√·) 3e4 := ⟨(·^((1/2:ℝ):ℂ)),fun z _=>by beta_reduce;rw [Real.sqrt_eq_rpow,Complex.ofReal_cpow (by pos)],fun z i j=>
  ⟨.cpow_const (by fun_prop) (.inl (by linarith)),by grw [Complex.norm_cpow_real,←Real.sqrt_eq_rpow,j,Real.sqrt_le_left]<;>norm_num⟩⟩
lemma rexp : An Z f M→ An Z (exp <|f ·) (exp M) | ⟨f,a,b⟩=>⟨(.exp <|f ·),by simp_all,fun z i j=>⟨(b z i j).1.cexp,by grw [Complex.norm_exp_le_exp_norm,(b z i j).2]⟩⟩
end An
def gz (U m i:ℕ) := exp (U*(1+Real.cos (.pi*i/(5*U*m:ℕ)))/2)
def Gd (U m:ℕ) (ε:ℝ) (f:ℝ→ℝ) := ∀i<5*U*m+1,|f (gz U m i)|≤0.72*ε
lemma exp_nat (n:ℕ) : 2.718^n≤ exp n∧exp n≤2.719^n := by
  rw [←Real.exp_one_pow];/-> ⊢ 2.718 ^ n ≤ exp 1 ^ n ∧ exp 1 ^ n ≤ 2.719 ^ n -/ constructor<;>gcongr<;>linarith [Real.exp_one_gt_d9,Real.exp_one_lt_d9]
theorem Gd.le {U m ε f Z M} (k:Gd U m ε f) (a:An Z f M) {z} (i:1≤ z) (j:z≤2.718^U) (h:M≤ε*8^m ∧ 2.719^(U+1)≤ Z∧ 10≤ U∧ 0< m ∧ 0<ε:=by norm_num) : |f z|≤ε := by
  obtain ⟨g,a,b⟩:=a;obtain ⟨h,l,u,q,e⟩:=h;rify at u
  --> g : ℂ → ℂ;  a : ∀ z ≥ 1, g ↑z = ↑(f z)
  --> b : ∀ (z : ℂ), 1 / 6 ≤ z.re → ‖z‖ ≤ Z → DifferentiableAt ℂ g z ∧ ‖g z‖ ≤ M;  h : M ≤ ε * 8 ^ m
  --> l : 2.719 ^ (U + 1) ≤ Z;  q : 0 < m;  e : 0 < ε;  u : 10 ≤ ↑U
  have:=cheb (G:=fun c=>g (.exp (U*(1+c)/2))) (r:=1.8/U/m) (n:=5*U*m) (by pos) q e (by push_cast;eqr) (fun z i=>?_) (fun x=>by rw [←Complex.ofReal_ofNat];norm_cast;rw [a _ (Real.one_le_exp (by grw [←Real.neg_one_le_cos];simp))];/-> x : ℝ  ⊢ (↑(f (exp (↑U * (1 + Real.cos x) / 2)))).im = 0 -/ rfl)
    (fun i l=>by rw [←Complex.ofReal_ofNat];norm_cast;rw [a _ (Real.one_le_exp (by grw [←Real.neg_one_le_cos];simp)),Complex.norm_real];exact k i l) (.arccos (2*log z/U-1))
  --> this : ‖g (Complex.exp (↑U * (1 + ↑(Real.cos (Real.arccos (2 * log z / ↑U - 1)))) / 2))‖ ≤ ε
  · rw [Real.cos_arccos (by grw [←i];simp) (by grw [j,(exp_nat U).1,Real.log_exp];eqr),show U*(1+((2*log z/U-1:ℝ):ℂ))/2=log z by
      have:(U:ℂ)≠0:=mod_cast (by pos:(U:ℝ)≠0)
      push_cast;fr,←Complex.ofReal_exp,Real.exp_log (by pos)] at this;/-> this : ‖g ↑z‖ ≤ ε -/ simpa [a z i] using this
  --> i✝ : 1 ≤ z✝;  j : z✝ ≤ 2.718 ^ U;  z : ℂ;  i : |z.im| ≤ ↑m * (1.8 / ↑U / ↑m)
  --> ⊢ DifferentiableAt ℂ (fun x => g (Complex.exp (↑U * (1 + Complex.cos x) / 2))) z ∧ ‖g (Complex.exp (↑U * (1 + Complex.cos z) / 2))‖ ≤ ε * 8 ^ m
  rw [mul_div_cancel₀ _ (by pos)] at i
  --> i : |z.im| ≤ 1.8 / ↑U
  have c:‖z.cos-z.re.cos‖≤2/U:=by
    rw [Complex.cos_eq,sub_right_comm];norm_cast;grw [norm_sub_le,←mul_sub_one]
    --> ⊢ ‖↑(Real.cos z.re * (Real.cosh z.im - 1))‖ + ‖↑(Real.sin z.re * Real.sinh z.im) * Complex.I‖ ≤ 2 / ↑U
    simp only [norm_mul,Complex.norm_real,Complex.norm_I,Real.norm_eq_abs]
    --> ⊢ |Real.cos z.re| * |Real.cosh z.im - 1| + |Real.sin z.re| * |Real.sinh z.im| * 1 ≤ 2 / ↑U
    grw [Real.abs_cos_le_one,Real.abs_sin_le_one,abs_of_nonneg (by simp [Real.one_le_cosh]),Real.abs_sinh,←Real.cosh_abs]
    --> ⊢ 1 * (Real.cosh |z.im| - 1) + 1 * Real.sinh |z.im| * 1 ≤ 2 / ↑U
    have:=Real.le_log_one_add_of_nonneg (x:=2/U) (by pos)
    --> this : 2 * (2 / ↑U) / (2 / ↑U + 2) ≤ log (1 + 2 / ↑U)
    linarith [Real.cosh_add_sinh |z.im|,(Real.le_log_iff_exp_le (by pos)).1 (i.trans (le_trans (by field_simp;linarith) this))]
  have x:=abs_le.1 ((Complex.abs_re_le_norm _).trans c);have y:=(Complex.abs_im_le_norm _).trans c
  --> x : -(2 / ↑U) ≤ (Complex.cos z - ↑(Real.cos z.re)).re ∧ (Complex.cos z - ↑(Real.cos z.re)).re ≤ 2 / ↑U
  --> y : |(Complex.cos z - ↑(Real.cos z.re)).im| ≤ 2 / ↑U
  simp [-Complex.ofReal_cos] at x y;field_simp at x y
  --> x : Real.cos z.re * ↑U ≤ (Complex.cos z).re * ↑U + 2 ∧ (Complex.cos z).re * ↑U ≤ 2 + Real.cos z.re * ↑U
  --> y : ↑U * |(Complex.cos z).im| ≤ 2
  refine (b _ ?_ ?_).imp (·.comp z (by fun_prop)) (·.trans h)
  --> ⊢ 1 / 6 ≤ (Complex.exp (↑U * (1 + Complex.cos z) / 2)).re
  · grw [Complex.exp_re,←Real.one_sub_sq_div_two_le_cos,(sq_le_one_iff_abs_le_one _).2 (by simp [abs_div];/-> ⊢ ↑U * |(Complex.cos z).im| / 2 ≤ 1 -/ linarith),
      ←show -1≤(U*(1+z.cos)/2).re by simp;nlinarith [z.re.neg_one_le_cos]];/-> ⊢ 1 / 6 ≤ exp (-1) * (1 - 1 / 2) -/ linarith [Real.exp_neg_one_gt_d9]
  --> ⊢ ‖Complex.exp (↑U * (1 + Complex.cos z) / 2)‖ ≤ Z
  grw [←l,←(exp_nat _).2];simp [Complex.norm_exp];/-> ⊢ ↑U * (1 + (Complex.cos z).re) / 2 ≤ ↑U + 1 -/ nlinarith [z.re.cos_le_one]
end A
end

end

section -- A.Interp

set_option autoImplicit false
noncomputable section
namespace A
open Finset Filter Topology
open scoped NNReal
open Real (exp log)
/-! Approximation by sums of exponentials. -/
abbrev ex (s z:ℝ) := exp (-(s*z))
lemma ex1 {s z} (a:0≤ s) (b:0≤ z) : ex s z≤1 := by simp;pos
def om (y:ℝ≥0) : ℝ := 1+1e-56*(1+y/548e5)^200
@[fun_prop] lemma tom : Tame om := by unfold om;/-> ⊢ Tame fun y => 1 + 1e-56 * (1 + ↑y / 548e5) ^ 200 -/ tame
lemma om1 (y) : 1≤ om y := le_add_of_nonneg_right (by pos)
lemma tail {x ε:ℝ} (y:ℝ≥0) (e:1e-26≤ε) (a:(1+y:ℝ)≤2.718^19→ x≤ε) (b:x≤1e26*(1+y)^2) : x≤ε*om y := by
  obtain h|h:=le_total (1+y:ℝ) (2.718^19);/-> h : 1 + ↑y ≤ 2.718 ^ 19 -/ grw [a h,←om1,mul_one]
  --> h : 2.718 ^ 19 ≤ 1 + ↑y
  have:4.25≤(1+y/548e5:ℝ):=by linarith
  grw [b,om,←e,←le_add_of_nonneg_left (a:=_*_) zero_le_one,pow_add _ 198 2,show (1+y:ℝ)≤548e5*(1+y/548e5) by linarith]
  --> ⊢ 1e26 * (548e5 * (1 + ↑y / 548e5)) ^ 2 ≤ 1e-26 * (1e-56 * ((1 + ↑y / 548e5) ^ 198 * (1 + ↑y / 548e5) ^ 2))
  nth_grw 2 [←this];simp only [mul_pow,←mul_assoc];gcongr ?_*_;/-> ⊢ 1e26 * 548e5 ^ 2 ≤ 1e-26 * 1e-56 * 4.25 ^ 198 -/ norm_num
def sn (k:ℕ) := exp (0.14*k-68)
def es (C:ℕ→ℝ) (z:ℝ) := ∑k∈range 518,C k*ex (sn k) z
def nm (C:ℕ→ℝ) := ∑k∈range 518,|C k|
lemma sn0 (k) : 0< sn k := Real.exp_pos _
@[fun_prop] lemma Tame.es {X} [TopologicalSpace X] [Sp X] {f:X→ℝ} (C) (a:Tame f) (p:∀x,0≤ f x) : Tame fun x=>es C (f x) :=
  .sum _ fun k=>.mul (.const _) (.exp (by tame) fun x=>mul_nonneg (sn0 k).le (p x))
variable {C:ℕ→ℝ} {Z M ε z c:ℝ}
lemma an_es (h:nm C≤ M) : An Z (es C ·) M := .mono (.sum fun k _=>.mul (.const le_rfl) (.ex (sn0 k).le)) (by simpa)
lemma es_le (h:nm C≤ M) (p:0≤ z) : |es C z|≤ M := by grw [←h,es,abs_sum_le_sum_abs];sm k;/-> k : ℕ;  x✝ : k ∈ range 518  ⊢ |C k * ex (sn k) z| ≤ |C k| -/ grw [abs_mul,Real.abs_exp,←ex,ex1 (sn0 k).le p,mul_one]
abbrev wn (k) := 0.14*sn k
def Qd := ∀z≥1,|es wn z-z⁻¹|≤2e-29
lemma qd (a:nm wn≤100) (b:es wn 1e30≤2e-29) (g:Gd 70 35 2e-29 fun z=>es wn z-1/z) : Qd := fun z p=>by
  --> ⊢ |es wn z - z⁻¹| ≤ 2e-29
  simp only [one_div] at g;obtain h|h:=le_total z 1e30;/-> g : Gd 70 35 2e-29 fun z => es wn z - z⁻¹;  h : z ≤ 1e30 -/ exact g.le (Z:=1e32) ((an_es a).sub (.inv le_rfl (by simp))) p (by linarith)
  --> g : Gd 70 35 2e-29 fun z => es wn z - z⁻¹;  h : 1e30 ≤ z
  refine abs_sub_le_of_nonneg_of_le (by unfold es wn sn;pos) (le_trans (by unfold es ex wn sn;gcongr) b) (by pos) (by grw [←h];/-> ⊢ 1e30⁻¹ ≤ 2e-29 -/ norm_num)
/-- One power law as a sum of exponentials. -/
def Pw (C) (a b:ℕ) (c d e z:ℝ) := √z^a*es C z-(√z*z⁻¹)^b*(c+d*(z+e)⁻¹)
lemma Gd.pw {a b c d e} (g:Gd 19 65 ε (Pw C a b c d e)) (n:nm C≤1e7) (y:ℝ≥0)
    (h:a≤4∧ 0≤ e∧|c|+|d|≤1e5∧ 1e-26≤ε∧ 3e4^a*1e7+(3e4*6)^b*(|c|+|d| *6)≤ε*8^65:=by norm_num) : |Pw C a b c d e (1+y)|≤ε*om y := by
  obtain ⟨h,i,j,k,l⟩:=h;have p:1≤(1+y:ℝ):=by simp
  --> h : a ≤ 4;  i : 0 ≤ e;  j : |c| + |d| ≤ 1e5;  k : 1e-26 ≤ ε
  --> l : 3e4 ^ a * 1e7 + (3e4 * 6) ^ b * (|c| + |d| * 6) ≤ ε * 8 ^ 65
  refine tail y k (g.le (((An.sqrt.pow a).mul (an_es n)).sub (((An.sqrt.mul (.inv le_rfl (by simp))).pow b).mul (.add (.const le_rfl) (.mul (.const le_rfl) (.inv i fun _=>rfl)))))
    p · ⟨l,by norm_num;pos⟩) ?_;clear l
  --> ⊢ |Pw C a b c d e (1 + ↑y)| ≤ 1e26 * (1 + ↑y) ^ 2
  generalize (1+y:ℝ)=z at *;have:=Real.one_le_sqrt.2 p;have:√z≤ z:=by rw [Real.sqrt_le_left]<;>nlinarith
  --> z : ℝ;  p : 1 ≤ z  ⊢ |Pw C a b c d e z| ≤ 1e26 * z ^ 2
  grw [Pw,abs_sub,abs_mul,abs_mul,abs_add_le,abs_mul,es_le n (by pos),abs_of_pos (a:=√z^a),abs_of_pos (a:=(√z*z⁻¹)^b),abs_of_pos (a:=(z+e)⁻¹),inv_le_one_of_one_le₀ (a:=z+e) (by linarith),mul_one,j,h,
    pow_le_one₀ (n:=b) _ (mul_inv_le_one_of_le₀ this _),pow_mul _ 2 2,Real.sq_sqrt]<;>first|assumption|positivity|nlinarith only [p]
def kq (z c:ℝ) := √z*√c/(z+c)
def Kq (j:ℕ) (b z c:ℝ) := kq z c^(2*j+1)*(1-b*kq z c^2)
lemma kq_le (p:0≤ z) (q:0≤ c) : |kq z c|≤1/2 := by
  rw [kq,abs_of_nonneg (by pos)];/-> ⊢ √z * √c / (z + c) ≤ 1 / 2 -/ exact div_le_of_le_mul₀ (by pos) (by pos) (by linarith [z.sq_sqrt p,c.sq_sqrt q,sq_nonneg (√z-√c)])
lemma Kq_le {j b} (h:0≤ b∧b≤6) (p:0≤ z) (q:0≤ c) : |Kq j b z c|≤(1/2)^(2*j+1) := by
  have:=sq_le_sq.2 ((kq_le p q).trans (le_abs_self _))
  --> this : kq z c ^ 2 ≤ (1 / 2) ^ 2
  grw [Kq,abs_mul,abs_pow,kq_le p q,abs_sub_le_iff.2 ⟨sub_le_self 1 (by have:=h.1;pos),by nlinarith⟩,mul_one]
lemma Kq_mul {j b a} (p:0< a) : Kq j b (z*a) c=Kq j b z (c/a) := by
  rw [Kq,Kq,show kq (z*a) c=kq z (c/a) by simp [kq,p.le];field_simp;simp [p.le];/-> ⊢ √z * a * √c / (z * a + c) = √z * √c * a / (z * a + c) -/ ring]
def Kh (j:ℕ) (b z d:ℝ) := √z*√d*(z+(d-1))⁻¹*((d-1)*z*(z+(d-1))⁻¹^2)^j*(1-b*((d-1)*z*(z+(d-1))⁻¹^2))
lemma An.q {f:ℝ→ℝ} (a) (p:0≤ c) (q:0≤ a∧a≤ c+1) (e:∀t≥1,f t=a/(t+c)*(1-a/(t+c))) : An Z f 42 := by
  have k:An Z (fun t=>a/(t+c)) 6:=⟨fun t=>a/(t+c),by simp,fun z i _=>
    have:6⁻¹+c≤‖z+c‖:=le_trans (by simp;linarith) (Complex.re_le_norm _)
    ⟨.div (by simp) (by fun_prop) (norm_pos_iff.1 (by linarith)),by rw [norm_div,Complex.norm_of_nonneg q.1,div_le_iff₀]<;>linarith⟩⟩
  exact ((k.mul (.sub (.const abs_one.le) k)).mono (N:=42) (by norm_num)).imp fun _ h=>⟨fun z l=>e z l▸h.1 z l,h.2⟩
structure Bs where
  (j n : ℕ)
  u : ℕ→ℕ
  C : ℕ→ℕ→ℝ
def lz (k:ℕ) := exp (12.52069/2560*k)
lemma lz1 (k) : 1≤ lz k := Real.one_le_exp (by pos)
lemma lz_add (a b) : lz (a+b)=lz a*lz b := by simp [lz,mul_add,Real.exp_add]
namespace Bs
variable (B:Bs)
def ph (i z) := √z^(2*B.j+1)*es (B.C i) z
structure Ok : Prop where
  j : B.j≤1
  n : ∑i∈range B.n,nm (B.C i)≤1e25
  l : Gd 19 42 7 (∑i∈range B.n,|B.ph i ·|)
def Ip (b ε:ℝ) := ∀(y:ℝ≥0) c,0≤ c→ c≤274e3→|Kq B.j b (1+y) c-∑i∈range B.n,B.ph i (1+y)*Kq B.j b (lz (B.u i)) c|≤ε*om y
variable {B} (o:B.Ok)
include o
lemma Ok.an {N} (v:∑i∈range B.n,nm (B.C i)≤ N) {k:ℕ→ℝ} (h:∀i,|k i|≤ M) : An 5e8 (∑i∈range B.n,B.ph i ·*k i) (3e4^(2*B.j+1)*N*M) :=
  .mono (.sum fun i _=>((An.sqrt.pow _).mul (an_es le_rfl)).mul (.const (h i))) (by have:=(abs_nonneg _).trans (h 0);/-> this : 0 ≤ M  ⊢ ∑ i ∈ range B.n, 3e4 ^ (2 * B.j + 1) * nm (B.C i) * M ≤ 3e4 ^ (2 * B.j + 1) * N * M -/ grw [←sum_mul,←mul_sum,v])
lemma Ok.big (p:1≤ z) : ∑i∈range B.n,|B.ph i z|≤ z^2*1e25 := by
  grw [←o.n,mul_sum];sm i;have:=Real.one_le_sqrt.2 p
  --> i : ℕ;  x✝ : i ∈ range B.n;  this : 1 ≤ √z  ⊢ |B.ph i z| ≤ z ^ 2 * nm (B.C i)
  rw [ph,abs_mul];gcongr;swap;/-> ⊢ |es (B.C i) z| ≤ nm (B.C i) -/ exact es_le le_rfl (by pos)
  --> ⊢ |√z ^ (2 * B.j + 1)| ≤ z ^ 2
  grw [abs_of_pos (by pos),show 2*B.j+1≤2*2 by have:=o.j;omega,pow_mul,Real.sq_sqrt (by pos)]
lemma Ok.in (p:1≤ z) (q:z≤2.718^19) : ∑i∈range B.n,|B.ph i z|≤7 := by
  have h i:|(SignType.sign (B.ph i z):ℝ)|≤1:=by cases SignType.sign (B.ph i z)<;>simp
  simpa using le_of_abs_le (Gd.le (m:=42) (fun i l=>le_trans (by grw [abs_sum_le_sum_abs,←le_abs_self (∑_∈_,_)];sm j;grw [abs_mul,h,mul_one]) (o.l i l))
    ((o.an o.n h).mono (N:=3e38) (by grw [o.j]<;>norm_num)) p q)
lemma Ok.leb (y:ℝ≥0) : ∑i∈range B.n,|B.ph i (1+y)|≤7*om y := tail y (by norm_num) (o.in (by simp)) (by grw [o.big (by simp)];/-> ⊢ (1 + ↑y) ^ 2 * 1e25 ≤ 1e26 * (1 + ↑y) ^ 2 -/ linarith [sq_nonneg (1+y:ℝ)])
set_option maxHeartbeats 200000 in
lemma Ok.ip {N} (V:∑i∈range B.n,nm (B.C i)≤ N) {b m n} (g:∀i<5*13*n+1,Gd 19 m (0.72*ε) fun z=>Kh B.j b z (gz 13 n i)-∑k∈range B.n,B.ph k z*Kh B.j b (lz (B.u k)) (gz 13 n i))
    (u:∀i< B.n,lz (B.u i)≤5e8) (h:(0≤ b∧b≤6)∧ 1e-26≤ε∧ 0< m∧ 0< n∧ 3e4*3e4*6*42^B.j*(1+b*42)≤ M∧
    14*M≤ε*8^n ∧M+3e4^(2*B.j+1)*N*1e3≤0.72*ε*8^m) : B.Ip b ε := fun y c p q=>by
  --> ⊢ |Kq B.j b (1 + ↑y) c - ∑ i ∈ range B.n, B.ph i (1 + ↑y) * Kq B.j b (lz (B.u i)) c| ≤ ε * om y
  obtain ⟨h,e,m0,n0,k,l⟩:=h;have z1:1≤(1+y:ℝ):=by simp
  --> h : 0 ≤ b ∧ b ≤ 6;  e : 1e-26 ≤ ε;  m0 : 0 < m;  n0 : 0 < n
  --> k : 3e4 * 3e4 * 6 * 42 ^ B.j * (1 + b * 42) ≤ M
  --> l : 14 * M ≤ ε * 8 ^ n ∧ M + 3e4 ^ (2 * B.j + 1) * N * 1e3 ≤ 0.72 * ε * 8 ^ m
  have f {z c} (p:0≤ c) (q:1≤ z):Kq B.j b z c=√(c/(c+1))*Kh B.j b z (c+1):=by
    rw [Kq,pow_succ,pow_mul,show kq z c^2=c*z*(z+c)⁻¹^2 by simp [kq,div_pow,mul_pow,p,zero_le_one.trans q];ring];simp [kq,Kh,p];/-> ⊢ (c * z * ((z + c) ^ 2)⁻¹) ^ B.j * (√z * √c / (z + c)) * (1 - b * (c * z * ((z + c) ^ 2)⁻¹)) = √c / √(c + 1) * (√z * √(c + 1) * (z + c)⁻¹ * (c * z * ((z + c) ^ 2)⁻¹) ^ B.j * (1 - b * (c * z * ((z + c) ^ 2)⁻¹))) -/ fr
  refine tail y e (fun r=>?_) ?_<;>generalize (1+y:ℝ)=z at *;swap
  --> z : ℝ;  z1 : 1 ≤ z
  --> ⊢ |Kq B.j b z c - ∑ i ∈ range B.n, B.ph i z * Kq B.j b (lz (B.u i)) c| ≤ 1e26 * z ^ 2
  · have k {z} (q:1≤ z):|Kq B.j b z c|≤1:=(Kq_le h (by pos) p).trans (pow_le_one₀ (by pos) (by norm_num))
    grw [abs_sub,k z1,abs_sum_le_sum_abs,sum_le_sum fun i _=>by grw [abs_mul,k (lz1 _),mul_one],o.big z1];/-> ⊢ 1 + z ^ 2 * 1e25 ≤ 1e26 * z ^ 2 -/ nlinarith
  --> z : ℝ;  z1 : 1 ≤ z;  r : z ≤ 2.718 ^ 19
  --> ⊢ |Kq B.j b z c - ∑ i ∈ range B.n, B.ph i z * Kq B.j b (lz (B.u i)) c| ≤ ε
  simp only [f p,z1,lz1,mul_left_comm _ √_,←mul_sum,←mul_sub]
  --> ⊢ |√(c / (c + 1)) * (Kh B.j b z (c + 1) - ∑ i ∈ range B.n, B.ph i z * Kh B.j b (lz (B.u i)) (c + 1))| ≤ ε
  grw [abs_mul,abs_of_nonneg (by pos),div_le_one_of_le₀ (by simp) (by pos),Real.sqrt_one,one_mul]
  --> ⊢ |Kh B.j b z (c + 1) - ∑ i ∈ range B.n, B.ph i z * Kh B.j b (lz (B.u i)) (c + 1)| ≤ ε
  have s {z} (p:1≤ z) (q:z≤5e8):An 5e8 (fun _=>√z) 3e4∧An 5e8 (fun _=>z) 5e8:=
    ⟨.const (by rw [abs_of_nonneg (by pos),Real.sqrt_le_left]<;>linarith),.const (by rwa [abs_of_pos (by pos)])⟩
  --> s : ∀ {z : ℝ}, 1 ≤ z → z ≤ 5e8 → An 5e8 (fun x => √z) 3e4 ∧ An 5e8 (fun x => z) 5e8
  have a {z d:ℝ→ℝ} (a:An 5e8 (Real.sqrt <|z ·) 3e4∧An 5e8 z 5e8) (c:An 5e8 (Real.sqrt <|d ·) 3e4∧An 5e8 d 5e8) (i:An 5e8 (fun t=>(z t+(d t-1))⁻¹) 6) (q:An 5e8 _ 42):An 5e8 (fun t=>Kh B.j b (z t) (d t)) M:=
    have o:=An.const abs_one.le;
    ((((a.1.mul c.1).mul i).mul (q.pow _)).mul (o.sub (.mul (.const (abs_of_nonneg h.1).le) q))).mono k
  have v {z} (p:1≤ z) q:=a (s p q) ⟨.sqrt,.var⟩ (.inv (sub_nonneg.2 p) fun _=>by ring) (.q z (sub_nonneg.2 p) (by simp;pos) fun t _=>by obtain ⟨c,_,rfl⟩:=exists_nonneg_add_of_le p;rw [add_sub_cancel_left,show 1+c+(t-1)=t+c by ring];/-> p✝ : 0 ≤ c✝;  q✝ : c✝ ≤ 274e3;  t : ℝ;  x✝ : t ≥ 1;  p : 1 ≤ 1 + c;  q : 1 + c ≤ 5e8  ⊢ (t - 1) * (1 + c) * (t + c)⁻¹ ^ 2 = (1 + c) / (t + c) * (1 - (1 + c) / (t + c)) -/ fr)
  --> v : ∀ {z : ℝ}, 1 ≤ z → z ≤ 5e8 → An 5e8 (fun t => Kh B.j b z t) M
  refine Gd.le (U:=13) (m:=n) (f:=fun d=>Kh B.j b z d-∑i∈range B.n,B.ph i z*Kh B.j b (lz (B.u i)) d) (fun i j=>?_) ((v z1 (by linarith)).sub (.sum fun i j=>.mul (.const le_rfl) (v (lz1 _) (u i (mem_range.1 j)))))
    (by simpa) (by linarith) ⟨by have:=h.1;have:0≤ M:=le_trans (by pos) k;grw [←sum_mul,o.in z1 r];linarith,by norm_num [n0];/-> ⊢ 0 < ε -/ pos⟩
  --> i : ℕ;  j : i < 5 * 13 * n + 1
  --> ⊢ |(fun d => Kh B.j b z d - ∑ i ∈ range B.n, B.ph i z * Kh B.j b (lz (B.u i)) d) (gz 13 n i)| ≤ 0.72 * ε
  have p:1≤ gz 13 n i:=Real.one_le_exp (by grw [←Real.neg_one_le_cos];/-> ⊢ 0 ≤ ↑13 * (1 + -1) / 2 -/ simp)
  have q:gz 13 n i≤2.719^13:=by grw [←(exp_nat _).2,gz,Real.cos_le_one];/-> ⊢ exp (↑13 * (1 + 1) / 2) ≤ exp ↑13 -/ norm_num
  refine (g i j).le ((a ⟨.sqrt,.var⟩ (s p (by linarith)) (.inv (sub_nonneg.2 p) fun _=>rfl) (.q (gz 13 n i-1) (sub_nonneg.2 p) (by simpa) fun t _=>by have:=sub_nonneg.2 p;fr)).sub (o.an V fun k=>?_)) z1 r ⟨l.2,by norm_num [m0];pos⟩
  --> k : ℕ  ⊢ |Kh B.j b (lz (B.u k)) (gz 13 n i)| ≤ 1e3
  have r:=lz1 (B.u k);generalize lz (B.u k)=z,gz 13 n i=d at p q r;have:=sub_nonneg.2 p
  --> z1 : 1 ≤ z✝;  r✝ : z✝ ≤ 2.718 ^ 19;  d : ℝ;  p : 1 ≤ d;  q : d ≤ 2.719 ^ 13;  r : 1 ≤ z
  --> this : 0 ≤ d - 1  ⊢ |Kh B.j b z d| ≤ 1e3
  have t:(d-1)*z*(z+(d-1))⁻¹^2≤1/4:=by field_simp;/-> ⊢ (d - 1) * z * 4 ≤ (z + (d - 1)) ^ 2 -/ linarith [sq_nonneg (z-d+1)]
  grw [Kh,abs_mul,abs_of_nonneg (by pos),abs_sub_le_iff.2 ⟨sub_le_self 1 (by have:=h.1;pos),by grw [h.2,t];norm_num⟩,pow_le_one₀ (by pos) (t.trans (by norm_num)),
    show √z≤ z+(d-1) by rw [Real.sqrt_le_left]<;>nlinarith only [p,r],show √d≤1e3 by rw [Real.sqrt_le_left]<;>linarith];/-> ⊢ (z + (d - 1)) * 1e3 * (z + (d - 1))⁻¹ * 1 * 1 ≤ 1e3 -/ eqr
lemma Ok.two {b} (h:B.Ip b ε) (e:0≤ε) (y z:ℝ≥0) (p:0≤ c) (q:c≤274e3) : |Kq B.j b ((1+y)*(1+z)) c-
    ∑i∈range B.n,∑j∈range B.n,B.ph i (1+y)*B.ph j (1+z)*Kq B.j b (lz (B.u i+B.u j)) c|≤8*ε*om y*om z := by
  have k y {a} (l:1≤ a):=h y (c/a) (by pos) ((div_le_self p l).trans q)
  --> k : ∀ (y : ℝ≥0) {a : ℝ}, 1 ≤ a → |Kq B.j b (1 + ↑y) (c / a) - ∑ i ∈ range B.n, B.ph i (1 + ↑y) * Kq B.j b (lz (B.u i)) (c / a)| ≤ ε * om y
  have:=om1 y;have u:=om1 z
  --> this : 1 ≤ om y;  u : 1 ≤ om z
  grw [abs_sub_le _ (∑i∈range B.n,B.ph i (1+y)*Kq B.j b (lz (B.u i)) (c/(1+z))),Kq_mul (by pos),k y (by simp),←sum_sub_distrib,abs_sum_le_sum_abs,
    sum_le_sum (g:=(|B.ph · (1+y)| *(ε*om z))) fun i _=>?_,←sum_mul,o.leb];/-> ⊢ ε * om y + 7 * om y * (ε * om z) ≤ 8 * ε * om y * om z -/ linear_combination ε*om y*u
  --> i : ℕ;  x✝ : i ∈ range B.n
  --> ⊢ |B.ph i (1 + ↑y) * Kq B.j b (lz (B.u i)) (c / (1 + ↑z)) - …| ≤ |B.ph i (1 + ↑y)| * (ε * om z)
  have l:=lz1 (B.u i);grw [←k z l,←abs_mul];/-> l : 1 ≤ lz (B.u i)  ⊢ … ≤ |B.ph i (1 + ↑y) * (Kq B.j b (1 + ↑z) (c / lz (B.u i)) - ∑ i_1 ∈ range B.n, B.ph i_1 (1 + ↑z) * Kq B.j b (lz (B.u i_1)) (c / lz (B.u i)))| -/ simp (disch:=positivity) only [←Kq_mul,mul_sub,mul_sum,lz_add,mul_comm (lz (B.u i)),mul_assoc,le_rfl]
end Bs

/-- The Laplace transform of `f • m` is small. -/
def Sl (m:Law ℝ≥0) (f:ℝ≥0→ℝ) (ε:ℝ) := Tame f∧∀s:ℝ≥0,|E m fun y=>f y*ex s (1+y)|≤ε*ex s 0.5
variable {m n:Law ℝ≥0} {f g:ℝ≥0→ℝ} {δ:ℝ}
lemma Sl.le (h:Sl m f ε) : |E m f|≤ε := by simpa [ex] using h.2 0
lemma Sl.mono (h:Sl m f ε) (e:∀y,g y=f y) (l:ε≤δ) : Sl m g δ := funext e▸⟨h.1,fun s=>by grw [h.2,l]⟩
lemma Sl.lc (h:Sl m f ε) (k:Sl m g δ) (a b:ℝ) : Sl m (fun y=>a*f y-b*g y) (|a| *ε+|b| *δ) :=
  ⟨by have:=h.1;have:=k.1;tame,fun s=>by lin [sub_mul,mul_assoc];grw [abs_sub,abs_mul,abs_mul,h.2,k.2];/-> ⊢ |a| * (ε * ex (↑s) 0.5) + |b| * (δ * ex (↑s) 0.5) ≤ (|a| * ε + |b| * δ) * ex (↑s) 0.5 -/ eqr⟩
lemma Sl.div [Fine m] (h:Sl m f ε) (p:0≤ c) : Sl m (fun y=>f y/(1+y+c)) (ε/(c+0.5)) := by
  have:=h.1;have:=(abs_nonneg _).trans h.le;refine ⟨by tame,fun s=>?_⟩
  --> this✝ : Tame f;  this : 0 ≤ ε;  s : ℝ≥0
  --> ⊢ |E m fun y => (fun y => f y / (1 + ↑y + c)) y * ex (↑s) (1 + ↑y)| ≤ ε / (c + 0.5) * ex (↑s) 0.5
  have d:=D1.of (fun y t=>f y/(1+y+c)*exp (-(t*(1+y)))*exp (-(t*c))) fun y t=> -(f y*exp (-(t*(1+y))))*exp (-(t*c))
  --> d : D1 (fun p => f p.1 / (1 + ↑p.1 + c) * exp (-(↑p.2 * (1 + ↑p.1))) * exp (-(↑p.2 * c))) fun p => -(f p.1 * exp (-(↑p.2 * (1 + ↑p.1)))) * exp (-(↑p.2 * c))
  obtain ⟨C,k⟩:=Fine.bd m fun y=>|f y/(1+y+c)|
  --> C : ℝ
  --> k : ∀ (f_1 : ℝ≥0 → ℝ) (ε : ℝ), Tame f_1 → (∀ (x : ℝ≥0), |f_1 x| ≤ ε * |f x / (1 + ↑x + c)|) → |E m f_1| ≤ ε * C
  refine le_of_mul_le_mul_right (le_of_eps C fun e q=>?_) (Real.exp_pos (-(s*c)))
  --> e : ℝ;  q : e > 0  ⊢ … * exp (-(↑s * c)) ≤ ε / (c + 0.5) * ex (↑s) 0.5 * exp (-(↑s * c)) + e * C
  let t:=max ↑s (-log e)
  have:=norm_sub_le_integral_of_norm_deriv_le_of_le (f:=fun t=>E m fun y=>f y/(1+y+c)*ex t.toNNReal (1+y)*ex t.toNNReal c) (B:=fun t=>ε*(exp (-(t*0.5))*exp (-(t*c))))
    (le_max_left ..:s≤ t) (Tame.c (by tame)).continuousOn (fun t i=>(d.law m (s.2.trans_lt i.1)).differentiableAt.differentiableWithinAt)
    (.of_forall fun t i=>by have i:0< t:=s.2.trans_lt i.1;rw [(d.law m i).deriv];lin [];grw [norm_mul,norm_neg,Real.norm_eq_abs,h.2];/-> ⊢ ε * ex (↑t.toNNReal) 0.5 * ‖exp (-(↑t.toNNReal * c))‖ ≤ ε * (exp (-(t * 0.5)) * exp (-(t * c))) -/ simp [i.le,mul_assoc])
    (Continuous.intervalIntegrable (by fun_prop) ..)
  --> this : ‖(E m fun y => f y / (1 + ↑y + c) * ex (↑(max (↑s) (-log e)).toNNReal) (1 + ↑y) * ex (↑(max (↑s) (-log e)).toNNReal) c) - E m fun y => f y / (1 + ↑y + c) * ex (↑(↑s).toNNReal) (1 + ↑y) * ex (↑(↑s).toNNReal) c‖ ≤ ∫ (t : ℝ) in ↑s..max (↑s) (-log e), ε * (exp (-(t * 0.5)) * exp (-(t * c)))
  rw [intervalIntegral.integral_eq_sub_of_hasDerivAt (f:=fun t=> -(ε/(c+0.5)*exp (-(t*0.5))*exp (-(t*c)))) (by intros;dv;fr) (Continuous.intervalIntegrable (by fun_prop) ..)] at this
  --> this : … ≤ -(ε / (c + 0.5) * exp (-(max (↑s) (-log e) * 0.5)) * exp (-(max (↑s) (-log e) * c))) - -(ε / (c + 0.5) * exp (-(↑s * 0.5)) * exp (-(↑s * c)))
  grw [norm_sub_rev,←norm_sub_norm_le,E_mulr,Real.norm_eq_abs (E ..),k _ e (by tame) fun y=>?_,neg_sub_neg,sub_le_self (_*_) (by pos)] at this;/-> this : ‖(E m fun y => …) * ex (↑(↑s).toNNReal) c‖ - e * C ≤ ε / (c + 0.5) * exp (-(↑s * 0.5)) * exp (-(↑s * c)) -/ simpa using this
  --> this : ‖(E m fun y => …) * ex (↑(↑s).toNNReal) c‖ - |E m fun y => f y / (1 + ↑y + c) * ex (↑(max (↑s) (-log e)).toNNReal) (1 + ↑y) * ex (↑(max (↑s) (-log e)).toNNReal) c| ≤ …
  --> y : ℝ≥0
  --> ⊢ |f y / (1 + ↑y + c) * ex (↑(max (↑s) (-log e)).toNNReal) (1 + ↑y) * ex (↑(max (↑s) (-log e)).toNNReal) c| ≤ e * |f y / (1 + ↑y + c)|
  grw [abs_mul,abs_mul,Real.abs_exp,Real.abs_exp,mul_assoc,mul_comm];gcongr
  --> ⊢ exp (-(↑(max (↑s) (-log e)).toNNReal * (1 + ↑y))) * exp (-(↑(max (↑s) (-log e)).toNNReal * c)) ≤ e
  grw [←p,←y.coe_nonneg,←Real.le_coe_toNNReal,←le_max_right];/-> ⊢ exp (-(-log e * (1 + 0))) * exp (-(↑(max (↑s) (-log e)).toNNReal * 0)) ≤ e -/ simp [Real.exp_log q]
lemma Sl.frac [Fine m] (h:Sl m f ε) (p:0≤ z) (q:z≤ c) : Sl m (fun y=>f y*(z/(1+y+c))) ε :=
  have:=(abs_nonneg _).trans h.le;have r:=p.trans q
  ((h.div r).lc h z 0).mono (fun _=>by ring) (by grw [abs_zero,abs_of_nonneg p,show z≤ c+0.5 by linarith];/-> ⊢ (c + 0.5) * (ε / (c + 0.5)) + 0 * ε ≤ ε -/ eqr)
lemma Sl.kk [Fine m] (h:Sl m f ε) (p:0≤ z) (q:0≤ c) : Sl m (fun y=>f y*(kq (1+y) z*kq (1+y) c)) ε := by
  have:=(abs_nonneg _).trans h.le;have k:=(h.lc ((h.frac p le_rfl).frac q le_rfl) (1/2) (1/2)).frac (z:=2*√z*√c) (c:=z+c) (by pos) (by grw [two_mul_le_add_sq];/-> this : 0 ≤ ε  ⊢ √z ^ 2 + √c ^ 2 ≤ z + c -/ simp [p,q])
  --> this : 0 ≤ ε
  --> k : Sl m (fun y => (1 / 2 * f y - 1 / 2 * (f y * (z / (1 + ↑y + z)) * (c / (1 + ↑y + c)))) * (2 * √z * √c / (1 + ↑y + (z + c)))) (|1 / 2| * ε + |1 / 2| * ε)
  exact k.mono (fun y=>by unfold kq;field_simp;rw [Real.sq_sqrt (by pos)];ring) (by simp;/-> ⊢ 2⁻¹ * ε + 2⁻¹ * ε ≤ ε -/ eqr)
lemma Sl.KK [Fine m] (h:Sl m (fun _=>1) ε) (p:0≤ z) (q:0≤ c) (b) : |E m fun y=>Kq 0 0 (1+y) z*Kq 1 b (1+y) c|≤(1+|b|)*ε :=
  have k:=(h.kk p q).kk q q;((k.lc (k.kk q q) 1 b).mono (fun _=>by unfold Kq;ring) (by simp;eqr)).le
lemma ex_lip {a b:ℝ} (p:0≤ a) (q:0≤ b) : |exp (-b)-exp (-a)|≤|b-a| := by
  simpa using mvt (f:=(exp <| -·)) (g:=fun t=> -exp (-t)) (C:=1) fun t i=>⟨by dv;ring,by simpa using (le_min p q).trans i.1⟩
lemma Sl.of [Good m] [Good n] (b:E (m+n) (1+·)≤1e13) (h:∀z≥1,z≤2.718^93→|E (m-n) fun y=>ex (1e-38*(0.5+y)) z|≤ε) : Sl (m-n) (fun _=>1) (ε+1e-24) := ⟨by tame,fun s=>by
  --> ⊢ |E (m - n) fun y => (fun x => 1) y * ex (↑s) (1 + ↑y)| ≤ (ε + 1e-24) * ex (↑s) 0.5
  have k (f:_→ℝ) (g:ℝ) (l:∀y:ℝ≥0,|f y|≤ g*(1+y)) (t:Tame f) (p:0≤ g):|E (m-n) f|≤ g*1e13:=by grw [←b,E_lsub,abs_sub,E_abs m l,E_abs n l,←E_mul];/-> ⊢ ((E m fun x => g * (1 + ↑x)) + E n fun x => g * (1 + ↑x)) ≤ E (m + n) fun x => g * (1 + ↑x) -/ rfl
  have:=(abs_nonneg _).trans (h 1 le_rfl (by norm_num))
  --> this : 0 ≤ ε
  rw [E_congr (g:=fun y:ℝ≥0=>ex s (0.5+y)*ex s 0.5) fun _=>by simp [←Real.exp_add];ring,E_mulr,abs_mul,Real.abs_exp];gcongr
  --> ⊢ |E (m - n) fun y => ex (↑s) (0.5 + ↑y)| ≤ ε + 1e-24
  obtain a|a:=le_total (s:ℝ) 1e-38
  --> a : ↑s ≤ 1e-38
  · grw [←h 1 le_rfl (by norm_num),←sub_le_iff_le_add',abs_sub_abs_le_abs_sub,←E_sub,k _ 1e-38 (fun y=>(ex_lip (by pos) (by pos)).trans ?_) (by tame) (by pos)];/-> ⊢ 1e-38 * 1e13 ≤ 1e-24 -/ norm_num
    --> y : ℝ≥0  ⊢ |↑s * (0.5 + ↑y) - 1e-38 * (0.5 + ↑y) * 1| ≤ 1e-38 * (1 + ↑y)
    apply abs_sub_le_of_nonneg_of_le<;>nlinarith [y.coe_nonneg,s.coe_nonneg]
  --> a : 1e-38 ≤ ↑s
  obtain c|c:=le_total (s:ℝ) 200
  --> c : ↑s ≤ 200
  · grw [←h (s*1e38) (by linarith) (by linarith)];/-> ⊢ |E (m - n) fun y => ex (↑s) (0.5 + ↑y)| ≤ |E (m - n) fun y => ex (1e-38 * (0.5 + ↑y)) (↑s * 1e38)| + 1e-24 -/ exact le_add_of_le_of_nonneg (congrArg _ (E_congr fun _=>congrArg exp (by ring))).le (by pos)
  --> c : 200 ≤ ↑s
  grw [k _ (exp (100:ℕ))⁻¹ (fun y=>?_) (by tame) (by pos),←(exp_nat _).1];/-> ⊢ (2.718 ^ 100)⁻¹ * 1e13 ≤ ε + 1e-24 -/ linarith
  --> y : ℝ≥0  ⊢ |ex (↑s) (0.5 + ↑y)| ≤ (exp ↑100)⁻¹ * (1 + ↑y)
  grw [Real.abs_exp,←c,←y.coe_nonneg];/-> ⊢ exp (-(200 * (0.5 + 0))) ≤ (exp ↑100)⁻¹ * (1 + 0) -/ norm_num [Real.exp_neg]⟩
end A
end

end

section -- A.Schauder

set_option autoImplicit false
noncomputable section
namespace A
open Finset Filter Topology
open scoped NNReal
open Real (exp log)
/-! The fixed point theorems of Brouwer (by a discrete Stokes formula mod 2) and Schauder. -/
section
variable {ι:Type} [Fintype ι] [DecidableEq ι]
abbrev Form (ι) := Finset ι→(ι→ℕ)→ ZMod 2
def cob (α:Form ι) : Form ι := fun S x=>∑i∈S,(α (S.erase i) (x+Pi.single i 1)-α (S.erase i) x)
lemma cob2 (α:Form ι) (S x) : cob (cob α) S x=0 := by
  simp only [cob,←sum_sub_distrib];rw [sum_sigma']
  --> ⊢ ∑ x_1 ∈ S.sigma S.erase, (α ((S.erase x_1.fst).erase x_1.snd) (x + Pi.single x_1.fst 1 + Pi.single x_1.snd 1) - α ((S.erase x_1.fst).erase x_1.snd) (x + Pi.single x_1.fst 1) - (α ((S.erase x_1.fst).erase x_1.snd) (x + Pi.single x_1.snd 1) - α ((S.erase x_1.fst).erase x_1.snd) x)) = 0
  refine sum_involution (fun p _=>⟨p.2,p.1⟩) (fun p _=>?_) (by simp+contextual [Sigma.ext_iff]) (by simp+contextual [Ne.symm]) (by simp)
  --> p : (_ : ι) × ι;  x✝ : p ∈ S.sigma S.erase  ⊢ (long)
  dsimp;rw [erase_right_comm,add_right_comm x];grind only
def cup (f:ι→(ι→ℕ)→ ZMod 2) : List ι→ Form ι | []=>1 | j::l=>cob fun S x=>f j x*cup f l S x
def cube (S:Finset ι) (x y:ι→ℕ) := ∀i,y i=x i∨i∈S∧y i=x i+1
lemma cup0 {f j l S} {x:ι→ℕ} {c} (m:j∈l) (h:∀y,cube S x y→ f j y=c) : cup f l S x=0 := by
  induction l generalizing S x with
  --> m : j ∈ []  ⊢ cup f [] S x = 0
  | nil=>simp at m
  | cons a l ih=>
    --> a : ι
    --> ih : ∀ {S : Finset ι} {x : ι → ℕ}, j ∈ l → (∀ (y : ι → ℕ), cube S x y → f j y = c) → cup f l S x = 0
    --> m : j ∈ a :: l  ⊢ cup f (a :: l) S x = 0
    obtain _|⟨_,m⟩:=m
    --> ⊢ cup f (j :: l) S x = 0
    · trans c*cob (cup f l) S x;swap;cases l;simp [cup,cob];/-> ih : ∀ {S : Finset ι} {x : ι → ℕ}, j ∈ head✝ :: tail✝ → … → cup f (head✝ :: tail✝) S x = 0  ⊢ c * cob (cup f (head✝ :: tail✝)) S x = 0 -/ simp [cup,cob2]
      --> ⊢ cup f (j :: l) S x = c * cob (cup f l) S x
      rw [cob,mul_sum];sc i;beta_reduce;rw [h,h,mul_sub]<;>intro<;>simp;/-> i : ι;  x✝ : i ∈ S  ⊢ Pi.single i 1 i✝ = 0 ∨ i✝ ∈ S ∧ Pi.single i 1 i✝ = 1 -/ grind
    --> m : List.Mem j l
    exact sum_eq_zero fun i _=>by beta_reduce;rw [ih m,ih m];simp;/-> i : ι;  x✝ : i ∈ S  ⊢ ∀ (y : ι → ℕ), cube (S.erase i) x y → f j y = c -/ all_goals exact fun y k=>h y fun a=>by have:=k a;simp at this;grind
lemma miranda (f:ι→(ι→ℕ)→ ZMod 2) (N) (a:∀j x,x j=0→ f j x=0) (b:∀j x,x j=N→ f j x=1) : ∃x,(∀i,x i≤ N)∧∀j c,∃y,cube univ x y∧f j y≠c := by
  by_contra! h
  --> h : ∀ (x : ι → ℕ), (∀ (i : ι), x i ≤ N) → ∃ j c, ∀ (y : ι → ℕ), cube univ x y → f j y = c  ⊢ False
  let I (S:Finset ι) (g:(ι→ℕ)→ ZMod 2) (x:ι→ℕ):=∑y∈Fintype.piFinset fun i=>if i∈S then range N else {x i},g y
  have s S i (m:i∈S) g x:I S g x=I (S.erase i) (fun y=>∑t∈range N,g (Function.update y i t)) x:=by
    simp only [I,←sum_product'];/-> ⊢ ∑ y ∈ Fintype.piFinset fun i => if i ∈ S then range N else {x i}, g y = ∑ x ∈ (Fintype.piFinset fun i_1 => if i_1 ∈ S.erase i then range N else {x i_1}) ×ˢ range N, g (Function.update x.1 i x.2) -/ refine sum_nbij' (fun y=>(Function.update y i (x i),y i)) (fun p=>Function.update p.1 i p.2) ?_ ?_ ?_ ?_ ?_<;>simp<;>clear *-m<;>grind
  have t S i (m:i∉S) g x:I S (fun y=>g (Function.update y i (x i))) x=I S g x:=sum_congr rfl fun y k=>by
    --> S : Finset ι;  i : ι;  m : i ∉ S;  g : (ι → ℕ) → ZMod 2;  x y : ι → ℕ
    --> k : y ∈ Fintype.piFinset fun i => if i ∈ S then range N else {x i}
    --> ⊢ (fun y => g (Function.update y i (x i))) y = g y
    have:=Fintype.mem_piFinset.1 k i;simp [m] at this;/-> this : y i = x i -/ simp [←this]
  have k (l:List ι) (n:l.Nodup):I l.toFinset (cup f l l.toFinset) (fun _=>N)=1:=by
    induction l with
    --> n : [].Nodup  ⊢ (I [].toFinset (cup f [] [].toFinset) fun x => N) = 1
    | nil=>simp [I,cup]
    | cons j l ih=>
      --> j : ι;  ih : l.Nodup → (I l.toFinset (cup f l l.toFinset) fun x => N) = 1;  n : (j :: l).Nodup
      --> ⊢ (I (j :: l).toFinset (cup f (j :: l) (j :: l).toFinset) fun x => N) = 1
      simp at n;rw [←ih n.2,←t l.toFinset j (by simp [n])]
      --> n : j ∉ l ∧ l.Nodup
      --> ⊢ … = I l.toFinset (fun y => cup f l l.toFinset (Function.update y j N)) fun x => N
      have e (y:ι→ℕ) i t:Function.update y i t+Pi.single i 1=Function.update y i (t+1):=by ext k;/-> k : ι  ⊢ (Function.update y i t + Pi.single i 1) k = Function.update y i (t + 1) k -/ by_cases e:k=i<;>simp [e]
      have c S (g:ι→_→ ZMod 2) x:I S (fun y=>∑i∈S,g i y) x=∑i∈S,I S (g i) x:=sum_comm
      rw [cup];unfold cob;rw [c];refine ((sum_eq_single_of_mem j (List.mem_toFinset.2 (.head l)) fun i m o=>(s _ i m ..).trans (sum_eq_zero fun y _=>?_)).trans ((s _ j (List.mem_toFinset.2 (.head l)) ..).trans ?_))<;>
        simp only [e,fun y i S=>sum_range_sub (fun t=>f j (Function.update y i t)*cup f l S (Function.update y i t))]
      --> i : ι;  m : i ∈ (j :: l).toFinset;  o : i ≠ j;  y : ι → ℕ
      --> x✝ : y ∈ Fintype.piFinset fun i_1 => if i_1 ∈ (j :: l).toFinset.erase i then range N else {N}
      --> ⊢ f j (Function.update y i N) * cup f l ((j :: l).toFinset.erase i) (Function.update y i N) - f j (Function.update y i 0) * cup f l ((j :: l).toFinset.erase i) (Function.update y i 0) = 0
      · rw [cup0 (j:=i) (c:=1),cup0 (j:=i) (c:=0)];/-> ⊢ f j (Function.update y i N) * 0 - f j (Function.update y i 0) * 0 = 0 -/ simp
        --> ⊢ i ∈ l
        all_goals first|simpa [o] using m|(intro z c;(first|apply a|apply b);simpa using c i)
      --> ⊢ (I ((j :: l).toFinset.erase j) (fun y => f j (Function.update y j N) * cup f l ((j :: l).toFinset.erase j) (Function.update y j N) - f j (Function.update y j 0) * cup f l ((j :: l).toFinset.erase j) (Function.update y j 0)) fun x => N) = …
      · simp [a,b,n]
  --> k : ∀ (l : List ι), l.Nodup → (I l.toFinset (cup f l l.toFinset) fun x => N) = 1
  refine zero_ne_one (.trans (sum_eq_zero fun y m=>?_).symm (k _ univ.nodup_toList))
  --> y : ι → ℕ
  --> m : y ∈ Fintype.piFinset fun i => if i ∈ univ.toList.toFinset then range N else {(fun x => N) i}
  --> ⊢ cup f univ.toList univ.toList.toFinset y = 0
  simp at m⊢;obtain ⟨j,c,h⟩:=h y (m · |>.le);/-> m : ∀ (a : ι), y a < N;  j : ι;  c : ZMod 2;  h : ∀ (y_1 : ι → ℕ), cube univ y y_1 → f j y_1 = c  ⊢ cup f univ.toList univ y = 0 -/ exact cup0 (by simp) h
lemma brouwer (g:(ι→ℝ)→ι→ℝ) (b:∀p j,0≤ g p j∧g p j≤20) (c:∀(P:ℕ→ι→ℝ) p j,(∀i,Tendsto (P · i) U (𝓝 (p i)))→ Tendsto (fun n=>g (P n) j) U (𝓝 (g p j))) : ∃p,g p=p := by
  choose x l y k e using fun n:ℕ=>miranda (fun j x=>if g (x ·/(n+1)) j< x j/(n+1) then 1 else 0) (21*(n+1)) (by simp+contextual [b])
    fun j x e=>if_pos (by grw [(b ..).2,e];push_cast;field_simp;/-> n : ℕ;  j : ι;  x : ι → ℕ;  e : x j = 21 * (n + 1)  ⊢ 20 < 21 -/ norm_num)
  --> x : ℕ → ι → ℕ;  l : ∀ (n : ℕ) (i : ι), x n i ≤ 21 * (n + 1);  y : ℕ → ι → ZMod 2 → ι → ℕ
  --> k : ∀ (n : ℕ) (j : ι) (c : ZMod 2), cube univ (x n) (y n j c)
  --> e : ∀ (n : ℕ) (j : ι) (c : ZMod 2), (if g (fun x => ↑(y n j c x) / (↑n + 1)) j < ↑(y n j c j) / (↑n + 1) then 1 else 0) ≠ c
  choose p _ t using fun i=>(isCompact_Icc (a:=(0:ℝ)) (b:=21)).ultrafilter_le_nhds' ((hyperfilter ℕ).map fun n=>x n i/(n+1))
    (mem_map.2 (univ_mem' fun n=>⟨by pos,(div_le_iff₀ (by pos)).2 (mod_cast l n i)⟩))
  --> p : ι → ℝ;  h✝ : ∀ (i : ι), p i ∈ Set.Icc 0 21
  --> t : ∀ (i : ι), ↑(Ultrafilter.map (fun n => ↑(x n i) / (↑n + 1)) (hyperfilter ℕ)) ≤ 𝓝 (p i)
  have u j c i:Tendsto (fun n=>y n j c i/(n+1:ℝ)) U (𝓝 (p i)):=Tendsto.squeeze (t i) (add_zero (p i)▸Tendsto.add (t i) U_inv)
    (fun n=>by have:=k n j c i;dsimp;gcongr;omega) fun n=>by have:=k n j c i;simp only [←add_div];gcongr;norm_cast;/-> j : ι;  c : ZMod 2;  i : ι;  n : ℕ;  this : y n j c i = x n i ∨ i ∈ univ ∧ y n j c i = x n i + 1  ⊢ y n j c i ≤ x n i + 1 -/ omega
  exact ⟨p,funext fun j=>(le_of_tendsto_of_tendsto' (c _ _ j (u j 0)) (u j 0 j) fun n=>le_of_lt (by simpa using e n j 0)).antisymm
    (le_of_tendsto_of_tendsto' (u j 1 j) (c _ _ j (u j 1)) fun n=>by simpa using e n j 1)⟩
end
structure Int0 (m:Law ℝ≥0) : Prop where
  s : Supp m fun x=>(x:ℝ)≤274e3
  m : ms m=20
def hat (n j:ℕ) (x:ℝ≥0) : ℝ := max 0 (min 1 (n*x-j+1:ℝ))-max 0 (min 1 (n*x-(j+1:ℕ)+1:ℝ))
@[fun_prop] lemma that (n j) : Tame (hat n j) := by unfold hat;/-> ⊢ Tame fun x => max 0 (min 1 (↑n * ↑x - ↑j + 1)) - max 0 (min 1 (↑n * ↑x - ↑(j + 1) + 1)) -/ tame
lemma hat0 (n j x) : 0≤ hat n j x := by rw [hat,sub_nonneg];gcongr;/-> ⊢ j ≤ j + 1 -/ simp
lemma Int0.hats {m} (h:Int0 m) {n N:ℕ} (p:0< n) (l:274000*n< N) {f:ℝ≥0→ℝ} (t:Tame f) {δ} (c:∀x y:ℝ≥0,(x:ℝ)≤274e3→|(y:ℝ)-x|≤1/n→|f y-f x|≤δ) :
    |∑j:Fin N,E m (hat n j)*f (j/n)-E m f|≤20*δ := by
  rw [←h.m,←E_const];merge;refine h.s.abs fun x i=>?_
  --> x : ℝ≥0;  i : ↑x ≤ 274e3  ⊢ |∑ i, hat n (↑i) x * f (↑↑i / ↑n) - f x| ≤ δ
  have k:Pm fun j:Fin N=>hat n j x:=⟨fun _=>hat0 ..,by
    --> ⊢ ∑ x_1, hat n (↑x_1) x = 1
    rw [←sum_range (hat n · x)];refine (sum_range_sub' (fun j=>max 0 (min 1 (n*x-j+1:ℝ))) N).trans ?_
    --> ⊢ max 0 (min 1 (↑n * ↑x - ↑0 + 1)) - max 0 (min 1 (↑n * ↑x - ↑N + 1)) = 1
    replace l:=Nat.succ_le_of_lt l;rify at l;rw [min_eq_left (by simp;pos),max_eq_left (min_le_of_right_le (by nlinarith))];/-> l : 274000 * ↑n + 1 ≤ ↑N  ⊢ max 0 1 - 0 = 1 -/ simp⟩
  grw [←k.c (f x),←k.c δ,←sum_sub_distrib,abs_sum_le_sum_abs];sm j;rw [←mul_sub]
  --> j : Fin N;  x✝ : j ∈ univ  ⊢ |hat n (↑j) x * (f (↑↑j / ↑n) - f x)| ≤ hat n (↑j) x * δ
  obtain z|z:=(hat0 n j x).eq_or_lt;/-> z : 0 = hat n (↑j) x -/ simp [←z]
  --> z : 0 < hat n (↑j) x
  grw [abs_mul,abs_of_pos z,c x _ i];rw [abs_le];push_cast [hat] at z⊢;field_simp;clear *-z;/-> z : 0 < max 0 (min 1 (↑n * ↑x - ↑↑j + 1)) - max 0 (min 1 (↑n * ↑x - (↑↑j + 1) + 1))  ⊢ -1 ≤ ↑↑j - ↑n * ↑x ∧ ↑↑j - ↑n * ↑x ≤ 1 -/ grind
theorem schauder (Γ:Law ℝ≥0→ Law ℝ≥0) (b:∀m [Good m],Int0 (Γ m)) (c:∀M m,Cv M m→ Cv (Γ <|M ·) (Γ m)) : ∃m,Int0 m∧Eqv m (Γ m) := by
  have:=fun m [Good m]=>(b m).s.good
  --> this : ∀ (m : Law ℝ≥0) [Good m], Good (Γ m)
  let A (n:ℕ) (p:Fin (274000*(n+1)+1)→ℝ):Law ℝ≥0:=atm p (·/(n+1:ℕ))
  choose p e using fun n=>brouwer (fun p j=>E (Γ (A n p)) (hat (n+1) j)) (fun p j=>⟨E_pos _ (hat0 _ _),
    (E_mono _ (g:=fun _=>1) fun x=>(sub_le_self _ (by simp)).trans (by simp)).trans (b _).m.le⟩)
    fun P p j h=>(c _ _ ⟨inferInstance,fun f _=>by ev [A,atm];exact tendsto_finsetSum _ fun i _=>(h i).abs.mul_const _⟩).t _ (that ..)
  --> p : (n : ℕ) → Fin (274000 * (n + 1) + 1) → ℝ
  --> e : ∀ (n : ℕ), (fun j => E (Γ (A n (p n))) (hat (n + 1) ↑j)) = p n
  have k n:=b (A n (p n))
  --> k : ∀ (n : ℕ), Int0 (Γ (A n (p n)))
  obtain ⟨m,v⟩:=ex_cv (k · |>.s) (k · |>.m) (2+274e3) (by simp [sz])
  --> m : Law ℝ≥0;  v : Cv (fun x => Γ (A x (p x))) m
  refine ⟨m,⟨v.supp (k · |>.s),v.mass (k · |>.m)⟩,fun f t=>v.eq (c _ _ ⟨inferInstance,fun f t=>(v.t f t).congr_dist (Metric.tendsto_nhds.2 fun ε q=>U_le ?_)⟩) fun _=>rfl⟩
  --> f✝ : ℝ≥0 → ℝ;  t✝ : Tame f✝;  f : ℝ≥0 → ℝ;  t : Tame f;  ε : ℝ;  q : ε > 0
  --> ⊢ {x | (fun x => dist (dist (E (Γ (A x (p x))) f) (E (A x (p x)) f)) 0 < ε) x} ∈ atTop
  obtain ⟨δ,d,u⟩:=Metric.mem_uniformity_dist.1 ((isCompact_Icc (a:=0) (b:=274e3)).uniformContinuousAt_of_continuousAt f (fun _ _=>t.c.continuousAt) (Metric.dist_mem_uniformity (ε:=ε/40) (by pos)))
  --> δ : ℝ;  d : δ > 0
  --> u : ∀ ⦃a b : ℝ≥0⦄, dist a b < δ → (a, b) ∈ {x | x.1 ∈ Set.Icc 0 274e3 → (f x.1, f x.2) ∈ {p | dist p.1 p.2 < ε / 40}}
  filter_upwards [tendsto_one_div_add_atTop_nhds_zero_nat.eventually_lt_const d] with n l
  --> n : ℕ;  l : 1 / (↑n + 1) < δ  ⊢ dist (dist (E (Γ (A n (p n))) f) (E (A n (p n)) f)) 0 < ε
  have:=(k n).hats n.add_one_pos (lt_add_one _) t fun x y a b=>(abs_sub_comm ..).trans_le (@u x y ((abs_sub_comm ..).trans_lt (b.trans_lt (mod_cast l))) ⟨by simp,a⟩).le
  --> this : |∑ j, E (Γ (A n (p n))) (hat (n + 1) ↑j) * f (↑↑j / ↑(n + 1)) - E (Γ (A n (p n))) f| ≤ 20 * (ε / 40)
  simp [Real.dist_eq];rw [abs_sub_comm];nth_rw 1 [←e n];rw [E_atm fun _=>E_pos _ (hat0 _ _)];/-> ⊢ |∑ i, E (Γ (A n (p n))) (hat (n + 1) ↑i) * f (↑↑i / ↑(n + 1)) - E (Γ (A n (p n))) f| < ε -/ linarith

lemma Int0.om {m} (h:Int0 m) : E (T m) om≤1+1e-40 := by
  have:=h.s.good;unfold A.om;lin [ms_T]
  --> this : Good m  ⊢ (1 + 1e-56 * E (T m) fun x => (1 + ↑x / 548e5) ^ 200) ≤ 1 + 1e-40
  grw [Sub.T m (B:=55) (.pow ⟨by tame,by pos,fun _ _=>by rw [←sub_nonneg];push_cast;ring_nf;pos⟩ _)
    ((h.s.mono (g:=fun _=>2.75) fun _ h=>by grw [h];norm_num).trans (by norm_num [h.m])),h.m]
  --> ⊢ 1 + 1e-56 * ((1 + ↑0 / 548e5) ^ 200 * exp (55 - 20)) ≤ 1 + 1e-40
  have:=(exp_nat 35).2;norm_num at this⊢;linarith
def Ed1 (η a:Law ℝ≥0) := push (prd η (prd a a)) fun p=>mg (1+p.1) p.2.1 p.2.2
structure Eta (η:Law ℝ≥0) : Prop where
  s : Supp η fun x=>(1+x:ℝ)≤274e3
  m : ms η=20
variable {η a b π:Law ℝ≥0} [Good η] [Good a] [Good b] [Good π]
instance : Good (Ed1 η a) := .push _ _
lemma Eta.ed (h:Eta η) (m:ms a=1) : Int0 (Ed1 η a) :=
  ⟨fun f t p=>by ev [Ed1];refine h.s _ (by tame) fun l m=>?_;ep;exact p _ (le_trans (mg_le (1+l) ..) m),by simp [Ed1,h.m,m]⟩
def LF (η:Law ℝ≥0) (x y z:ℝ≥0) := E η fun l=>log (1+(1+l)/(1+z)/((1+x)*(1+y)))
lemma syL (η) [Good η] : Sy (LF η) := ⟨by unfold LF;tame,fun _ _ _=>by ec l;rw [mul_comm],fun _ _ _=>by ec l;congr 2;/-> l : ℝ≥0  ⊢ (1 + ↑l) / (1 + ↑x✝) / ((1 + ↑x✝²) * (1 + ↑x✝¹)) = (1 + ↑l) / (1 + ↑x✝¹) / ((1 + ↑x✝²) * (1 + ↑x✝)) -/ fr⟩
abbrev Lp (m:Law ℝ≥0) (s:ℝ) := E m (ex s ·)
lemma Lp1 (m s) : E m (fun y:ℝ≥0=>ex s (1+y))=exp (-s)*Lp m s := by ec y;simp [←Real.exp_add];/-> y : ℝ≥0  ⊢ -(s * (1 + ↑y)) = -s + -(s * ↑y) -/ ring
lemma Qd.lg (q:Qd) {r x z:ℝ} (a:1≤ r) (b:0≤ x) (c:1≤ z) : |∑k∈range 518,0.14*ex (r*sn k) z*(1-ex (r*sn k) x)-log (1+x/z)|≤ r*2e-29*x := by
  simpa [abs_of_nonneg b] using mvt (a:=0) (b:=x) (C:=r*2e-29) (f:=fun x=>∑k∈range 518,0.14*ex (r*sn k) z*(1-exp (-(r*sn k*x)))-log (1+x/z))
    (g:=fun x=>r*(es wn (r*(z+x))-(r*(z+x))⁻¹)) fun x m=>have:=(le_min le_rfl b).trans m.1
    ⟨by dv;rw [mul_sub,es,mul_sum];congr 1;(sc k;simp only [ex,wn,mul_add,neg_add,Real.exp_add];ring_nf);fr,by grw [abs_mul,q _ (by nlinarith),abs_of_pos (by pos)]⟩
def Fb (π:Law ℝ≥0) (k) := 1.001*exp (-sn k)*Lp π (sn k)+1e-13
def Eng (π δ:Law ℝ≥0) := ∑k∈range 518,0.14*(exp (-sn k)*Lp δ (sn k))^2/Fb π k
lemma Lp_mem (m:ms π=1) {s} (p:0≤ s) : 0≤ Lp π s∧Lp π s≤1 := ⟨by ep,m▸E_mono π fun y=>ex1 p y.2⟩
lemma Fb_mem (m:ms π=1) (k) : 0< Fb π k∧Fb π k≤2 := by
  obtain ⟨a,b⟩:=Lp_mem m (sn0 k).le;unfold Fb;refine ⟨by pos,?_⟩;grw [b,←sn0 k];/-> a : 0 ≤ Lp π (sn k);  b : Lp π (sn k) ≤ 1  ⊢ 1.001 * exp (-0) * 1 + 1e-13 ≤ 2 -/ norm_num
lemma le_Eng (m:ms π=1) (δ) {k} (h:k∈range 518) : 0.14*(exp (-sn k)*Lp δ (sn k))^2≤ Eng π δ*Fb π k :=
  (div_le_iff₀ (Fb_mem m k).1).1 (single_le_sum (fun k _=>div_nonneg (by pos:0≤0.14*(exp (-sn k)*Lp δ (sn k))^2) (Fb_mem m k).1.le) h)
lemma secant {u v f F:ℝ} (a:-20≤ u) (b:-20≤ v) (c:exp u≤ F) (d:exp v≤ F) : 0.99*(exp u-f)^2/F-13e9*(exp v-f)^2≤(exp u-f)*(u-v) := by
  obtain ⟨t,⟨i,j⟩,e⟩:∃t∈Set.uIcc u v,exp u-exp v=exp t*(u-v):=by
    simpa [segment_eq_uIcc,mul_comm,Set.uIcc_comm] using domain_mvt (x:=v) (y:=u) (fun x _=>(Real.hasDerivAt_exp x).hasDerivWithinAt.hasFDerivWithinAt) convex_univ
  have:25/exp t≤13e9:=by grw [←(le_min a b).trans i,Real.exp_neg];have:=(exp_nat 20).2;norm_num at this⊢;linarith
  grw [←this,←show exp t≤ F by grw [j];simp [Real.exp_monotone.map_max,c,d]];field_simp
  --> ⊢ 0.99 * (exp u - f) ^ 2 - 25 * (exp v - f) ^ 2 ≤ (exp u - f) * exp t * (u - v)
  linear_combination (exp u-f)*e+sq_nonneg ((exp u-f)/10-5*(exp v-f))
/-- An exact fixed point near an approximate one at which the Bethe functional is convex. -/
theorem fixed (q:Qd) (h:Eta η) (m:ms π=1) (r:Sl (T (Ed1 η π)-π) (fun _=>1) 4e-17)
    (c:∀a [Good a],ms a=1→ E a om≤1+1e-40→ Eng π (a-π)≤2e-17→ -(0.82*Eng π (a-π)+554e-22)≤ tri (LF η) (a-π) (a-π) a+tri (LF η) (a-π) (a-π) π) :
    ∃μ,Int0 μ∧Eqv μ (Ed1 η (T μ))∧Sl (T μ-π) (fun _=>1) 159e-11 := by
  let θ μ:=max 0 (min 1 (2-1e17*Eng π (T μ-π)));have t μ:0≤θ μ∧ 0≤1-θ μ:=by simp [θ]
  obtain ⟨μ,i,e⟩:=schauder (fun μ=>|θ μ|•Ed1 η (T μ)+|1-θ μ|•Ed1 η π) (fun μ _=>⟨fun f t p=>add_nonneg (mul_nonneg (by pos) ((h.ed (ms_T μ)).s f t p))
    (mul_nonneg (by pos) ((h.ed m).s f t p)),by simp [abs_of_nonneg,t,Ed1,m,h.m];ring⟩) fun M μ v=>⟨by have:=v.g;infer_instance,fun f t=>
    have:Tendsto (θ <|M ·) U (𝓝 (θ μ)):=.max tendsto_const_nhds (.min tendsto_const_nhds (.const_sub _ (.const_mul _ (tendsto_finsetSum _ fun k _=>
      .div_const (.const_mul _ (.pow (.const_mul _ (.sub_const (v.T.t _ (by have:=sn0 k;tame)) _)) 2)) _))))
    (this.abs.mul ((((Cv.const η).prd (v.T.prd v.T)).push _).t f t)).add ((this.const_sub 1).abs.mul_const _)⟩
  --> μ : Law ℝ≥0;  i : Int0 μ;  e : Eqv μ (|θ μ| • Ed1 η (T μ) + |1 - θ μ| • Ed1 η π)
  have:=i.s.good;set A:=Eng π (T μ-π) with hA;obtain ⟨t0,t1⟩:=t μ
  --> this : Good μ;  t0 : 0 ≤ θ μ;  t1 : 0 ≤ 1 - θ μ
  have A0:0≤ A:=sum_nonneg fun k _=>div_nonneg (by pos) (Fb_mem m k).1.le
  have lt (μ) [Good μ] s:Lp (T μ) s=exp (Lp μ s-ms μ):=T_char _ (by simp) (by simp [←Real.exp_add,mul_add,add_comm])
  have sl {δ s ε} (p:0≤ε):|E δ fun y:ℝ≥0=>1*ex s (1+y)|≤ε*ex s 0.5↔exp (-s)*Lp δ s^2≤ε^2:=by
    rw [←sq_le_sq₀ (by pos) (by pos),sq_abs,E_mul,Lp1,show exp (-s)=ex s 0.5^2 by simp [←Real.exp_nat_mul];ring];/-> ⊢ (1 * (ex s 0.5 ^ 2 * Lp δ s)) ^ 2 ≤ (ε * ex s 0.5) ^ 2 ↔ ex s 0.5 ^ 2 * Lp δ s ^ 2 ≤ ε ^ 2 -/ field_simp
  replace r s (p:0≤ s):exp (-s)*Lp _ s^2≤_:=(sl (by pos)).1 (r.2 (.mk s p))
  --> r : ∀ (s : ℝ), 0 ≤ s → exp (-s) * Lp (T (Ed1 η π) - π) s ^ 2 ≤ 4e-17 ^ 2
  have se s F (p:0≤ s) (a:Lp (T μ) s≤ F) (b:Lp (T (Ed1 η π)) s≤ F):0.99*(0.14*exp (-s)*Lp (T μ-π) s^2/F)-3e-24≤0.14*(exp (-s)*Lp (T μ-π) s)*Lp (μ-Ed1 η π) s:=by
    rw [lt] at a b;have:=secant (f:=Lp π s) (by simp [i.m];ep) (by simp [(h.ed m).m];ep) a b;have r:=r s p
    --> a : exp (Lp μ s - ms μ) ≤ F;  b : exp (Lp (Ed1 η π) s - ms (Ed1 η π)) ≤ F
    --> this : 0.99 * (exp (Lp μ s - ms μ) - Lp π s) ^ 2 / F - 13e9 * (exp (Lp (Ed1 η π) s - ms (Ed1 η π)) - Lp π s) ^ 2 ≤ (exp (Lp μ s - ms μ) - Lp π s) * (Lp μ s - ms μ - (Lp (Ed1 η π) s - ms (Ed1 η π)))
    --> r : exp (-s) * Lp (T (Ed1 η π) - π) s ^ 2 ≤ 4e-17 ^ 2
    rw [←lt,←lt,i.m,(h.ed m).m] at this;simp only [Lp,E_lsub,NNReal.coe_mk] at this r⊢;linear_combination 0.14*exp (-s)*this+0.14*13e9*r
  have up r (a:1≤ r) (b:r≤1.2):∑k∈range 518,0.14*(exp (-(r*sn k))*Lp (T μ-π) (r*sn k))*Lp (μ-Ed1 η π) (r*sn k)≤θ μ*(0.82*A+56e-21):=by
    have k (u v:Law ℝ≥0) [Good u] [Good v] (x:ms u=1) (y:ms v=1):=(h.ed x).s.abs (f:=fun x:ℝ≥0=>E v fun y:ℝ≥0=>∑k∈range 518,0.14*ex (r*sn k) (1+y)*(1-ex (r*sn k) x)-log (1+x/(1+y)))
      (g:=fun _=>E v fun _=>7e-24) (fun x l=>E_abs v (fun y=>(q.lg a x.coe_nonneg (by simp)).trans (by nlinarith)) (by unfold sn;tame)) (by unfold sn;/-> u v : Law ℝ≥0;  x : ms u = 1;  y : ms v = 1  ⊢ Tame fun x => E v fun y => ∑ k ∈ range 518, 0.14 * ex (r * exp (0.14 * ↑k - 68)) (1 + ↑y) * (1 - ex (r * exp (0.14 * ↑k - 68)) ↑x) - log (1 + ↑x / (1 + ↑y)) -/ tame)
    --> k : ∀ (u v : Law ℝ≥0) [Good u] [Good v], ms u = 1 → ms v = 1 → |E (Ed1 η u) fun x => E v fun y => ∑ k ∈ range 518, 0.14 * ex (r * sn k) (1 + ↑y) * (1 - ex (r * sn k) ↑x) - log (1 + ↑x / (1 + ↑y))| ≤ E (Ed1 η u) fun x => E v fun x => 7e-24
    have l (u v:Law ℝ≥0) [Good u] [Good v]:E (Ed1 η u) (fun x=>E v fun y=>log (1+x/(1+y)))=tri (LF η) u u v:=by
      ev [Ed1];swp η u;ec x;swp η u;ec y;swp η v;ec z l;/-> x y z l : ℝ≥0  ⊢ log (1 + ↑(mg (1 + l) x y) / (1 + ↑z)) = log (1 + (1 + ↑l) / (1 + ↑z) / ((1 + ↑x) * (1 + ↑y))) -/ simp [mg,div_right_comm]
    have a:=k π π m m;have b:=k π _ m (ms_T μ);have d:=k _ π (ms_T μ) m;have k:=k _ _ (ms_T μ) (ms_T μ)
    --> a : |E (Ed1 η π) fun x => E π fun y => ∑ k ∈ range 518, 0.14 * ex (r * sn k) (1 + ↑y) * (1 - ex (r * sn k) ↑x) - log (1 + ↑x / (1 + ↑y))| ≤ E (Ed1 η π) fun x => E π fun x => 7e-24
    --> b : |E (Ed1 η π) fun x => E (T μ) fun y => ∑ k ∈ range 518, 0.14 * ex (r * sn k) (1 + ↑y) * (1 - ex (r * sn k) ↑x) - log (1 + ↑x / (1 + ↑y))| ≤ E (Ed1 η π) fun x => E (T μ) fun x => 7e-24
    --> d : |E (Ed1 η (T μ)) fun x => E π fun y => ∑ k ∈ range 518, 0.14 * ex (r * sn k) (1 + ↑y) * (1 - ex (r * sn k) ↑x) - log (1 + ↑x / (1 + ↑y))| ≤ E (Ed1 η (T μ)) fun x => E π fun x => 7e-24
    --> k : |E (Ed1 η (T μ)) fun x => E (T μ) …| ≤ E (Ed1 η (T μ)) fun x => E (T μ) fun x => 7e-24
    lin [l,Lp1,m,ms_T,(h.ed m).m,(h.ed (ms_T μ)).m,abs_le] at a b d k
    --> a : -(20 * 7e-24) ≤ ∑ x ∈ range 518, 0.14 * (exp (-(r * sn x)) * Lp π (r * sn x)) * (20 - E (Ed1 η π) fun x_1 => ex (r * sn x) ↑x_1) - tri (LF η) π π π ∧ ∑ x ∈ range 518, 0.14 * (exp (-(r * sn x)) * Lp π (r * sn x)) * (20 - E (Ed1 η π) fun x_1 => ex (r * sn x) ↑x_1) - tri (LF η) π π π ≤ 20 * 7e-24
    --> b : -(20 * 7e-24) ≤ ∑ x ∈ range 518, 0.14 * (exp (-(r * sn x)) * Lp (T μ) (r * sn x)) * (20 - E (Ed1 η π) fun x_1 => ex (r * sn x) ↑x_1) - tri (LF η) π π (T μ) ∧ ∑ x ∈ range 518, 0.14 * (exp (-(r * sn x)) * Lp (T μ) (r * sn x)) * (20 - E (Ed1 η π) fun x_1 => ex (r * sn x) ↑x_1) - tri (LF η) π π (T μ) ≤ 20 * 7e-24
    --> d : -(20 * 7e-24) ≤ ∑ x ∈ range 518, 0.14 * (exp (-(r * sn x)) * Lp π (r * sn x)) * (20 - E (Ed1 η (T μ)) fun x_1 => ex (r * sn x) ↑x_1) - tri (LF η) (T μ) (T μ) π ∧ ∑ x ∈ range 518, 0.14 * (exp (-(r * sn x)) * Lp π (r * sn x)) * (20 - E (Ed1 η (T μ)) fun x_1 => ex (r * sn x) ↑x_1) - tri (LF η) (T μ) (T μ) π ≤ 20 * 7e-24
    --> k : -(20 * 7e-24) ≤ ∑ x ∈ range 518, 0.14 * (exp (-(r * sn x)) * Lp (T μ) (r * sn x)) * (20 - E (Ed1 η (T μ)) fun x_1 => ex (r * sn x) ↑x_1) - tri (LF η) (T μ) (T μ) (T μ) ∧ ∑ x ∈ range 518, 0.14 * (exp (-(r * sn x)) * Lp (T μ) (r * sn x)) * (20 - E (Ed1 η (T μ)) fun x_1 => ex (r * sn x) ↑x_1) - tri (LF η) (T μ) (T μ) (T μ) ≤ 20 * 7e-24
    trans θ μ*∑k∈range 518,0.14*(exp (-(r*sn k))*Lp (T μ-π) (r*sn k))*Lp (Ed1 η (T μ)-Ed1 η π) (r*sn k)
    --> ⊢ … ≤ θ μ * ∑ k ∈ range 518, 0.14 * (exp (-(r * sn k)) * Lp (T μ - π) (r * sn k)) * Lp (Ed1 η (T μ) - Ed1 η π) (r * sn k)
    · rw [mul_sum];sm k;have:=sn0 k;simp [Lp,e (ex (r*sn k) ·) (by tame),abs_of_nonneg,t0,t1];/-> k : ℕ;  x✝ : k ∈ range 518;  this : 0 < sn k  ⊢ (long) -/ eqr
    --> ⊢ θ μ * ∑ k ∈ range 518, … * Lp (Ed1 η (T μ) - Ed1 η π) (r * sn k) ≤ θ μ * (0.82 * A + 56e-21)
    obtain z|z:=le_total 2 (1e17*A);/-> z : 2 ≤ 1e17 * A -/ simp [θ,←hA,z]
    --> z : 1e17 * A ≤ 2
    have c:=c (T μ) (by simp) i.om (by linarith);gcongr
    --> c : -(0.82 * Eng π (T μ - π) + 554e-22) ≤ tri (LF η) (T μ - π) (T μ - π) (T μ) + tri (LF η) (T μ - π) (T μ - π) π
    --> ⊢ … ≤ 0.82 * A + 56e-21
    simp only [Lp,E_lsub,mul_sub,sub_mul,sum_sub_distrib,tri1,tri2] at a b c d k⊢
    --> a : -(20 * 7e-24) ≤ (∑ x ∈ range 518, 0.14 * (exp (-(r * sn x)) * E π fun x_1 => ex (r * sn x) ↑x_1) * 20 - ∑ x ∈ range 518, 0.14 * (exp (-(r * sn x)) * E π fun x_1 => ex (r * sn x) ↑x_1) * …) - tri (LF η) π π π ∧ (∑ x ∈ range 518, 0.14 * (exp (-(r * sn x)) * E π fun x_1 => ex (r * sn x) ↑x_1) * 20 - ∑ x ∈ range 518, 0.14 * (exp (-(r * sn x)) * E π fun x_1 => ex (r * sn x) ↑x_1) * …) - tri (LF η) π π π ≤ 20 * 7e-24
    --> c : -(0.82 * Eng π (T μ - π) + 554e-22) ≤ tri (LF η) (T μ) (T μ) (T μ) - tri (LF η) π (T μ) (T μ) - (tri (LF η) (T μ) π (T μ) - tri (LF η) π π (T μ)) + (tri (LF η) (T μ) (T μ) π - tri (LF η) π (T μ) π - (tri (LF η) (T μ) π π - tri (LF η) π π π))
    --> ⊢ (long)
    linarith [(syL η).l π (T μ) π,(syL η).l π (T μ) (T μ),(syL η).r π (T μ) π,(syL η).r π (T μ) (T μ)]
  have al r (a:1≤ r) (b:r≤1.2) k (l:k∈range 518):0.1386*(exp (-(r*sn k))*Lp (T μ-π) (r*sn k)^2)≤θ μ*(0.82*A+56e-21)+16e-22:=by
    have p k:0≤ r*sn k:=by unfold sn;/-> ⊢ 0 ≤ r * exp (0.14 * ↑k - 68) -/ pos
    grw [←up r a b,←sum_le_sum fun k _=>se _ 1 (p k) (Lp_mem (by simp) (p k)).2 (Lp_mem (by simp) (p k)).2,sum_sub_distrib,sum_const,←single_le_sum (by pos) l];simp;/-> ⊢ 0.1386 * (exp (-(r * sn k)) * ((E (T μ) fun x => ex (r * sn k) ↑x) - E π fun x => ex (r * sn k) ↑x) ^ 2) ≤ 0.99 * (0.14 * exp (-(r * sn k)) * ((E (T μ) fun x => ex (r * sn k) ↑x) - E π fun x => ex (r * sn k) ↑x) ^ 2) - 518 * 3e-24 + 16e-22 -/ linarith
  have fb k:Lp (T (Ed1 η π)) (sn k)≤ Fb π k/exp (-sn k):=by
    have r:=r _ (sn0 k).le;have a:=(Lp_mem m (sn0 k).le).1;have b:=Real.exp_pos (-sn k)
    --> r : exp (-sn k) * Lp (T (Ed1 η π) - π) (sn k) ^ 2 ≤ 4e-17 ^ 2;  a : 0 ≤ Lp π (sn k)
    --> b : 0 < exp (-sn k)
    have:exp (-sn k)*Lp (T (Ed1 η π)-π) (sn k)≤4e-17:=le_of_sq_le_sq (by grw [←r,mul_pow,pow_le_of_le_one b.le (by simp [(sn0 k).le]) two_ne_zero]) (by pos)
    rw [le_div_iff₀ b,Fb];rw [Lp,E_lsub] at this;/-> this : exp (-sn k) * ((E (T (Ed1 η π)) fun x => ex (sn k) ↑x) - E π fun x => ex (sn k) ↑x) ≤ 4e-17  ⊢ Lp (T (Ed1 η π)) (sn k) * exp (-sn k) ≤ 1.001 * exp (-sn k) * Lp π (sn k) + 1e-13 -/ linarith [mul_nonneg b.le a]
  have lo:=(sum_le_sum fun k l=>se (sn k) _ (sn0 k).le (by
    --> k : ℕ;  l : k ∈ ?m.3391  ⊢ Lp (T μ) (sn k) ≤ Fb π k / exp (-sn k)
    obtain z|z:=le_total 2 (1e17*A)
    --> z : 2 ≤ 1e17 * A
    · grw [←fb];/-> ⊢ Lp (T μ) (sn k) ≤ Lp (T (Ed1 η π)) (sn k) -/ exact (Eqv.T (fun f t=>by simp [e f t,θ,←hA,z]) _ (by unfold sn;tame)).le
    --> z : 1e17 * A ≤ 2
    have a:=le_Eng m (T μ-π) l;have b:=(Fb_mem m k).1;have c:=mul_nonneg (Real.exp_nonneg (-sn k)) (Lp_mem m (sn0 k).le).1
    --> l : k ∈ range 518;  a : 0.14 * (exp (-sn k) * Lp (T μ - π) (sn k)) ^ 2 ≤ Eng π (T μ - π) * Fb π k
    --> b : 0 < Fb π k;  c : 0 ≤ exp (-sn k) * Lp π (sn k)
    have:exp (-sn k)*Lp (T μ-π) (sn k)≤5e-4*Fb π k+8e-14:=le_of_sq_le_sq (by nlinarith only [a,b,z,hA,sq_nonneg (5e-4*Fb π k-8e-14)]) (by pos)
    rw [le_div_iff₀ (by pos),Fb];rw [Lp,E_lsub,Fb] at this;linarith) (fb k)).trans (by simpa only [one_mul] using up 1 le_rfl (by norm_num))
  --> lo : ∑ i ∈ range 518, (0.99 * (0.14 * exp (-sn i) * Lp (T μ - π) (sn i) ^ 2 / (Fb π i / exp (-sn i))) - 3e-24) ≤ θ μ * (0.82 * A + 56e-21)
  rw [sum_sub_distrib,←mul_sum,show ∑k∈range 518,_=A by sc k;fr,sum_const] at lo;simp at lo
  --> lo : 0.99 * A ≤ θ μ * (0.82 * A + 56e-21) + 518 * 3e-24
  have s:=mul_nonneg t1 (by pos:0≤0.82*A+56e-21)
  --> s : 0 ≤ (1 - θ μ) * (0.82 * A + 56e-21)
  refine ⟨μ,i,fun f t=>by simp [e f t,θ,←hA,show 1≤2-1e17*A by linarith],by tame,fun x=>(sl (by pos)).2 ?_⟩
  --> x : ℝ≥0  ⊢ exp (-↑x) * Lp (T μ - π) ↑x ^ 2 ≤ 159e-11 ^ 2
  obtain z|z:=lt_or_ge (x:ℝ) (sn 0)
  --> z : ↑x < sn 0
  · have o:sn 0≤1e-29:=by have:=(exp_nat 68).1;simp [sn,Real.exp_neg] at this⊢;grw [←this];/-> this : 2.718 ^ 68 ≤ exp 68  ⊢ (2.718 ^ 68)⁻¹ ≤ 1e-29 -/ norm_num
    have k μ (i:Int0 μ):|Lp (T μ) x-1|≤1e-20:=by
      have:=i.s.good;grw [lt,←neg_sub (ms μ),←Real.exp_zero,←neg_zero,ms,Lp,ex_lip le_rfl (sub_nonneg.2 (E_mono μ fun y=>ex1 x.coe_nonneg y.coe_nonneg)),sub_zero,←E_sub,i.s.abs (g:=fun _=>1e-22) fun y l=>?_];/-> this : Good μ  ⊢ (E μ fun x => 1e-22) ≤ 1e-20 -/ norm_num [i.m]
      --> this : Good μ;  y : ℝ≥0;  l : ↑y ≤ 274e3  ⊢ |1 - ex ↑x ↑y| ≤ 1e-22
      grw [←Real.exp_zero,←neg_zero,ex_lip (by pos) le_rfl];simp;grw [l,z,o];/-> ⊢ 1e-29 * 274e3 ≤ 1e-22 -/ norm_num
    have a:=k μ i;have b:=k _ (h.ed m);have r:=r x x.coe_nonneg
    --> a : |Lp (T μ) ↑x - 1| ≤ 1e-20;  b : |Lp (T (Ed1 η π)) ↑x - 1| ≤ 1e-20
    --> r : exp (-↑x) * Lp (T (Ed1 η π) - π) ↑x ^ 2 ≤ 4e-17 ^ 2
    grw [←Real.add_one_le_exp,←show 1/2≤(-x+1:ℝ) by linarith] at r;grw [show exp (-x)≤1 by simp,one_mul];simp only [Lp,E_lsub,abs_le] at a b r⊢
    --> r : 1 / 2 * ((E (T (Ed1 η π)) fun x_1 => ex ↑x ↑x_1) - E π fun x_1 => ex ↑x ↑x_1) ^ 2 ≤ 4e-17 ^ 2
    --> a : -1e-20 ≤ (E (T μ) fun x_1 => ex ↑x ↑x_1) - 1 ∧ (E (T μ) fun x_1 => ex ↑x ↑x_1) - 1 ≤ 1e-20
    --> b : -1e-20 ≤ (E (T (Ed1 η π)) fun x_1 => ex ↑x ↑x_1) - 1 ∧ (E (T (Ed1 η π)) fun x_1 => ex ↑x ↑x_1) - 1 ≤ 1e-20
    --> ⊢ ((E (T μ) fun x_1 => ex ↑x ↑x_1) - E π fun x_1 => ex ↑x ↑x_1) ^ 2 ≤ 159e-11 ^ 2
    have:=abs_le_of_sq_le_sq' (a:=Lp (T (Ed1 η π)) x-Lp π x) (b:=1e-10) (by nlinarith only [r,z,o]) (by pos)
    --> this : -1e-10 ≤ Lp (T (Ed1 η π)) ↑x - Lp π ↑x ∧ Lp (T (Ed1 η π)) ↑x - Lp π ↑x ≤ 1e-10
    apply sq_le_sq'<;>linarith
  --> z : sn 0 ≤ ↑x
  obtain y|y:=le_or_gt 42 (x:ℝ)
  --> y : 42 ≤ ↑x
  · obtain ⟨a,b⟩:=Lp_mem m x.coe_nonneg;obtain ⟨c,d⟩:=Lp_mem (ms_T μ) x.coe_nonneg
    --> a : 0 ≤ Lp π ↑x;  b : Lp π ↑x ≤ 1;  c : 0 ≤ Lp (T μ) ↑x;  d : Lp (T μ) ↑x ≤ 1
    have:|Lp (T μ-π) x|≤1:=abs_sub_le_of_nonneg_of_le c d a b
    grw [←sq_abs,this,←y,Real.exp_neg,←show _≤ exp 42 from (exp_nat 42).1];/-> ⊢ (2.718 ^ 42)⁻¹ * 1 ^ 2 ≤ 159e-11 ^ 2 -/ norm_num
  --> y : ↑x < 42
  have o k:sn k=exp 0.14^k*sn 0:=by simp [sn,←Real.exp_nat_mul,←Real.exp_add];/-> ⊢ 0.14 * ↑k - 68 = ↑k * 0.14 + -68 -/ ring
  have p:=sn0;obtain ⟨k,a,b⟩:=exists_nat_pow_near ((one_le_div (p 0)).2 z) (Real.one_lt_exp_iff.2 (by pos:0<(0.14:ℝ)))
  --> p : ∀ (k : ℕ), 0 < sn k;  k : ℕ;  a : exp 0.14 ^ k ≤ ↑x / sn 0;  b : ↑x / sn 0 < exp 0.14 ^ (k + 1)
  rw [le_div_iff₀ (p 0),←o] at a;rw [div_lt_iff₀ (p 0),pow_succ',mul_assoc,←o,←div_lt_iff₀ (p k)] at b
  --> a : sn k ≤ ↑x;  b : ↑x / sn k < exp 0.14
  have:=al _ ((one_le_div (p k)).2 a) (b.le.trans (by grw [Real.exp_bound_div_one_sub_of_interval]<;>norm_num)) k (mem_range.2 (not_le.1 fun l=>by
    --> l : 518 ≤ k  ⊢ False
    grw [sn,←show (4:ℕ)≤(0.14*k-68:ℝ) by grw [←l];norm_num,←(exp_nat _).1] at a;/-> a : 2.718 ^ 4 ≤ ↑x -/ linarith))
  --> this : 0.1386 * (exp (-(↑x / sn k * sn k)) * Lp (T μ - π) (↑x / sn k * sn k) ^ 2) ≤ θ μ * (0.82 * A + 56e-21) + 16e-22
  rw [div_mul_cancel₀ _ (p k).ne'] at this;/-> this : 0.1386 * (exp (-↑x) * Lp (T μ - π) ↑x ^ 2) ≤ θ μ * (0.82 * A + 56e-21) + 16e-22 -/ linarith
end A
end

end

section -- A.Inter


set_option autoImplicit false
noncomputable section
namespace A
open Finset Filter Topology
open scoped NNReal
open Real (exp log)
/-! The one-step replica symmetry breaking bound. -/
open Classical
variable {V Ω ι S:Type} [Fintype V] [DecidableEq V] [Fintype Ω] [Fintype ι] [Fintype S] {H N J:ℕ} (Q:Sv S H) (L:ℝ≥0)
lemma Pm.lg {p f:Ω→ℝ} {C} (h:Pm p) (a:∀x,0≤ f x) (b:∀x,f x≤ C) : 0≤ log (E (fl p) (exp <|f ·))∧log (E (fl p) (exp <|f ·))≤ C := by
  have o:=h.one a;use Real.log_nonneg o;grw [h.mono fun x=>Real.exp_le_exp.2 (b x)];/-> o : 1 ≤ E (fl p) fun x => exp (f x)  ⊢ log (E (fl p) fun x => exp C) ≤ C -/ simp [h.ms]
lemma tlg {X} [TopologicalSpace X] [Sp X] [DiscreteTopology X] {p f:X→Ω→ℝ} (C) (h:∀x,Pm (p x)) (a:∀x k,0≤ f x k) (b:∀x k,f x k≤ C) : Tame fun x=>log (E (fl (p x)) (exp <|f x ·)) :=
  .disc C fun x=>have k:=(h x).lg (a x) (b x);(abs_of_nonneg k.1).trans_le k.2
lemma le_nrm (f:Ω→ℝ) (k) : f k≤‖f‖ := (Real.le_norm_self _).trans (norm_le_pi_norm f k)
lemma tms (φ:Multiset ι→ Multiset Ω) (z:φ 0=0) (h:∀a g,φ (a::ₘg)=φ {a}+φ g) : Tame φ := .of_le (by fun_prop) (2+sm (φ {·}|>.card) ·) (by tame) fun g=>by
  --> ⊢ sz (φ g) ≤ 2 + sm (fun x => ↑(φ {x}).card) g
  simp [sz,sm];/-> ⊢ ↑(φ g).card ≤ (Multiset.map (fun x => ↑(φ {x}).card) g).sum -/ induction g using Multiset.induction<;>simp [*]
@[fun_prop] lemma tsm2 {X} [TopologicalSpace X] [Sp X] {u:X→ι→ℝ} {g:X→_} (a:∀i,Tame (u · i)) (b:Tame g) : Tame fun x=>sm (u x) (g x) := by
  have e (u:ι→ℝ) g:sm u g=∑i,sm (if ·=i then 1 else 0) g*u i:=by induction g using Multiset.induction<;>simp_all [sm,add_mul,sum_add_distrib]
  simp only [fun x=>e (u x)];/-> ⊢ Tame fun x => ∑ i, sm (fun x => if x = i then 1 else 0) (g x) * u x i -/ tame
abbrev Fl (r:V→ S→ℝ) : Law (V→ Multiset S) := atm (fun p:V×S=>r p.1 p.2) fun p=>Pi.single p.1 {p.2}
variable {r:V→ S→ℝ} {m:S→ℝ}
lemma Fl1 (h:∀v s,0≤ r v s) (v f) (t:Tame f) : E (T (Fl r)) (fun Y=>f (Y v))=E (Po (r v)) f := T_one (Fl r) (atm (r v) ({·})) (Pi.evalAddMonoidHom (fun _=>Multiset S) v) (.app v) (fun g z=>by
  --> ⊢ (E (Fl r) fun x => g ((Pi.evalAddMonoidHom (fun x => Multiset S) v) x)) = E (atm (r v) fun x => {x}) g
  simp [atm,Fintype.sum_prod_type,Pi.single_apply,apply_ite g,z]) f t
abbrev P3 (a:Law (Multiset S)) := push (prd a (prd a a)) fun p=>![p.1,p.2.1,p.2.2]
lemma t3 : Tame fun p:Multiset S×_×_=>![p.1,p.2.1,p.2.2] := .pi fun i=>by fin_cases i<;>simp<;>tame
lemma Fl3 (e:Fin 3→ Fin N) (f) (t:Tame f) : E (T (Fl fun _:Vx N=>m)) (fun Y=>f fun i=>Y (i,e i))=E (P3 (Po m)) f := by
  let a:Law (Multiset S):=atm m ({·});have t:=t.comp t3
  --> t : Tame fun x => f ![x.1, x.2.1, x.2.2]
  refine .trans (E_congr fun Y=>congrArg f (funext fun i=>by fin_cases i<;>rfl)) ((T_one _ (two a (two a a)) ⟨⟨fun Y:Vx N→_=>(Y (0,e 0),Y (1,e 1),Y (2,e 2)),rfl⟩,fun _ _=>rfl⟩
    (.pair (.app _) (.pair (.app _) (.app _))) (fun g (z:g (0,0,0)=0)=>?_) _ t).trans ?_)
  --> g : Multiset S × Multiset S × Multiset S → ℝ;  z : g (0, 0, 0) = 0
  --> ⊢ (E (Fl fun x => m) fun x => g ({ toFun := fun Y => (Y (0, e 0), Y (1, e 1), Y (2, e 2)), map_zero' := ⋯, map_add' := ⋯ } x)) = E (two a (two a a)) g
  · ev [two,E_ladd,a,atm,Fintype.sum_prod_type_right (α₂:=S),←sum_add_distrib];sc s
    --> s : S;  x✝ : s ∈ univ
    --> ⊢ ∑ i, |m s| * g (… (Pi.single i {s})) = |m s| * g ({s}, 0) + (|m s| * g (0, {s}, 0) + |m s| * g (0, 0, {s}))
    rw [←sum_subset (subset_univ {((0:Fin 3),e 0),(1,e 1),(2,e 2)}) (by intro v _ h;simp at h;simp [Pi.single_eq_of_ne',h,z])];/-> ⊢ ∑ x ∈ {(0, e 0), (1, e 1), (2, e 2)}, |m s| * g (… (Pi.single x {s})) = … -/ simp [Prod.zero_eq_mk]
  --> ⊢ (E (T (two a (two a a))) fun x => f ![x.1, x.2.1, x.2.2]) = E (P3 (Po m)) f
  rw [T_two _ _ _ t];/-> ⊢ (E (T a) fun y => E (T (two a a)) fun z => f ![(y, z).1, (y, z).2.1, (y, z).2.2]) = E (P3 (Po m)) f -/ exact E_congr fun y=>T_two _ _ _ (t.comp (f:=(y,·)) (by tame))
namespace Sv
def Zv (y) := E (fl (Q.q y)) (exp <|xh L ·)
def lZ (y) := log (Q.Zv L y)
def ZE (w:ℝ) (y:Fin 3→_) := log (E (Q.Ht y) fun h=>exp (max (L*w) (∑i,xh L (h i))))
@[fun_prop] lemma tZ : Tame (Q.lZ L) := tlg _ Q.p (by pos) fun _=>le_nrm _
@[fun_prop] lemma tE (w) : Tame (Q.ZE L w) := tlg _ Q.pm (by pos) fun _=>le_nrm _
@[fun_prop] lemma tΦ : Tame (Q.Φ L (N:=N) (J:=J)) := tlg ‖@vl H N J L‖ (fun _=>Q.pm _) (fun _=>Wh0 _ _) fun x h=>by
  --> ⊢ Wh L x.1 h ≤ ‖vl L‖
  obtain ⟨M,-,e⟩:=ex_Wh L x.1 h;/-> M : Finset ((Fin 3 → Fin N) × Fin J);  e : Wh L x.1 h = vl L M h -/ grw [e,le_nrm (vl L M),norm_le_pi_norm (vl L)]
abbrev Eb (w y) := Q.ZE L w y-∑i,Q.lZ L (y i)
lemma Z0 (y) : 0< Q.Zv L y := one_pos.trans_le ((Q.p y).one (by pos))
def qt (y k) := Q.q y k*exp (xh L k)/Q.Zv L y
lemma pt (y) : Pm (Q.qt L y) := have z:=Q.Z0 L y;⟨fun k=>by have:=(Q.p y).p0 k;unfold qt;pos,(sum_div ..).symm.trans (by rw [←E_fl];/-> ⊢ (E (fl (Q.q y)) fun i => exp (xh L i)) / Q.Zv L y = 1 -/ exact div_self z.ne')⟩
lemma tilt (Y:V→_) (f:_→ℝ) (p:∀h,0≤ f h) : log (E (Q.Ht Y) fun h=>exp (∑v,xh L (h v)+f h))=∑v,Q.lZ L (Y v)+log (E (Px (Q.qt L <|Y ·)) (exp <|f ·)) := by
  have z:=prod_pos (s:=univ) fun v _=>Q.Z0 L (Y v);have:=(pm_px (Q.pt L <|Y ·)).one p
  --> z : 0 < ∏ i, Q.Zv L (Y i);  this : 1 ≤ E (fl fun h => ∏ v, Q.qt L (Y v) (h v)) fun x => exp (f x)
  unfold lZ;rw [←Real.log_prod fun _ _=>(Q.Z0 ..).ne',←Real.log_mul z.ne' (by pos),E_fl,E_fl,mul_sum];congr 1;sc h;simp [qt,Real.exp_add,Real.exp_sum,prod_mul_distrib];/-> h : V → Fin (H + 1);  x✝ : h ∈ univ  ⊢ (∏ x, Q.q (Y x) (h x)) * ((∏ x, exp (xh L (h x))) * exp (f h)) = (∏ i, Q.Zv L (Y i)) * ((((∏ x, Q.q (Y x) (h x)) * ∏ x, exp (xh L (h x))) / ∏ i, Q.Zv L (Y i)) * exp (f h)) -/ fr
abbrev dv (v:Vx N) (g:Multiset (Eg N J)) := sm (fun e=>if tc v e then 1 else 0) g
lemma Φ_le (g:Multiset (Eg N J)) (Y) : Q.Φ L (g,Y)≤∑v,Q.lZ L (Y v)+(sm (fun e=>Q.Eb L (wj e.2) fun i=>Y (i,e.1 i)) g+L*∑v,(dv v g*dv v g-dv v g)) := by
  let u (h:Vx N→ Fin (H+1)) (e:Eg N J):=max (L*wj e.2-∑i,xh L (h (i,e.1 i))) 0;have p:=pm_px (Q.pt L <|Y ·)
  --> p : Pm fun h => ∏ v, Q.qt L (Y v) (h v)
  have s (u:Eg N J→ℝ) g (p:∀e,0≤ u e):0≤ sm u g:=Multiset.sum_nonneg (by simp;/-> u : Eg N J → ℝ;  p : ∀ (e : Eg N J), 0 ≤ u e  ⊢ ∀ (x : ℝ) (x_1 : Fin 3 → Fin N) (x_2 : Fin J), (x_1, x_2) ∈ g → u (x_1, x_2) = x → 0 ≤ x -/ grind only)
  have t h g:=s (u h) g (by pos)
  --> t : ∀ (h : Vx N → Fin (H + 1)) (g : Multiset (Eg N J)), 0 ≤ sm (u h) g
  have k (u:Eg N J→ℝ) g (p:∀e,0≤ u e) (M:Finset _) (h:∀e∈M,e∈g):∑e∈M,u e≤ sm u g:=by
    obtain ⟨g,rfl⟩:=exists_add_of_le ((Multiset.le_iff_subset M.2).2 h);/-> h : ∀ e ∈ M, e ∈ M.val + g  ⊢ ∑ e ∈ M, u e ≤ sm u (M.val + g) -/ simpa [sm] using s u g p
  refine le_trans ?_ ((Q.tilt L Y _ (t · g)).trans_le (add_le_add le_rfl ?_))
  --> ⊢ Q.Φ L (g, Y) ≤ log (E (Q.Ht Y) fun h => exp (∑ v, xh L (h v) + sm (u h) g))
  · refine Real.log_le_log (one_pos.trans_le ((Q.pm _).one (Wh0 _ _))) ((Q.pm _).mono fun h=>?_);obtain ⟨M,o,e⟩:=ex_Wh L g h;grw [e,vl,←k _ g (by pos) M o.1];gcongr 1
    --> h : Vx N → Fin (H + 1);  M : Finset ((Fin 3 → Fin N) × Fin J);  o : Ok tc g M
    --> e : Wh L g h = vl L M h
    --> ⊢ (∑ e ∈ M, ↑L * wj e.2 + ∑ v, if ∃ e ∈ M, tc v e then 0 else xh L (h v)) ≤ ∑ v, xh L (h v) + ∑ e ∈ M, u h e
    trans ∑v,xh L (h v)+∑e∈M,(L*wj e.2-∑v,if tc v e then xh L (h v) else 0);swap;gcongr;rw [Fintype.sum_prod_type];/-> e : (Fin 3 → Fin N) × Fin J;  a✝ : e ∈ M  ⊢ (↑L * wj e.2 - ∑ x, ∑ y, if tc (x, y) e then xh L (h (x, y)) else 0) ≤ u h e -/ exact le_max_of_le_left (sub_le_sub_left (sum_le_sum fun i _=>le_trans (if_pos (tc_self ..)).ge (single_le_sum (f:=fun j=>if tc (i,j) _ then xh L (h (i,j)) else 0) (by pos) (mem_univ _))) _)
    --> ⊢ … ≤ ∑ v, xh L (h v) + ∑ e ∈ M, (↑L * wj e.2 - ∑ v, if tc v e then xh L (h v) else 0)
    rw [sum_sub_distrib,sum_comm,add_sub_left_comm,←sum_sub_distrib];gcongr with v;split_ifs with a
    --> v : Fin 3 × Fin N;  a✝ : v ∈ univ;  a : ∃ e ∈ M, tc v e
    --> ⊢ 0 ≤ xh L (h v) - ∑ x ∈ M, if tc v x then xh L (h v) else 0
    · obtain ⟨e,a,b⟩:=a;rw [sum_eq_single_of_mem e a fun f m n=>if_neg fun c=>n (o.2 _ m _ a v c b)];/-> e : Eg N J;  a : e ∈ M;  b : tc v e  ⊢ 0 ≤ xh L (h v) - if tc v e then xh L (h v) else 0 -/ simp [b]
    --> v : Fin 3 × Fin N;  a✝ : v ∈ univ;  a : ¬∃ e ∈ M, tc v e
    --> ⊢ xh L (h v) ≤ xh L (h v) - ∑ x ∈ M, if tc v x then xh L (h v) else 0
    rw [sum_ite_of_false fun e m n=>a ⟨e,m,n⟩];/-> ⊢ xh L (h v) ≤ xh L (h v) - ∑ x ∈ M, 0 -/ simp
  --> ⊢ log (E (Px fun x => Q.qt L (Y x)) fun x => exp (sm (u x) g)) ≤ … + …
  induction g using Multiset.induction with | empty=>simp [sm,p.ms] | cons e g i
  --> e : Eg N J
  --> i : log (E (Px fun x => Q.qt L (Y x)) fun x => exp (sm (u x) g)) ≤ sm (fun e => Q.Eb L (wj e.2) fun i => Y (i, e.1 i)) g + ↑L * ∑ v, (dv v g * dv v g - dv v g)
  --> ⊢ log (E (Px fun x => Q.qt L (Y x)) fun x => exp (sm (u x) (e ::ₘ g))) ≤ sm … (e ::ₘ g) + ↑L * ∑ v, (dv v (e ::ₘ g) * dv v (e ::ₘ g) - dv v (e ::ₘ g))
  have c (u:_→ℝ):sm u (e::ₘg)=u e+sm u g:=by simp [sm]
  have l h:u h e≤ L:=max_le (by grw [wj1];simp;pos) (by pos)
  have b:Q.Eb L (wj e.2) (fun i=>Y (i,e.1 i))=log (E (Px (Q.qt L <|Y ·)) (exp <|u · e)):=by
    rw [Px_inj (Q.pt L <|Y ·) (fun i=>(i,e.1 i)) (fun _ _=>congrArg Prod.fst) fun h=>exp (max (_-∑i,xh L (h i)) 0),sub_eq_iff_eq_add',←tilt _ _ _ _ (by pos)];/-> ⊢ (Q.ZE L (wj e.2) fun i => Y (i, e.1 i)) = log (E (Q.Ht fun i => Y (i, e.1 i)) fun h => exp (∑ v, xh L (h v) + max (↑L * wj e.2 - ∑ i, xh L (h i)) 0)) -/ simp [ZE,add_max]
  have d v:0≤ dv v g:=s _ _ (by pos)
  have:=p.one (t · g);have:=p.one (f:=(u · e)) (by pos);have o:=Real.log_nonneg this
  --> this✝ : 1 ≤ E (fl fun h => ∏ v, Q.qt L (Y v) (h v)) fun x => exp (sm (u x) g)
  --> this : 1 ≤ E (fl fun h => ∏ v, Q.qt L (Y v) (h v)) fun x => exp (u x e)
  --> o : 0 ≤ log (E (fl fun h => ∏ v, Q.qt L (Y v) (h v)) fun x => exp (u x e))
  rw [show ∑v,_=∑v,(dv v g*dv v g-dv v g)+2*∑v with tc v e,dv v g by rw [sum_filter,mul_sum,←sum_add_distrib];sc v;simp only [dv,c];split_ifs<;>ring];simp only [c,b,Real.exp_add]
  --> ⊢ log (E (Px fun x => Q.qt L (Y x)) fun x => exp (u x e) * exp (sm (u x) g)) ≤ log (E (Px fun x => Q.qt L (Y x)) fun x => exp (u x e)) + sm … g + ↑L * (∑ v, (dv v g * dv v g - dv v g) + 2 * ∑ v with tc v e, dv v g)
  by_cases! x:∃v,tc v e∧∃f∈g,tc v f
  --> x : ∃ v, tc v e ∧ ∃ f ∈ g, tc v f
  · obtain ⟨v,a,f,m,n⟩:=x;have z:_≤ dv v g:=k _ g (by pos) {f} (by simpa)
    --> v : Fin 3 × Fin N;  a : tc v e;  f : Eg N J;  m : f ∈ g;  n : tc v f
    --> z : (∑ e ∈ {f}, if tc v e then 1 else 0) ≤ dv v g
    grw [p.mono (g:=fun h=>exp L*exp (sm (u h) g)) fun h=>by grw [l],E_mul,Real.log_mul (by pos) (by pos),i,←single_le_sum (fun v _=>d v) (a:=v) (by simpa),←z]
    --> ⊢ log (exp ↑L) + (… + ↑L * ∑ v, (dv v g * dv v g - dv v g)) ≤ log (E (Px fun x => Q.qt L (Y x)) fun x => exp (u x e)) + sm (fun e => Q.Eb L (wj e.2) fun i => Y (i, e.1 i)) g + ↑L * (∑ v, (dv v g * dv v g - dv v g) + 2 * ∑ e ∈ {f}, if tc v e then 1 else 0)
    simp only [sum_singleton,if_pos n,Real.log_exp];linarith [L.coe_nonneg];simp only [←Real.exp_add];/-> ⊢ 0 < E (Px fun x => Q.qt L (Y x)) fun x => exp (u x e + sm (u x) g) -/ exact one_pos.trans_le (p.one fun h=>by have:=t h g;/-> h : Vx N → Fin (H + 1);  this : 0 ≤ sm (u h) g  ⊢ 0 ≤ u h e + sm (u h) g -/ pos)
  --> x : ∀ (v : Fin 3 × Fin N), tc v e → ∀ f ∈ g, ¬tc v f
  rw [show E _ _=E (Px (Q.qt L <|Y ·)) (exp <|u · e)*E (Px (Q.qt L <|Y ·)) fun h=>exp (sm (u h) g) from ?_,Real.log_mul (by pos) (by pos)];/-> ⊢ … + log (E (Px fun x => Q.qt L (Y x)) fun h => exp (sm (u h) g)) ≤ log (E (Px fun x => Q.qt L (Y x)) fun x => exp (u x e)) + … + … -/ linarith [(by pos<;>apply d:0≤ L*∑v with tc v e,dv v g)]
  --> ⊢ … = … * E (Px fun x => Q.qt L (Y x)) fun h => exp (sm (u h) g)
  rw [Px_op (Q.qt L <|Y ·) (Q.qt L <|Y ·) (ite <|tc · e) fun v f=>by by_cases a:tc v e<;>simp [a,(Q.pt ..).c],←E_mulr];ec a b;congr 2;/-> a b : Vx N → Fin (H + 1)  ⊢ u (fun v => if tc v e then a v else b v) e = u a e -/ simp [u,tc]
  --> a b : Vx N → Fin (H + 1)  ⊢ sm (u fun v => if tc v e then a v else b v) g = sm (u b) g
  refine congrArg _ (Multiset.map_congr rfl fun f m=>?_);/-> f : Eg N J;  m : f ∈ g  ⊢ u (fun v => if tc v e then a v else b v) f = u b f -/ simp only [u,fun i=>show ¬tc (i,f.1 i) e from (x _ · f m rfl),if_false]
lemma le_Φ (g:Multiset (Eg N J)) (Y) (h:∀e∈g,∀v,tc v e→ Y v=0) : ∑v,Q.lZ L (Y v)+L*WG _ wj g≤ Q.Φ L (g,Y) := by
  have w:0≤ WG _ wj g:=W0 g;have t:=Q.tilt L Y (fun _=>L*WG _ wj g) (by pos);simp only [E_const,(pm_px (Q.pt L <|Y ·)).ms,one_mul,Real.log_exp] at t
  --> w : 0 ≤ WG (Fin N) wj g
  --> t : log (E (Q.Ht Y) fun h => exp (∑ v, xh L (h v) + ↑L * WG (Fin N) wj g)) = ∑ v, Q.lZ L (Y v) + ↑L * WG (Fin N) wj g
  rw [←t];refine Real.log_le_log (one_pos.trans_le ((Q.pm _).one (by pos))) (Q.mono _ fun k z=>?_);obtain ⟨M,o,e⟩:=ex_W tc (wj ·.2) g
  --> k : Vx N → Fin (H + 1);  z : ∀ (v : Vx N), Y v = 0 → k v = 0;  M : Finset ((Fin 3 → Fin N) × Fin J)
  --> o : Ok tc g M;  e : W tc (fun x => wj x.2) g = ∑ a ∈ M, wj a.2
  --> ⊢ exp (∑ v, xh L (k v) + ↑L * WG (Fin N) wj g) ≤ exp (Wh L (g, Y).1 k)
  grw [WG,e,←le_Wh L g k M o,vl,mul_sum,add_comm];gcongr with v;split_ifs with a;swap;/-> v : Vx N;  a✝ : v ∈ univ;  a : ¬∃ e ∈ M, tc v e  ⊢ xh L (k v) ≤ xh L (k v) -/ rfl
  --> v : Vx N;  a✝ : v ∈ univ;  a : ∃ e ∈ M, tc v e  ⊢ xh L (k v) ≤ 0
  obtain ⟨e,a,b⟩:=a;/-> e : Eg N J;  a : e ∈ M;  b : tc v e -/ simp [xh,z v (h e (o.1 e a) v b)]
abbrev FF (g:Multiset (Eg N J⊕Vx N×S)) := Q.Φ L (g.map ef).sum
lemma tef : Tame fun g:Multiset (Eg N J⊕Vx N×S)=>(g.map ef).sum := .pair (tms (fun g=>(g.map ef).sum.1) rfl (by simp)) (.pi fun v=>tms (fun g=>(g.map ef).sum.2 v) rfl (by simp))
lemma split (a:Eg N J→ℝ) (r:Vx N→ S→ℝ) : E (Po (Sum.elim a fun p=>r p.1 p.2)) (Q.FF L)=E (T (Fl r)) fun Y=>E (Po a) fun g=>Q.Φ L (g,Y) := by
  rw [E_comm _ _ (by tame),←T_two _ _ _ (by tame)]
  --> ⊢ E (Po (Sum.elim a fun p => r p.1 p.2)) (Q.FF L) = E (T (two (atm a fun x => {x}) (Fl r))) (Q.Φ L)
  exact T_one _ _ ⟨⟨fun g:Multiset _=>(g.map ef).sum,rfl⟩,by simp⟩ tef (by simp [atm,ef]) _ (by tame)
def Ee (J:ℕ) (a) := ∑j:Fin J,(J:ℝ)⁻¹*E (P3 a) (Q.Eb L (wj j))
lemma FF_le [NeZero J] (h:∀s,0≤ m s) {c:ℝ} (p:0≤ c) : E (Po (Sum.elim (fun _:Eg N J=>c*(J:ℝ)⁻¹) (m ·.2))) (Q.FF L)≤ N*(3*E (Po m) (Q.lZ L)+c*N^2*Q.Ee L J (Po m)+3*L*(c*N^2)^2) := by
  have e:=E_sm (r:=fun _:Eg N J=>c*(J:ℝ)⁻¹) (by pos);have:=NeZero.pos J
  --> e : ∀ (u : Eg N J → ℝ), E (Po fun x => c * (↑J)⁻¹) (sm u) = ∑ i, c * (↑J)⁻¹ * u i ∧ (E (Po fun x => c * (↑J)⁻¹) fun g => sm u g * sm u g) = ∑ i, c * (↑J)⁻¹ * (u i * (E (Po fun x => c * (↑J)⁻¹) (sm u) + u i))
  --> this : 0 < J
  have d (v:Vx N) (x:ℝ):∑e:Eg N J,(if tc v e then x else 0)=N^2*J*x:=by
    have:=Fintype.card_filter_piFinset_const_eq_of_mem univ v.1 (mem_univ v.2);simp at this;rw [Fintype.sum_prod_type_right];trans ∑_:Fin J,N^2*x;swap;simp;/-> this : #{f | f v.1 = v.2} = N ^ 2  ⊢ ↑J * (↑N ^ 2 * x) = ↑N ^ 2 * ↑J * x -/ ring
    --> this : #{f | f v.1 = v.2} = N ^ 2  ⊢ (∑ y, ∑ x_1, if tc v (x_1, y) then x else 0) = ∑ x_1, ↑N ^ 2 * x
    sc j;rw [←sum_filter,sum_const,nsmul_eq_mul,←Nat.cast_pow,←this];/-> j : Fin J;  x✝ : j ∈ univ  ⊢ ↑(#{a | tc v (a, j)}) * x = ↑(#{f | f v.1 = v.2}) * x -/ congr!
  grw [Q.split L _ fun _=>m,E_mono _ fun Y=>E_mono _ fun g=>Q.Φ_le L g Y];
  --> ⊢ (E (T (Fl fun x => m)) fun Y => E (Po fun x => c * (↑J)⁻¹) fun g => ∑ v, Q.lZ L (Y v) + (sm (fun e => Q.Eb L (wj e.2) fun i => Y (i, e.1 i)) g + ↑L * ∑ v, (dv v g * dv v g - dv v g))) ≤ …
  lin [(e _).1,(e _).2,ms_T,Fl1 (fun _=>h) _ _ (Q.tZ L),↓fun (e:Fin 3→ Fin N) w=>Fl3 (m:=m) e (Q.Eb L w) (by tame),ite_mul,mul_ite,zero_mul,mul_zero]
  --> ⊢ ∑ x, E (Po m) (Q.lZ L) + (∑ x, c * (↑J)⁻¹ * ((E (Po m) fun x_1 => E (Po m) fun x_2 => E (Po m) fun y => Q.ZE L (wj x.2) ![x_1, x_2, y]) - ∑ i, E (Po m) fun x => E (Po m) fun x_1 => E (Po m) fun y => Q.lZ L (![x, x_1, y] i)) + ↑L * ∑ x, ((∑ x_1, if tc x x_1 then c * (↑J)⁻¹ * ((∑ x_2, if tc x x_2 then c * (↑J)⁻¹ else 0) + if tc x x_1 then 1 else 0) else 0) - ∑ x_1, if tc x x_1 then c * (↑J)⁻¹ else 0)) ≤ …
  simp+contextual only [if_true,d];rw [Ee,←mul_sum,Fintype.sum_prod_type (α₂:=Fin J)];lin [Eb];simp only [sum_const,←mul_sum];simp only [card_univ,Fintype.card_prod,Fintype.card_fun,Fintype.card_fin,nsmul_eq_mul];push_cast;eqr
lemma le_FF (a:Eg N J→ℝ) (r:Vx N→ S→ℝ) (p:∀e,0≤ a e) (q:∀v s,0≤ r v s) (h:∀e,a e≠0→∀v,tc v e→ r v=fun _=>0) :
    ∑v,E (Po (r v)) (Q.lZ L)+L*E (Po a) (WG _ wj)≤ E (Po (Sum.elim a fun p=>r p.1 p.2)) (Q.FF L) := by
  have:=(WG_lip (Fin N) (@wj1 J)).t;rw [split,E_comm _ _ (by tame)];trans E (Po a) fun g=>E (T (Fl r)) fun Y=>∑v,Q.lZ L (Y v)+L*WG _ wj g
  --> this : Tame (WG (Fin N) wj)
  --> ⊢ … ≤ E (Po a) fun g => E (T (Fl r)) fun Y => ∑ v, Q.lZ L (Y v) + ↑L * WG (Fin N) wj g
  · lin [ms_T,Fl1 q _ _ (Q.tZ L)];/-> ⊢ … ≤ ∑ v, E (Po (r v)) (Q.lZ L) + ↑L * E (Po a) (WG (Fin N) wj) -/ rfl
  --> this : Tame (WG (Fin N) wj)
  --> ⊢ (E (Po a) fun g => E (T (Fl r)) fun Y => ∑ v, Q.lZ L (Y v) + ↑L * WG (Fin N) wj g) ≤ E (Po a) fun y => E (T (Fl r)) fun x => Q.Φ L (y, x)
  rw [←sub_nonneg];merge;refine Po_supp p (by tame) fun g k=>?_
  --> g : Multiset (Eg N J);  k : ∀ a_1 ∈ g, a a_1 ≠ 0
  --> ⊢ 0 ≤ E (T (Fl r)) fun x => Q.Φ L (g, x) - (∑ v, Q.lZ L (x v) + ↑L * WG (Fin N) wj g)
  grw [←E_mono _ fun Y=>min_le_left (Q.Φ L (g,Y)-(∑v,Q.lZ L (Y v)+L*WG _ wj g)) 0,vanish (g:=fun Y=>∑v with r v=fun _=>0,(Y v).card) ?_ (by pos) fun Y e=>min_eq_right (sub_nonneg.2 (Q.le_Φ L g Y fun f m v t=>?_))]
  --> ⊢ (E (T (Fl r)) fun Y => ∑ v with r v = fun x => 0, ↑(Y v).card) ≤ 0
  · rw [E_sum];refine sum_nonpos fun v m=>?_;rw [Fl1 q v (·.card) (by tame),(mem_filter.1 m).2,Po0];/-> v : Vx N;  m : v ∈ {v | r v = fun x => 0}  ⊢ (E (dirac 0) fun x => ↑x.card) ≤ 0 -/ simp
  --> Y : Vx N → Multiset S;  e : ∑ v with r v = fun x => 0, ↑(Y v).card = 0;  f : Eg N J;  m : f ∈ g
  --> v : Fin 3 × Fin N;  t : tc v f  ⊢ Y v = 0
  simpa using (sum_eq_zero_iff_of_nonneg (by pos)).1 e v (by simp [h f (k f m) v t])
def Vv (m:S→ℝ) (a) := E a (Q.lZ L)-∑s,m s*E a (Df s (Q.lZ L))
theorem rsb [NeZero J] (h:∀s,0≤ m s) {b} (a:Ach (fun _:Fin J=>(J:ℝ)⁻¹) wj b) (R:ℕ) [NeZero R] :
    L*b/(1+1/R)≤3*Q.Vv L m (Po m)+20*(1+1/R)^2*Q.Ee L J (Po fun s=>(1-(R:ℝ)⁻¹)*m s)+L*(6*(∑s,m s)^2+1200*(1+1/R)^4)/R := by
  have r:=NeZero.pos R;have u:=Pm.unif R;have r1:0≤1-(R:ℝ)⁻¹:=sub_nonneg.2 (Nat.cast_inv_le_one R);have h' s:=mul_nonneg r1 (h s)
  --> r : 0 < R;  u : Pm fun x => (↑R)⁻¹;  h' : ∀ (s : S), 0 ≤ (1 - (↑R)⁻¹) * m s
  have t:=taylor (C:=(∑s,m s/R)*(∑s,m s/R)*(2*L)) h h' (Q.tZ L) (fun g=>by
    --> g : Multiset S
    --> ⊢ ∑ i, ∑ j, ((1 - (↑R)⁻¹) * m i - m i) * ((1 - (↑R)⁻¹) * m j - m j) * Df i (Df j (Q.lZ L)) g ≤ ((∑ s, m s / ↑R) * ∑ s, m s / ↑R) * (2 * ↑L)
    rw [sum_mul_sum];simp only [sum_mul];sm i j;have k y:0≤ Q.lZ L y∧Q.lZ L y≤ L:=(Q.p y).lg (by pos) fun k=>by grw [xh,k.is_le,div_self_le_one,mul_one]
    --> i : S;  x✝¹ : i ∈ univ;  j : S;  x✝ : j ∈ univ  ⊢ … ≤ m i / ↑R * (m j / ↑R) * (2 * ↑L)
    have:=h i;have:=h j;grw [←show Df i (Df j (Q.lZ L)) g≤2*L by clear *-k;grind [Df]];eqr) (mul_nonneg (mul_self_nonneg _) (by pos))
  --> t : E (Po fun i => (1 - (↑R)⁻¹) * m i) (Q.lZ L) ≤ E (Po m) (Q.lZ L) + ∑ i, ((1 - (↑R)⁻¹) * m i - m i) * E (Po m) (Df i (Q.lZ L)) + ((∑ s, m s / ↑R) * ∑ s, m s / ↑R) * (2 * ↑L)
  have d:=t_div R;have c:=(tendsto_const_nhds (x:=(20/R^3:ℝ))).div (d.pow 2) (by pos)
  --> d : Tendsto (fun N => ↑(N / (R + 1)) / ↑N) atTop (𝓝 (↑R + 1)⁻¹)
  --> c : Tendsto ((fun x => 20 / ↑R ^ 3) / fun x => (↑(x / (R + 1)) / ↑x) ^ 2) atTop (𝓝 (20 / ↑R ^ 3 / (↑R + 1)⁻¹ ^ 2))
  have k:=le_of_tendsto_of_tendsto (((((t_inv (3*(R*(R+1))^2)).const_sub 1).mul (d.const_mul b)).const_mul (L:ℝ)).const_add (3*((1-(R:ℝ)⁻¹)*E (Po m) (Q.lZ L))))
    (((c.mul_const (Q.Ee L J (Po fun s=>(1-(R:ℝ)⁻¹)*m s))).const_add (3*E (Po fun s=>(1-(R:ℝ)⁻¹)*m s) (Q.lZ L))).add ((c.pow 2).const_mul (3*L:ℝ))) (by
    --> ⊢ (fun x => 3 * ((1 - (↑R)⁻¹) * E (Po m) (Q.lZ L)) + ↑L * ((1 - 3 * (↑R * (↑R + 1)) ^ 2 / ↑x) * (b * (↑(x / (R + 1)) / ↑x)))) ≤ᶠ[atTop] fun x => 3 * E (Po fun s => (1 - (↑R)⁻¹) * m s) (Q.lZ L) + ((fun x => 20 / ↑R ^ 3) / fun x => (↑(x / (R + 1)) / ↑x) ^ 2) x * … + 3 * ↑L * ((fun x => 20 / ↑R ^ 3) / fun x => (↑(x / (R + 1)) / ↑x) ^ 2) x ^ 2
    filter_upwards [(Nat.tendsto_div_const_atTop R.succ_ne_zero).eventually (a.and (eventually_gt_atTop 0)),eventually_gt_atTop 0,(t_inv (3*(R*(R+1))^2)).eventually_le_const one_pos] with N ⟨a,n⟩ p o
    --> N : ℕ;  a : b ≤ un (N / R.succ) (fun x => (↑J)⁻¹) wj / ↑(N / R.succ);  n : 0 < N / R.succ;  p : 0 < N
    --> o : 3 * (↑R * (↑R + 1)) ^ 2 / ↑N ≤ 1
    --> ⊢ … + ↑L * ((1 - 3 * (↑R * (↑R + 1)) ^ 2 / ↑N) * (b * (↑(N / (R + 1)) / ↑N))) ≤ … + … N * … + 3 * ↑L * … N ^ 2
    have e:=embed R N p (@wj1 J) (fun c _=>20/(N/(R+1):ℕ)^2*(∏i,if c i=0 then 1 else 0)*(J:ℝ)⁻¹) (by pos);have o:=sub_nonneg.2 o
    --> e : (1 - 3 * (↑R * (↑R + 1)) ^ 2 / ↑N) * E (Po fun a => (20 / ↑(N / (R + 1)) ^ 2 * ∏ i, if (fun x => (a.1 x).1) i = 0 then 1 else 0) * (↑J)⁻¹) (WG (Fin R × Fin (N / (R + 1))) wj) ≤ E (Ex (Fin 3 × Fin N) fun x => (↑R)⁻¹) fun ω => E (Po fun a => (20 / ↑(N / (R + 1)) ^ 2 * ∏ i, if (fun i => ω (i, a.1 i)) i = 0 then 1 else 0) * (↑J)⁻¹) (WG (Fin N) wj)
    --> o : 0 ≤ 1 - 3 * (↑R * (↑R + 1)) ^ 2 / ↑N
    dsimp at a n⊢;generalize N/(R+1)=K at *
    --> K : ℕ;  a : b ≤ un K (fun x => (↑J)⁻¹) wj / ↑K;  n : 0 < K
    --> e : (1 - 3 * (↑R * (↑R + 1)) ^ 2 / ↑N) * E (Po fun a => (20 / ↑K ^ 2 * …) * (↑J)⁻¹) (WG (Fin R × Fin K) wj) ≤ E … fun ω => E (Po fun a => (20 / ↑K ^ 2 * …) * (↑J)⁻¹) (WG (Fin N) wj)
    --> ⊢ … + ↑L * ((1 - 3 * (↑R * (↑R + 1)) ^ 2 / ↑N) * (b * (↑K / ↑N))) ≤ … + 20 / ↑R ^ 3 / (↑K / ↑N) ^ 2 * … + 3 * ↑L * (20 / ↑R ^ 3 / (↑K / ↑N) ^ 2) ^ 2
    grw [←Po_le (r:=fun _:Eg K J=>20/K^2*(J:ℝ)⁻¹) (by pos) (by pos) (fun e=>(fun i=>(0,e.1 i),e.2)) (fun _ _=>by simp [funext_iff,Prod.ext_iff]) (by simp)
      (WG_lip _ wj1).t (WG_lip _ wj1).t (WG_map (fun _=>.sectR 0 _) id wj),←show _≤ E _ _ from (le_div_iff₀ (by pos)).1 a] at e
    --> e : (1 - 3 * (↑R * (↑R + 1)) ^ 2 / ↑N) * (b * ↑K) ≤ …
    let x (ω:Vx N→ Fin R) (e:Eg N J):ℝ:=20/K^2*(∏i,if ω (i,e.1 i)=0 then 1 else 0)*(J:ℝ)⁻¹;let y (ω:Vx N→ Fin R) v s:=if ω v=0 then 0 else m s
    have y0 ω v s:0≤ y ω v s:=by have:=h s;/-> this : 0 ≤ m s -/ pos
    have i:=mix u ((Q.tΦ L).comp tef) (Q.cnd L) (fun ω=>Sum.elim (x ω) fun p=>y ω p.1 p.2) (by rintro _ (_|_);dsimp;pos;apply y0) (by
      --> ⊢ ∀ (a : Eg N J ⊕ Vx N × S) (ω τ : Vx N → Fin R), (∀ (v : Vx N), Loc v (ef a) → ω v = τ v) → Sum.elim (x ω) (fun p => y ω p.1 p.2) a = Sum.elim (x τ) (fun p => y τ p.1 p.2) a
      rintro (e|p) ω τ k;simp [x,fun i=>k (i,e.1 i) (by simp [Loc,ef,tc])];/-> p : Vx N × S;  ω τ : Vx N → Fin R;  k : ∀ (v : Vx N), Loc v (ef (Sum.inr p)) → ω v = τ v  ⊢ Sum.elim (x ω) (fun p => y ω p.1 p.2) (Sum.inr p) = Sum.elim (x τ) (fun p => y τ p.1 p.2) (Sum.inr p) -/ simp [y,k p.1 (by simp+contextual [Loc,ef])])
    --> i : (E (Ex (Vx N) fun x => (↑R)⁻¹) fun ω => E (Po (Sum.elim (x ω) fun p => y ω p.1 p.2)) fun x => Q.Φ L (Multiset.map ef x).sum) ≤ E (Po fun a => E (Ex (Vx N) fun x => (↑R)⁻¹) fun x_1 => Sum.elim (x x_1) (fun p => y x_1 p.1 p.2) a) fun x => Q.Φ L (Multiset.map ef x).sum
    have z v (c:ℝ):E (Ex (Vx N) fun _:Fin R=>(R:ℝ)⁻¹) (fun ω=>if ω v=0 then 0 else c)=(1-(R:ℝ)⁻¹)*c:=by
      rw [u.upd v];simp [(u.pi _).ms,-prod_const,-prod_inv_distrib,sum_ite,filter_ne',r];/-> ⊢ (↑R - 1) * ((↑R)⁻¹ * c) = (1 - (↑R)⁻¹) * c -/ fr
    --> z : ∀ (v : Vx N) (c : ℝ), (E (Ex (Vx N) fun x => (↑R)⁻¹) fun ω => if ω v = 0 then 0 else c) = (1 - (↑R)⁻¹) * c
    grw [←(u.pi _).mono (f:=fun ω=>∑v,(if ω v=0 then 0 else E (Po m) (Q.lZ L))+L*E (Po (x ω)) (WG _ wj)) fun ω=>le_trans ?_ (Q.le_FF L (x ω) (y ω) (by pos) (y0 ω) ?_)] at i
    --> i : (E (fl fun ω => ∏ i, (↑R)⁻¹) fun ω => (∑ v, if ω v = 0 then 0 else E (Po m) (Q.lZ L)) + ↑L * E (Po (x ω)) (WG (Fin N) wj)) ≤ …
    · rw [show (fun a=>E _ _)=Sum.elim (fun _:Eg N J=>20/K^2/R^3*(J:ℝ)⁻¹) fun p:Vx N×S=>(1-(R:ℝ)⁻¹)*m p.2 from ?_] at i
      --> i : … ≤ E (Po (Sum.elim (fun x => 20 / ↑K ^ 2 / ↑R ^ 3 * (↑J)⁻¹) fun p => (1 - (↑R)⁻¹) * m p.2)) …
      · replace i:=i.trans (Q.FF_le L h' (by pos));lin [z] at i;grw [←e] at i;simp at i;/-> i : 3 * ↑N * ((1 - (↑R)⁻¹) * E (Po m) (Q.lZ L)) + ↑L * ((1 - 3 * (↑R * (↑R + 1)) ^ 2 / ↑N) * (b * ↑K)) ≤ ↑N * (3 * E (Po fun s => (1 - (↑R)⁻¹) * m s) (Q.lZ L) + 20 / ↑K ^ 2 / ↑R ^ 3 * ↑N ^ 2 * Q.Ee L J (Po fun s => (1 - (↑R)⁻¹) * m s) + 3 * ↑L * (20 / ↑K ^ 2 / ↑R ^ 3 * ↑N ^ 2) ^ 2) -/ linear_combination (norm:=eqr) i/(N:ℝ)
      --> ⊢ (fun a => E (Ex (Vx N) fun x => (↑R)⁻¹) fun x_1 => Sum.elim (x x_1) (fun p => y x_1 p.1 p.2) a) = Sum.elim (fun x => 20 / ↑K ^ 2 / ↑R ^ 3 * (↑J)⁻¹) fun p => (1 - (↑R)⁻¹) * m p.2
      ext (e|p);swap;/-> p : Vx N × S  ⊢ (E (Ex (Vx N) fun x => (↑R)⁻¹) fun x_1 => Sum.elim (x x_1) (fun p => y x_1 p.1 p.2) (Sum.inr p)) = Sum.elim … (fun p => (1 - (↑R)⁻¹) * m p.2) (Sum.inr p) -/ apply z
      --> e : Eg N J
      --> ⊢ (E (Ex (Vx N) fun x => (↑R)⁻¹) fun x_1 => Sum.elim (x x_1) (fun p => y x_1 p.1 p.2) (Sum.inl e)) = Sum.elim … (fun p => (1 - (↑R)⁻¹) * m p.2) (Sum.inl e)
      lin [Sum.elim_inl,x,u.inj (φ:=fun i=>(i,e.1 i)) (fun _ _=>congrArg Prod.fst) fun _ c=>if c=0 then 1 else 0];/-> ⊢ (20 / ↑K ^ 2 * ∏ k, ∑ x, (↑R)⁻¹ * if x = 0 then 1 else 0) * (↑J)⁻¹ = 20 / ↑K ^ 2 / ↑R ^ 3 * (↑J)⁻¹ -/ simp [div_eq_mul_inv]
    --> ω : Vx N → Fin R
    --> ⊢ (∑ v, if ω v = 0 then 0 else E (Po m) (Q.lZ L)) + ↑L * E (Po (x ω)) (WG (Fin N) wj) ≤ ∑ v, E (Po (y ω v)) (Q.lZ L) + ↑L * E (Po (x ω)) (WG (Fin N) wj)
    · gcongr with v;unfold y;split_ifs;swap;rfl;/-> v : Vx N;  a✝ : v ∈ univ;  h✝ : ω v = 0  ⊢ 0 ≤ E (Po fun s => 0) (Q.lZ L) -/ exact E_pos _ (fun y=>Real.log_nonneg ((Q.p y).one (by pos))) (Q.tZ L)
    --> ω : Vx N → Fin R  ⊢ ∀ (e : Eg N J), x ω e ≠ 0 → ∀ (v : Fin 3 × Fin N), tc v e → y ω v = fun x => 0
    rintro e n ⟨i,v⟩ (rfl:e.1 i=v);simp [x,prod_eq_zero_iff] at n;/-> e : Eg N J;  i : Fin 3;  n : (¬K = 0 ∧ ∀ (x : Fin 3), ω (x, e.1 x) = 0) ∧ ¬J = 0  ⊢ y ω (i, e.1 i) = fun x => 0 -/ simp [y,n])
  --> k : 3 * ((1 - (↑R)⁻¹) * E (Po m) (Q.lZ L)) + ↑L * ((1 - 0) * (b * (↑R + 1)⁻¹)) ≤ 3 * E (Po fun s => (1 - (↑R)⁻¹) * m s) (Q.lZ L) + 20 / ↑R ^ 3 / (↑R + 1)⁻¹ ^ 2 * Q.Ee L J (Po fun s => (1 - (↑R)⁻¹) * m s) + 3 * ↑L * (20 / ↑R ^ 3 / (↑R + 1)⁻¹ ^ 2) ^ 2
  grw [t] at k;simp only [one_sub_mul,sub_sub_cancel_left,neg_mul,sum_neg_distrib,mul_assoc,←mul_sum,←sum_div] at k;rw [Vv];simp only [one_sub_mul];generalize Q.Ee L J _=e at *;linear_combination (norm:=eqr) (R:ℝ)*k
end Sv
end A
end

end

section -- A.Low


set_option autoImplicit false
noncomputable section
namespace A
open Finset Filter Topology
open scoped NNReal
open Real (exp log)
/-! Evaluation of the 1RSB bound. -/
open Numerics (ty tm py pp ta xe mu)
attribute [local irreducible] Finset.range
lemma ta0 (c k) : 0≤ ta c k := by unfold ta;/-> ⊢ 0 ≤ ∑ i ∈ range 76, if k ≤ i then |Numerics.td c i| else 0 -/ pos
lemma ta80 (c) : ta c 76=0 := sum_eq_zero fun _ m=>if_neg (mem_range.1 m).not_ge
def cd (y:P2) := Numerics.cd y.1 y.2
def qq (y k) := cd y (k+1)-cd y k
abbrev ee (s y:P2) := ex s.1 y.1*ex s.2 y.2
abbrev tv (k:ℕ) : P2 := (.mk _ (ta0 0 k),.mk _ (ta0 1 k))
abbrev yt (s:ℕ) : P2 := (‖ty s 0‖₊,‖ty s 1‖₊)
abbrev yp (s:ℕ) : P2 := (‖py s 0‖₊,‖py s 1‖₊)
abbrev hf : P2 := (0.5,0.5)
lemma cdz (y) : cd y 0=0∧∀k,cd y (k+1)=ee (tv k) y := ⟨rfl,fun _=>rfl⟩
lemma ee_add (s a b) : ee s (a+b)=ee s a*ee s b∧ee (a+b) s=ee a s*ee b s := by constructor<;>simp [ee,←Real.exp_add]<;>ring
lemma ee1 (s y) : ee s y≤1 := mul_le_one₀ (by simp;pos) (by pos) (by simp;/-> ⊢ 0 ≤ ↑s.2 * ↑y.2 -/ pos)
lemma xe_add (a b) : xe (a+b)=xe a*xe b := by simp [xe,←Real.exp_add];/-> ⊢ 12.351 * ((↑a + ↑b) / 76) = 12.351 * (↑a / 76) + 12.351 * (↑b / 76) -/ ring
lemma qq0 (y k) : 0≤ qq y k := by cases k<;>simp [qq,cdz];pos;simp only [ee,ex,NNReal.coe_mk,ta];/-> ⊢ exp (-((∑ i ∈ range 76, if n✝ ≤ i then |Numerics.td 0 i| else 0) * ↑y.1)) * exp (-((∑ i ∈ range 76, if n✝ ≤ i then |Numerics.td 1 i| else 0) * ↑y.2)) ≤ exp (-((∑ i ∈ range 76, if n✝ + 1 ≤ i then |Numerics.td 0 i| else 0) * ↑y.1)) * exp (-((∑ i ∈ range 76, if n✝ + 1 ≤ i then |Numerics.td 1 i| else 0) * ↑y.2)) -/ gcongr<;>grind
lemma sqq (y n) : ∑k∈range n,qq y k=cd y n := (sum_range_sub ..).trans (sub_zero _)
def Hq (y:P2) : Law ℕ := ∑k∈range 77,qq y k•dirac k
lemma E_H (y f) : E (Hq y) f=∑k∈range 77,qq y k*f k := by simp [Hq]
@[simp] lemma ms_H (y) : ms (Hq y)=1 := by simp [Hq,sqq,cdz,ta80,ee,ex]
lemma H_mono {y f g} (h:∀k≤76,f k≤ g k) : E (Hq y) f≤ E (Hq y) g := by rw [E_H,E_H];gcongr;apply qq0;/-> k : ℕ;  a✝ : k ∈ range 77  ⊢ f k ≤ g k -/ grind
lemma le_H {y f c} (h:∀k,c≤ f k) : c≤ E (Hq y) f := le_trans (by simp) (H_mono fun k _=>h k)
lemma H_le {y f c} (h:∀k≤76,f k≤ c) : E (Hq y) f≤ c := (H_mono h).trans (by simp)
lemma H_comm (x y) (f:ℕ→ℕ→ℝ) : E (Hq x) (fun i=>E (Hq y) fun j=>f i j)=E (Hq y) fun j=>E (Hq x) fun i=>f i j := by lin [E_H x]
abbrev L0 : ℝ≥0 := 12.351
def ys (g:Multiset (Fin 48)) := (g.map (yt ·.1)).sum
lemma ys_eq (g) : (ys g).1=sm (|ty ·.1 0|) g∧(ys g).2=sm (|ty ·.1 1|) g := by induction g using Multiset.induction<;>simp_all [ys,sm]
lemma tys : Tame ys := .pair (f:=(ys ·|>.1)) (g:=(ys ·|>.2)) (.nn (by simp only [ys_eq];tame)) (.nn (by simp only [ys_eq];/-> ⊢ Tame fun x => sm (fun x => |ty (↑x) 1|) x -/ tame))
lemma ys_add (a b) : ys (a+b)=ys a+ys b := by simp [ys]
def Q0 : Sv (Fin 48) 76 := ⟨fun g k=>qq (ys g) k,fun g=>⟨fun _=>qq0 ..,by rw [←sum_range (qq _),←ms_H (ys g),Hq];simp⟩,by simp+contextual [ys,qq,cd,Numerics.cd,Numerics.ex],fun a b f=>by
  --> ⊢ ∑ k, qq (ys (a + b)) ↑k * f k = ∑ i, qq (ys a) ↑i * ∑ j, qq (ys b) ↑j * f (max i j)
  have k (f:ℕ→ℝ) n:∑k∈range n,qq (ys (a+b)) k*f k=∑i∈range n,qq (ys a) i*∑j∈range n,qq (ys b) j*f (max i j):=by
    induction n with | zero=>simp | succ n i
    --> i : ∑ k ∈ range n, qq (ys (a + b)) k * f k = ∑ i ∈ range n, qq (ys a) i * ∑ j ∈ range n, qq (ys b) j * f (max i j)
    --> ⊢ ∑ k ∈ range (n + 1), qq (ys (a + b)) k * f k = ∑ i ∈ range (n + 1), qq (ys a) i * ∑ j ∈ range (n + 1), qq (ys b) j * f (max i j)
    simp+contextual only [sum_range_succ,i,mul_add,sum_add_distrib,max_self,show ∀i∈range n,max i n=n∧max n i=n by grind,←sum_mul,sqq]
    --> ⊢ ∑ i ∈ range n, qq (ys a) i * ∑ j ∈ range n, qq (ys b) j * f (max i j) + qq (ys (a + b)) n * f n = ∑ i ∈ range n, qq (ys a) i * ∑ j ∈ range n, qq (ys b) j * f (max i j) + qq (ys a) n * (cd (ys b) n * f n) + (cd (ys a) n * (qq (ys b) n * f n) + qq (ys a) n * (qq (ys b) n * f n))
    simp only [qq,show ∀k,cd (ys (a+b)) k=cd (ys a) k*cd (ys b) k by rintro (_|k)<;>simp [cdz,ys_add,ee_add]];ring
  simpa only [sum_range,←Fin.coe_max,Fin.ofNat_val_eq_self] using k (f <|.ofNat _ ·) 77⟩
lemma E_Q (g) (f:ℕ→ℝ) : E (fl (Q0.q g)) (f ·)=E (Hq (ys g)) f := by rw [E_H,E_fl,sum_range];/-> ⊢ ∑ x, Q0.q g x * f ↑x = ∑ i, qq (ys g) ↑i * f ↑i -/ rfl
def π0 : Law P2 := ∑i∈range Numerics.pn,|Numerics.pq i/Numerics.pm|•dirac (yp i) deriving Good
lemma E_π (f) : E π0 f=∑i∈range Numerics.pn,pp i*f (yp i) := by ev [π0,pp]
lemma ms_π (F:Facts) : ms π0=1 := by simp [π0,abs_div,←sum_div,abs_of_pos F.2.1.1];/-> ⊢ (∑ i ∈ range Numerics.pn, |Numerics.pq i|) / Numerics.pm = 1 -/ exact div_self F.2.1.1.ne'
def Cl (a) := ∀s,|E (a-π0) (ee s)| *ee s hf≤52e-11
lemma Sl.of2 {m n:Law ℝ≥0} {ε:ℝ} [Good m] [Good n] (b:E (m+n) (1+·)≤1e5) (h:∀z≥1,z≤2.718^47→|E (m-n) fun y=>ex (1e-18*(0.5+y)) z|≤ε) : Sl (m-n) (fun _=>1) (ε+1e-13) := …  -- left out, as it's much like another proof
lemma Sl.ext {a b:Law P2} [Good a] [Good b] {ε} (m:E (a+b) (fun y=>1+y.1+y.2)≤1e5) (u:P2→ℝ≥0) (w:P2→ℝ) (t:Tame u) (_:Tame w) (p:∀y,0≤ w y) (q:∀y,w y≤1∧u y≤ y.1+y.2)
    (h:∀z≥1,z≤2.718^47→|E (a-b) fun y=>w y*ex (1e-18*z) (0.5+u y)|≤ε) (s:ℝ≥0) : |E (a-b) fun y=>w y*ex s (0.5+u y)|≤ε+1e-13 := by
  have this a [Good a]:Good (push (wt a w) u):=⟨fun f _ k=>by ev [];/-> m : (E (a✝ + b) fun y => 1 + ↑y.1 + ↑y.2) ≤ 1e5;  h : ∀ z ≥ 1, z ≤ 2.718 ^ 47 → |E (a✝ - b) fun y => w y * ex (1e-18 * z) (0.5 + ↑(u y))| ≤ ε;  f : ℝ≥0 → ℝ;  x✝ : Tame f;  k : ∀ (x : ℝ≥0), 0 ≤ f x  ⊢ 0 ≤ E a fun x => w x * f (u x) -/ exact E_pos _ fun y=>mul_nonneg (p y) (k _)⟩
  refine le_of_mul_le_mul_right (le_trans (le_of_eq ?_) ((Sl.of2 (m:=push (wt a w) u) (n:=push (wt b w) u) ?_ fun z i j=>?_).2 s)) (Real.exp_pos _)
  --> ⊢ … * ex (↑s) 0.5 = |E (push (wt a w) u - push (wt b w) u) fun y => (fun x => 1) y * ex (↑s) (1 + ↑y)|
  · rw [←abs_of_pos (a:=ex s 0.5) (by pos),←abs_mul,←E_mulr];refine congrArg _ (E_congr (g:=fun y=>w y*(1*ex s (1+u y))) fun y=>?_);rw [mul_assoc,←Real.exp_add,ex];/-> y : P2  ⊢ w y * exp (-(↑s * (0.5 + ↑(u y))) + -(↑s * 0.5)) = w y * (1 * exp (-(↑s * (1 + ↑(u y))))) -/ ring_nf
  --> ⊢ (E (push (wt a w) u + push (wt b w) u) fun x => 1 + ↑x) ≤ 1e5
  · refine le_trans (E_mono (a+b) (f:=fun y=>w y*(1+u y)) fun y=>?_) m;grw [(q y).1,(q y).2];/-> y : P2  ⊢ 1 * (1 + ↑(y.1 + y.2)) ≤ 1 + ↑y.1 + ↑y.2 -/ simp [add_assoc]
  --> z : ℝ;  i : z ≥ 1;  j : z ≤ 2.718 ^ 47
  --> ⊢ |E (push (wt a w) u - push (wt b w) u) fun y => ex (1e-18 * (0.5 + ↑y)) z| ≤ ε
  have:=h z i j;simp only [ex,mul_right_comm _ z] at this;/-> this : |E (a - b) fun y => w y * exp (-(1e-18 * (0.5 + ↑(u y)) * z))| ≤ ε -/ exact this
def Dg (x z:ℝ) := (exp (∑s∈range 48,|tm s| *(ex (1e-18*|ty s 0|) x*ex (1e-18*|ty s 1|) z-1))-∑s∈range Numerics.pn,pp s*(ex (1e-18*|py s 0|) x*ex (1e-18*|py s 1|) z))*(ex 5e-19 x*ex 5e-19 z)
lemma an_Dg (n:ms π0=1) {x z:ℝ→ℝ} (a:∀c≥0,An 1e42 (ex c <|x ·) 1) (b:∀c≥0,An 1e42 (ex c <|z ·) 1) : An 1e42 (fun t=>Dg (x t) (z t)) 2 := by
  have k {c d} p q:=(a c p).mul (b d q);rw [ms,E_π] at n;simp only [Dg,mul_sub_one,sum_sub_distrib,Real.exp_sub,div_eq_mul_inv]
  --> n : ∑ i ∈ range Numerics.pn, pp i * 1 = 1
  --> k : ∀ {c d : ℝ}, c ≥ 0 → d ≥ 0 → An 1e42 (fun z_1 => ex c (x z_1) * ex d (z z_1)) (1 * 1)
  --> ⊢ An 1e42 (fun t => (exp (∑ x_1 ∈ range 48, |tm x_1| * (ex (1e-18 * |ty x_1 0|) (x t) * ex (1e-18 * |ty x_1 1|) (z t))) * (exp (∑ x ∈ range 48, |tm x|))⁻¹ - ∑ s ∈ range Numerics.pn, pp s * (ex (1e-18 * |py s 0|) (x t) * ex (1e-18 * |py s 1|) (z t))) * (ex 5e-19 (x t) * ex 5e-19 (z t))) 2
  refine .mono (.mul (.sub (.mul (.rexp (.sum fun _ _=>.mul (.const (abs_abs _).le) (k (by pos) (by pos)))) (.const le_rfl)) (.sum fun _ _=>.mul (.const (abs_abs _).le) (k (by pos) (by pos)))) (k (by pos) (by pos))) ?_
  --> ⊢ (exp (∑ i ∈ range 48, |tm i| * (1 * 1)) * |(exp (∑ x ∈ range 48, |tm x|))⁻¹| + ∑ i ∈ range Numerics.pn, |Numerics.pq i / Numerics.pm| * (1 * 1)) * (1 * 1) ≤ 2
  simp [pp] at n⊢;/-> n : ∑ i ∈ range Numerics.pn, |Numerics.pq i / Numerics.pm| = 1  ⊢ 1 + ∑ x ∈ range Numerics.pn, |Numerics.pq x / Numerics.pm| ≤ 2 -/ linarith
lemma cl (F:Facts) {c:ℝ} (p:1-1e-12≤ c) (q:c≤1) : Cl (push (Po fun s:Fin 48=>c*|tm s|) ys) := fun s=>by
  --> ⊢ |E (push (Po fun s => c * |tm ↑s|) ys - π0) (ee s)| * ee s hf ≤ 52e-11
  obtain ⟨-,m,g,b⟩:=F.2.1;have n:=ms_π F;clear F;let A (c:ℝ):=push (Po fun s:Fin 48=>c*|tm s|) ys;have:Good (A 1):=.push _ _ tys
  --> m : ∑ s ∈ range 48, |tm s| ≤ 25;  g : ∀ j < 2586, ∀ i < 2586, |Numerics.df i j| ≤ 0.72 * 35e-11
  --> b : ∑ s ∈ range 48, |tm s| * (|ty s 0| + |ty s 1|) + ∑ s ∈ range Numerics.pn, pp s * (|py s 0| + |py s 1|) ≤ 10000
  --> n : ms π0 = 1
  let G z:=∑s∈range 48,|tm s| *(1-ee z (yt s))
  have e c (p:0≤ c) s:E (A c) (ee s)=exp (-(c*G s)):=by
    rw [E_push,T_char _ (by simp [ys,ee,ex]) (by simp [ys_add,ee_add]),ms,←E_sub,E_atm (by pos)];congr 1;simp only [G,sum_range,mul_sum,←sum_neg_distrib];sc s;simp [ys];/-> s : Fin 48;  x✝ : s ∈ univ  ⊢ c * |tm ↑s| * (ee s✝ (yt ↑s) - 1) = -(c * (|tm ↑s| * (1 - ee s✝ (yt ↑s)))) -/ ring
  have d (x z:ℝ) (p:0≤ x) (q:0≤ z):E (A 1-π0) (fun y=>ex (1e-18*x) (0.5+y.1)*ex (1e-18*z) (0.5+y.2))=Dg x z:=by
    refine (E_congr fun y=>(ee_add (.mk (1e-18*x) (by pos),.mk (1e-18*z) (by pos)) hf y).1).trans ?_
    --> ⊢ (E (A 1 - π0) fun y => ee (NNReal.mk (1e-18 * x) ⋯, NNReal.mk (1e-18 * z) ⋯) hf * ee (NNReal.mk (1e-18 * x) ⋯, NNReal.mk (1e-18 * z) ⋯) y) = Dg x z
    rw [E_mul,mul_comm,E_lsub,e 1 (by pos),E_π,one_mul,←sum_neg_distrib,Dg,show (5e-19:ℝ)=1e-18*0.5 by norm_num];simp only [←mul_neg |_|,neg_sub,ee,ex,NNReal.coe_mk,mul_right_comm _ x,mul_right_comm _ z];rfl
  have M:E (A 1+π0) (fun y=>1+y.1+y.2)≤1e5:=by
    simp only [add_assoc,E_ladd];rw [E_add,E_add π0,←ms,←ms,n,E_π];lin [A,ms_push,ms_T,ys_eq,(E_sm (r:=fun s:Fin 48=>|tm s|) (by pos) _).1,coe_nnnorm,Real.norm_eq_abs]
    --> ⊢ 1 + (∑ i, |tm ↑i| * |ty (↑i) 0| + ∑ i, |tm ↑i| * |ty (↑i) 1|) + (1 + ∑ i ∈ range Numerics.pn, pp i * (|py i 0| + |py i 1|)) ≤ 1e5
    rw [sum_range] at b;simp only [mul_add,sum_add_distrib] at b⊢;/-> b : ∑ x, |tm ↑x| * |ty (↑x) 0| + ∑ x, |tm ↑x| * |ty (↑x) 1| + (∑ x ∈ range Numerics.pn, pp x * |py x 0| + ∑ x ∈ range Numerics.pn, pp x * |py x 1|) ≤ 10000  ⊢ … + (1 + (∑ x ∈ range Numerics.pn, pp x * |py x 0| + ∑ x ∈ range Numerics.pn, pp x * |py x 1|)) ≤ 1e5 -/ linarith only [b]
  have o {z} (p:0≤ z) c (q:c≥0):An 1e42 (fun _=>ex c z) 1:=.const (by simp;/-> p✝ : 1 - 1e-12 ≤ c✝;  q✝ : c✝ ≤ 1;  z : ℝ;  p : 0 ≤ z;  q : c ≥ 0  ⊢ 0 ≤ c * z -/ pos)
  --> o : ∀ {z : ℝ}, 0 ≤ z → ∀ c ≥ 0, An 1e42 (fun x => ex c z) 1
  have k:=Sl.ext (ε:=49e-11) M (·.2) (fun y=>ex s.1 (0.5+y.1)) (by tame) (by tame) (by pos) (by simp;pos) (fun z i j=>by
    --> z : ℝ;  i : z ≥ 1;  j : z ≤ 2.718 ^ 47
    --> ⊢ |E (A 1 - π0) fun y => ex (↑s.1) (0.5 + ↑y.1) * ex (1e-18 * z) (0.5 + ↑y.2)| ≤ 49e-11
    have r:(s.1:ℝ)=1e-18*(1e18*s.1):=by ring
    rw [r,d _ _ (by pos) (by pos)];refine Gd.le (m:=11) (f:=(Dg _ ·)) (fun k l=>?_) (an_Dg n (o (by pos)) fun _=>.ex) i j
    --> k : ℕ;  l : k < 5 * 47 * 11 + 1  ⊢ |(fun x => Dg (1e18 * ↑s.1) x) (gz 47 11 k)| ≤ 0.72 * 49e-11
    have z:0≤ gz 47 11 k:=Real.exp_nonneg _;beta_reduce;rw [←d _ _ (by pos) z,←r,E_congr fun _=>mul_comm ..]
    --> ⊢ |E (A 1 - π0) fun x => ex (1e-18 * gz 47 11 k) (0.5 + ↑x.2) * ex (↑s.1) (0.5 + ↑x.1)| ≤ 0.72 * 49e-11
    refine (Sl.ext (ε:=35e-11) M (·.1) _ (by tame) (by tame) (by pos) (by simp;pos) (fun x i j=>?_) _).trans (by norm_num)
    --> x : ℝ;  i : x ≥ 1;  j : x ≤ 2.718 ^ 47
    --> ⊢ |E (A 1 - π0) fun y => ex (1e-18 * gz 47 11 k) (0.5 + ↑y.2) * ex (1e-18 * x) (0.5 + ↑y.1)| ≤ 35e-11
    rw [E_congr fun _=>mul_comm ..,d _ _ (by pos) z];exact Gd.le (U:=47) (ε:=35e-11) (m:=11) (f:=(Dg · (gz 47 11 k))) (g k l) (an_Dg n (fun _=>.ex) (o z)) i j) s.2
  --> k : |E (A 1 - π0) fun y => ex (↑s.1) (0.5 + ↑y.1) * ex (↑s.2) (0.5 + ↑y.2)| ≤ 49e-11 + 1e-13
  rw [E_congr (g:=fun y=>ee s y*ee s hf) fun y=>by exact (ee_add s hf y).1.trans (mul_comm ..),E_mulr,abs_mul,abs_of_pos (a:=ee ..) (by pos)] at k
  --> k : |E (A 1 - π0) (ee s)| * ee s hf ≤ 49e-11 + 1e-13
  have G0:0≤ G s:=sum_nonneg fun _ _=>mul_nonneg (by pos) (sub_nonneg.2 (ee1 ..))
  have:G s≤25:=le_trans (sum_le_sum fun _ _=>mul_le_of_le_one_right (by pos) (sub_le_self _ (by pos))) m
  grw [E_lsub,abs_sub_le _ (E (A 1) (ee s)),add_mul,←E_lsub (A 1),k,ee1,e c (by linarith only [p]),e 1 (by pos),one_mul,ex_lip G0 (by nlinarith only [p,G0]),abs_of_nonpos]<;>nlinarith only [p,q,G0,this]
section
variable {X:Type} [TopologicalSpace X] [Sp X]
@[fun_prop] lemma tH {y:X→ P2} {f:X→ℕ→ℝ} (a:Tame y) (b:∀k,Tame (f · k)) : Tame fun x=>E (Hq (y x)) (f x) := by
  have this k:Tame fun x=>cd (y x) k:=by cases k<;>simp only [cdz];tame;generalize tv _=s;/-> s : P2  ⊢ Tame fun x => ee s (y x) -/ tame
  simp only [E_H,qq];/-> ⊢ Tame fun x => ∑ k ∈ range 77, (cd (y x) (k + 1) - cd (y x) k) * f x k -/ tame
lemma tlog {f:X→ℝ} (a:Tame f) (h:∀x,1≤ f x) : Tame (log <|f ·) := .log (by simpa using (Pos.const one_pos).add (a.sub (.const 1)) (by simpa))
end
variable {a:Law P2} [Good a]
lemma Cl.cm (h:Cl a) (m:ms a=ms π0) {f:ℕ→ℝ} (F:Facts) (c) (o:Monotone f) (p:1≤ f 0) (q:∀k,f (k+1)≤ f k*xe 1) : |E (a-π0) fun y=>log (E (Hq (y+c)) f)|≤8e-9 := by
  have f1:=p.trans (o (Nat.zero_le 76));let d k:=(f (k+1)-f k)/f 76;have d0 k:0≤ d k:=div_nonneg (sub_nonneg.2 (o k.le_succ)) (by pos)
  --> f1 : 1 ≤ f 76
  let g (y:P2):=∑k∈range 76,d k*ee (tv k) (y+c);have t:Tame g:=.sum _ fun k=>by generalize tv _=s;/-> k : ℕ;  s : P2  ⊢ Tame fun x => d k * ee s (x + c) -/ tame
  have x:0≤ xe 1-1:=by norm_num [xe]
  have u k:f k≤ f 0*xe k:=by induction k with | zero=>simp [xe] | succ k i=>grw [q,xe_add k,i,mul_assoc];/-> i : f k ≤ f 0 * xe k  ⊢ 0 ≤ xe 1 -/ linarith
  have r:∑k∈range 76,d k/ee (tv k) hf≤1-exp (-15):=by
    have F:∑k∈range 76,(xe (k+1)-xe k)*(1/ee (tv k) hf-1)≤0.9:=F.2.2.1
    trans ∑k∈range 76,d k+f 0/f 76*0.9
    --> ⊢ ∑ k ∈ range 76, d k / ee (tv k) hf ≤ ∑ k ∈ range 76, d k + f 0 / f 76 * 0.9
    · grw [←F,mul_sum,←sum_add_distrib];sm k;have v:0≤1/ee (tv k) hf-1:=by grw [ee1];/-> k : ℕ;  x✝ : k ∈ range 76  ⊢ 0 ≤ 1 / 1 - 1 -/ simp
      --> k : ℕ;  x✝ : k ∈ range 76
      --> ⊢ d k / ee (tv k) hf ≤ d k + f 0 / f 76 * ((xe (k + 1) - xe k) * (1 / ee (tv k) hf - 1))
      rw [xe_add];generalize e:1/ee (tv k) hf-1=z at v;generalize j:xe 1-1=w at x;/-> z : ℝ;  e : 1 / ee (tv k) hf - 1 = z;  v : 0 ≤ z;  w : ℝ;  j : xe 1 - 1 = w;  x : 0 ≤ w  ⊢ d k / ee (tv k) hf ≤ d k + f 0 / f 76 * ((xe k * xe 1 - xe k) * z) -/ linear_combination (norm:=(subst e j;unfold d;eqr)) z/f 76*(q k+w*u k)
    --> ⊢ ∑ k ∈ range 76, d k + f 0 / f 76 * 0.9 ≤ 1 - exp (-15)
    grw [←sum_div,sum_range_sub,show exp (-15)≤0.1*(f 0/f 76) by grw [u 76,xe,show (-15:ℝ)=-(2.649)-12.351 by norm_num,Real.exp_sub,Real.exp_neg,←Real.sum_le_exp_of_nonneg (x:=2.649) (by pos) 4]<;>field_simp<;>norm_num [sum_range_succ,Nat.factorial];linarith [Real.exp_pos (12351/1000)]];/-> ⊢ (f 76 - f 0) / f 76 + f 0 / f 76 * 0.9 ≤ 1 - 0.1 * (f 0 / f 76) -/ eqr
  clear F;have r0:0≤1-exp (-15):=(by simp);have r1:1-exp (-15)<1:=by simp;/-> ⊢ 0 < exp (-15) -/ pos
  have l y:|g y|≤_:=le_trans (by rw [abs_of_nonneg (by unfold g;pos)];sm k;have:=d0 k;grw [ee1,ee1];simp) r
  --> l : ∀ (y : P2), |g y| ≤ 1 - exp (-15)
  have k n s:|E (a-π0) fun y=>ee s y*g y^n|≤52e-11/ee s hf*(1-exp (-15))^n:=by
    induction n generalizing s with | zero=>simpa using! (le_div_iff₀ (by pos)).2 (h s) | succ n i
    --> i : ∀ (s : P2), |E (a - π0) fun y => ee s y * g y ^ n| ≤ 52e-11 / ee s hf * (1 - exp (-15)) ^ n
    --> ⊢ |E (a - π0) fun y => ee s y * g y ^ (n + 1)| ≤ 52e-11 / ee s hf * (1 - exp (-15)) ^ (n + 1)
    rw [E_congr (g:=fun y=>∑k∈range 76,d k*ee (tv k) c*(ee (s+tv k) y*g y^n)) fun y=>by rw [pow_succ,mul_sum,mul_sum];sc k;simp only [ee_add];ring,pow_succ]
    --> ⊢ |E (a - π0) fun y => ∑ k ∈ range 76, d k * ee (tv k) c * (ee (s + tv k) y * g y ^ n)| ≤ 52e-11 / ee s hf * ((1 - exp (-15)) ^ n * (1 - exp (-15)))
    nth_grw 2 [←r];grw [E_sum,abs_sum_le_sum_abs,mul_sum,mul_sum];sm k;have:=d0 k;grw [E_mul,abs_mul,i,abs_of_nonneg (by pos),ee1 _ c,(ee_add ..).2];/-> k : ℕ;  x✝ : k ∈ range 76;  this : 0 ≤ d k  ⊢ d k * 1 * (52e-11 / (ee s hf * ee (tv k) hf) * (1 - exp (-15)) ^ n) ≤ 52e-11 / ee s hf * ((1 - exp (-15)) ^ n * (d k / ee (tv k) hf)) -/ eqr
  rw [E_congr (g:=fun y=>log (f 76)+log (1-g y)) fun y=>?_,E_add,E_const,ms_sub,m,sub_self,zero_mul,zero_add]
  --> ⊢ |E (a - π0) fun y => log (1 - g y)| ≤ 8e-9
  · have:=le_of_tendsto_of_tendsto' (log_series (a-π0) r0 r1 l).2.norm ((Real.hasSum_pow_div_log_of_abs_lt_one ((abs_of_nonneg r0).trans_lt r1)).mul_left 52e-11).tendsto_sum_nat fun _=>norm_sum_le_of_le _ fun n _=>by
      --> x✝¹ n : ℕ;  x✝ : n ∈ range x✝¹
      --> ⊢ ‖(E (a - π0) fun x => g x ^ (n + 1)) / (↑n + 1)‖ ≤ 52e-11 * ((1 - exp (-15)) ^ (n + 1) / (↑n + 1))
      grw [←mul_div_assoc,←(k (n+1) 0).trans (c:=52e-11*(1-exp (-15))^(n+1)) (by simp [ee,ex])];/-> ⊢ ‖(E (a - π0) fun x => g x ^ (n + 1)) / (↑n + 1)‖ ≤ |E (a - π0) fun y => ee 0 y * g y ^ (n + 1)| / (↑n + 1) -/ simp [-E_lsub,ee,ex,abs_of_pos (n.cast_add_one_pos (α:=ℝ))]
    --> this : ‖-E (a - π0) fun x => log (1 - g x)‖ ≤ 52e-11 * -log (1 - (1 - exp (-15)))
    simp [-E_lsub] at this;/-> this : |E (a - π0) fun x => log (1 - g x)| ≤ 52e-11 * 15 -/ linarith only [this]
  --> y : P2  ⊢ log (E (Hq (y + c)) f) = log (f 76) + log (1 - g y)
  rw [←Real.log_mul (by pos) (by linarith [abs_le.1 (l y)]),E_H];congr 1;have:=sum_range_by_parts f (qq (y+c)) 77
  --> this : ∑ i ∈ range 77, f i • qq (y + c) i = f (77 - 1) • ∑ i ∈ range 77, qq (y + c) i - ∑ i ∈ range (77 - 1), (f (i + 1) - f i) • ∑ i ∈ range (i + 1), qq (y + c) i
  --> ⊢ ∑ k ∈ range 77, qq (y + c) k * f k = f 76 * (1 - g y)
  simp [sqq,cdz,show ∀y,ee (tv 76) y=1 by simp [ee,ex,ta80],mul_comm (f _)] at this;simp only [NNReal.coe_add,this,g,d,div_mul_eq_mul_div,←sum_div,ex];/-> this : ∑ x ∈ range 77, qq (y + c) x * f x = f 76 - ∑ x ∈ range 76, (f (x + 1) - f x) * ee (tv x) (y + c)  ⊢ f 76 - ∑ x ∈ range 76, (f (x + 1) - f x) * ee (tv x) (y + c) = f 76 * (1 - (∑ i ∈ range 76, (f (i + 1) - f i) * ee (tv i) (y + c)) / f 76) -/ rw [mul_sub,mul_one,mul_div_cancel₀ _ (by pos)]
lemma Cl.z (h:Cl a) (m:ms a=ms π0) (F:Facts) (c:P2) : |E a (fun y=>log (E (Hq (y+c)) xe))-Numerics.V c.1 c.2|≤8e-9 := by
  have:=h.cm m (f:=xe) F c (fun _ _ _=>by unfold xe;gcongr) (by simp [xe]) (by simp [xe_add]);simp only [E_lsub,E_π,E_H] at this⊢;/-> this : |(E a fun y => log (∑ k ∈ range 77, qq (y + c) k * xe k)) - ∑ i ∈ range Numerics.pn, pp i * log (∑ k ∈ range 77, qq (yp i + c) k * xe k)| ≤ 8e-9  ⊢ |(E a fun y => log (∑ k ∈ range 77, qq (y + c) k * xe k)) - Numerics.V ↑c.1 ↑c.2| ≤ 8e-9 -/ exact this.trans (by norm_num)
def Z3 (w:ℝ) (x y z) := E (Hq x) fun i=>E (Hq y) fun j=>E (Hq z) fun k=>exp (12.351*max w ((i+(j+k):ℕ)/76))
lemma Z31 (w x y z) : 1≤ Z3 w x y z := le_H fun _=>le_H fun _=>le_H fun _=>Real.one_le_exp (by pos)
abbrev l3 (w x y z) := log (Z3 w x y z)
lemma sy3 (w) : Sy (l3 w) := ⟨tlog (tH (by tame) fun _=>tH (by tame) fun _=>tH (by tame) fun _=>.const _) fun _=>Z31 ..,
  fun x y z=>by unfold l3 Z3;rw [H_comm x];simp only [add_left_comm],fun x y z=>congrArg log (E_congr fun i=>by rw [H_comm y];/-> ⊢ (E (Hq z) fun j => E (Hq y) fun i_1 => exp (12.351 * max w (↑(i + (i_1 + j)) / 76))) = E (Hq z) fun j => E (Hq y) fun k => exp (12.351 * max w (↑(i + (j + k)) / 76)) -/ simp only [add_comm])⟩
lemma Cl.e (h:Cl a) (m:ms π0=1) (n:ms a=1) (F:Facts) (w) (l:w≤1) : tri (l3 w) a a a≤ tri (l3 w) π0 π0 π0+26e-9 := by
  have y:=sy3 w;have k u v [Good u] [Good v] (i:ms u=1) (j:ms v=1):tri (l3 w) u v (a-π0)≤86e-10:=by
    --> y : Sy (l3 w)
    refine (E_mono (prd u v) (f:=fun p=>E (a-π0) (l3 w p.1 p.2)) (g:=fun _=>8e-9) (fun (x,z)=>?_) (.law _ (y.t.comp (f:=fun p:(P2×P2)×_=>(p.1.1,p.1.2,p.2)) (by tame)))).trans (by norm_num [i,j])
    --> x✝ : P2 × P2;  x z : P2  ⊢ E (a - π0) (l3 w (x, z).1 (x, z).2) ≤ 8e-9
    rw [E_congr fun t=>(y.b ..).trans ((y.a ..).trans (congrArg (l3 w · x z) (add_zero t).symm))]
    --> ⊢ (E (a - π0) fun t => l3 w (t + 0) x z) ≤ 8e-9
    exact le_of_abs_le (h.cm (m▸n) F 0 (fun _ _ _=>H_mono fun _ _=>H_mono fun _ _=>by gcongr) (le_H fun _=>le_H fun _=>Real.one_le_exp (by pos)) (fun i=>by merge;refine H_mono fun j _=>H_mono fun k _=>?_;rw [xe,←Real.exp_add,←mul_add,max_add,←add_div];/-> i j : ℕ;  x✝¹ : j ≤ 76;  k : ℕ;  x✝ : k ≤ 76  ⊢ exp (12.351 * max w (↑(i + 1 + (j + k)) / 76)) ≤ exp (12.351 * max (w + ↑1 / 76) ((↑(i + (j + k)) + ↑1) / 76)) -/ gcongr<;>push_cast<;>linarith))
  --> y : Sy (l3 w)
  simp only [tri3] at k;/-> k : ∀ (u v : Law P2) [Good u] [Good v], ms u = 1 → ms v = 1 → tri (l3 w) u v a - tri (l3 w) u v π0 ≤ 86e-10 -/ linarith [k _ _ m m,k _ _ n n,k _ _ n m,y.r a π0 a,y.r a π0 π0,y.l a π0 π0]
lemma l3_cx {t} (p:0≤ t) (q:t≤1) (u v) : tri (l3 ((1-t)*u+t*v)) π0 π0 π0≤(1-t)*tri (l3 u) π0 π0 π0+t*tri (l3 v) π0 π0 π0 := by
  unfold tri;merge;simp only [E_π,pp];gcongr with a _ b _ c;generalize (yp a)=x,(yp b)=y,(yp c)=z;have o w:=one_pos.trans_le (Z31 w x y z);have q:=sub_nonneg.2 q
  --> a : ℕ;  a✝² : a ∈ range Numerics.pn;  b : ℕ;  a✝¹ : b ∈ range Numerics.pn;  c : ℕ
  --> a✝ : c ∈ range Numerics.pn;  x y z : P2;  o : ∀ (w : ℝ), 0 < Z3 w x y z;  q : 0 ≤ 1 - t
  --> ⊢ l3 ((1 - t) * u + t * v) x y z ≤ (1 - t) * l3 u x y z + t * l3 v x y z
  rw [Real.log_le_iff_le_exp (o _),←div_le_one (by pos)];trans (1-t)*(Z3 u x y z/exp (l3 u x y z))+t*(Z3 v x y z/exp (l3 v x y z));swap;/-> ⊢ (1 - t) * (Z3 u x y z / exp (l3 u x y z)) + t * (Z3 v x y z / exp (l3 v x y z)) ≤ 1 -/ simp [Real.exp_log (o _),(o _).ne']
  --> ⊢ Z3 ((1 - t) * u + t * v) x y z / exp ((1 - t) * l3 u x y z + t * l3 v x y z) ≤ (1 - t) * (Z3 u x y z / exp (l3 u x y z)) + t * (Z3 v x y z / exp (l3 v x y z))
  unfold Z3;merge;refine H_mono fun i _=>H_mono fun j _=>H_mono fun k _=>?_;generalize (_/76:ℝ)=s;simp only [←Real.exp_sub]
  --> i : ℕ;  x✝² : i ≤ 76;  j : ℕ;  x✝¹ : j ≤ 76;  k : ℕ;  x✝ : k ≤ 76;  s : ℝ
  --> ⊢ exp (12.351 * max ((1 - t) * u + t * v) s - …) ≤ (1 - t) * exp (12.351 * max u s - l3 u x y z) + t * exp (12.351 * max v s - l3 v x y z)
  refine le_trans (Real.exp_le_exp.2 ?_) (convexOn_exp.2 trivial trivial q p (by simp));simp only [smul_eq_mul]
  --> ⊢ … - … ≤ (1 - t) * (12.351 * max u s - l3 u x y z) + t * (12.351 * max v s - l3 v x y z)
  linarith [show max ((1-t)*u+t*v) s≤(1-t)*max u s+t*max v s from max_le (by gcongr<;>simp) (by grw [←le_max_right,←le_max_right];/-> ⊢ s ≤ (1 - t) * s + t * s -/ eqr)]
lemma cv81 (a b g:ℕ→ℝ) (h:∀n≥77,g n=0) : ∑i∈range 77,a i*∑j∈range 77,b j*g (i+j)=∑n∈range 77,(∑i∈range (n+1),a i*b (n-i))*g n := by
  trans ∑n∈range 77,∑i∈range (n+1),a i*(b (n-i)*g (i+(n-i)));swap;sc n;rw [sum_mul];/-> n : ℕ;  x✝ : n ∈ range 77  ⊢ ∑ i ∈ range (n + 1), a i * (b (n - i) * g (i + (n - i))) = ∑ i ∈ range (n + 1), a i * b (n - i) * g n -/ exact sum_congr rfl (by grind)
  --> ⊢ … = ∑ n ∈ range 77, ∑ i ∈ range (n + 1), a i * (b (n - i) * g (i + (n - i)))
  rw [sum_range_diag_flip 77 fun i j=>a i*(b j*g (i+j))];sc i;rw [mul_sum];/-> i : ℕ;  x✝ : i ∈ range 77  ⊢ ∑ i_1 ∈ range 77, a i * (b i_1 * g (i + i_1)) = ∑ k ∈ range (77 - i), a i * (b k * g (i + k)) -/ exact (sum_subset (by simp) fun j _ n=>by rw [h _ (by grind)];simp).symm
open Numerics (c3 z1) in
def zf (a b c t) := (∑n∈range (t/36+1),c3 a b c n)*Numerics.xl t+(z1 a*z1 b*z1 c-∑n∈range (t/36+1),c3 a b c n*xe n)
lemma Z3_eq (a b c) {t:ℕ} (l:t≤2736) : Z3 (t/2736) (yp a) (yp b) (yp c)=zf a b c t := by
  let g n:=if n∈range (t/36+1) then Numerics.xl t-xe n else 0;have z i n (h:n≥77):g (i+n)=0:=if_neg (by simp;/-> i n : ℕ;  h : n ≥ 77  ⊢ t / 36 < i + n -/ omega)
  have e (n:ℕ):exp (12.351*max (t/2736:ℝ) (n/76))=xe n+g n:=by
    simp only [g,max_def',mem_range,show (n/76:ℝ)≤ t/2736↔n< t/36+1 by field_simp;norm_cast;omega];/-> ⊢ exp (12.351 * if n < t / 36 + 1 then ↑t / 2736 else ↑n / 76) = xe n + if n < t / 36 + 1 then Numerics.xl t - xe n else 0 -/ split_ifs<;>simp [xe,Numerics.xl]
  lin [Z3,e,xe_add];simp only [E_H,fun a b i=>cv81 a b _ (z i)];rw [cv81 _ _ g (by simpa using z 0)]
  --> ⊢ (∑ k ∈ range 77, qq (yp a) k * xe k) * ((∑ k ∈ range 77, qq (yp b) k * xe k) * ∑ k ∈ range 77, qq (yp c) k * xe k) + ∑ n ∈ range 77, (∑ i ∈ range (n + 1), qq (yp a) i * ∑ i_1 ∈ range (n - i + 1), qq (yp b) i_1 * qq (yp c) (n - i - i_1)) * g n = zf a b c t
  simp only [g,mul_ite,mul_zero];rw [sum_ite_mem,inter_eq_right.2 (by simp;omega)];simp only [mul_sub,sum_sub_distrib,←sum_mul]
  --> ⊢ … + ((∑ i ∈ range (t / 36 + 1), ∑ i_1 ∈ range (i + 1), qq (yp a) i_1 * ∑ i_2 ∈ range (i - i_1 + 1), qq (yp b) i_2 * qq (yp c) (i - i_1 - i_2)) * Numerics.xl t - ∑ x ∈ range (t / 36 + 1), (∑ i ∈ range (x + 1), qq (yp a) i * ∑ i_1 ∈ range (x - i + 1), qq (yp b) i_1 * qq (yp c) (x - i - i_1)) * xe x) = zf a b c t
  change Numerics.z1 a*(Numerics.z1 b*Numerics.z1 c)+((∑n∈_,Numerics.c3 a b c n)*_-∑n∈_,Numerics.c3 a b c n*_)=_;rw [zf];/-> ⊢ Numerics.z1 a * (Numerics.z1 b * Numerics.z1 c) + ((∑ n ∈ range (t / 36 + 1), Numerics.c3 a b c n) * Numerics.xl t - ∑ n ∈ range (t / 36 + 1), Numerics.c3 a b c n * xe n) = (∑ n ∈ range (t / 36 + 1), Numerics.c3 a b c n) * Numerics.xl t + (Numerics.z1 a * Numerics.z1 b * Numerics.z1 c - ∑ n ∈ range (t / 36 + 1), Numerics.c3 a b c n * xe n) -/ ring
lemma sum_mu (s) (p:ℕ→ℝ) (f:ℕ→ℕ→ℕ→ℝ) (x:∀a b c,f a b c=f b a c) (y:∀a b c,f a b c=f a c b) :
    ∑a∈s,p a*∑b∈s,p b*∑c∈s,p c*(mu a b c*f a b c)=∑a∈s,p a*∑b∈s,p b*∑c∈s,p c*f a b c := by
  let I (w:ℕ→ℕ→ℕ→ℕ):=∑a∈s,∑b∈s,∑c∈s,p a*(p b*(p c*(w a b c*f a b c)))
  have u w:I w=I fun a b=>w b a:=sum_comm.trans (by sc a b c;rw [x];/-> w : ℕ → ℕ → ℕ → ℕ;  a : ℕ;  x✝² : a ∈ s;  b : ℕ;  x✝¹ : b ∈ s;  c : ℕ;  x✝ : c ∈ s  ⊢ p b * (p a * (p c * (↑(w b a c) * f a b c))) = p a * (p b * (p c * (↑((fun a b => w b a) a b c) * f a b c))) -/ ring)
  have v w:I w=I fun a b c=>w a c b:=sum_congr rfl fun _ _=>sum_comm.trans (by sc b c;rw [y];/-> w : ℕ → ℕ → ℕ → ℕ;  x✝³ : ℕ;  x✝² : x✝³ ∈ s;  b : ℕ;  x✝¹ : b ∈ s;  c : ℕ;  x✝ : c ∈ s  ⊢ p x✝³ * (p c * (p b * (↑(w x✝³ c b) * f x✝³ b c))) = p x✝³ * (p b * (p c * (↑((fun a b c => w a c b) x✝³ b c) * f x✝³ b c))) -/ ring)
  have e w z:I (fun a b c=>w a b c+z a b c)=I w+I z:=by push_cast [I,add_mul,mul_add,sum_add_distrib];/-> ⊢ ∑ x ∈ s, ∑ x_1 ∈ s, ∑ x_2 ∈ s, p x * (p x_1 * (p x_2 * (↑(w x x_1 x_2) * f x x_1 x_2))) + ∑ x ∈ s, ∑ x_1 ∈ s, ∑ x_2 ∈ s, p x * (p x_1 * (p x_2 * (↑(z x x_1 x_2) * f x x_1 x_2))) = ∑ a ∈ s, ∑ b ∈ s, ∑ c ∈ s, p a * (p b * (p c * (↑(w a b c) * f a b c))) + ∑ a ∈ s, ∑ b ∈ s, ∑ c ∈ s, p a * (p b * (p c * (↑(z a b c) * f a b c))) -/ rfl
  have:I (fun a b c=>mu a b c+mu b a c+mu a c b+mu c a b+mu b c a+mu c b a)=I fun _ _ _=>1+1+1+1+1+1:=by congr;ext a b c;unfold mu;clear *-;/-> a b c : ℕ  ⊢ (long) -/ grind (splits:=60)
  --> this : (I fun a b c => mu a b c + mu b a c + mu a c b + mu c a b + mu b c a + mu c b a) = I fun x x_1 x_2 => 1 + 1 + 1 + 1 + 1 + 1
  simp only [↓e] at this;trans I mu;simp only [I,mul_sum];trans I fun _ _ _=>1;swap;/-> this : (((((I mu + I fun a b => mu b a) + I fun a b c => mu a c b) + I fun a b c => mu c a b) + I fun a b c => mu b c a) + I fun a b c => mu c b a) = (((((I fun a b c => 1) + I fun a b c => 1) + I fun a b c => 1) + I fun a b c => 1) + I fun a b c => 1) + I fun a b c => 1  ⊢ (I fun x x_1 x_2 => 1) = ∑ a ∈ s, p a * ∑ b ∈ s, p b * ∑ c ∈ s, p c * f a b c -/ simp [I,mul_sum]
  --> this : (((((I mu + I fun a b => mu b a) + I fun a b c => mu a c b) + I fun a b c => mu c a b) + I fun a b c => mu b c a) + I fun a b c => mu c b a) = (((((I fun a b c => 1) + I fun a b c => 1) + I fun a b c => 1) + I fun a b c => 1) + I fun a b c => 1) + I fun a b c => 1
  --> ⊢ I mu = I fun x x_1 x_2 => 1
  linarith [u mu,v mu,v fun a b=>mu b a,u fun a b c=>mu a c b,u fun a b c=>mu c a b]
def fe (t:ℕ) := tri (l3 (t/2736)) π0 π0 π0
lemma sum_fe : ∑t∈range 2736,((0.5-5e-13)*fe t+(0.5+5e-13)*fe (t+1))≤∑a∈range Numerics.pn,pp a*∑b∈range Numerics.pn,pp b*Numerics.fs a b := by
  let l a b c (t:ℕ):=l3 (t/2736) (yp a) (yp b) (yp c)
  have e a b c:Numerics.fe a b c=∑t∈range 2736,(l a b c t+(0.5+5e-13)*(l a b c (t+1)-l a b c t)):=by
    rw [sum_add_distrib,←mul_sum,sum_range_sub (l a b c),←Real.log_prod fun _ _=>(one_pos.trans_le (Z31 ..)).ne',prod_congr rfl fun _ m=>Z3_eq a b c (mem_range_le m)]
    --> ⊢ Numerics.fe a b c = log (∏ x ∈ range 2736, zf a b c x) + (0.5 + 5e-13) * (l a b c 2736 - l a b c 0)
    unfold l l3;rw [Z3_eq a b c le_rfl,Z3_eq a b c (Nat.zero_le _)];/-> ⊢ Numerics.fe a b c = log (∏ x ∈ range 2736, zf a b c x) + (0.5 + 5e-13) * (log (zf a b c 2736) - log (zf a b c 0)) -/ rfl
  simp only [Numerics.fs,show ∀(n:ℕ) (x:ℝ),(if n=0 then 0 else n*x)=n*x by simp+contextual];rw [sum_mu]<;>simp only [Numerics.fx,e,l]
  --> ⊢ … ≤ ∑ x ∈ range Numerics.pn, pp x * ∑ x_1 ∈ range Numerics.pn, pp x_1 * ∑ x_2 ∈ range Numerics.pn, pp x_2 * if pp x * pp x_1 * pp x_2 < 1e-15 then 101600 else ∑ x_3 ∈ range 2736, (l3 (↑x_3 / 2736) (yp x) (yp x_1) (yp x_2) + (0.5 + 5e-13) * (l3 (↑(x_3 + 1) / 2736) (yp x) (yp x_1) (yp x_2) - l3 (↑x_3 / 2736) (yp x) (yp x_1) (yp x_2)))
  · unfold fe tri;merge;simp only [E_π];iterate 3 refine sum_le_sum fun _ _=>mul_le_mul_of_nonneg_left ?_ (abs_nonneg _)
    --> x✝⁵ : ℕ;  x✝⁴ : x✝⁵ ∈ range Numerics.pn;  x✝³ : ℕ;  x✝² : x✝³ ∈ range Numerics.pn;  x✝¹ : ℕ
    --> x✝ : x✝¹ ∈ range Numerics.pn
    --> ⊢ ∑ i ∈ range 2736, ((0.5 - 5e-13) * l3 (↑i / 2736) (yp x✝⁵) (yp x✝³) (yp x✝¹) + (0.5 + 5e-13) * l3 (↑(i + 1) / 2736) (yp x✝⁵) (yp x✝³) (yp x✝¹)) ≤ if pp x✝⁵ * pp x✝³ * pp x✝¹ < 1e-15 then 101600 else ∑ x ∈ range 2736, (l3 (↑x / 2736) (yp x✝⁵) (yp x✝³) (yp x✝¹) + (0.5 + 5e-13) * (l3 (↑(x + 1) / 2736) (yp x✝⁵) (yp x✝³) (yp x✝¹) - l3 (↑x / 2736) (yp x✝⁵) (yp x✝³) (yp x✝¹)))
    split_ifs;swap;sm t;eqr
    --> h✝ : pp x✝⁵ * pp x✝³ * pp x✝¹ < 1e-15  ⊢ … ≤ 101600
    have k (t:ℕ) (h:t≤2736) x y z:l3 (t/2736) x y z≤37.1:=(Real.log_le_iff_le_exp (one_pos.trans_le (Z31 ..))).2 (H_le fun _ i=>H_le fun _ j=>H_le fun _ k=>by grw [h,i,j,k];/-> x✝⁷ : x✝⁸ ∈ range Numerics.pn;  x✝⁵ : x✝⁶ ∈ range Numerics.pn;  x✝³ : x✝⁴ ∈ range Numerics.pn;  h✝ : pp x✝⁸ * pp x✝⁶ * pp x✝⁴ < 1e-15;  t : ℕ;  h : t ≤ 2736;  x y z : P2;  i : x✝² ≤ 76;  j : x✝¹ ≤ 76;  k : x✝ ≤ 76  ⊢ exp (12.351 * max (↑2736 / 2736) (↑(76 + (76 + 76)) / 76)) ≤ exp 37.1 -/ norm_num)
    refine (sum_le_card_nsmul _ _ (37.1:ℝ) fun t m=>?_).trans (by norm_num);grw [k t (mem_range_le m),k (t+1) (mem_range.1 m)];/-> t : ℕ;  m : t ∈ range 2736  ⊢ (0.5 - 5e-13) * 37.1 + (0.5 + 5e-13) * 37.1 ≤ 37.1 -/ norm_num
  · intro a b c;simp only [(sy3 _).a (yp a) (yp b),mul_comm (pp a)]
  intro a b c;simp only [(sy3 _).b _ (yp b) (yp c),mul_right_comm _ (pp b)]
lemma Px_succ {n} (p:Fin (n+1)→ Fin 77→ℝ) (f) : E (Px p) f=E (fl (p 0)) fun k=>E (Px (p ·.succ)) fun h=>f (Fin.cons k h) :=
  pext _ (push (prd (fl (p 0)) (Px (p ·.succ))) fun x=>Fin.cons x.1 x.2) (fun f=>by rw [Px_prod];lin [Fin.prod_univ_succ,Fin.cons_zero,Fin.cons_succ,Px_prod fun i:Fin n=>f i.succ];rw [E_fl]) f
theorem lower (F:Facts) : 2.9132419≤ value := by
  by_contra! h;obtain ⟨K,k⟩:∃K:ℕ,K=10^12:=⟨_,rfl⟩;have:NeZero K:=⟨by omega⟩;have K0:=NeZero.pos K;have m:=ms_π F;replace k:(K:ℝ)=1e12:=by norm_num [k]
  --> h : value < 2.9132419;  K0 : 0 < K;  m : ms π0 = 1  ⊢ False
  have r:=Q0.rsb L0 (m:=(1*|tm ·|)) (by pos) (ach_lower (K*2736) (b:=1-2.9132419/20) (by linarith)) K
  --> r : ↑L0 * (1 - 2.9132419 / 20) / (1 + 1 / ↑K) ≤ 3 * Q0.Vv L0 (fun x => 1 * |tm ↑x|) (Po fun x => 1 * |tm ↑x|) + 20 * (1 + 1 / ↑K) ^ 2 * Q0.Ee L0 (K * 2736) (Po fun s => (1 - (↑K)⁻¹) * (1 * |tm ↑s|)) + ↑L0 * (6 * (∑ s, 1 * |tm ↑s|) ^ 2 + 1200 * (1 + 1 / ↑K) ^ 4) / ↑K
  have g (m:Fin 48→ℝ):=Good.push (Po m) ys tys;have z:Q0.lZ L0=fun g=>log (E (Hq (ys g)) xe):=funext fun g=>congrArg log (E_Q g xe)
  --> g : ∀ (m : Fin 48 → ℝ), Good (push (Po m) ys)
  have e w a b c:Q0.ZE L0 w ![a,b,c]=l3 w (ys a) (ys b) (ys c):=by
    simp only [Sv.ZE,Sv.Ht,Px_succ,l3,Z3,←E_Q];congr 1;ec i j k;/-> i j k : Fin 77  ⊢ (E (Px fun x => Q0.q (![a, b, c] x.succ.succ.succ)) fun h => exp (max (↑L0 * w) (∑ i_1, xh L0 (Fin.cons i (Fin.cons j (Fin.cons k h)) i_1)))) = exp (12.351 * max w (↑(↑i + (↑j + ↑k)) / 76)) -/ simp [-E_const,E_fl,Fin.sum_univ_succ,mul_max_of_nonneg,(by pos:(0:ℝ)≤12.351),xh,add_div,mul_add]
  have c1 c:=abs_le.1 ((cl F (by norm_num) le_rfl).z (by simp [m]) F c);have c:=cl F (c:=1-(K:ℝ)⁻¹) (by norm_num [k]) (by simp);have c2:=abs_le.1 (c.z (by simp [m]) F 0)
  --> c1 : ∀ (c : P2), -8e-9 ≤ (E (push (Po fun s => 1 * |tm ↑s|) ys) fun y => log (E (Hq (y + c)) xe)) - Numerics.V ↑c.1 ↑c.2 ∧ (E (push (Po fun s => 1 * |tm ↑s|) ys) fun y => log (E (Hq (y + c)) xe)) - Numerics.V ↑c.1 ↑c.2 ≤ 8e-9
  --> c : Cl (push (Po fun s => (1 - (↑K)⁻¹) * |tm ↑s|) ys)
  --> c2 : -8e-9 ≤ (E (push (Po fun s => (1 - (↑K)⁻¹) * |tm ↑s|) ys) fun y => log (E (Hq (y + 0)) xe)) - Numerics.V ↑0.1 ↑0.2 ∧ (E (push (Po fun s => (1 - (↑K)⁻¹) * |tm ↑s|) ys) fun y => log (E (Hq (y + 0)) xe)) - Numerics.V ↑0.1 ↑0.2 ≤ 8e-9
  have c0:=c1 0;ev [add_zero,NNReal.coe_zero,Prod.fst_zero,Prod.snd_zero] at c0 c1 c2
  --> c1 : ∀ (c : P2), -8e-9 ≤ (E (Po fun s => 1 * |tm ↑s|) fun x => log (E (Hq (ys x + c)) xe)) - Numerics.V ↑c.1 ↑c.2 ∧ (E (Po fun s => 1 * |tm ↑s|) fun x => log (E (Hq (ys x + c)) xe)) - Numerics.V ↑c.1 ↑c.2 ≤ 8e-9
  --> c0 : -8e-9 ≤ (E (Po fun s => 1 * |tm ↑s|) fun x => log (E (Hq (ys x)) xe)) - Numerics.V 0 0 ∧ (E (Po fun s => 1 * |tm ↑s|) fun x => log (E (Hq (ys x)) xe)) - Numerics.V 0 0 ≤ 8e-9
  --> c2 : -8e-9 ≤ (E … fun x => log (E (Hq (ys x)) xe)) - Numerics.V 0 0 ∧ (E … fun x => log (E (Hq (ys x)) xe)) - Numerics.V 0 0 ≤ 8e-9
  grw [show Q0.Vv _ _ _≤ Numerics.V 0 0+8e-9-∑s∈range 48,|tm s| *(Numerics.V |ty s 0| |ty s 1|-Numerics.V 0 0-16e-9) from ?_,
    show Q0.Ee _ _ _≤(∑t∈range 2736,((0.5-5e-13)*fe t+(0.5+5e-13)*fe (t+1)+(50e-9-3*Numerics.V 0 0)))/2736 from ?_] at r
  --> r : … ≤ 3 * (Numerics.V 0 0 + 8e-9 - ∑ s ∈ range 48, |tm s| * (Numerics.V |ty s 0| |ty s 1| - Numerics.V 0 0 - 16e-9)) + 20 * (1 + 1 / ↑K) ^ 2 * ((∑ t ∈ range 2736, ((0.5 - 5e-13) * fe t + (0.5 + 5e-13) * fe (t + 1) + (50e-9 - 3 * Numerics.V 0 0))) / 2736) + …
  · grw [k,sum_add_distrib,sum_fe] at r;rw [sum_const,card_range,←sum_range (1*|tm ·|),←mul_sum] at r;grw [F.2.1.2.1] at r;push_cast [nsmul_eq_mul] at r;/-> r : 12.351 * (1 - 2.9132419 / 20) / (1 + 1 / 1e12) ≤ … + 20 * (1 + 1 / 1e12) ^ 2 * ((∑ a ∈ range Numerics.pn, pp a * ∑ b ∈ range Numerics.pn, pp b * Numerics.fs a b + 2736 * (50e-9 - 3 * Numerics.V 0 0)) / 2736) + 12.351 * (6 * (1 * 25) ^ 2 + 1200 * (1 + 1 / 1e12) ^ 4) / 1e12 -/ linarith only [F.2.2.2.1,r]
  --> r : … ≤ 3 * (Numerics.V 0 0 + 8e-9 - ∑ s ∈ range 48, |tm s| * (Numerics.V |ty s 0| |ty s 1| - Numerics.V 0 0 - 16e-9)) + … + …
  --> ⊢ Q0.Ee L0 (K * 2736) (Po fun s => (1 - (↑K)⁻¹) * (1 * |tm ↑s|)) ≤ (∑ t ∈ range 2736, ((0.5 - 5e-13) * fe t + (0.5 + 5e-13) * fe (t + 1) + (50e-9 - 3 * Numerics.V 0 0))) / 2736
  · have s (f:ℕ→ℝ) a b:∑j∈range (b*a),f j=∑i∈range a,∑j∈range b,f (b*i+j):=by clear *-;induction a<;>simp_all [mul_add,sum_range_add]
    trans ∑j∈range (K*2736),((K*2736:ℕ):ℝ)⁻¹*(tri (l3 ((j+1)/(K*2736:ℕ))) π0 π0 π0+(50e-9-3*Numerics.V 0 0))
    --> ⊢ … ≤ ∑ j ∈ range (K * 2736), (↑(K * 2736))⁻¹ * (tri (l3 ((↑j + 1) / ↑(K * 2736))) π0 π0 π0 + (50e-9 - 3 * Numerics.V 0 0))
    · rw [sum_range,Sv.Ee];gcongr with j;have:=c.e m (by simp) F _ (wj1 j);lin [Sv.Eb,e,z,Fin.sum_univ_three,Matrix.cons_val,ms_prd,ms_T];ev [tri] at this⊢;/-> j : Fin (K * 2736);  a✝ : j ∈ univ;  this : (E (Po fun s => (1 - (↑K)⁻¹) * |tm ↑s|) fun x => E (Po fun s => (1 - (↑K)⁻¹) * |tm ↑s|) fun x_1 => E (Po fun s => (1 - (↑K)⁻¹) * |tm ↑s|) fun x_2 => l3 (wj j) (ys x) (ys x_1) (ys x_2)) ≤ (E π0 fun x => E π0 fun y => E π0 fun z => l3 (wj j) x y z) + 26e-9  ⊢ (long) -/ linarith
    --> ⊢ ∑ j ∈ range (K * 2736), (↑(K * 2736))⁻¹ * (tri (l3 ((↑j + 1) / ↑(K * 2736))) π0 π0 π0 + (50e-9 - 3 * Numerics.V 0 0)) ≤ …
    rw [s,sum_div];refine sum_le_sum fun i l=>?_;rw [mem_range] at l
    --> i : ℕ;  l : i < 2736
    --> ⊢ ∑ j ∈ range K, (↑(K * 2736))⁻¹ * (tri (l3 ((↑(K * i + j) + 1) / ↑(K * 2736))) π0 π0 π0 + (50e-9 - 3 * Numerics.V 0 0)) ≤ ((0.5 - 5e-13) * fe i + (0.5 + 5e-13) * fe (i + 1) + (50e-9 - 3 * Numerics.V 0 0)) / 2736
    grw [←mul_sum,sum_add_distrib,sum_le_sum (g:=fun j:ℕ=>(1-(j+1)/K)*fe i+(j+1)/K*fe (i+1)) fun j n=>?_]
    --> ⊢ (↑(K * 2736))⁻¹ * (∑ i_1 ∈ range K, ((1 - (↑i_1 + 1) / ↑K) * fe i + (↑i_1 + 1) / ↑K * fe (i + 1)) + ∑ x ∈ range K, (50e-9 - 3 * Numerics.V 0 0)) ≤ …
    · rw [sum_add_distrib];simp only [←sum_mul,sum_sub_distrib,←sum_div,show ∑j∈range K,(j+1:ℝ)=K*(K+1)/2 by clear *-;generalize K=n;induction n;simp;rename_i h;rw [sum_range_succ,h];push_cast;ring,sum_const,card_range,nsmul_eq_mul,Nat.cast_mul,k];/-> ⊢ (1e12 * ↑2736)⁻¹ * ((1e12 * 1 - 1e12 * (1e12 + 1) / 2 / 1e12) * fe i + 1e12 * (1e12 + 1) / 2 / 1e12 * fe (i + 1) + (1e12 * 50e-9 - 1e12 * 3 * Numerics.V 0 0)) ≤ … -/ eqr
    --> j : ℕ;  n : j ∈ range K
    --> ⊢ tri (l3 ((↑(K * i + j) + 1) / ↑(K * 2736))) π0 π0 π0 ≤ (1 - (↑j + 1) / ↑K) * fe i + (↑j + 1) / ↑K * fe (i + 1)
    grw [fe,fe,←l3_cx (by pos) (wj1 ⟨j,mem_range.1 n⟩)];apply le_of_eq;congr 2;push_cast;/-> ⊢ (↑K * ↑i + ↑j + 1) / (↑K * 2736) = (1 - wj ⟨j, ⋯⟩) * (↑i / 2736) + wj ⟨j, ⋯⟩ * ((↑i + 1) / 2736) -/ fr
  --> ⊢ Q0.Vv L0 (fun x => 1 * |tm ↑x|) (Po fun x => 1 * |tm ↑x|) ≤ Numerics.V 0 0 + 8e-9 - ∑ s ∈ range 48, |tm s| * (Numerics.V |ty s 0| |ty s 1| - Numerics.V 0 0 - 16e-9)
  rw [Sv.Vv,z,sum_range];gcongr ?_-∑s,?_ with s;/-> ⊢ (E (Po fun x => 1 * |tm ↑x|) fun g => log (E (Hq (ys g)) xe)) ≤ Numerics.V 0 0 + 8e-9 -/ linarith
  --> s : Fin 48;  a✝ : s ∈ univ
  --> ⊢ |tm ↑s| * (Numerics.V |ty (↑s) 0| |ty (↑s) 1| - Numerics.V 0 0 - 16e-9) ≤ 1 * |tm ↑s| * E (Po fun x => 1 * |tm ↑x|) (Df s fun g => log (E (Hq (ys g)) xe))
  rw [one_mul];gcongr;unfold Df;lin [ys_add,show ys {s}=(yt s) by simp [ys]];have:=c1 (yt s);simp only [one_mul,coe_nnnorm,Real.norm_eq_abs] at this c0;linarith
end A
end

end

section -- A.MainL

theorem main : Facts → Lower (2.9132419) :=
  A.lower

end
```

## Numerical facts for the upper bound

These assertions were checked in ball arithmetic. The proof assumes them, as the proposition `Facts` about exact real numbers, with their definitions in the namespace `Numerics`. A body of `...` stands for an array in the certificate.

```python
def gz(U:Nat,m:Nat,i:Nat) -> Real:
    return exp(U*(1+cos(pi*i/(5*U*m)))/2)
@table(518)
def sn(k:Nat) -> Real:
    return exp(0.14*k-68)
@table(12000)
def lz(k:Nat) -> Real:
    return exp(12.52069/2560*k)
def ex(s:Real,z:Real) -> Real:
    return exp(-(s*z))
def wn(k:Nat) -> Real:
    return 0.14*sn(k)
def qs(z:Real) -> Real:
    return sum(wn(k)*ex(sn(k),z) for k in range(518))
assert sum(abs(wn(k)) for k in range(518))<=100 and qs(1e30)<=2e-29 and all(abs(qs(gz(70,35,i))-1/gz(70,35,i))<=0.72*2e-29 for i in range(5*70*35+1))

def ln(a:Nat) -> Nat: ...
def lu(a:Nat,i:Nat) -> Nat: ...
def lq(a:Nat,f:Nat,i:Nat) -> Real: ...
@table(3)
def lm(a:Nat) -> Real:
    return sum(abs(lq(a,0,i)+lq(a,1,i)) for i in range(ln(a)))
@table(3,200)
def lw(a:Nat,i:Nat) -> Real:
    return (lq(a,0,i)+lq(a,1,i))/(1 if a==0 else lm(a))
def em(s:Real,z:Real) -> Real:
    return sum((-(s*z))**(i+1)/factorial(i+1) for i in range(5)) if abs(s*z)<1e-8 else ex(s,z)-1
def cu(i:Nat) -> Nat:
    return 10*lu(2,i)
assert 0<lm(1) and 0<lm(2) and all(lu(0,i)<=2560 for i in range(ln(0))) and all(lu(1,i)<3200 for i in range(ln(1))) 
assert sum(abs(lw(0,l))*(lz(lu(0,l))**2) for l in range(ln(0)))<=7e10 and all(abs(20/12.52069*1e38*(1/gz(93,69,i))*(em(5e-39,gz(93,69,i))-em(1e-38*(exp(12.52069)-0.5),gz(93,69,i)))-sum(abs(lw(0,l))*(lz(lu(0,l))*ex(1e-38*(lz(lu(0,l))-0.5),gz(93,69,i))) for l in range(ln(0))))<=1e-23 for i in range(5*93*69+1))
@table(6400)
def m2(k:Nat) -> Real:
    return sum(abs(lw(1,y))*(sum(abs(lw(1,z))*(1 if lu(1,y)+lu(1,z)==k else 0) for z in range(ln(1)))) for y in range(ln(1)))
@table(8960)
def m3(k:Nat) -> Real:
    return sum(abs(lw(0,l))*(m2(k-(2560-lu(0,l))) if 2560-lu(0,l)<=k and k<2560-lu(0,l)+6400 else 0) for l in range(ln(0)))
@table(8960)
def mx(k:Nat) -> Real:
    return 1e-38*(lz(2560)/lz(k))
def res(z:Real) -> Real:
    return exp(sum(m3(k)*(ex(mx(k),z)-1) for k in range(8960)))*ex(5e-39,z)-sum(abs(lw(1,y))*(ex(1e-38*(lz(lu(1,y))-0.5),z)) for y in range(ln(1)))
assert sum(abs(m3(k)) for k in range(8960))<=20.5 and all(abs(res(gz(93,38,i)))<=0.72*38e-18 for i in range(5*93*38+1))
def bv(b:Nat,i:Nat) -> Nat: ...
def bu(b:Nat,i:Nat) -> Nat:
    return (1 if b==0 else 10)*bv(b,i)
def bq(b:Nat,f:Nat,i:Nat,k:Nat) -> Real: ...
@table(3,100,518)
def bc(b:Nat,i:Nat,k:Nat) -> Real:
    return bq(b,0,i,k)+bq(b,1,i,k)+bq(b,2,i,k)
def es(b:Nat,i:Nat,z:Real) -> Real:
    return sum(bc(b,i,k)*ex(sn(k),z) for k in range(518))
def nm(b:Nat,i:Nat) -> Real:
    return sum(abs(bc(b,i,k)) for k in range(518))
def kh(j:Nat,b:Real,z:Real,d:Real) -> Real:
    return sqrt(z)*sqrt(d)*(1/(z+(d-1)))*((d-1)*z*(1/(z+(d-1)))**2)**j*(1-b*((d-1)*z*(1/(z+(d-1)))**2))
@table(3991,518)
def e42(g:Nat,k:Nat) -> Real:
    return ex(sn(k),gz(19,42,g))
@table(4371,518)
def e56(g:Nat,k:Nat) -> Real:
    return ex(sn(k),gz(19,46,g))
@table(2851,518)
def e29(g:Nat,k:Nat) -> Real:
    return ex(sn(k),gz(19,30,g))
@table(6081,518)
def e65(g:Nat,k:Nat) -> Real:
    return ex(sn(k),gz(19,64,g))
assert sum(nm(0,i) for i in range(95))<=1e25 and all(abs(sum(abs(sqrt(gz(19,42,g))**1*sum(bc(0,i,k)*e42(g,k) for k in range(518))) for i in range(95)))<=0.72*7 for g in range(5*19*42+1)) and all(lz(bu(0,i))<=5e8 for i in range(95))
@table(6081,95)
def ph0(g:Nat,i:Nat) -> Real:
    return sqrt(gz(19,64,g))**1*sum(bc(0,i,k)*e65(g,k) for k in range(518))
@table(6081)
def gx0(g:Nat) -> Real:
    return gz(19,64,g)
@table(2601)
def gy40(c:Nat) -> Real:
    return gz(13,40,c)
@table(2601,95)
def kh40(c:Nat,i:Nat) -> Real:
    return kh(0,0,lz(bu(0,i)),gy40(c))
assert all(abs(kh(0,0,gx0(g),gy40(c))-sum(ph0(g,i)*kh40(c,i) for i in range(95)))<=0.72*(0.72*24e-25) for c in range(5*13*40+1) for g in range(5*19*64+1))
assert sum(nm(1,i) for i in range(44))<=1e10 and all(abs(sum(abs(sqrt(gz(19,42,g))**1*sum(bc(1,i,k)*e42(g,k) for k in range(518))) for i in range(44)))<=0.72*7 for g in range(5*19*42+1)) and all(lz(bu(1,i))<=5e8 for i in range(44))
@table(2851,44)
def ph1(g:Nat,i:Nat) -> Real:
    return sqrt(gz(19,30,g))**1*sum(bc(1,i,k)*e29(g,k) for k in range(518))
@table(2851)
def gx1(g:Nat) -> Real:
    return gz(19,30,g)
@table(1496)
def gy21(c:Nat) -> Real:
    return gz(13,23,c)
@table(1496,44)
def kh21(c:Nat,i:Nat) -> Real:
    return kh(0,0,lz(bu(1,i)),gy21(c))
assert all(abs(kh(0,0,gx1(g),gy21(c))-sum(ph1(g,i)*kh21(c,i) for i in range(44)))<=0.72*(0.72*54e-11) for c in range(5*13*23+1) for g in range(5*19*30+1))
assert sum(nm(2,i) for i in range(64))<=7e14 and all(abs(sum(abs(sqrt(gz(19,42,g))**3*sum(bc(2,i,k)*e42(g,k) for k in range(518))) for i in range(64)))<=0.72*7 for g in range(5*19*42+1)) and all(lz(bu(2,i))<=5e8 for i in range(64))
@table(4371,64)
def ph2(g:Nat,i:Nat) -> Real:
    return sqrt(gz(19,46,g))**3*sum(bc(2,i,k)*e56(g,k) for k in range(518))
@table(4371)
def gx2(g:Nat) -> Real:
    return gz(19,46,g)
@table(1691)
def gy42(c:Nat) -> Real:
    return gz(13,26,c)
@table(1691,64)
def kh42(c:Nat,i:Nat) -> Real:
    return kh(1,0,lz(bu(2,i)),gy42(c))
assert all(abs(kh(1,0,gx2(g),gy42(c))-sum(ph2(g,i)*kh42(c,i) for i in range(64)))<=0.72*(0.72*8e-11) for c in range(5*13*26+1) for g in range(5*19*46+1))
@table(1821)
def gy64(c:Nat) -> Real:
    return gz(13,28,c)
@table(1821,64)
def kh64(c:Nat,i:Nat) -> Real:
    return kh(1,6,lz(bu(2,i)),gy64(c))
assert all(abs(kh(1,6,gx2(g),gy64(c))-sum(ph2(g,i)*kh64(c,i) for i in range(64)))<=0.72*(0.72*8e-11) for c in range(5*13*28+1) for g in range(5*19*46+1))
def dq(f:Nat,r:Nat,i:Nat) -> Real: ...
def nc(k:Nat) -> Real: ...
def dl(r:Nat,i:Nat) -> Real:
    return dq(0,r,i)+dq(1,r,i)
@table(518)
def dw(k:Nat) -> Real:
    return 0.14/(1.001*exp(-sn(k))*sum(abs(lw(1,y))*(ex(sn(k),lz(lu(1,y))-1)) for y in range(ln(1)))+1e-13)
@table(95,518)
def dx(r:Nat,k:Nat) -> Real:
    return sum(dl(r,i)*bc(0,i,k) for i in range(95))/sqrt(dw(k))
@table(95,95)
def dg(i:Nat,j:Nat) -> Real:
    return sum(dl(r,i)*dl(r,j) for r in range(95))
assert all(0<dw(k) for k in range(518)) and psd(95,lambda r,s:(1 if r==s else 0)-sum(dx(r,k)*dx(s,k) for k in range(518)))
@table(8000)
def sq(k:Nat) -> Real:
    return sqrt(lz(k))
@table(3641)
def gc(g:Nat) -> Real:
    return gz(13,56,g)-1
def kk(g:Nat,k:Nat) -> Real:
    return sq(k)*log(1+gc(g)/lz(k))
assert all(psd(95,lambda i,j:kk(g,bu(0,i)+bu(0,j))+1*dg(i,j)+(2e-23 if i==j else 0)) and psd(95,lambda i,j:-kk(g,bu(0,i)+bu(0,j))+1*dg(i,j)+(2e-23 if i==j else 0)) for g in range(5*13*56+1))
@table(11000)
def li(k:Nat) -> Real:
    return sum(abs(lw(0,l))*(log(1+lz(lu(0,l))/lz(k))) for l in range(ln(0)))
@table(3001)
def nz(g:Nat) -> Real:
    return sum(nc(k)*ex(sn(k),lz(g+1)) for k in range(518))
assert all(0<=nc(k) for k in range(518)) and all(psd(95,lambda i,j:sq(bu(0,i)+bu(0,j))*li(g+(bu(0,i)+bu(0,j)))+nz(g)*dg(i,j)+(2e-23 if i==j else 0)) for g in range(3001)) and sum(abs(nc(k)) for k in range(518))<=3 and sum(abs(lw(1,y))*(sum(nc(k)*ex(sn(k),lz(lu(1,y))) for k in range(518))+80*(1-ex(sn(381),lz(lu(1,y))))) for y in range(ln(1)))<=0.389 and sum(abs(lw(1,y))*(1+1e-56*(1+(lz(lu(1,y))-1)/548e5)**200) for y in range(ln(1)))<=1.001 and nm(1,44)<=100 and sum(abs(lw(1,y))*es(1,44,lz(lu(1,y))) for y in range(ln(1)))<=0.124
def uu(t:Real) -> Real:
    return (4.452/(t+4)+13.747/(t+30)+33.3165/(t+200))/t/(t+0.5)
def ps(x:Real,z:Real) -> Real:
    return x**2*uu(z+x)
def s0(x:Real) -> Real:
    return sum(abs(lw(2,z))*ps(x,lz(cu(z))) for z in range(ln(2)))
@table(11100)
def s1(k:Nat) -> Real:
    return s0(lz(2560)/lz(k))
@table(8500)
def sc(k:Nat) -> Real:
    return sum(abs(lw(0,l))*s1(2560-lu(0,l)+k) for l in range(ln(0)))
assert all(lz(1)*sum(abs(lw(2,y))*(sc(k+cu(y))) for y in range(ln(2)))+28832e-11/(1+lz(k)/548e3)+4e-21<=0.475*(lz(k)**2*uu(lz(k+1))) for k in range(5400))
def df(z:Real) -> Real:
    return sum(abs(lw(1,y))*(ex(1e-38*(0.5+(lz(lu(1,y))-1)),z)) for y in range(ln(1)))-sum(abs(lw(2,x))*(ex(1e-38*(0.5+(lz(cu(x))-1)),z)) for x in range(ln(2)))
assert sum(abs(lw(1,y))*(lz(lu(1,y))) for y in range(ln(1)))+sum(abs(lw(2,z))*(lz(cu(z))) for z in range(ln(2)))<=1e13 and all(abs(df(gz(93,12,i)))<=0.72*2e-10 for i in range(5*93*12+1))
def pw(B:Nat,i:Nat,a:Nat,b:Nat,c:Real,d:Real,e:Real,z:Real) -> Real:
    return sqrt(z)**a*es(B,i,z)-(sqrt(z)*(1/z))**b*(c+d*(1/(z+e)))
assert nm(1,44)<=1e7 and all(abs(pw(1,44,1,0,1,0,0,gz(19,65,i)))<=0.72*1e-5 for i in range(5*19*65+1))
assert nm(2,64)<=1e7 and all(abs(pw(2,64,3,0,1,0,0,gz(19,65,i)))<=0.72*1e-5 for i in range(5*19*65+1))
assert nm(1,45)<=1e7 and all(abs(pw(1,45,0,0,0,1,0,gz(19,65,i)))<=0.72*1e-19 for i in range(5*19*65+1))
assert nm(2,65)<=1e7 and all(abs(pw(2,65,0,3,0,32768,32767,gz(19,65,i)))<=0.72*1e-19 for i in range(5*19*65+1))
def kq(z:Real,c:Real) -> Real:
    return sqrt(z)*sqrt(c)/(z+c)
def Kq(j:Nat,b:Real,z:Real,c:Real) -> Real:
    return kq(z,c)**(2*j+1)*(1-b*kq(z,c)**2)
@table(1120,200)
def k1(a:Nat,l:Nat) -> Real:
    return Kq(0,0,lz(10*a),lz(lu(0,l)))
@table(1120,2,200)
def k3(a:Nat,b:Nat,l:Nat) -> Real:
    return Kq(1,6*b,lz(10*a),lz(lu(0,l)))
@table(1120,1120,2)
def H(a:Nat,c:Nat,b:Nat) -> Real:
    return sum(abs(lw(0,l))*(k1(a,l)*k3(c,b,l)) for l in range(ln(0)))
@table(800,800)
def K0(a:Nat,b:Nat) -> Real:
    return sum(abs(lw(2,z))*(H(a+lu(2,z),b+lu(2,z),0)) for z in range(ln(2)))
def ns() -> Nat: ...
def ua(a:Nat) -> Nat: ...
def un(n:Nat,a:Nat) -> Nat: ...
def ub(n:Nat,a:Nat,m:Nat) -> Nat: ...
def up(n:Nat,a:Nat,m:Nat) -> Real: ...
def pa(n:Nat,i:Nat) -> Real: ...
def ds(n:Nat,k:Nat,l:Nat) -> Real: ...
def gg(n:Nat,b:Nat,e:Nat,k:Nat) -> Real: ...
def ll(n:Nat,b:Nat,e:Nat,r:Nat,i:Nat) -> Real: ...
N=ns()
@table(N,18,262)
def uq(n:Nat,i:Nat,m:Nat) -> Real:
    return abs(up(n,i,m))
@table(800,800,N)
def Ku(a:Nat,b:Nat,n:Nat) -> Real:
    return sum(uq(n,i,m)*H(a+ua(i),b+ub(n,i,m),1) for i in range(18) for m in range(un(n,i)))
@table(518,18)
def u1(k:Nat,a:Nat) -> Real:
    return sq(10*ua(a))*ex(sn(k),lz(10*ua(a)))
@table(518,N,18)
def u3(l:Nat,n:Nat,a:Nat) -> Real:
    return sum(abs(up(n,a,m))*sq(10*ub(n,a,m))**3*ex(sn(l),lz(10*ub(n,a,m))) for m in range(un(n,a)))
@table(518,518,N)
def du(k:Nat,l:Nat,n:Nat) -> Real:
    return sum(u1(k,a)*u3(l,n,a) for a in range(18))
def om(k:Nat) -> Real:
    return 1+1e-56*(1+(lz(10*k)-1)/548e5)**200
@table(N)
def mu(n:Nat) -> Real:
    return sum(abs(up(n,a,m))*(om(ua(a))*om(ub(n,a,m))) for a in range(18) for m in range(un(n,a)))
@table(518,66,N,2)
def r3(k:Nat,j:Nat,n:Nat,f:Nat) -> Real:
    return sum(bc(2,j,l)*(ds(n,k,l) if f==0 else du(k,l,n)) for l in range(518))
@table(3036,N,2)
def rr(I:Nat,n:Nat,f:Nat) -> Real:
    return sum(bc(1,I//66,k)*r3(k,I%66,n,f) for k in range(518))
def Q(I:Nat,J:Nat,n:Nat,c:Real) -> Real:
    return 2*K0(bv(1,I//66)+bv(1,J//66),bv(2,I%66)+bv(2,J%66))+c*Ku(bv(1,I//66)+bv(1,J//66),bv(2,I%66)+bv(2,J%66),n) if (I//66<44 and I%66<64) and (J//66<44 and J%66<64) else 0
def et(I:Nat,n:Nat) -> Real:
    return 174e-9+29e-9*mu(n) if I==2968 else 0
@table(3036,N)
def Qx(I:Nat,n:Nat) -> Real:
    return sum(rr(J,n,0)*Q(J,I,n,4) for J in range(3036))+et(I,n)*rr(I,n,0)
@table(3036,N)
def Qu(I:Nat,n:Nat) -> Real:
    return sum(rr(J,n,1)*Q(J,I,n,0) for J in range(3036))
def gr(I:Nat,n:Nat) -> Real:
    return 2*Qx(I,n)+2*Qu(I,n)+(pa(n,1) if I==3035 else 0)
@table(518,46,N)
def g3(l:Nat,i:Nat,n:Nat) -> Real:
    return sum(gr(66*i+j,n)*bc(2,j,l) for j in range(66))
def bn(b:Nat) -> Nat:
    return 46+20*b
@table(518,N,2,3,66)
def lx(k:Nat,n:Nat,b:Nat,e:Nat,r:Nat) -> Real:
    return sum(ll(n,b,e,r,i)*bc(b+1,i,k) for i in range(bn(b)))/sqrt(gg(n,b,e,k))
@table(66,66,N,2,3)
def lg(i:Nat,j:Nat,n:Nat,b:Nat,e:Nat) -> Real:
    return sum(ll(n,b,e,r,i)*ll(n,b,e,r,j) for r in range(bn(b)))
@table(518,200)
def f1(k:Nat,y:Nat) -> Real:
    return ex(sn(k),lz(cu(y)))
@table(518)
def f2(k:Nat) -> Real:
    return ex(sn(k),0.5)
@table(518)
def F(k:Nat) -> Real:
    return sum(abs(lw(2,y))*(f1(k,y)) for y in range(ln(2)))
@table(518,518)
def Bu(k:Nat,l:Nat) -> Real:
    return sum(abs(lw(2,y))*(f1(k,y)*f1(l,y)) for y in range(ln(2)))+18e-10*(f2(k)*f2(l))
def Bm(k:Nat,l:Nat) -> Real:
    return min(Bu(k,l),exp(-sn(k))*exp(-sn(l))*(Bu(min(k,500),min(l,500))*exp(sn(min(k,500)))*exp(sn(min(l,500)))))
p0=sum(bc(1,44,k)*F(k) for k in range(518))+nm(1,44)*18e-10+2e-5
def h0(k:Nat,l:Nat) -> Real:
    return exp(-sn(l))*min(F(k)+18e-10*f2(k),exp(-sn(k))*((F(min(k,500))+18e-10*f2(min(k,500)))*exp(sn(min(k,500)))))-max(Bu(k,l)-36e-10*(f2(k)*f2(l)),0)
def hi(k:Nat,l:Nat,t:Real) -> Real:
    return min(h0(k,l),sn(l)**2*(exp(-sn(k))*(1+0.368/sn(k))*(exp(-sn(l))*sqrt(1+0.368/((sn(l)-1/32768)/1.5))**3)*t)) if 1/32768<sn(l) else h0(k,l)
def lo(k:Nat,l:Nat,t:Real) -> Real:
    return max(exp(-sn(l))*(F(k)-18e-10*f2(k))*exp(-(0.71*sqrt(sn(l))*(1675*(p0-t/4)**2)))-Bm(k,l),0)
def lp(y:Real) -> Real:
    return y-y**2/2-2*abs(y)**3 if abs(y)<1e-6 else log(1+y)
def mq(a:Real,g:Real) -> Real:
    return max(-g,0)+max(a,1e-200)**2/max(4*g,max(a,1e-200))
def side(B:Real,x:Real,u:Real,G:Real,g:Real,D:Real) -> Real:
    return mq((G-(2*log(1+x/B)+(u-x)/(B+x)))*D+abs(1e-12*x*D/B),min((2/(B+x)-(B+u)/(B+x)**2)/2*D**2,(2*(x+D)+3*B+u)*lp(D/(B+x))-(2*x+3*B+u)*(D/(B+x)))-g*D**2-abs(1e-30*abs(D)+1e-14*x))
def cell(B:Real,x:Real,u:Real,G:Real,g:Real,a:Real,b:Real) -> Real:
    return max(side(B,x,u,G,g,a-x),side(B,x,u,G,g,b-x))-((2*x+3*B+u)*lp(x/B)-3*x)
def cl(n:Nat,k:Nat,l:Nat) -> Real:
    return wn(k)*wn(l)/sn(l)**2*cell(Bm(k,l),sn(l)**2*ds(n,k,l),sn(l)**2*du(k,l,n),sum(bc(1,i,k)*g3(l,i,n) for i in range(46))/(wn(k)*wn(l)),sum(gg(n,0,e,k)*gg(n,1,e,l) for e in range(3))/(wn(k)*wn(l)*sn(l)**2),lo(k,l,pa(n,0)),hi(k,l,pa(n+1,0)))
@table(518,N)
def cs(k:Nat,n:Nat) -> Real:
    return sum(cl(n,k,l) for l in range(518))
def ls(n:Nat,t:Real) -> Real:
    return pa(n,2)*(t-rr(3035,n,0))**2-pa(n,1)*(t-rr(3035,n,0))
assert pa(0,0)<=0 and 4*p0<pa(N,0)
assert all(all(0<=ds(n,k,l) for k in range(518) for l in range(518)) and 0<=pa(n,2) and sum(abs(up(n,a,m))*(sq(10*ua(a))*sq(10*ub(n,a,m))**3) for a in range(18) for m in range(un(n,a)))<=1e10 and all(all(0<gg(n,b,e,k) for k in range(518)) and psd(bn(b),lambda r,s:(1 if r==s else 0)-sum(lx(k,n,b,e,r)*lx(k,n,b,e,s) for k in range(518))) for b in range(2) for e in range(3)) and show(sum((Qx(I,n)+2*Qu(I,n))*rr(I,n,0) for I in range(3036))+87e-9*mu(n)**2+sum(cs(k,n) for k in range(518))+max(ls(n,pa(n,0)-1e-6),ls(n,pa(n+1,0)+1e-6)))<=1e-17 and psd(3036,lambda I,J:sum(lg(I//66,J//66,n,0,e)*lg(I%66,J%66,n,1,e) for e in range(3))-Q(I,J,n,4)+((pa(n,2) if I==3035 else 0)-et(I,n) if I==J else 0)) for n in range(N))

def sg(o:Nat) -> Real:
    return 1-2*real(o)
def cq(n:Nat,o:Nat,i:Nat,r:Nat) -> Nat: ...
def cj(I:Nat) -> Nat: ...
def ky(k:Nat) -> Nat: ...
def ck(e:Nat,o:Nat,k:Nat,u:Nat) -> Nat:
    return cj(((e*2+o)*128+k)*5200+u)
def th(e:Nat,m:Nat,j:Nat) -> Nat:
    return m-(j+1)//2 if e==1 else m+800+max((j+1)//2,1)
@table(37,2,36,801)
def qq(n:Nat,o:Nat,i:Nat,r:Nat) -> Nat:
    return 0 if n==0 else cq(n,o,i,r)
@table(37,2,36,1602)
def qt(n:Nat,o:Nat,i:Nat,t:Nat) -> Nat:
    return sum(qq(n,o,i,r) if t<=r else 0 for r in range(801))
def n1(n:Nat,o:Nat,p:Nat,t:Nat) -> Nat:
    return sum(sum(qq(n,o,i,r)*qt(n,o,p-1*i,t-r) for r in range(801)) if 1*i<=p and p<1*i+36 else 0 for i in range(36))
@table(4262400)
def q1(I:Nat) -> Nat:
    return qq(I//115200,I//57600%2,I//1600%36,I%1600) if I%1600<801 else 0
@table(4267728)
def q2(I:Nat) -> Nat:
    return qt(I//115344,I//57672%2,I//1602%36,I%1602)
def d1(a:Nat,b:Nat,t:Nat) -> Nat:
    return sum(q1(a+r)*q2(b+(t-r)) if t<r+801 else 0 for r in range(801))
@table(37,2,36,36,1602)
def t0(n:Nat,o:Nat,i:Nat,a:Nat,t:Nat) -> Nat:
    return d1((n*72+o*36+i)*1600,(n*72+o*36+a)*1602,t) if i<=a and (n+o==36 or t//801+n%2==1) else 0
@table(37,2,72,1602)
def t1(n:Nat,o:Nat,p:Nat,t:Nat) -> Nat:
    return sum((t0(n,o,i,p-i,t) if i<=p-i else t0(n,o,p-i,i,t)) if i<=p and p<i+36 else 0 for i in range(36)) if (n+o==36 or t//801+n%2==1) else 0
@table(8535456)
def q3(I:Nat) -> Nat:
    return t1(I//230688,I//115344%2,I//1602%72,I%1602)
def v1(n:Nat,o:Nat,p:Nat,t:Nat) -> Nat:
    return q3((n*144+o*72+p)*1602+t) if n+o==36 or t//801+n%2==1 else n1(n,o,p,t)
def n2(n:Nat,o:Nat,m:Nat,u:Nat) -> Nat:
    return sum(v1(n,o,p,min(th(n%2,m,u-50*p),1601)) if 50*p<=u and u<50*p+1600 else 0 for p in range(72))//2**28+(1-o)
@table(616064800)
def t2(I:Nat) -> Nat:
    return n2(I//8325200%37,1-I//308032400,I//5200%1601,I%5200) if I//5200%1601<801 or I//8325200==35 or I//8325200==73 else 0
def d3(a:Nat,b:Nat) -> Nat:
    return sum(t2(a+u)*cj(b+u) for u in range(5200))
@table(37,2,1601,128)
def t3(n:Nat,o:Nat,m:Nat,k:Nat) -> Nat:
    return d3(((n+37*(1-o))*1601+m)*5200,((n%2*2+o)*128+k)*5200) if (m<801 or n+o==36) else 0
def v3(n:Nat,o:Nat,m:Nat,k:Nat) -> Nat:
    return t3(n,o,m,k) if m<1601 and (m<801 or n+o==36) else sum(n2(n,o,m,u)*ck(n%2,o,k,u) for u in range(5200))
@table(2,518)
def cw(e:Nat,k:Nat) -> Real:
    return 1/(2**29*(min(sn(k),7)/4+0.0015)**e)
@table(5200)
def cx(u:Nat) -> Real:
    return exp(12.52069/1600*(1599.5-u)-12.52069e-50/5120)
def cf(e:Nat,o:Nat,y:Real) -> Real:
    return (exp(0.00392*(e-y))+exp(-(0.00392*(e-y))))/2 if o==0 else exp(-(77e-7*y))
assert all(sg(o)*(cx(u)**e*ex(sn(k),cx(u))*cf(e,o,sn(k)*cx(u)))<=sg(o)*(ck(e,o,ky(k),u)*cw(e,k)) for k in range(518) for e in range(2) for o in range(2) for u in range(5200))
def cN(n:Nat,o:Nat,m:Nat,k:Nat) -> Real:
    return v3(n,o,m,ky(k))*cw(n%2,k)*20/1600/2**30
@table(2,36)
def zw(e:Nat,i:Nat) -> Real:
    return lz(80*i)/lz(80*i)**e/2**29
@table(2,518,36)
def zt(e:Nat,k:Nat,i:Nat) -> Real:
    return zw(e,i)*ex(sn(k),lz(80*i))
def cL(n:Nat,o:Nat,m:Nat,k:Nat) -> Real:
    return sum(qt(n,o,i,m)*zt(n%2,k,i) for i in range(36))
def c0(n:Nat,o:Nat,m:Nat) -> Real:
    return sum(qt(n,o,i,m)*(zw(n%2,i)*(1/lz(80*i))) for i in range(36))
def sh(u:Real,v:Real) -> Real:
    return (u-1/u-v-1/v)/2
def ph(n:Nat,o:Nat,m:Nat,u:Real,v:Real) -> Real:
    return (1-2e-11*o)*(1+u) if n%2==1 else 1 if m==0 else 1+sh(exp((1-1e-12)*u),exp((1-1e-12)*v))
def cd(n:Nat,o:Nat,m:Nat,k:Nat,p:Real) -> Real:
    return sg(o)*(cL(n+1,o,m,k)-F(k)*p)-18e-10*f2(k)*abs(p)-(1e-7 if k==390 else 0)
def go(n:Nat,o:Nat,m:Nat,i:Nat) -> Real:
    return 0 if i==0 else min(0,go(n,o,m,i-1)+wn(518-i)*cd(n,o,m,518-i,ph(n,o,m,cN(n,o,m,518-i),cN(n,1-o,m,518-i))))
assert all(c0(n,o,0)<=1.1 for n in range(37) for o in range(2)) and all(o==1 and c0(n+1,o,m)<=0 or 0<=go(n,o,m,518) for m in range(801) for n in range(36) for o in range(2))
def lk(n:Nat,o:Nat) -> Real:
    return sum(sum(wn(k)*(cL(n,o,801-(m+1),k)*cN(n,o,m+1,k)) for k in range(518))+sg(o)*1e-10 for m in range(1600))
def ew(k:Nat) -> Real:
    return (20*log(1+exp(12.52069)/lz(k))-li(k))/12.52069-263e-8*(exp(12.52069)/(lz(k)+exp(12.52069))+1/(lz(k)+1))
assert 0.854296283<=show(sum(abs(lw(2,x))*sum(abs(lw(2,y))*sum(abs(lw(2,z))*ew(cu(x)+cu(y)+cu(z)) for z in range(ln(2))) for y in range(ln(2))) for x in range(ln(2))))+show((3*sum(c0(35,1,m+1) for m in range(800))+lk(35,1)-2*lk(36,0))/800)


bits = 144
```

The certificate's arrays, by value or by size: ln = [173, 92, 47]; lu: 3 × 200; lq: 3 × 3 × 200; bv: 3 × 95; bq: 3 × 3 × 100 × 518; dq: 3 × 95 × 95; nc: 518; ns = 6; ua = [0, 3, 9, 18, 30, 43, 57, 71, 85, 99, 113, 127, 141, 155, 169, 186, 206, 232]; un: 6 × 18; ub: 6 × 18 × 262; up: 6 × 18 × 262; pa: 7 × 3; ds: 6 × 518 × 518; gg: 6 × 2 × 3 × 518; ll: 6 × 2 × 3 × 66 × 66; ky: 518; cq: 37 × 2 × 36 × 801; cj: 2662400.

The calls to `show` printed:

```text
[3.121235916746441736602477e-169 +/- 1.04e-194]
[-0.0003183908002009765973100199 +/- 5.17e-29]
[-0.002794360364912867182420593 +/- 7.00e-28]
[-0.007126133907575209279257816 +/- 3.90e-27]
[-8.955507587141329290902404e-6 +/- 5.07e-23]
[-1.098497924841523835840251e-6 +/- 4.14e-23]
[0.0002862489662524057159481552 +/- 4.43e-29]
[0.8540100345616516404871153 +/- 2.23e-26]
```

## Proof for the upper bound

What is the same as in the lower bound's proof, or nearly so, is left out.

```lean
-- Left out here: 495 repetitive declarations (Sp, sz1, sz0, …, fixed).
section
noncomputable section
namespace A
open Finset Filter Topology
open scoped NNReal
open Real (exp log)
irreducible_def JJ : ℕ := 2560*10^50
instance : NeZero JJ := ⟨by simp [JJ_def]⟩
def ηj : Law (Fin JJ) := atm (fun _=>20/JJ) id deriving Good
@[simp] lemma ms_ηj : ms ηj=20 := by have:=NeZero.pos JJ;simp [ηj,atm,abs_div];/-> this : 0 < JJ  ⊢ ↑JJ * (20 / ↑JJ) = 20 -/ fr
def ly (u:ℝ) := (exp u-1).toNNReal
lemma ly_eq {u} (h:0≤ u) : (ly u:ℝ)=exp u-1 := by simp [ly,h]
abbrev uj (j:Fin JJ) : ℝ := 12.52069/JJ*j
def η0 := push ηj (ly <|uj ·)
instance : Good η0 := .push _ _ (.fin (·) (ly <|uj ·))
lemma expL : exp 12.52069≤274e3 := le_trans (Real.exp_le_exp.2 (by norm_num)) <|show exp 12.5207≤_ from by
  --> ⊢ exp 12.5207 ≤ 274e3
  grw [show (12.5207:ℝ)=(12:ℕ)+0.5207 by norm_num,Real.exp_add,←Real.exp_one_pow,Real.exp_one_lt_d9,Real.exp_bound' (n:=6)]<;>norm_num [sum_range_succ,Nat.factorial]
lemma uj_le (j) : uj j≤12.52069 := by have:=j.pos;grw [uj,j.2];/-> this : 0 < JJ  ⊢ 12.52069 / ↑JJ * ↑JJ ≤ 12.52069 -/ eqr
lemma eta0 : Eta η0 := ⟨fun f _ p=>E_pos ηj (fun j=>p _ (by beta_reduce;grw [ly_eq (by pos),uj_le,expL];simp)) (.finite _),ms_ηj⟩
lemma riemann {F f:ℝ→ℝ} (d:∀x,HasDerivAt F (f x) x) (l:∀a b,0≤ a→ a≤ b→ b≤12.52069→|f b-f a|≤1e14*|b-a|) : |E ηj (f <|uj ·)-20/12.52069*(F 12.52069-F 0)|≤1e-35 := by
  have p:=NeZero.pos JJ;have:=sum_range_sub (F <|12.52069/JJ*·) JJ;simp only [Nat.cast_zero,mul_zero] at this;rw [div_mul_cancel₀ _ (by pos),sum_range] at this
  --> p : 0 < JJ
  --> this : ∑ i, (F (12.52069 / ↑JJ * ↑(↑i + 1)) - F (12.52069 / ↑JJ * ↑↑i)) = F 12.52069 - F 0
  grw [←this,ηj,E_atm (by pos),mul_sum,←sum_sub_distrib,abs_sum_le_sum_abs,←(Pm.unif JJ).c 1e-35];sm j
  --> j : Fin JJ;  x✝ : j ∈ univ
  --> ⊢ |20 / ↑JJ * f (uj (id j)) - 20 / 12.52069 * (F (12.52069 / ↑JJ * ↑(↑j + 1)) - F (12.52069 / ↑JJ * ↑↑j))| ≤ (↑JJ)⁻¹ * 1e-35
  have o:uj j≤12.52069/JJ*(j+1:ℕ):=by unfold uj;gcongr;/-> ⊢ ↑j ≤ ↑j + 1 -/ simp
  have:=mvt (f:=fun x=>F x-x*f (uj j)) (C:=1e14*(12.52069/JJ)) fun x m=>⟨(d x).sub (hasDerivAt_mul_const _),by
    --> x : ℝ;  m : x ∈ Set.uIcc ?m.260 ?m.261  ⊢ |f x - f (uj j)| ≤ 1e14 * (12.52069 / ↑JJ)
    obtain ⟨a,b⟩:=Set.uIcc_of_le o▸m;grw [l _ _ (by pos) a (by grw [b,Nat.add_one_le_of_lt j.2];eqr),abs_of_nonneg (by simpa),b,uj];push_cast;/-> m : x ∈ Set.uIcc (uj j) (12.52069 / ↑JJ * ↑(↑j + 1));  a : uj j ≤ x;  b : x ≤ 12.52069 / ↑JJ * ↑(↑j + 1)  ⊢ 1e14 * (12.52069 / ↑JJ * (↑↑j + 1) - 12.52069 / ↑JJ * ↑↑j) ≤ 1e14 * (12.52069 / ↑JJ) -/ eqr⟩
  --> this : |F (12.52069 / ↑JJ * ↑(↑j + 1)) - 12.52069 / ↑JJ * ↑(↑j + 1) * f (uj j) - (F (uj j) - uj j * f (uj j))| ≤ 1e14 * (12.52069 / ↑JJ) * |12.52069 / ↑JJ * ↑(↑j + 1) - uj j|
  rw [abs_of_nonneg (sub_nonneg.2 o)] at this;rw [abs_le,id] at *;generalize f _=r at *;simp [uj,JJ_def] at this⊢;/-> r : ℝ  ⊢ (long) -/ constructor<;>linarith
structure Lat where
  n : ℕ
  p : ℕ→ℝ
  u : ℕ→ℕ
def lp (k:ℕ) := ly (12.52069/2560*k)
@[simp] lemma lp_eq (k) : (lp k:ℝ)=lz k-1 := ly_eq (by pos)
def Lat.l (a:Lat) := ∑i∈range a.n,|a.p i|•dirac (lp (a.u i)) deriving Good
def Lat.E (a:Lat) (f:ℕ→ℝ) := ∑i∈range a.n,|a.p i| *f (a.u i)
lemma E_lat (a:Lat) (f) : E a.l f=a.E (f <|lp ·) := by simp [Lat.l,Lat.E]
lemma An.lat {Z} (a:Lat) {f:ℕ→ℝ→ℝ} {M:ℕ→ℝ} (h:∀k,An Z (f k) (M k)) : An Z (fun z=>a.E (f · z)) (a.E M) := .sum fun _ _=>.mul (.const (by simp)) (h _)
abbrev Close (e:Lat) := Sl (η0-e.l) (1+·) 16e-24
lemma eta_close {e:Lat} (b:e.E (lz ·^2)≤7e10) (g:Gd 93 69 14e-24 fun z=>20/12.52069*1e38*(1/z)*(ex 5e-39 z-ex (1e-38*(exp 12.52069-0.5)) z)-
    e.E fun k=>lz k*ex (1e-38*(lz k-0.5)) z) : Close e := by
  have this (m:Law ℝ≥0) [Good m]:Good (wt m (1+·)):=⟨fun _ _ _=>by ev [];ep;/-> m : Law ℝ≥0;  x✝³ : ℝ≥0 → ℝ;  x✝² : Tame x✝³;  x✝¹ : ∀ (x : ℝ≥0), 0 ≤ x✝³ x;  x✝ : ℝ≥0  ⊢ 0 ≤ (1 + ↑x✝) * x✝³ x✝ -/ pos⟩
  refine ⟨by tame,fun s=>le_trans (by simp) (((Sl.of (m:=wt η0 (1+·)) (n:=wt e.l (1+·)) (ε:=1e-35+14e-24) ?_ fun z p q=>?_).2 s).trans (by gcongr;/-> s : ℝ≥0  ⊢ 1e-35 + 14e-24 + 1e-24 ≤ 16e-24 -/ norm_num))⟩
  --> s : ℝ≥0  ⊢ (E ((wt η0 fun x => 1 + ↑x) + wt e.l fun x => 1 + ↑x) fun x => 1 + ↑x) ≤ 1e13
  · ev [E_ladd,E_lat,←sq];grw [eta0.s.mono (g:=fun _=>274e3^2) fun _ h=>by grw [h]];simp [eta0.m];/-> ⊢ (20 * 274e3 ^ 2 + e.E fun x => lz x ^ 2) ≤ 1e13 -/ linarith
  --> s : ℝ≥0;  z : ℝ;  p : z ≥ 1;  q : z ≤ 2.718 ^ 93
  --> ⊢ |E ((wt η0 fun x => 1 + ↑x) - wt e.l fun x => 1 + ↑x) fun y => ex (1e-38 * (0.5 + ↑y)) z| ≤ 1e-35 + 14e-24
  have x u (p:1≤ u):An 1e41 _ 1:=.ex (by linarith:0≤1e-38*(u-0.5:ℝ))
  --> x : ∀ (u : ℝ), 1 ≤ u → An 1e41 (fun z => exp (-(1e-38 * (u - 0.5) * z))) 1
  simp only [one_div] at g
  --> g : Gd 93 69 14e-24 fun z => 20 / 12.52069 * 1e38 * z⁻¹ * … - …
  have g:=g.le ((((An.const le_rfl).mul (.inv le_rfl (by simp))).mul (.sub (.ex (by pos)) (x _ (by norm_num)))).sub
    ((An.lat e fun k=>((An.const le_rfl).mul (x _ (lz1 k))).mono (by have:=lz1 k;rw [abs_of_pos]<;>nlinarith)).mono b)) p q
  --> g : |…| ≤ 14e-24
  have r:=riemann (f:=fun u=>exp u*exp (-(1e-38*(exp u-0.5)*z))) (F:=fun u=> -1e38/z*exp (-(1e-38*(exp u-0.5)*z))) (by intro;dv;fr) fun a b i j k=>
    mvt (f:=fun u=>exp u*exp (-(1e-38*(exp u-0.5)*z))) (C:=1e14) (g:=fun u=>exp u*(1-1e-38*exp u*z)*exp (-(1e-38*(exp u-0.5)*z))) fun u m=>⟨by dv;fr,by
      --> a b : ℝ;  i : 0 ≤ a;  j : a ≤ b;  k : b ≤ 12.52069;  u : ℝ;  m : u ∈ Set.uIcc a b
      --> ⊢ |exp u * (1 - 1e-38 * exp u * z) * exp (-(1e-38 * (exp u - 0.5) * z))| ≤ 1e14
      obtain ⟨m,n⟩:=Set.uIcc_of_le j▸m;simp only [abs_mul,Real.abs_exp]
      --> m : a ≤ u;  n : u ≤ b  ⊢ exp u * |1 - 1e-38 * exp u * z| * exp (-(1e-38 * (exp u - 0.5) * z)) ≤ 1e14
      grw [←ex,ex1 (by grw [←m,←i];norm_num) (by pos),abs_sub,abs_of_pos (a:=_*_) (by pos),q,(Real.exp_le_exp.2 (n.trans k)).trans expL,(Real.exp_le_exp.2 (n.trans k)).trans expL];/-> ⊢ 274e3 * (|1| + 1e-38 * 274e3 * 2.718 ^ 93) * 1 ≤ 1e14 -/ norm_num⟩
  --> r : |(E ηj fun x => exp (uj x) * exp (-(1e-38 * (exp (uj x) - 0.5) * z))) - 20 / 12.52069 * (-1e38 / z * exp (-(1e-38 * (exp 12.52069 - 0.5) * z)) - -1e38 / z * exp (-(1e-38 * (exp 0 - 0.5) * z)))| ≤ 1e-35
  refine le_trans (congrArg _ ?_).le ((abs_add_le ..).trans (add_le_add r g))
  --> ⊢ (E … fun y => ex (1e-38 * (0.5 + ↑y)) z) = (E ηj fun x => exp (uj x) * exp (-(1e-38 * (exp (uj x) - 0.5) * z))) - 20 / 12.52069 * (-1e38 / z * exp (-(1e-38 * (exp 12.52069 - 0.5) * z)) - -1e38 / z * exp (-(1e-38 * (exp 0 - 0.5) * z))) + (20 / 12.52069 * 1e38 * z⁻¹ * (ex 5e-39 z - ex (1e-38 * (exp 12.52069 - 0.5)) z) - e.E fun k => lz k * ex (1e-38 * (lz k - 0.5)) z)
  simp (disch:=positivity) [η0,E_lat,ly_eq,ex,show ∀x:ℝ,0.5+(x-1)=x-0.5 by intro;ring];generalize e.E _=a,E ηj _=b;norm_num;/-> a b : ℝ  ⊢ (long) -/ ring_nf
lemma Close.sl {e} (h:Close e) : Sl (η0-e.l) (fun _=>1) 2e-22 := (h.div le_rfl).mono (fun _=>by simp;fr) (by norm_num)
lemma Close.lg {e} (h:Close e) {a:ℝ} (p:0< a) : |E (η0-e.l) fun l=>log (1+a*(1+l))|≤16e-24*a := by
  obtain ⟨t,⟨i,-⟩,k⟩:=exists_hasDerivAt_eq_slope _ _ p (Tame.c (by tame)).continuousOn fun t m=>
    (D1.of (fun (l:ℝ≥0) t=>log (1+t*(1+l))) fun l t=>(1+l)/(1+t*(1+l))).law (η0-e.l) m.1
  --> t : ℝ
  --> k : (E (η0 - e.l) fun x => (1 + ↑(x, t.toNNReal).1) / (1 + ↑(x, t.toNNReal).2 * (1 + ↑(x, t.toNNReal).1))) = ((E (η0 - e.l) fun x => log (1 + ↑(x, a.toNNReal).2 * (1 + ↑(x, a.toNNReal).1))) - E (η0 - e.l) fun x => log (1 + ↑(x, Real.toNNReal 0).2 * (1 + ↑(x, Real.toNNReal 0).1))) / (a - 0)
  --> i : 0 < t
  have:=((h.frac (inv_pos.2 i).le le_rfl).mono (g:=fun l=>(1+l)/(1+t*(1+l))) (fun _=>by fr) le_rfl).le
  --> this : |E (η0 - e.l) fun l => (1 + ↑l) / (1 + t * (1 + ↑l))| ≤ 16e-24
  simp [-E_lsub,i.le,p.le,eq_div_iff p.ne'] at k;/-> k : (E (η0 - e.l) fun x => (1 + ↑x) / (1 + t * (1 + ↑x))) * a = E (η0 - e.l) fun x => log (1 + a * (1 + ↑x)) -/ grw [←k,abs_mul,this,abs_of_pos p]
def Psd (n:ℕ) (m:ℕ→ℕ→ℝ) := … (left out)
lemma gram (s t:Finset ℕ) (L:ℕ→ℕ→ℝ) (x:ℕ→ℝ) : ∑i∈s,∑j∈s,x i*(∑r∈t,L r i*L r j)*x j=∑r∈t,(∑i∈s,L r i*x i)^2 := by
  simp only [sq,sum_mul,mul_sum,sum_comm (t:=t)];sc r i j;/-> r : ℕ;  x✝² : r ∈ t;  i : ℕ;  x✝¹ : i ∈ s;  j : ℕ;  x✝ : j ∈ s  ⊢ x i * (L r i * L r j) * x j = L r j * x j * (L r i * x i) -/ ring
/-- A certificate that `|L C d|² ≤ ∑ w d²`. -/
def Bes (n) (L C:ℕ→ℕ→ℝ) (w:ℕ→ℝ) := (∀k<518,0< w k)∧Psd n fun r s=>(if r=s then 1 else 0)-
  ∑k∈range 518,(∑i∈range n,L r i*C i k)/√(w k)*((∑i∈range n,L s i*C i k)/√(w k))
lemma Bes.le {n L C w} (h:Bes n L C w) (d:ℕ→ℝ) : ∑r∈range n,(∑i∈range n,L r i*∑k∈range 518,C i k*d k)^2≤∑k∈range 518,w k*d k^2 := by
  obtain ⟨x,e⟩:∃x:ℕ→ℝ,∀r,∑i∈range n,L r i*∑k∈range 518,C i k*d k=x r:=⟨_,fun _=>rfl⟩
  have a:=h.2 x;simp only [mul_sub,sub_mul,sum_sub_distrib,gram,e] at a⊢;simp+contextual [←sq,-mem_range] at a
  --> a : ∑ r ∈ range 518, (∑ i ∈ range n, (∑ i_1 ∈ range n, L i i_1 * C i_1 r) / √(w r) * x i) ^ 2 ≤ ∑ x_1 ∈ range n, x x_1 ^ 2
  --> ⊢ ∑ x_1 ∈ range n, x x_1 ^ 2 ≤ ∑ k ∈ range 518, w k * d k ^ 2
  have b:=sum_le_sum (s:=range 518) fun k _=>two_mul_le_add_sq (∑r∈range n,(∑i∈range n,L r i*C i k)/√(w k)*x r) (√(w k)*d k)
  --> b : ∑ i ∈ range 518, (2 * ∑ r ∈ range n, (∑ i_1 ∈ range n, L r i_1 * C i_1 i) / √(w i) * x r) * (√(w i) * d i) ≤ ∑ i ∈ range 518, ((∑ r ∈ range n, (∑ i_1 ∈ range n, L r i_1 * C i_1 i) / √(w i) * x r) ^ 2 + (√(w i) * d i) ^ 2)
  have p k m:=h.1 k (mem_range.1 m)
  --> p : ∀ k ∈ range 518, 0 < w k
  rw [sum_add_distrib,show ∑k∈range 518,_=2*∑r∈range n,x r*x r by
    conv_rhs=>enter [2,2,r,1];rw [←e]
    --> ⊢ … = 2 * ∑ r ∈ range n, (∑ i ∈ range n, L r i * ∑ k ∈ range 518, C i k * d k) * x r
    simp only [sum_div,mul_sum,sum_mul,sum_comm (t:=range 518)];refine sum_congr rfl fun k m=>?_;sc r i;have:=p k m;fr] at b
  --> b : 2 * ∑ r ∈ range n, x r * x r ≤ ∑ x_1 ∈ range 518, (∑ r ∈ range n, (∑ i ∈ range n, L r i * C i x_1) / √(w x_1) * x r) ^ 2 + ∑ x ∈ range 518, (√(w x) * d x) ^ 2
  rw [sum_congr rfl (f:=fun k=>(√(w k)*d k)^2) fun k m=>by rw [mul_pow,Real.sq_sqrt (p k m).le]] at b;simp only [←sq] at b;/-> b : 2 * ∑ x_1 ∈ range n, x x_1 ^ 2 ≤ … + ∑ k ∈ range 518, w k * d k ^ 2 -/ linear_combination a+b
lemma An.lg {c} (p:0≤ c) (q:c≤25e16) : An 5e8 (fun z=>log (z+c)) 3e17 := ⟨fun z=>.log (z+c),fun z _=>by rw [Complex.ofReal_log (by pos)];simp,fun z i j=>
  have a:6⁻¹≤‖z+c‖:=le_trans (by simp;linarith) (Complex.re_le_norm _)
  ⟨.clog (by fun_prop) (.inl (by simp;linarith)),by
    --> ⊢ ‖(fun z => Complex.log (z + ↑c)) z‖ ≤ 3e17
    grw [Complex.norm_le_abs_re_add_abs_im,Complex.log_re,Complex.log_im,Complex.abs_arg_le_pi,Real.pi_le_four,←le_sub_iff_add_le,abs_le]
    --> ⊢ -(3e17 - 4) ≤ log ‖z + ↑c‖ ∧ log ‖z + ↑c‖ ≤ 3e17 - 4
    constructor;grw [←Real.one_sub_inv_le_log_of_pos (by linarith),←a];/-> ⊢ -(3e17 - 4) ≤ 1 - 6⁻¹⁻¹ -/ norm_num
    --> ⊢ log ‖z + ↑c‖ ≤ 3e17 - 4
    grw [Real.log_le_self (by pos),norm_add_le,j,Complex.norm_of_nonneg p,q];/-> ⊢ 5e8 + 25e16 ≤ 3e17 - 4 -/ norm_num⟩⟩
abbrev Kk (c k) := √(lz k)*log (1+c/lz k)
def Nf (C z) := es C z+80*(1-ex (sn 381) z)
def Cvx (B:Bs) (L:ℕ→ℕ→ℝ) (K:ℕ→ℝ) (t) := Psd B.n fun i j=>K (B.u i+B.u j)+t*∑r∈range B.n,L r i*L r j+if i=j then 2e-23 else 0
lemma Bs.Ok.lg {B:Bs} (o:B.Ok) (j:B.j=0) (h:B.Ip 0 24e-25) (y z:ℝ≥0) {c} (p:0≤ c) (q:c≤274e3) : |log (1+c/((1+y)*(1+z)))-
    ∑i∈range B.n,∑j∈range B.n,es (B.C i) (1+y)*Kk c (B.u i+B.u j)*es (B.C j) (1+z)|≤202e-22*(om y/√(1+y))*(om z/√(1+z)) := by
  have l k:0< lz k:=Real.exp_pos _;have:=om1 y;have:=om1 z
  --> this✝ : 1 ≤ om y;  this : 1 ≤ om z
  have d t (a:0≤ t):HasDerivAt (fun c=>log (1+c^2/((1+y)*(1+z)))-∑i∈range B.n,∑j∈range B.n,es (B.C i) (1+y)*Kk (c^2) (B.u i+B.u j)*es (B.C j) (1+z))
      ((Kq B.j 0 ((1+y)*(1+z)) (t^2)-∑i∈range B.n,∑j∈range B.n,B.ph i (1+y)*B.ph j (1+z)*Kq B.j 0 (lz (B.u i+B.u j)) (t^2))*(2/(√(1+y)*√(1+z)))) t:=by
    unfold Kk lz;dv;simp only [←lz.eq_1,sub_mul,sum_mul];congr 1;swap;sc i k;have:=l (B.u i+B.u k)
    --> i : ℕ;  x✝¹ : i ∈ range B.n;  k : ℕ;  x✝ : k ∈ range B.n;  this : 0 < lz (B.u i + B.u k)
    --> ⊢ es (B.C i) (1 + ↑y) * (√(lz (B.u i + B.u k)) * ((0 + ↑2 * t ^ (2 - 1) * 1 / lz (B.u i + B.u k)) / (1 + t ^ 2 / lz (B.u i + B.u k)))) * es (B.C k) (1 + ↑z) + es (B.C i) (1 + ↑y) * (√(lz (B.u i + B.u k)) * log (1 + t ^ 2 / lz (B.u i + B.u k))) * 0 = B.ph i (1 + ↑y) * B.ph k (1 + ↑z) * Kq B.j 0 (lz (B.u i + B.u k)) (t ^ 2) * (2 / (√(1 + ↑y) * √(1 + ↑z)))
    all_goals simp [Kq,kq,j,Bs.ph,a,Real.sqrt_mul (by pos:0≤(1+y:ℝ))];fr
  have:=mvt (a:=0) (b:=√c) (C:=8*24e-25*om y*om z*(2/(√(1+y)*√(1+z)))) fun t m=>have ⟨a,b⟩:=Set.uIcc_of_le c.sqrt_nonneg▸m
    ⟨d t a,by grw [abs_mul,o.two h (by pos) y z (sq_nonneg t) (by grw [b];simpa [p]),abs_of_pos (by pos)]⟩
  --> this : |log (1 + √c ^ 2 / ((1 + ↑y) * (1 + ↑z))) - ∑ i ∈ range B.n, ∑ j ∈ range B.n, es (B.C i) (1 + ↑y) * Kk (√c ^ 2) (B.u i + B.u j) * es (B.C j) (1 + ↑z) - (log (1 + 0 ^ 2 / ((1 + ↑y) * (1 + ↑z))) - ∑ i ∈ range B.n, ∑ j ∈ range B.n, es (B.C i) (1 + ↑y) * Kk (0 ^ 2) (B.u i + B.u j) * es (B.C j) (1 + ↑z))| ≤ 8 * 24e-25 * om y * om z * (2 / (√(1 + ↑y) * √(1 + ↑z))) * |√c - 0|
  simp [p,Kk] at this;grw [this,abs_of_nonneg (by pos),show √c≤524 by rw [Real.sqrt_le_left]<;>linarith];field_simp;/-> this : |log (1 + c / ((1 + ↑y) * (1 + ↑z))) - ∑ x ∈ range B.n, ∑ x_1 ∈ range B.n, es (B.C x) (1 + ↑y) * (√(lz (B.u x + B.u x_1)) * log (1 + c / lz (B.u x + B.u x_1))) * es (B.C x_1) (1 + ↑z)| ≤ … * |√c|  ⊢ 8 * 24e-25 * 2 * 524 ≤ 202e-22 -/ norm_num
theorem convex {B:Bs} {L C} {e π:Lat} (o:B.Ok) (j:B.j=0) (h:B.Ip 0 24e-25) (u:∀i< B.n,lz (B.u i)≤5e8) (cl:Close e) (m:ms π.l=1) (mo:E π.l om≤1.001)
    (be:Bes B.n L B.C (0.14/Fb π.l ·)) (hh:∀i<5*13*56+1,Cvx B L (Kk (gz 13 56 i-1)) 1∧Cvx B L (-Kk (gz 13 56 i-1) ·) 1)
    (c0:∀k<518,0≤ C k) (ht:∀k<3001,Cvx B L (fun i=>e.E fun l=>Kk (lz l/lz k) i) (es C (lz (k+1))))
    (cn:nm C≤3) (cs:π.E (Nf C <|lz ·)≤0.389) (hw:∀a [Good a],E a om≤1.001→ ms a=1→(∀k∈range 518,|E (a-π.l) fun y=>ex (sn k) (1+y)|≤1e-6)→ E a (fun y=>om y/√(1+y))≤0.126) (a) [Good a] (ma:ms a=1) (ao:E a om≤1+1e-40) (aa:Eng π.l (a-π.l)≤2e-17) :
    -(0.82*Eng π.l (a-π.l)+554e-22)≤ tri (LF η0) (a-π.l) (a-π.l) a+tri (LF η0) (a-π.l) (a-π.l) π.l := by
  set δ:=a-π.l with hδ;set A:=Eng π.l δ
  --> ⊢ -(0.82 * A + 554e-22) ≤ tri (LF η0) δ δ a + tri (LF η0) δ δ π.l
  have A0:0≤ A:=sum_nonneg fun k _=>div_nonneg (by pos) (Fb_mem m k).1.le
  have tv {f ε} (h:∀y,|f y|≤ε*om y) (t:Tame f):|E δ f|≤2.002*ε:=by
    have:=nonneg_of_mul_nonneg_left ((abs_nonneg _).trans (h 0)) (one_pos.trans_le (om1 0))
    --> this : 0 ≤ ε
    grw [hδ,E_lsub,abs_sub,E_abs a h,E_abs π.l h,E_mul,E_mul,ao,mo];/-> ⊢ ε * (1 + 1e-40) + ε * 1.001 ≤ 2.002 * ε -/ linarith
  have tv2 {f:_→_→ℝ} {ε} (h:∀y z,|f y z|≤ε*om y*om z) (t:Tame fun p:_×_=>f p.1 p.2):=
    tv (fun y=>(tv (h y) (t.comp (f:=(y,·)) (by tame))).trans (mul_assoc ..).ge) (.law δ t)
  --> tv2 : ∀ {f : ℝ≥0 → ℝ≥0 → ℝ} {ε : ℝ}, (∀ (y z : ℝ≥0), |f y z| ≤ ε * om y * om z) → (Tame fun p => f p.1 p.2) → |E δ fun y => E δ (f y)| ≤ 2.002 * (2.002 * ε)
  have t k (l:k∈range 518):|E δ fun y=>ex (sn k) (1+y)|≤1e-6:=abs_le_of_sq_le_sq (by
    --> k : ℕ;  l : k ∈ range 518  ⊢ (E δ fun y => ex (sn k) (1 + ↑y)) ^ 2 ≤ 1e-6 ^ 2
    have:_≤ A*_:=le_Eng m δ l;grw [(Fb_mem m k).2] at this;rw [Lp1];linarith) (by pos)
  have tw {f ε} (h:∀y,|f y|≤ε*(om y/√(1+y))) (_:Tame f):|E δ f|≤0.252*ε:=by
    have:=nonneg_of_mul_nonneg_left ((abs_nonneg _).trans (h 0)) (by unfold om;/-> ⊢ 0 < (1 + 1e-56 * (1 + ↑0 / 548e5) ^ 200) / √(1 + ↑0) -/ pos)
    --> this : 0 ≤ ε
    grw [hδ,E_lsub,abs_sub,E_abs a h,E_abs π.l h,E_mul,E_mul,hw a (by linarith) ma t,hw _ mo m (by norm_num)];/-> ⊢ ε * 0.126 + ε * 0.126 ≤ 0.252 * ε -/ linarith
  let p i:=E δ fun y=>es (B.C i) (1+y)
  have pl:∑i∈range B.n,|p i|≤1.77:=by
    have:=le_of_abs_le (tw (ε:=7) (f:=fun y=>∑i∈range B.n,es (B.C i) (1+y)*SignType.sign (p i)) (fun y=>by
      --> y : ℝ≥0  ⊢ |∑ i ∈ range B.n, es (B.C i) (1 + ↑y) * ↑(SignType.sign (p i))| ≤ 7 * (om y / √(1 + ↑y))
      grw [abs_sum_le_sum_abs,mul_div,←o.leb y,sum_div];sm i;cases SignType.sign (p i)<;>simp [Bs.ph,j,abs_of_nonneg (Real.sqrt_nonneg _),(by pos:√(1+y)≠0)]) (by tame))
    --> this : (E δ fun y => ∑ i ∈ range B.n, es (B.C i) (1 + ↑y) * ↑(SignType.sign (p i))) ≤ 0.252 * 7
    lin [p,self_mul_sign] at this;/-> this : ∑ x ∈ range B.n, |E δ fun y => es (B.C x) (1 + ↑y)| ≤ 0.252 * 7 -/ linarith
  let Q (K:ℕ→ℝ):=∑i∈range B.n,∑j∈range B.n,p i*K (B.u i+B.u j)*p j
  have ps {K t} (h:Cvx B L K t) (t0:0≤ t):-(t*A+63e-24)≤ Q K:=by
    have h:=h p;have b:=be.le fun k=>E δ fun y=>ex (sn k) (1+y)
    --> b : ∑ r ∈ range B.n, (∑ i ∈ range B.n, L r i * ∑ k ∈ range 518, B.C i k * E δ fun y => ex (sn k) (1 + ↑y)) ^ 2 ≤ ∑ k ∈ range 518, 0.14 / Fb π.l k * (E δ fun y => ex (sn k) (1 + ↑y)) ^ 2
    simp only [mul_add,add_mul,sum_add_distrib,mul_left_comm _ t,mul_assoc t,←mul_sum _ _ t,gram] at h
    grw [show ∑r∈range B.n,_^2≤ A by convert! b using 1;lin [p,es];sc k;rw [Lp1];ring] at h
    --> h : 0 ≤ … + t * A + …
    have:=(sum_sq_le_sq_sum_of_nonneg (by pos)).trans (pow_le_pow_left₀ (by pos) pl 2)
    --> this : ∑ i ∈ range B.n, |p i| ^ 2 ≤ 1.77 ^ 2
    simp+contextual [-mem_range,mul_right_comm _ (2e-23:ℝ),←sq,←sum_mul _ _ (2e-23:ℝ)] at h this;/-> h : 0 ≤ … + (∑ i ∈ range B.n, p i ^ 2) * 2e-23;  this : ∑ x ∈ range B.n, p x ^ 2 ≤ 1.77 ^ 2 -/ linarith
  let H (c:ℝ):=E δ fun y=>E δ fun z=>log (1+c/((1+y)*(1+z)))
  have hq c (p:0≤ c) (q:c≤274e3):|H c-Q (Kk c)|≤129e-23:=by have:=tw (fun y=>(tw (o.lg j h y · p q) (by tame)).trans (mul_assoc ..).ge) (by tame);lin [] at this;/-> this : |(E δ fun x => E δ fun x_1 => log (1 + c / ((1 + ↑x) * (1 + ↑x_1)))) - ∑ x ∈ range B.n, ∑ x_1 ∈ range B.n, (E δ fun x_2 => es (B.C x) (1 + ↑x_2)) * Kk c (B.u x + B.u x_1) * E δ fun x => es (B.C x_1) (1 + ↑x)| ≤ 0.252 * (0.252 * 202e-22) -/ linarith
  have hb c (p0:0≤ c) (q:c≤274e3):|H c|≤2.5*A+138e-23:=by
    have l k:=lz1 k
    --> l : ∀ (k : ℕ), 1 ≤ lz k
    have:=Gd.le (U:=13) (m:=56) (Z:=5e8) (ε:=2.5*A+9e-23) (f:=fun d=>Q (Kk (d-1))) (z:=c+1) (fun i l=>by
      --> i : ℕ;  l : i < 5 * 13 * 56 + 1
      --> ⊢ |(fun d => Q (Kk (d - 1))) (gz 13 56 i)| ≤ 0.72 * (2.5 * A + 9e-23)
      have a:=ps (hh i l).1 (by pos);have b:=ps (hh i l).2 (by pos);simp [Q,abs_le] at a b⊢;constructor<;>linarith)
      (.sum fun i a=>.sum fun j b=>((An.const le_rfl).mul (N:=5e8*(3e17+3e17)) (by
        --> ma : ms a✝ = 1;  ao : E a✝ om ≤ 1 + 1e-40;  hδ : δ = a✝ - π.l;  i : ℕ;  a : i ∈ range B.n;  j : ℕ
        --> b : j ∈ range B.n  ⊢ An 5e8 (fun d => Kk (d - 1) (B.u i + B.u j)) (5e8 * (3e17 + 3e17))
        have q:lz (B.u i+B.u j)≤5e8*5e8:=by grw [lz_add,u i (mem_range.1 a),u j (mem_range.1 b)];/-> ⊢ 0 ≤ lz (B.u j) -/ exact Real.exp_nonneg _
        have p:=l (B.u i+B.u j);unfold Kk;generalize lz (_+_)=z at p q
        --> pl : ∑ i ∈ range B.n, |p✝ i| ≤ 1.77;  z : ℝ;  p : 1 ≤ z;  q : z ≤ 5e8 * 5e8
        --> ⊢ An 5e8 (fun d => √z * log (1 + (d - 1) / z)) (5e8 * (3e17 + 3e17))
        refine .mul (.const (by rw [abs_of_pos (by pos),Real.sqrt_le_left]<;>linarith)) (((An.lg (c:=z-1) (by simpa) (by linarith)).sub
          (.const (by grw [abs_of_nonneg (Real.log_nonneg p),Real.log_le_self]<;>linarith:|log z|≤3e17))).imp fun g h=>⟨fun d i=>?_,h.2⟩)
        --> a : i✝ ∈ range B.n;  g : ℂ → ℂ
        --> h : (∀ z_1 ≥ 1, g ↑z_1 = ↑((fun z_2 => log (z_2 + (z - 1)) - log z) z_1)) ∧ ∀ (z : ℂ), 1 / 6 ≤ z.re → ‖z‖ ≤ 5e8 → DifferentiableAt ℂ g z ∧ ‖g z‖ ≤ 3e17 + 3e17
        --> d : ℝ;  i : d ≥ 1  ⊢ g ↑d = ↑((fun d => log (1 + (d - 1) / z)) d)
        rw [h.1 d i];beta_reduce;rw [←Real.log_div (by linarith) (by pos)];congr 2;fr)).mul (.const le_rfl)) (by simpa) (by linarith)
      ⟨by simp only [←mul_sum,←sum_mul];grw [pl,pl,←A0];norm_num,by norm_num;/-> ⊢ 0 < 5 / 2 * A + 9 / 100000000000000000000000 -/ pos⟩
    --> this : |Q (Kk (c + 1 - 1))| ≤ 2.5 * A + 9e-23
    rw [add_sub_cancel_right] at this;/-> this : |Q (Kk c)| ≤ 2.5 * A + 9e-23 -/ linarith [hq c p0 q,abs_sub_abs_le_abs_sub (H c) (Q (Kk c))]
  have lip a b:|H (exp b)-H (exp a)|≤1e14*|b-a|:=by
    unfold H;merge;grw [tv2 (ε:=1*|b-a|) (fun y z=>?_) (by tame)];/-> ⊢ 2.002 * (2.002 * (1 * |b - a|)) ≤ 1e14 * |b - a| -/ linarith [abs_nonneg (b-a)]
    --> y z : ℝ≥0
    --> ⊢ |log (1 + exp b / ((1 + ↑y) * (1 + ↑z))) - log (1 + exp a / ((1 + ↑y) * (1 + ↑z)))| ≤ 1 * |b - a| * om y * om z
    grw [←om1 z,←om1 y,mul_one,mul_one];swap;have:=om1 y;/-> this : 1 ≤ om y  ⊢ 0 ≤ 1 * |b - a| * om y -/ pos
    --> ⊢ |log (1 + exp b / ((1 + ↑y) * (1 + ↑z))) - log (1 + exp a / ((1 + ↑y) * (1 + ↑z)))| ≤ 1 * |b - a|
    exact mvt (f:=fun u=>log (1+exp u/((1+y)*(1+z)))) (g:=fun u=>exp u/((1+y)*(1+z)+exp u)) fun u _=>⟨by dv;fr,by rw [abs_of_pos (by pos),div_le_one (by pos)];simp;/-> u : ℝ;  x✝ : u ∈ Set.uIcc a b  ⊢ 0 ≤ (1 + ↑y) * (1 + ↑z) -/ pos⟩
  obtain ⟨F,d⟩:∃F,∀x,HasDerivAt F (H (exp x)) x:=⟨_,fun x=>((LipschitzWith.of_dist_le' fun a b=>lip b a).continuous.integral_hasStrictDerivAt (f:=(H <|exp ·)) 0 x).hasDerivAt⟩
  have ri u:|E η0 (fun l=>H ((1+l)/exp u))-20/12.52069*(F (12.52069-u)-F (0-u))|≤1e-35:=by
    simpa (disch:=positivity) [η0,ly_eq,Real.exp_sub] using riemann (fun x=>(d (x-u)).comp_sub_const) fun a b _ _ _=>by simpa using lip (a-u) (b-u)
  have key (z:ℝ) (z1:1≤ z):-((Nf C z+0.02)*A+277e-22)≤ E η0 fun l=>H ((1+l)/z):=by
    have c0 k m:=c0 k (mem_range.1 m);have e0 z:0≤ es C z:=sum_nonneg fun k m=>mul_nonneg (c0 k m) (by pos)
    --> c0 : ∀ k ∈ range 518, 0 ≤ C k
    have bd {z} (z1:1≤ z) (l:ℝ≥0) (h:(1+l:ℝ)≤274e3):=(div_le_self (by pos) z1).trans h
    --> bd : ∀ {z : ℝ}, 1 ≤ z → ∀ (l : ℝ≥0), 1 + ↑l ≤ 274e3 → (1 + ↑l) / z ≤ 274e3
    let k:=⌊log z*(2560/12.52069)+0.5⌋₊;have l0:=Real.log_nonneg z1
    --> l0 : 0 ≤ log z
    have k1:k≤(_:ℝ):=Nat.floor_le (by pos);have k2:_<(k+1:ℝ):=Nat.lt_floor_add_one _
    --> k1 : ↑k ≤ log z * (2560 / 12.52069) + 0.5;  k2 : log z * (2560 / 12.52069) + 0.5 < ↑k + 1
    obtain i|i:=le_or_gt 3001 k
    --> i : 3001 ≤ k
    · grw [←neg_le_of_abs_le (eta0.s.abs (fun l h=>hb _ (by pos) (bd z1 l h)) (by unfold H;tame)),Nf,←e0,ex,←show 1≤ sn 381*z by
        rw [←Real.exp_log (x:=z) (by pos),sn,←Real.exp_add];rify at i;simp;linarith,Real.exp_neg_one_lt_d9];simp [eta0.m];/-> ⊢ 20 * (2.5 * A + 138e-23) ≤ (80 * (1 - 0.3678794412) + 2e-2) * A + 277e-22 -/ linarith
    --> i : k < 3001
    have s v (h:v≤12.52069):=abs_le.1 ((mvt (a:=v-log z) (b:=v-12.52069/2560*k) fun x m=>⟨d x,hb _ (by pos) (by grw [←expL,m.2];simp;constructor<;>linarith [k.cast_nonneg (α:=ℝ)])⟩).trans
      (mul_le_mul_of_nonneg_left (c:=0.0025) (abs_le.2 (by constructor<;>linarith)) (by pos)))
    --> s : ∀ v ≤ 12.52069, -((2.5 * A + 138e-23) * 25e-4) ≤ F (v - 12.52069 / 2560 * ↑k) - F (v - log z) ∧ F (v - 12.52069 / 2560 * ↑k) - F (v - log z) ≤ (2.5 * A + 138e-23) * 25e-4
    have l:=lz1 k;have x:=eta0.s.abs (fun x h=>hq _ (by pos) (bd l x h)) (by unfold H Q Kk lz;/-> l : 1 ≤ lz k  ⊢ Tame fun x => (E δ fun y => E δ fun z => log (1 + (1 + ↑x) / exp (12.52069 / 2560 * ↑k) / ((1 + ↑y) * (1 + ↑z)))) - ∑ i ∈ range B.n, ∑ j ∈ range B.n, p i * (√(exp (12.52069 / 2560 * ↑(B.u i + B.u j))) * log (1 + (1 + ↑x) / exp (12.52069 / 2560 * ↑k) / exp (12.52069 / 2560 * ↑(B.u i + B.u j)))) * p j -/ tame)
    --> l : 1 ≤ lz k
    --> x : |E η0 fun x => H ((1 + ↑x) / lz k) - Q (Kk ((1 + ↑x) / lz k))| ≤ E η0 fun x => 129e-23
    have y:|E (η0-e.l) fun l=>Q (Kk ((1+l)/lz k))|≤1.77*16e-24*1.77:=by
      grw [←pl,←pl,sum_mul,sum_mul_sum];lin [Q];grw [abs_sum_le_sum_abs];sm i;grw [abs_sum_le_sum_abs];sm j
      --> i : ℕ;  x✝¹ : i ∈ range B.n;  j : ℕ;  x✝ : j ∈ range B.n
      --> ⊢ |p i * (√(lz (B.u i + B.u j)) * E (η0 - e.l) fun x => log (1 + (1 + ↑x) / lz k / lz (B.u i + B.u j))) * p j| ≤ |p i| * 16e-24 * |p j|
      have q:=lz1 (B.u i+B.u j);generalize lz (_+_)=z at q;simp only [abs_mul,div_div];simp only [div_eq_inv_mul];gcongr
      --> z1 : 1 ≤ z✝;  l0 : 0 ≤ log z✝;  k1 : ↑k ≤ log z✝ * (2560 / 12.52069) + 0.5
      --> k2 : log z✝ * (2560 / 12.52069) + 0.5 < ↑k + 1
      --> s : ∀ v ≤ 12.52069, -((2.5 * A + 138e-23) * 25e-4) ≤ F (v - 12.52069 / 2560 * ↑k) - F (v - log z✝) ∧ F (v - 12.52069 / 2560 * ↑k) - F (v - log z✝) ≤ (2.5 * A + 138e-23) * 25e-4
      --> q : 1 ≤ z  ⊢ |√z| * |E (η0 - e.l) fun x => log (1 + (lz k * z)⁻¹ * (1 + ↑x))| ≤ 16e-24
      grw [cl.lg (by pos),←l,abs_of_pos (by pos),show √z≤ z by rw [Real.sqrt_le_left]<;>nlinarith only [q]];/-> ⊢ z * (16e-24 * (1 * z)⁻¹) ≤ 16e-24 -/ eqr
    have w:=ps (ht k i) (e0 _);rw [show Q (fun i=>e.E fun l=>Kk (lz l/lz k) i)=E e.l fun l=>Q (Kk ((1+l)/lz k)) by simp only [Q,E_sum,E_mulr,E_mul _ _ (p _)];simp [E_lat]] at w
    --> w : -(es C (lz (k + 1)) * A + 63e-24) ≤ E e.l fun l => Q (Kk ((1 + ↑l) / lz k))
    grw [show es C (lz (k+1))≤ Nf C z from le_add_of_le_of_nonneg (sum_le_sum fun j m=>by
      --> j : ℕ;  m : j ∈ range 518  ⊢ C j * ex (sn j) (lz (k + 1)) ≤ C j * ex (sn j) z
      have:=c0 j m;have:=sn0 j;unfold ex;gcongr;exact Real.le_exp_of_log_le (by push_cast;linarith)) (by simp [sn];pos)] at w
    --> w : -(Nf C z * A + 63e-24) ≤ E e.l fun l => Q (Kk ((1 + ↑l) / lz k))
    rw [E_sub,E_const,eta0.m] at x;rw [E_lsub] at y;unfold lz at x y w;have r:=ri (log z);rw [Real.exp_log (by pos)] at r
    --> x : |(E η0 fun x => H ((1 + ↑x) / exp (12.52069 / 2560 * ↑k))) - E η0 fun x => Q (Kk ((1 + ↑x) / exp (12.52069 / 2560 * ↑k)))| ≤ 20 * 129e-23
    --> y : |(E η0 fun l => Q (Kk ((1 + ↑l) / exp (12.52069 / 2560 * ↑k)))) - E e.l fun l => Q (Kk ((1 + ↑l) / exp (12.52069 / 2560 * ↑k)))| ≤ 1.77 * 16e-24 * 1.77
    --> w : -(Nf C z * A + 63e-24) ≤ E e.l fun l => Q (Kk ((1 + ↑l) / exp (12.52069 / 2560 * ↑k)))
    --> r : |(E η0 fun l => H ((1 + ↑l) / z)) - 20 / 12.52069 * (F (12.52069 - log z) - F (0 - log z))| ≤ 1e-35
    linarith [s 0 (by pos),s _ le_rfl,abs_le.1 x,abs_le.1 y,abs_le.1 r,abs_le.1 (ri (12.52069/2560*k))]
  have fin (c:Law ℝ≥0) [Good c] (m:ms c=1) (h:E c (fun y=>Nf C (1+y))≤0.39):-(0.41*A+277e-22)≤ tri (LF η0) δ δ c:=by
    unfold tri LF;simp (disch:=tame) only [E_comm δ c,E_comm δ η0]
    --> ⊢ -(0.41 * A + 277e-22) ≤ E c fun y => E η0 fun y_1 => E δ fun x => E δ fun x_1 => log (1 + (1 + ↑y_1) / (1 + ↑y) / ((1 + ↑x) * (1 + ↑x_1)))
    refine le_trans ?_ (E_mono c (fun y=>key (1+y) (by simp)) (by unfold Nf sn;tame));lin [m];grw [h];/-> ⊢ -(0.41 * A + 277e-22) ≤ -((0.39 + 2e-2) * A + 277e-22) -/ linarith
  have s:E π.l (fun y=>Nf C (1+y))≤0.389:=by simpa [E_lat]
  have:E δ (fun y=>Nf C (1+y))≤0.001:=by
    lin [Nf,es];grw [←neg_le_of_abs_le (t 381 (by simp)),sum_le_sum fun k l=>by grw [le_abs_self (_*_),abs_mul,t k l],←sum_mul,←nm,cn];/-> ⊢ 3 * 1e-6 + 80 * (ms δ - -1e-6) ≤ 1e-3 -/ norm_num [hδ,m,ma]
  rw [hδ,E_lsub] at this;/-> this : ((E a fun y => Nf C (1 + ↑y)) - E π.l fun y => Nf C (1 + ↑y)) ≤ 1e-3 -/ linarith [fin a ma (by linarith),fin _ m (by linarith)]
end A
end

end

section -- A.Lab

set_option autoImplicit false
noncomputable section
namespace A
open Finset Filter Topology
open scoped NNReal
open Real (exp log)
/-! Labels: the whole history of a message, at every position of the front. -/
abbrev T3 (X:Type) := X×X×X
structure Par where
  (w H G J N : ℕ)
  w0 : NeZero w
  η : Law (Fin J)
  φ : Law (Fin 2)
  ι : Law (Fin N)
  μ : Law ℝ≥0
  lam : Fin J→ℝ≥0
  ξ : Fin 2→ℝ≥0
  S : Sys
  g : Good η∧Good φ∧Good ι∧Good μ
  m : ms η=20∧ms φ=1∧ms ι=1∧ms μ=20∧E φ (ξ ·)=1
  e : S.κ=push η (fun j=>(lam j,lam j))∧S.κ'=push (prd η φ) (fun p=>(lam p.1,lam p.1*ξ p.2))∧S.ν=push μ fun x=>(x,x)
structure Rule (J N:ℕ) (D:Type) where
  ini : Fin N→ D
  st : Fin J→ Option (Fin 2)→ D→ D→ D
variable {X Y Z V D:Type} [TopologicalSpace X] [Sp X] [TopologicalSpace Y] [Sp Y] [TopologicalSpace Z] [Sp Z]
lemma Tame.cases [Fintype Z] (F:Z→ X→ Y) {c:X→ Z} (t:Tame c) (h:∀i,Tame (F i)) : Tame fun x=>F (c x) x :=
  .of_le ((continuous_prod_of_discrete_left (f:=F.uncurry)).2 (h · |>.c)|>.comp₂ t.c continuous_id) (fun x=>∑i,sz (F i x)) (by tame)
    fun x=>single_le_sum (fun i _=>(sz0 (F i x)).le) (mem_univ _)
lemma Tame.fn [Finite Z] (F:Z→ Y) {c:X→ Z} (t:Tame c) : Tame fun x=>F (c x) := (Tame.fin (·) F).comp t
lemma E_fin [Fintype X] [Fintype Y] (m:Law X) (n:Law Y) [Good m] [Good n] (F:X→ Y→ℝ) : E m (fun x=>E n fun y=>F x y)=E n fun y=>E m fun x=>F x y := E_comm m n (.finite _)
lemma T_inv [AddCommMonoid X] [Mn X] {m n:Law X} [Good m] [Good n] {R:X→ X→ Prop} (r:∀x y z,R x y→ R (z+x) (z+y))
    (h:∀g,Tame g→(∀x y,R x y→ g x=g y)→ E m g=E n g) {g} (c:∀x y,R x y→ g x=g y) (t:Tame g:=by tame) : E (T m) g=E (T n) g := by
  have e:=h _ (.const 1) (by simp)
  --> e : (E m fun x => 1) = E n fun x => 1
  apply le_antisymm<;>exact T_cone (fun g=>∀x y,R x y→ g x=g y) (by simp only [ms,e]) (fun g t c=>⟨by rw [h g t c],
    fun x y e=>E_congr fun z=>by simpa only [add_comm] using c _ _ (r x y z e),fun z x y e=>c _ _ (r x y z e)⟩) c
variable [Fintype D] [AddCommMonoid D] [TopologicalSpace D] [Sp D] [Mn D] (P:Par) (R:Rule P.J P.N D)
namespace Par
instance : NeZero P.w := P.w0
instance : Good P.η := P.g.1
instance : Good P.φ := P.g.2.1
instance : Good P.ι := P.g.2.2.1
instance : Good P.μ := P.g.2.2.2
@[fun_prop] lemma tlam {c:X→_} (t:Tame c) : Tame fun x=>P.lam (c x) := t.fn _
@[fun_prop] lemma txi {c:X→_} (t:Tame c) : Tame fun x=>P.ξ (c x) := t.fn _
def Ix := Fin (P.H+1)×Icc (-(P.H*P.w):ℤ) (P.H*P.w) deriving Fintype
def ix (t:ℕ) (k:ℤ) : P.Ix := let s:=min t P.H;(⟨s,by omega⟩,⟨max (-(s*P.w)) (min k (s*P.w)),by
  --> ⊢ max (-(↑s * ↑P.w)) (min k (↑s * ↑P.w)) ∈ Icc (-(↑P.H * ↑P.w)) (↑P.H * ↑P.w)
  have:s*P.w≤ P.H*P.w:=by gcongr;/-> ⊢ s ≤ P.H -/ omega
  simp only [mem_Icc,←Nat.cast_mul];/-> ⊢ -↑(P.H * P.w) ≤ max (-↑(s * P.w)) (min k ↑(s * P.w)) ∧ max (-↑(s * P.w)) (min k ↑(s * P.w)) ≤ ↑(P.H * P.w) -/ omega⟩)
abbrev Hc := Fin P.w×Fin P.N
abbrev C := Fin P.J×T3 P.Hc
def vis (t:ℕ) (j:ℤ) (f:Fin 2) := if P.G<t∧0<j then some f else none
def ed (st:ℕ→ Option (Fin 2)→ V→ V→ V) (c:P.C) (f:Fin 2) (y z:P.Ix→ V) (t:ℕ) (k:ℤ) :=
  st t (P.vis t (k+c.2.1.1) f) (y (P.ix (t-1) (k+c.2.1.1-c.2.2.1.1))) (z (P.ix (t-1) (k+c.2.1.1-c.2.2.2.1)))
lemma ix_eq {t:ℕ} {j k:ℤ} (h:t≤ P.H) (e:j=k∨t*P.w≤ min j k∨max j k≤-(t*P.w)) : P.ix t j=P.ix t k :=
  Prod.ext rfl (Subtype.ext (by simp only [ix,min_eq_left h];/-> ⊢ max (-(↑t * ↑P.w)) (min j (↑t * ↑P.w)) = max (-(↑t * ↑P.w)) (min k (↑t * ↑P.w)) -/ omega))
lemma ix0 (k) : P.ix 0 k=P.ix 0 0 := Prod.ext rfl (Subtype.ext (by simp [ix]))
lemma ed_ix (st c f) (y z:_→ V) {t} (h:t≤ P.H) (k) : P.ed st c f y z (P.ix t k).1 (P.ix t k).2=P.ed st c f y z t k := by
  simp only [ix,min_eq_left h];unfold ed vis;cases t;/-> h : 0 ≤ P.H  ⊢ (long) -/ simp only [Nat.zero_sub,Nat.not_lt_zero,false_and,P.ix0 (_-_)]
  --> h : n✝ + 1 ≤ P.H  ⊢ (long)
  have:0≤(‹ℕ›*P.w:ℤ):=by pos
  push_cast [add_one_mul,Nat.add_sub_cancel];congr 2<;>[simp only [eq_iff_iff];apply ix_eq;apply ix_eq]<;>omega
abbrev Lab (D) := (P.Ix→ℝ≥0)×(P.Ix→ D)
def de (c:P.C) (f y z) (i:P.Ix) := P.ed (fun t v a b=>if t=0 then R.ini c.2.1.2 else R.st c.1 v a b) c f y z i.1 i.2
def ee (c:P.C) (f:Fin 2) (y z:P.Lab D) : P.Lab D := (fun i=>P.ed (fun _ v=>mg (P.lam c.1*v.elim 1 P.ξ)) c f y.1 z.1 i.1 i.2,P.de R c f y.2 z.2)
@[fun_prop] lemma tde {c:X→_} {f:X→_} {y z:X→_} (a:Tame c) (b:Tame f) (d:Tame y) (e:Tame z) : Tame fun x=>P.de R (c x) (f x) (y x) (z x) :=
  ((a.pair b).pair (d.pair e)).fn fun p=>P.de R p.1.1 p.1.2 p.2.1 p.2.2
@[fun_prop] lemma tee {c:X→_} {f:X→_} {y z:X→_} (a:Tame c) (b:Tame f) (d:Tame y) (e:Tame z) : Tame fun x=>P.ee R (c x) (f x) (y x) (z x) :=
  .cases (fun p x=>P.ee R p.1 p.2 (y x) (z x)) (a.pair b) fun _=>by unfold ee ed;/-> ⊢ Tame fun x => (fun i => (fun x v => mg (P.lam x✝.1.1 * v.elim 1 P.ξ)) (↑i.1) (P.vis (↑i.1) (↑i.2 + ↑↑x✝.1.2.1.1) x✝.2) ((y x).1 (P.ix (↑i.1 - 1) (↑i.2 + ↑↑x✝.1.2.1.1 - ↑↑x✝.1.2.2.1.1))) ((z x).1 (P.ix (↑i.1 - 1) (↑i.2 + ↑↑x✝.1.2.1.1 - ↑↑x✝.1.2.2.2.1))), P.de R x✝.1 x✝.2 (y x).2 (z x).2) -/ tame
abbrev pr (t:ℕ) (k:ℤ) (y:P.Lab D) : P2 := (y.1 (P.ix 0 0),y.1 (P.ix t k))
abbrev top (y:P.Lab D) := P.pr P.H (P.H*P.w) y
def uo : Law (Fin P.w) := atm (fun _=>(P.w:ℝ)⁻¹) id deriving Good
lemma E_uo (f:ℕ→ℝ) : (∑o∈range P.w,f o)/P.w=E P.uo (f ·) := by simp [uo,E_atm,sum_range,sum_div,inv_mul_eq_div]
@[simp] lemma ms_uo : ms P.uo=1 := by simp [uo,atm,NeZero.ne]
abbrev hl := prd P.uo P.ι
def cl : Law P.C := prd P.η (prd P.hl (prd P.hl P.hl)) deriving Good
def Φ (ν:Law (P.Lab D)) := bind P.cl fun c=>bind P.φ fun f=>bind (T ν) fun y=>bind (T ν) fun z=>(tl (P.top y)*tl (P.top z))•dirac (P.ee R c f y z)
variable {P} {ν ν':Law (P.Lab D)} [Good ν] [Good ν'] {t s:ℕ} {k j:ℤ} {g:P.Lab D→ℝ}
instance : Good (P.Φ R ν) := ⟨fun f t p=>by ev [Φ];ep;/-> x✝³ : P.C;  x✝² : Fin 2;  x✝¹ x✝ : P.Lab D  ⊢ 0 ≤ tl (P.top x✝¹) * tl (P.top x✝) * f (P.ee R x✝³ x✝² x✝¹ x✝) -/ pos⟩
def Ag (t k) (y z:P.Lab D) := ∀s≤ t,∀j≤ k,y.1 (P.ix s j)=z.1 (P.ix s j)∧y.2 (P.ix s j)=z.2 (P.ix s j)
lemma Ag.add (x y z:P.Lab D) (h:Ag t k x y) : Ag t k (z+x) (z+y) := fun s a j b=>by simp [h s a j b]
lemma Ag.self (x:P.Lab D) : Ag t k x x := by simp [Ag]
lemma Ag.p {x y:P.Lab D} (h:Ag t k x y) : P.pr t k x=P.pr t k y := Prod.ext (by simp [←P.ix0 k,h 0 (by simp) k]) (h t le_rfl k le_rfl).1
lemma Ag.e {x y z u:P.Lab D} (h:t≤ P.H) (c:P.C) (f) (a:Ag (t-1) (k+c.2.1.1-c.2.2.1.1) x y) (b:Ag (t-1) (k+c.2.1.1-c.2.2.2.1) z u) :
    Ag t k (P.ee R c f x z) (P.ee R c f y u) := fun s i j l=>by
  --> ⊢ (P.ee R c f x z).1 (P.ix s j) = (P.ee R c f y u).1 (P.ix s j) ∧ (P.ee R c f x z).2 (P.ix s j) = (P.ee R c f y u).2 (P.ix s j)
  simp only [ee,de,P.ed_ix _ _ _ _ _ (i.trans h)];unfold Ag at a b;simp (disch:=omega) only [ed,a,b,and_self]
def Inv (t k) (g:P.Lab D→ℝ) := ∀y z,Ag t k y z→ g y=g z
def Ni (ν:Law (P.Lab D)) := ∀{t k g s j},Tame g→ Inv t k g→ t≤ s→ s≤ P.H→ k≤ j→ E ν (fun y=>(y.1 (P.ix s j)-y.1 (P.ix t k))*g y)=0
lemma Ni.v (n:Ni ν) : Ni (T ν) := fun {t k g s j} a i b c d=>by
  --> ⊢ (E (T ν) fun y => (↑(y.1 (P.ix s j)) - ↑(y.1 (P.ix t k))) * g y) = 0
  rw [mecke ν _ g fun _ _=>by simp;/-> x✝¹ x✝ : P.Lab D  ⊢ ↑(x✝¹.1 (P.ix s j)) + ↑(x✝.1 (P.ix s j)) - (↑(x✝¹.1 (P.ix t k)) + ↑(x✝.1 (P.ix t k))) = ↑(x✝¹.1 (P.ix s j)) - ↑(x✝¹.1 (P.ix t k)) + (↑(x✝.1 (P.ix s j)) - ↑(x✝.1 (P.ix t k))) -/ ring]
  --> ⊢ (E ν fun a => (↑(a.1 (P.ix s j)) - ↑(a.1 (P.ix t k))) * E (T ν) fun x => g (x + a)) = 0
  exact n (by tame) (fun x y e=>E_congr fun z=>i _ _ (e.add _ _ z)) b c d
lemma Ni.tilt (n:Ni ν) (h:t≤ P.H) (i:Inv t k g) (a:Tame g:=by tame) : E ν (fun y=>tl (P.top y)*g y)=E ν fun y=>tl (P.pr t k y)*g y := by
  rw [←sub_eq_zero,←n (g:=fun y=>g y/(1+(P.pr t k y).1)) (by tame) (fun x y e=>by beta_reduce;rw [i x y e,e.p]) h le_rfl (le_max_left k (P.H*P.w)),
    P.ix_eq (k:=P.H*P.w) le_rfl (by omega)];ec y;dsimp [tl];/-> y : P.Lab D  ⊢ (1 + ↑(y.1 (P.ix P.H (↑P.H * ↑P.w)))) / (1 + ↑(y.1 (P.ix 0 0))) * g y - (1 + ↑(y.1 (P.ix t k))) / (1 + ↑(y.1 (P.ix 0 0))) * g y = (↑(y.1 (P.ix P.H (↑P.H * ↑P.w))) - ↑(y.1 (P.ix t k))) * (g y / (1 + ↑(y.1 (P.ix 0 0)))) -/ ring
lemma Ni.phi (n:Ni ν) (h:t≤ P.H) (i:Inv t k g) (a:Tame g) : E (P.Φ R ν) g=E P.cl fun c=>E P.φ fun f=>E (T ν) fun y=>
    tl (P.pr (t-1) (k+c.2.1.1-c.2.2.1.1) y)*E (T ν) fun z=>tl (P.pr (t-1) (k+c.2.1.1-c.2.2.2.1) z)*g (P.ee R c f y z) := by
  lin [Φ,mul_assoc];refine E_congr fun c=>E_congr fun f=>.trans (E_congr fun y=>congrArg _ ?_) (Ni.tilt n.v (by omega) fun _ _ e=>?_)
  --> c : P.C;  f : Fin 2;  y : P.Lab D  ⊢ (E (T ν) fun x => tl (P.top x) * g (P.ee R c f y x)) = …
  · exact Ni.tilt n.v (by omega) fun _ _ e=>i _ _ (.e R h c f (.self y) e)
  --> c : P.C;  f : Fin 2;  x✝¹ x✝ : P.Lab D;  e : Ag (t - 1) (k + ↑↑c.2.1.1 - ↑↑c.2.2.1.1) x✝¹ x✝
  --> ⊢ (E (T ν) fun z => … * g (P.ee R c f x✝¹ z)) = E (T ν) fun z => tl (P.pr (t - 1) (k + ↑↑c.2.1.1 - ↑↑c.2.2.2.1) z) * g (P.ee R c f x✝ z)
  · ec z;/-> z : P.Lab D  ⊢ tl (P.pr (t - 1) (k + ↑↑c.2.1.1 - ↑↑c.2.2.2.1) z) * g (P.ee R c f x✝¹ z) = tl (P.pr (t - 1) (k + ↑↑c.2.1.1 - ↑↑c.2.2.2.1) z) * g (P.ee R c f x✝ z) -/ rw [i _ _ (.e R h c f e (.self z))]
lemma Ni.mean (n:Ni ν) (h:t≤ P.H) (i:Inv t k g) (a:Tame g) : E (P.Φ R ν) (fun y=>y.1 (P.ix t k)*g y)=E P.cl fun c=>E P.φ fun f=>
    (P.vis t (k+c.2.1.1) f).elim 1 P.ξ*E (T ν) fun y=>E (T ν) fun z=>mg (P.lam c.1) (P.top y).1 (P.top z).1*g (P.ee R c f y z) := by
  rw [n.phi R h (k:=k) (fun x y e=>by beta_reduce;rw [(e t le_rfl k le_rfl).1,i x y e]) (by tame)];ec c f y z
  --> c : P.C;  f : Fin 2;  y z : P.Lab D
  --> ⊢ tl (P.pr (t - 1) (k + ↑↑c.2.1.1 - ↑↑c.2.2.1.1) y) * (tl (P.pr (t - 1) (k + ↑↑c.2.1.1 - ↑↑c.2.2.2.1) z) * (↑((P.ee R c f y z).1 (P.ix t k)) * g (P.ee R c f y z))) = … * (↑(mg (P.lam c.1) (y.1 (P.ix 0 0)) (z.1 (P.ix 0 0))) * g (P.ee R c f y z))
  simp only [ee,P.ed_ix _ _ _ _ _ h];generalize g _=u;dsimp [ed,tl,mg_coe];/-> u : ℝ  ⊢ (long) -/ fr
lemma Ni.next (n:Ni ν) : Ni (P.Φ R ν) := fun {t k g s j} a i b h d=>by
  --> ⊢ (E (P.Φ R ν) fun y => (↑(y.1 (P.ix s j)) - ↑(y.1 (P.ix t k))) * g y) = 0
  lin [sub_mul];rw [sub_eq_zero,n.mean R (b.trans h) i a,n.mean R h (fun x y e=>i x y fun _ _ _ _=>e _ (by omega) _ (by omega)) a]
  --> ⊢ (E P.cl fun c => E P.φ fun f => ↑((P.vis s (j + ↑↑c.2.1.1) f).elim 1 P.ξ) * E (T ν) fun y => E (T ν) fun z => ↑(mg (P.lam c.1) (P.top y).1 (P.top z).1) * g (P.ee R c f y z)) = E P.cl fun c => E P.φ fun f => ↑((P.vis t (k + ↑↑c.2.1.1) f).elim 1 P.ξ) * E (T ν) fun y => E (T ν) fun z => ↑(mg (P.lam c.1) (P.top y).1 (P.top z).1) * g (P.ee R c f y z)
  refine E_congr fun c=>?_;by_cases v:P.G<t∧0<k+c.2.1.1
  --> c : P.C;  v : P.G < t ∧ 0 < k + ↑↑c.2.1.1
  --> ⊢ (E P.φ fun f => ↑((P.vis s (j + ↑↑c.2.1.1) f).elim 1 P.ξ) * E (T ν) fun y => E (T ν) fun z => ↑(mg (P.lam c.1) (P.top y).1 (P.top z).1) * g (P.ee R c f y z)) = E P.φ fun f => ↑((P.vis t (k + ↑↑c.2.1.1) f).elim 1 P.ξ) * E (T ν) fun y => E (T ν) fun z => ↑(mg (P.lam c.1) (P.top y).1 (P.top z).1) * g (P.ee R c f y z)
  · simp only [vis,v,show P.G<s∧0<j+c.2.1.1 by omega]
  --> c : P.C;  v : ¬(P.G < t ∧ 0 < k + ↑↑c.2.1.1)
  --> ⊢ (E P.φ fun f => ↑((P.vis s (j + ↑↑c.2.1.1) f).elim 1 P.ξ) * E (T ν) fun y => E (T ν) fun z => ↑(mg (P.lam c.1) (P.top y).1 (P.top z).1) * g (P.ee R c f y z)) = E P.φ fun f => ↑((P.vis t (k + ↑↑c.2.1.1) f).elim 1 P.ξ) * E (T ν) fun y => E (T ν) fun z => ↑(mg (P.lam c.1) (P.top y).1 (P.top z).1) * g (P.ee R c f y z)
  have this f y z:g (P.ee R c f y z)=(g∘P.ee R c 0 y) z:=i _ _ fun s i j l=>by
    --> b : t ≤ s✝;  h : s✝ ≤ P.H;  d : k ≤ j✝;  f : Fin 2;  y z : P.Lab D;  i : s ≤ t;  l : j ≤ k
    --> ⊢ (P.ee R c f y z).1 (P.ix s j) = (P.ee R c 0 y z).1 (P.ix s j) ∧ (P.ee R c f y z).2 (P.ix s j) = (P.ee R c 0 y z).2 (P.ix s j)
    simp only [ee,de,P.ed_ix _ _ _ _ _ (by omega:s≤ P.H)];/-> ⊢ P.ed (fun x v => mg (P.lam c.1 * v.elim 1 P.ξ)) c f y.1 z.1 s j = P.ed (fun x v => mg (P.lam c.1 * v.elim 1 P.ξ)) c 0 y.1 z.1 s j ∧ P.ed (fun t v a b => if t = 0 then R.ini c.2.1.2 else R.st c.1 v a b) c f y.2 z.2 s j = P.ed (fun t v a b => if t = 0 then R.ini c.2.1.2 else R.st c.1 v a b) c 0 y.2 z.2 s j -/ simp only [ed,vis,if_neg (by omega:¬(P.G<s∧0<j+c.2.1.1)),and_self]
  lin [this,vis,v];/-> ⊢ ((E P.φ fun x => ↑((if P.G < s ∧ 0 < j + ↑↑c.2.1.1 then some x else none).elim 1 P.ξ)) * E (T ν) fun y => E (T ν) fun z => ↑(mg (P.lam c.1) (y.1 (P.ix 0 0)) (z.1 (P.ix 0 0))) * (g ∘ P.ee R c 0 y) z) = (E P.φ fun x => ↑((if False then some x else none).elim 1 P.ξ)) * E (T ν) fun y => E (T ν) fun z => ↑(mg (P.lam c.1) (y.1 (P.ix 0 0)) (z.1 (P.ix 0 0))) * (g ∘ P.ee R c 0 y) z -/ split_ifs<;>simp [P.m]
def St (t) (ν ν':Law (P.Lab D)) := ∀k g,Tame g→ Inv t k g→ E ν g=E ν' g
lemma St.next (e:St (t-1) ν ν') (m:Ni ν) (n:Ni ν') (h:t≤ P.H) : St t (P.Φ R ν) (P.Φ R ν') := fun k g a i=>by
  --> ⊢ E (P.Φ R ν) g = E (P.Φ R ν') g
  rw [m.phi R h i a,n.phi R h i a];refine E_congr fun c=>E_congr fun f=>.trans (E_congr fun y=>congrArg _ ?_) (T_inv Ag.add (e (k+c.2.1.1-c.2.2.1.1)) fun _ _ e=>?_)
  --> c : P.C;  f : Fin 2;  y : P.Lab D
  --> ⊢ (E (T ν) fun z => tl (P.pr (t - 1) (k + ↑↑c.2.1.1 - ↑↑c.2.2.2.1) z) * g (P.ee R c f y z)) = E (T ν') fun z => tl (P.pr (t - 1) (k + ↑↑c.2.1.1 - ↑↑c.2.2.2.1) z) * g (P.ee R c f y z)
  · exact T_inv Ag.add (e _) fun _ _ e=>by rw [e.p,i _ _ (.e R h c f (.self y) e)]
  --> c : P.C;  f : Fin 2;  x✝¹ x✝ : P.Lab D;  e : Ag (t - 1) (k + ↑↑c.2.1.1 - ↑↑c.2.2.1.1) x✝¹ x✝
  --> ⊢ (tl (P.pr (t - 1) (k + ↑↑c.2.1.1 - ↑↑c.2.2.1.1) x✝¹) * E (T ν') fun z => tl (P.pr (t - 1) (k + ↑↑c.2.1.1 - ↑↑c.2.2.2.1) z) * g (P.ee R c f x✝¹ z)) = tl (P.pr (t - 1) (k + ↑↑c.2.1.1 - ↑↑c.2.2.1.1) x✝) * E (T ν') fun z => tl (P.pr (t - 1) (k + ↑↑c.2.1.1 - ↑↑c.2.2.2.1) z) * g (P.ee R c f x✝ z)
  · ec z;/-> z : P.Lab D  ⊢ … * (… * g (P.ee R c f x✝¹ z)) = … * (… * g (P.ee R c f x✝ z)) -/ rw [i _ _ (.e R h c f e (.self z)),e.p]
variable (P)
def it : ℕ→ Law (P.Lab D) | 0=>push (prd P.μ P.ι) fun p=>(fun _=>p.1,fun _=>R.ini p.2) | n+1=>P.Φ R (it n)
@[fun_prop] lemma tini {c:X→_} (t:Tame c) : Tame fun x=>R.ini (c x) := t.fn _
instance (n) : Good (P.it R n) := by induction n;exact .push _ _;rw [it];/-> a✝ : Good (P.it R n✝)  ⊢ Good (P.Φ R (P.it R n✝)) -/ infer_instance
lemma ni : ∀n,Ni (P.it R n) | 0=>by simp [Ni,it] | n+1=>Ni.next R (ni n)
lemma Tpr {m} [Good m] (e:∀f,Tame f→ E ν (f <|P.pr t k ·)=E m f) (f) (a:Tame f:=by tame) : E (T ν) (f <|P.pr t k ·)=E (T m) f :=
  T_hom (P.pr t k) (·) e (by simp) (by tame) f a
lemma two {m n} [Good m] [Good n] (a:∀f,Tame f→ E ν (f <|P.pr t k ·)=E m f) (b:∀f,Tame f→ E ν (f <|P.pr t j ·)=E n f) (f:P2→ P2→ℝ) (c:Tame fun p:_×_=>f p.1 p.2) :
    E (T m) (fun y=>E (T n) fun z=>f y z)=E (T ν) fun y=>E (T ν) fun z=>f (P.pr t k y) (P.pr t j z) := by
  have this y:Tame (f y):=c.comp (f:=(y,·)) (by tame)
  rw [←P.Tpr a _ (by tame)];ec y;/-> y : P.Lab D  ⊢ (E (T n) fun z => f (P.pr t k y) z) = E (T ν) fun z => f (P.pr t k y) (P.pr t j z) -/ exact (P.Tpr b _).symm
lemma pr0 (k f) : E (P.it R 0) (f <|P.pr 0 k ·)=E P.S.ν f := by simp [it,pr,P.e,P.m]
lemma st0 : ∀n,St 0 (P.it R n) (P.it R 0)
  | 0=>by simp [St]
  | n+1=>fun k g a i=>by
    --> ⊢ E (P.it R (n + 1)) g = E (P.it R 0) g
    obtain ⟨G,b,e⟩:∃G:ℝ≥0×D→ℝ,Tame G∧∀y,g y=G (y.1 (P.ix 0 0),y.2 (P.ix 0 0)):=
      ⟨fun p=>g (fun _=>p.1,fun _=>p.2),by tame,fun y=>i _ _ fun s h j _=>by simp [Nat.le_zero.1 h,P.ix0 j]⟩
    rw [it.eq_2,(st0 n).next R (t:=0) (P.ni R n) (P.ni R 0) (by simp) k g a i,Ni.phi R (P.ni R 0) (by simp) i a]
    --> ⊢ (E P.cl fun c => E P.φ fun f => E (T (P.it R 0)) fun y => tl (P.pr (0 - 1) (k + ↑↑c.2.1.1 - ↑↑c.2.2.1.1) y) * E (T (P.it R 0)) fun z => tl (P.pr (0 - 1) (k + ↑↑c.2.1.1 - ↑↑c.2.2.2.1) z) * g (P.ee R c f y z)) = E (P.it R 0) g
    convert! P.S.e (fun x=>E P.ι fun i=>G (x.1,R.ini i)) (by tame) using 1;swap;/-> ⊢ E (P.it R 0) g = E P.S.ν fun x => E P.ι fun i => G (x.1, R.ini i) -/ simp [e,it,P.e]
    --> ⊢ … = E (Ed P.S.κ (T P.S.ν) (T P.S.ν)) fun x => E P.ι fun i => G (x.1, R.ini i)
    ev [cl,E_Ed,P.e.1];refine E_congr fun j=>?_
    --> j : Fin P.J
    --> ⊢ (E P.uo fun x => E P.ι fun y => E P.uo fun x_1 => E P.ι fun y_1 => E P.uo fun x_2 => E P.ι fun y_2 => E P.φ fun f => E (T (P.it R 0)) fun y_3 => tl (P.pr (0 - 1) (k + ↑↑x - ↑↑x_1) y_3) * E (T (P.it R 0)) fun z => tl (P.pr (0 - 1) (k + ↑↑x - ↑↑x_2) z) * g (P.ee R (j, (x, y), (x_1, y_1), x_2, y_2) f y_3 z)) = E (T P.S.ν) fun y => E (T P.S.ν) fun z => tl y * tl z * E P.ι fun i => G (mg (P.lam j) y.1 z.1, R.ini i)
    rw [P.two (fun f _=>P.pr0 R 0 f) (fun f _=>P.pr0 R 0 f) _ (by tame)]
    --> ⊢ … = E (T (P.it R 0)) fun y => E (T (P.it R 0)) fun z => tl (P.pr 0 0 y) * tl (P.pr 0 0 z) * E P.ι fun i => G (mg (P.lam j) (P.pr 0 0 y).1 (P.pr 0 0 z).1, R.ini i)
    simp only [e,ee,de,P.ed_ix _ _ _ _ _ P.H.zero_le];lin [ed,vis,pr,Nat.zero_sub,P.ix0 (_-_),Nat.not_lt_zero,false_and,if_false,if_true,P.m,ms_uo,Option.elim]
    --> ⊢ (E P.ι fun y => E (T (P.it R 0)) fun y_1 => tl (y_1.1 (P.ix 0 0), y_1.1 (P.ix 0 0)) * E (T (P.it R 0)) fun z => tl (z.1 (P.ix 0 0), z.1 (P.ix 0 0)) * G (mg (P.lam j) (y_1.1 (P.ix 0 0)) (z.1 (P.ix 0 0)), R.ini y)) = E (T (P.it R 0)) fun y => E (T (P.it R 0)) fun z => tl (y.1 (P.ix 0 0), y.1 (P.ix 0 0)) * tl (z.1 (P.ix 0 0), z.1 (P.ix 0 0)) * E P.ι fun i => G (mg (P.lam j) (y.1 (P.ix 0 0)) (z.1 (P.ix 0 0)), R.ini i)
    merge;swp P.ι _;ec y;swp P.ι _;ec z i;/-> y z : P.Lab D;  i : Fin P.N  ⊢ tl (y.1 (P.ix 0 0), y.1 (P.ix 0 0)) * (tl (z.1 (P.ix 0 0), z.1 (P.ix 0 0)) * …) = tl (y.1 (P.ix 0 0), y.1 (P.ix 0 0)) * tl (z.1 (P.ix 0 0), z.1 (P.ix 0 0)) * G (mg (P.lam j) (y.1 (P.ix 0 0)) (z.1 (P.ix 0 0)), R.ini i) -/ simp only [mul_assoc]
lemma st : ∀n≤ P.H,St n (P.it R (n+1)) (P.it R n) | 0,_=>P.st0 R 1 | n+1,h=>St.next R (st n (by omega)) (P.ni R _) (P.ni R _) h
abbrev nu := P.it R P.H
lemma stat (h:t≤ P.H) (i:Inv t k g) (a:Tame g:=by tame) : E (P.nu R) g=E (P.Φ R (P.nu R)) g :=
  (P.st R _ le_rfl k g a fun x y e=>i x y fun s l=>e s (by omega)).symm
@[simp] lemma ms_nu : ms (P.nu R)=20 := (P.st0 R _ 0 _ (.const 1) fun _ _ _=>rfl).trans (by simp [it,P.m])
lemma marg (h:t≤ P.H) (k f) (a:Tame f) : E (P.nu R) (f <|P.pr t k ·)=E (P.S.M P.w (t-P.G) k) f := by
  induction t generalizing k f with
  --> h : 0 ≤ P.H  ⊢ (E (P.nu R) fun x => f (P.pr 0 k x)) = E (P.S.M P.w (0 - P.G) k) f
  | zero=>rw [P.st0 R _ k _ (by tame) fun _ _ e=>congrArg f e.p,pr0,Nat.zero_sub];/-> ⊢ E P.S.ν f = E (P.S.M P.w 0 k) f -/ rfl
  | succ t i=>
    --> i : t ≤ P.H → ∀ (k : ℤ) (f : P2 → ℝ), Tame f → (E (P.nu R) fun x => f (P.pr t k x)) = E (P.S.M P.w (t - P.G) k) f
    --> h : t + 1 ≤ P.H  ⊢ (E (P.nu R) fun x => f (P.pr (t + 1) k x)) = E (P.S.M P.w (t + 1 - P.G) k) f
    have v:Inv (t+1) k (f <|P.pr (D:=D) (t+1) k ·):=fun _ _ e=>congrArg f e.p
    rw [P.stat R h v,Ni.phi R (P.ni R _) h v (by tame)]
    --> ⊢ (E P.cl fun c => E P.φ fun f_1 => E (T (P.it R P.H)) fun y => tl (P.pr (t + 1 - 1) (k + ↑↑c.2.1.1 - ↑↑c.2.2.1.1) y) * E (T (P.it R P.H)) fun z => tl (P.pr (t + 1 - 1) (k + ↑↑c.2.1.1 - ↑↑c.2.2.2.1) z) * f (P.pr (t + 1) k (P.ee R c f_1 y z))) = E (P.S.M P.w (t + 1 - P.G) k) f
    trans E P.uo fun o=>E P.uo fun p=>E P.uo fun q=>E (Ed (if P.G<t+1∧0<k+o then P.S.κ' else P.S.κ) (T (P.S.M P.w (t-P.G) (k+o-p))) (T (P.S.M P.w (t-P.G) (k+o-q)))) f
    --> ⊢ … = E P.uo fun o => E P.uo fun p => E P.uo fun q => E (Ed (if P.G < t + 1 ∧ 0 < k + ↑↑o then P.S.κ' else P.S.κ) (T (P.S.M P.w (t - P.G) (k + ↑↑o - ↑↑p))) (T (P.S.M P.w (t - P.G) (k + ↑↑o - ↑↑q)))) f
    · rw [cl,E_prd,E_fin P.η];simp only [pr,ee,P.ed_ix _ _ _ _ _ h,P.ed_ix _ _ _ _ _ P.H.zero_le];ev [ed,E_const,P.m,one_mul];ec o p q
      --> o p q : Fin P.w  ⊢ (long)
      simp (disch:=tame) only [E_Ed,P.two (i (by omega) (k+o-p)) (i (by omega) (k+o-q))]
      simp only [vis,Nat.not_lt_zero,false_and,if_false];split_ifs<;>simp [P.e,P.m,P.ix0 (_-_),mul_assoc,mg2]
    --> ⊢ (E P.uo fun o => E P.uo fun p => E P.uo fun q => E (Ed (if P.G < t + 1 ∧ 0 < k + ↑↑o then P.S.κ' else P.S.κ) (T (P.S.M P.w (t - P.G) (k + ↑↑o - ↑↑p))) (T (P.S.M P.w (t - P.G) (k + ↑↑o - ↑↑q)))) f) = E (P.S.M P.w (t + 1 - P.G) k) f
    by_cases l:P.G≤ t
    --> l : P.G ≤ t
    · simp only [Nat.succ_sub l,Nat.lt_add_one_of_le l,true_and,Sys.M,E_avg,←Sys.K.eq_1,E_Ed,E_sum,E_div];simp only [E_uo];ec o;/-> o : Fin P.w  ⊢ (E P.uo fun p => E P.uo fun q => E (P.S.K (k + ↑↑o)) fun l => E … fun y => E … fun z => tl y * tl z * f (mg2 l y z)) = E P.uo fun x => E P.uo fun x_1 => E (P.S.K (k + ↑↑o)) fun x_2 => E (T (P.S.M P.w (t - P.G) (k + ↑↑o - ↑↑x_1))) fun x_3 => E (T (P.S.M P.w (t - P.G) (k + ↑↑o - ↑↑x))) fun z => tl x_3 * tl z * f (mg2 x_2 x_3 z) -/ rw [E_fin]
    --> l : ¬P.G ≤ t
    · simp [l,show t-P.G=0∧t+1-P.G=0 by omega,Sys.M,P.S.e f a]
end Par
end A
end

end

section -- A.LD

set_option autoImplicit false
noncomputable section
namespace A
open Finset Filter Topology
open scoped NNReal
open Real (exp log)
/-! A lower bound on the number of labelled graphs with given statistics. -/
open Classical
variable {ι I V H Ω Θ S C:Type} [Fintype ι] [Fintype I] [Fintype V] [Fintype H] [Fintype Ω] [Fintype Θ] [Fintype C]
lemma aep {p g:Ω→ℝ} (h:Pm p) {B} (b:B<∑x,p x*g x) {O:(Ω→ℝ)→ Prop} (o:∀ᶠq in 𝓝 p,O q) :
    ∀ᶠn:ℕ in atTop,exp (n*B)≤∑ω:Fin n→Ω,if O (cnt ω ·/n) then ∏i,p (ω i)*exp (g (ω i)) else 0 := by
  obtain ⟨A,a,b⟩:=exists_between b
  --> A : ℝ;  a : B < A;  b : A < ∑ x, p x * g x
  obtain ⟨ε,e,o⟩:=Metric.eventually_nhds_iff.1 (o.and (Tendsto.eventually_const_le b (Continuous.tendsto (f:=fun q:Ω→ℝ=>∑x,q x*g x) (by fun_prop) p)))
  --> ε : ℝ;  e : ε > 0;  o : ∀ ⦃y : Ω → ℝ⦄, dist y p < ε → O y ∧ A ≤ ∑ x, y x * g x
  filter_upwards [eventually_gt_atTop 0,((t_inv (1/ε^2)).add (tendsto_pow_atTop_nhds_zero_of_lt_one (r:=exp (B-A)) (by pos) (by simpa))).eventually_le_const (u:=1) (by simp)] with n m k
  --> n : ℕ;  m : 0 < n;  k : 1 / ε ^ 2 / ↑n + exp (B - A) ^ n ≤ 1
  have:exp (n*B)≤ E (Ex (Fin n) p) fun ω=>(1-chi p ω/(ε*n)^2)*exp (n*A):=by
    lin [(h.pi _).ms];grw [h.chi (φ:=(·)) fun _ _=>id,←div_le_iff₀ (by pos),←k,←Real.exp_sub,←mul_sub,Real.exp_nat_mul,Fintype.card_fin];/-> ⊢ exp (B - A) ^ n ≤ 1 / ε ^ 2 / ↑n + exp (B - A) ^ n - ↑n / (ε * ↑n) ^ 2 -/ eqr
  grw [this,E_fl];sm ω;have:=(h.pi _).p0 ω;have:=h.p0
  --> ω : Fin n → Ω;  x✝ : ω ∈ univ;  this✝ : 0 ≤ ∏ i, p (ω i);  this : ∀ (x : Ω), 0 ≤ p x
  --> ⊢ (∏ i, p (ω i)) * ((1 - chi p ω / (ε * ↑n) ^ 2) * exp (↑n * A)) ≤ …
  by_cases! c:chi p ω<(ε*n)^2
  --> c : chi p ω < (ε * ↑n) ^ 2
  · obtain ⟨u,v⟩:=@o (cnt ω ·/n) ((dist_pi_lt_iff e).2 fun x=>abs_lt_of_sq_lt_sq (by field_simp;linarith [le_chi p ω x]) e.le)
    --> u : O fun x => ↑(cnt ω x) / ↑n;  v : A ≤ ∑ x, ↑(cnt ω x) / ↑n * g x
    grw [if_pos u,prod_mul_distrib,←Real.exp_sum,sum_cnt ω,sub_le_self _ (by unfold chi;pos),one_mul,v,mul_sum];gcongr 3;/-> i : Ω;  a✝ : i ∈ univ  ⊢ ↑n * (↑(cnt ω i) / ↑n * g i) ≤ ↑(cnt ω i) * g i -/ eqr
  --> c : (ε * ↑n) ^ 2 ≤ chi p ω
  grw [←c,div_self (by pos)];simp;/-> ⊢ 0 ≤ if O fun x => ↑(cnt ω x) / ↑n then ∏ i, p (ω i) * exp (g (ω i)) else 0 -/ split_ifs<;>pos
def mf (s:ι→ℕ) : ℝ := ∏i,(s i).factorial
lemma mf1 (s:ι→ℕ) : 1≤ mf s := by unfold mf;norm_cast;/-> ⊢ 1 ≤ ∏ i, (s i).factorial -/ exact Nat.succ_le_of_lt (by pos)
lemma mf_add [DecidableEq ι] (s:ι→ℕ) (a) : mf (fun i=>(if a=i then 1 else 0)+s i)=(s a+1)*mf s := by
  rw [←Fintype.prod_ite_eq a fun _=>(s a+1:ℝ),mf,mf];push_cast;rw [←prod_mul_distrib];congr! 1;/-> a✝ : x✝ ∈ univ  ⊢ ↑((if a = x✝ then 1 else 0) + s x✝).factorial = (if a = x✝ then ↑(s a) + 1 else 1) * ↑(s x✝).factorial -/ split_ifs<;>simp [*,add_comm 1,Nat.factorial]
lemma count [DecidableEq ι] [DecidableEq H] (n) [NeZero n] (l:ι→ H) (s:Finset ι) (S:Fin n×H→ℕ) (h:∀h,(∑j∈s,if l j=h then 1 else 0)≤∑v,S (v,h)) :
    mf (fun h=>∑j∈s,if l j=h then 1 else 0)/n^#s≤ E (Ex ι fun _=>(n:ℝ)⁻¹) fun φ=>if ∀x,(∑j∈s,if (φ j,l j)=x then 1 else 0)≤ S x then mf S else 0 := by
  have u:=Pm.unif n
  --> u : Pm fun x => (↑n)⁻¹
  induction s using Finset.induction generalizing S with
  --> h : ∀ (h : H), (∑ j ∈ ∅, if l j = h then 1 else 0) ≤ ∑ v, S (v, h)
  --> ⊢ (mf fun h => ∑ j ∈ ∅, if l j = h then 1 else 0) / ↑n ^ #∅ ≤ E (Ex ι fun x => (↑n)⁻¹) fun φ => if ∀ (x : Fin n × H), (∑ j ∈ ∅, if (φ j, l j) = x then 1 else 0) ≤ S x then mf S else 0
  | empty=>simpa [(u.pi _).ms,mf] using mf1 S
  | insert j s m i=>
    --> j : ι;  m : j ∉ s
    --> i : ∀ (S : Fin n × H → ℕ), (∀ (h : H), (∑ j ∈ s, if l j = h then 1 else 0) ≤ ∑ v, S (v, h)) → (mf fun h => ∑ j ∈ s, if l j = h then 1 else 0) / ↑n ^ #s ≤ E (Ex ι fun x => (↑n)⁻¹) fun φ => if ∀ (x : Fin n × H), (∑ j ∈ s, if (φ j, l j) = x then 1 else 0) ≤ S x then mf S else 0
    --> h : ∀ (h : H), (∑ j ∈ insert j s, if l j = h then 1 else 0) ≤ ∑ v, S (v, h)
    --> ⊢ (mf fun h => ∑ j ∈ insert j s, if l j = h then 1 else 0) / ↑n ^ #(insert j s) ≤ E (Ex ι fun x => (↑n)⁻¹) fun φ => if ∀ (x : Fin n × H), (∑ j ∈ insert j s, if (φ j, l j) = x then 1 else 0) ≤ S x then mf S else 0
    rw [u.upd j];simp only [sum_insert m,mf_add,card_insert_of_notMem m] at h⊢;lin []
    --> h : ∀ (h : H), ((if l j = h then 1 else 0) + ∑ j ∈ s, if l j = h then 1 else 0) ≤ ∑ v, S (v, h)
    --> ⊢ ((↑(∑ j_1 ∈ s, if l j_1 = l j then 1 else 0) + 1) * mf fun i => ∑ j ∈ s, if l j = i then 1 else 0) / ↑n ^ (#s + 1) ≤ ∑ x, (↑n)⁻¹ * E (Ex ι fun x => (↑n)⁻¹) fun x_1 => if ∀ (x_2 : Fin n × H), ((if (Function.update x_1 j x j, l j) = x_2 then 1 else 0) + ∑ j_1 ∈ s, if (Function.update x_1 j x j_1, l j_1) = x_2 then 1 else 0) ≤ S x_2 then mf S else 0
    have:=mf1 S;have:=mf1 fun h=>∑j∈s,if l j=h then 1 else 0;generalize mf (ι:=H) _=M at *
    --> this✝ : 1 ≤ mf S;  M : ℝ;  i : ∀ (S : Fin n × H → ℕ), … → M / ↑n ^ #s ≤ …;  this : 1 ≤ M
    --> ⊢ … * M / ↑n ^ (#s + 1) ≤ …
    trans ∑v,(n:ℝ)⁻¹*(S (v,l j)*(M/n^#s))
    --> ⊢ … ≤ ∑ v, (↑n)⁻¹ * (↑(S (v, l j)) * (M / ↑n ^ #s))
    · grw [←mul_sum,←sum_mul,←Nat.cast_sum,←h,if_pos rfl];push_cast;/-> ⊢ ((∑ x ∈ s, if l x = l j then 1 else 0) + 1) * M / ↑n ^ (#s + 1) ≤ (↑n)⁻¹ * ((1 + ∑ x ∈ s, if l x = l j then 1 else 0) * (M / ↑n ^ #s)) -/ eqr
    --> ⊢ ∑ v, (↑n)⁻¹ * (↑(S (v, l j)) * (M / ↑n ^ #s)) ≤ …
    gcongr with v;obtain z|z:=(S (v,l j)).eq_zero_or_pos
    --> v : Fin n;  a✝ : v ∈ univ;  z : S (v, l j) = 0
    --> ⊢ ↑(S (v, l j)) * (M / ↑n ^ #s) ≤ E (Ex ι fun x => (↑n)⁻¹) fun x => if ∀ (x_1 : Fin n × H), ((if (Function.update x j v j, l j) = x_1 then 1 else 0) + ∑ j_1 ∈ s, if (Function.update x j v j_1, l j_1) = x_1 then 1 else 0) ≤ S x_1 then mf S else 0
    · rw [z,Nat.cast_zero,zero_mul,E_fl];/-> ⊢ 0 ≤ ∑ x, (∏ i, (fun x => (↑n)⁻¹) (x i)) * … -/ pos
    --> v : Fin n;  a✝ : v ∈ univ;  z : S (v, l j) > 0
    --> ⊢ ↑(S (v, l j)) * (M / ↑n ^ #s) ≤ E (Ex ι fun x => (↑n)⁻¹) fun x => if ∀ (x_1 : Fin n × H), ((if (Function.update x j v j, l j) = x_1 then 1 else 0) + ∑ j_1 ∈ s, if (Function.update x j v j_1, l j_1) = x_1 then 1 else 0) ≤ S x_1 then mf S else 0
    obtain ⟨R,rfl⟩:∃R:_→ℕ,S=fun x=>(if (v,l j)=x then 1 else 0)+R x:=⟨fun x=>S x-if (v,l j)=x then 1 else 0,by ext;/-> x✝ : Fin n × H  ⊢ S x✝ = (if (v, l j) = x✝ then 1 else 0) + (fun x => S x - if (v, l j) = x then 1 else 0) x✝ -/ grind only⟩
    --> R : Fin n × H → ℕ
    --> h : ∀ (h : H), … ≤ ∑ v_1, (fun x => (if (v, l j) = x then 1 else 0) + R x) (v_1, h)
    --> this : 1 ≤ mf fun x => (if (v, l j) = x then 1 else 0) + R x
    --> z : (fun x => (if (v, l j) = x then 1 else 0) + R x) (v, l j) > 0
    --> ⊢ ↑((fun x => (if (v, l j) = x then 1 else 0) + R x) (v, l j)) * (M / ↑n ^ #s) ≤ E (Ex ι fun x => (↑n)⁻¹) fun x => if ∀ (x_1 : Fin n × H), … ≤ (fun x => (if (v, l j) = x then 1 else 0) + R x) x_1 then mf fun x => (if (v, l j) = x then 1 else 0) + R x else 0
    grw [i R fun k=>by by_cases e:l j=k<;>simpa [sum_add_distrib,e] using h k,←E_mul];apply le_of_eq;ec φ
    --> φ : ι → Fin n
    --> ⊢ (↑((if True then 1 else 0) + R (v, l j)) * if ∀ (x : Fin n × H), (∑ j ∈ s, if (φ j, l j) = x then 1 else 0) ≤ R x then mf R else 0) = if ∀ (x : Fin n × H), ((if (Function.update φ j v j, l j) = x then 1 else 0) + ∑ j_1 ∈ s, if (Function.update φ j v j_1, l j_1) = x then 1 else 0) ≤ … then … else 0
    have this x:(∑k∈s,if (Function.update φ j v k,l k)=x then 1 else 0)=∑k∈s,if (φ k,l k)=x then 1 else 0:=by sc k;/-> k : ι;  x✝ : k ∈ s  ⊢ (if (Function.update φ j v k, l k) = x then 1 else 0) = if (φ k, l k) = x then 1 else 0 -/ rw [Function.update_of_ne (by grind only)]
    simp only [this,mf_add];/-> ⊢ … = if ∀ (x : Fin n × H), (… + ∑ k ∈ s, if (φ k, l k) = x then 1 else 0) ≤ … then (↑(R (v, l j)) + 1) * mf R else 0 -/ simp [add_comm]
lemma ite_le_ite' {p} [Decidable p] {a b:ℝ} (h:a≤ b) : ite p a 0≤ ite p b 0 := by grind
def use (en:I×Fin 3→ V) (l:I→ Fin 3→ H) := cnt fun p=>(en p,l p.1 p.2)
theorem bethe {P g u:Θ→ℝ} {Q k v:Ω→ℝ} {x:H→ℝ} (p:Pm P) (q:Pm Q) (x0:∀h,0≤ x h) (u0:∀e,0≤ u e) (l:Θ→ Fin 3→ H) (s:Ω→ H→ℕ) {d:ℕ} (d0:0<d)
    (a:∀e,P e*exp (g e)≤ u e*∏i,x (l e i)) (b:∀σ,Q σ*exp (k σ)*mf (s σ)≤ v σ) (c:∀h,x h≠0→ d*∑e,P e*cnt (l e) h<∑σ,Q σ*s σ h)
    {B} (o:B<d*∑e,P e*g e+∑σ,Q σ*k σ-∑h,x h) : ∀ᶠn:ℕ in atTop,exp (n*B)≤ E (Ex _ fun _:Fin n=>(n:ℝ)⁻¹) fun φ=>∑e:Fin (d*n)→Θ,∑σ:Fin n→Ω,
      if ∀y,use φ (l <|e ·) y≤ s (σ y.1) y.2 then (∏j,u (e j))*∏i,v (σ i) else 0 := by
  obtain ⟨ε,e,o⟩:=small (d+1) (sub_pos.2 o)
  --> ε : ℝ;  e : ε > 0;  o : ε * (↑d + 1) < ↑d * ∑ e, P e * g e + ∑ σ, Q σ * k σ - ∑ h, x h - B
  choose! t c1 c2 using fun h k=>exists_between (c h k)
  --> t : H → ℝ;  c1 : ∀ (h : H), x h ≠ 0 → ↑d * ∑ e, P e * ↑(cnt (l e) h) < t h
  --> c2 : ∀ (h : H), x h ≠ 0 → t h < ∑ σ, Q σ * ↑(s σ h)
  have:=p.p0;have:=q.p0
  --> this✝ : ∀ (x : Θ), 0 ≤ P x;  this : ∀ (x : Ω), 0 ≤ Q x
  filter_upwards [eventually_gt_atTop 0,(tendsto_id.const_mul_atTop' d0).eventually (aep (g:=g) p (sub_lt_self _ e) (O:=fun P=>∀h,x h≠0→ d*∑e,P e*cnt (l e) h≤ t h)
    (by simp only [eventually_all];/-> ⊢ ∀ (i : H), x i ≠ 0 → ∀ᶠ (x : Θ → ℝ) in 𝓝 P, ↑d * ∑ e, x e * ↑(cnt (l e) i) ≤ t i -/ exact fun h k=>(Continuous.tendsto (by fun_prop) P).eventually_le_const (by exact c1 h k))),
    aep (g:=k) q (sub_lt_self _ e) (O:=fun Q=>∀h,x h≠0→ t h≤∑σ,Q σ*s σ h)
    (by simp only [eventually_all];exact fun h k=>(Continuous.tendsto (by fun_prop) Q).eventually_const_le (by exact c2 h k))] with n m i j
  --> n : ℕ;  m : 0 < n
  --> i : exp (↑(d * id n) * (∑ x, P x * g x - ε)) ≤ ∑ ω, if ∀ (h : H), x h ≠ 0 → ↑d * ∑ e, ↑(cnt ω e) / ↑(d * id n) * ↑(cnt (l e) h) ≤ t h then ∏ i, P (ω i) * exp (g (ω i)) else 0
  --> j : exp (↑n * (∑ x, Q x * k x - ε)) ≤ ∑ ω, if ∀ (h : H), x h ≠ 0 → t h ≤ ∑ σ, ↑(cnt ω σ) / ↑n * ↑(s σ h) then ∏ i, Q (ω i) * exp (k (ω i)) else 0
  have:=NeZero.of_pos m;have (s:H→ℕ):=zero_le_one.trans (mf1 s)
  --> this✝ : NeZero n;  this : ∀ (s : H → ℕ), 0 ≤ mf s
  refine le_trans ?_ ((div_le_div_of_nonneg_right (mul_le_mul i j (by pos) (le_trans (by pos) i)) (Real.exp_nonneg (n*∑h,x h))).trans ?_)
  --> ⊢ exp (↑n * B) ≤ exp (↑(d * id n) * (∑ x, P x * g x - ε)) * exp (↑n * (∑ x, Q x * k x - ε)) / exp (↑n * ∑ h, x h)
  · simp [←Real.exp_add,←Real.exp_sub];/-> ⊢ ↑n * B ≤ ↑d * ↑n * (∑ x, P x * g x - ε) + ↑n * (∑ x, Q x * k x - ε) - ↑n * ∑ h, x h -/ linear_combination (n:ℝ)*o.le
  --> ⊢ ((∑ ω, if ∀ (h : H), x h ≠ 0 → ↑d * ∑ e, ↑(cnt ω e) / ↑(d * id n) * ↑(cnt (l e) h) ≤ t h then ∏ i, P (ω i) * exp (g (ω i)) else 0) * ∑ ω, if ∀ (h : H), x h ≠ 0 → t h ≤ ∑ σ, ↑(cnt ω σ) / ↑n * ↑(s σ h) then ∏ i, Q (ω i) * exp (k (ω i)) else 0) / exp (↑n * ∑ h, x h) ≤ …
  rw [sum_mul_sum];lin [id,sum_div];sm e σ;clear i j
  --> e : Fin (d * n) → Θ;  x✝¹ : e ∈ univ;  σ : Fin n → Ω;  x✝ : σ ∈ univ
  --> ⊢ ((if ∀ (h : H), x h ≠ 0 → ↑d * ∑ x, ↑(cnt e x) / ↑(d * n) * ↑(cnt (l x) h) ≤ t h then ∏ i, P (e i) * exp (g (e i)) else 0) * if ∀ (h : H), x h ≠ 0 → t h ≤ ∑ σ_1, ↑(cnt σ σ_1) / ↑n * ↑(s σ_1 h) then ∏ i, Q (σ i) * exp (k (σ i)) else 0) / exp (↑n * ∑ h, x h) ≤ E … fun x => if ∀ (y : Fin n × H), use x (fun x => l (e x)) y ≤ s (σ y.1) y.2 then (∏ j, u (e j)) * ∏ i, v (σ i) else 0
  grw [←((Pm.unif n).pi _).mono (f:=fun φ=>((∏j,u (e j))*∏i,Q (σ i)*exp (k (σ i)))*if ∀y,(∑j:_×_,if (φ j,l (e j.1) j.2)=y then 1 else 0)≤ s (σ y.1) y.2 then mf fun y:_×_=>s (σ y.1) y.2 else 0)]
  swap
  --> ⊢ ∀ (x : Fin (d * n) × Fin 3 → Fin n), (((∏ j, u (e j)) * ∏ i, Q (σ i) * exp (k (σ i))) * if ∀ (y : Fin n × H), (∑ j, if (x j, l (e j.1) j.2) = y then 1 else 0) ≤ s (σ y.1) y.2 then mf fun y => s (σ y.1) y.2 else 0) ≤ …
  · intro φ;trans ite (∀y,use φ (l <|e ·) y≤ s (σ y.1) y.2) ((∏j,u (e j))*∏i,Q (σ i)*exp (k (σ i))*mf (s (σ i))) 0
    swap;/-> φ : Fin (d * n) × Fin 3 → Fin n  ⊢ (if ∀ (y : Fin n × H), use φ (fun x => l (e x)) y ≤ s (σ y.1) y.2 then (∏ j, u (e j)) * ∏ i, Q (σ i) * exp (k (σ i)) * mf (s (σ i)) else 0) ≤ if ∀ (y : Fin n × H), use φ (fun x => l (e x)) y ≤ s (σ y.1) y.2 then (∏ j, u (e j)) * ∏ i, v (σ i) else 0 -/ exact ite_le_ite' (by gcongr<;>pos)
    --> φ : Fin (d * n) × Fin 3 → Fin n
    --> ⊢ (… * if ∀ (y : Fin n × H), (∑ j, if (φ j, l (e j.1) j.2) = y then 1 else 0) ≤ s (σ y.1) y.2 then mf fun y => s (σ y.1) y.2 else 0) ≤ if ∀ (y : Fin n × H), use φ (fun x => l (e x)) y ≤ s (σ y.1) y.2 then (∏ j, u (e j)) * ∏ i, Q (σ i) * exp (k (σ i)) * mf (s (σ i)) else 0
    simp only [mul_ite,mul_zero,prod_mul_distrib,mf,Fintype.prod_prod_type,mul_assoc,Nat.cast_prod,use,cnt];apply le_of_eq;/-> ⊢ (if … then (∏ j, u (e j)) * ((∏ x, Q (σ x)) * ((∏ x, exp (k (σ x))) * ∏ x, ∏ x_1, ↑(s (σ x) x_1).factorial)) else 0) = if ∀ (y : Fin n × H), (∑ x, if (φ x, l (e x.1) x.2) = y then 1 else 0) ≤ s (σ y.1) y.2 then (∏ j, u (e j)) * ((∏ x, Q (σ x)) * ((∏ x, exp (k (σ x))) * ∏ x, ∏ x_1, ↑(s (σ x) x_1).factorial)) else 0 -/ congr!
  --> ⊢ … ≤ E (fl fun ω => ∏ i, (↑n)⁻¹) fun φ => ((∏ j, u (e j)) * ∏ i, Q (σ i) * exp (k (σ i))) * if ∀ (y : Fin n × H), (∑ j, if (φ j, l (e j.1) j.2) = y then 1 else 0) ≤ s (σ y.1) y.2 then mf fun y => s (σ y.1) y.2 else 0
  have z:0≤(∏j,u (e j))*∏i,Q (σ i)*exp (k (σ i)):=by pos
  split_ifs with i j;rotate_left;/-> i : ∀ (h : H), x h ≠ 0 → ↑d * ∑ x, ↑(cnt e x) / ↑(d * n) * ↑(cnt (l x) h) ≤ t h;  j : ¬∀ (h : H), x h ≠ 0 → t h ≤ ∑ σ_1, ↑(cnt σ σ_1) / ↑n * ↑(s σ_1 h)  ⊢ (∏ i, P (e i) * exp (g (e i))) * 0 / exp (↑n * ∑ h, x h) ≤ … -/ iterate 3 (simp only [zero_mul,mul_zero,zero_div,E_mul];rw [E_fl];unfold mf;pos)
  --> i : ∀ (h : H), x h ≠ 0 → ↑d * ∑ x, ↑(cnt e x) / ↑(d * n) * ↑(cnt (l x) h) ≤ t h
  --> j : ∀ (h : H), x h ≠ 0 → t h ≤ ∑ σ_1, ↑(cnt σ σ_1) / ↑n * ↑(s σ_1 h)
  --> ⊢ ((∏ i, P (e i) * exp (g (e i))) * ∏ i, Q (σ i) * exp (k (σ i))) / exp (↑n * ∑ h, x h) ≤ …
  let L:=cnt fun j:_×_=>l (e j.1) j.2
  have y:∏j,∏i,x (l (e j) i)=∏h,x h^L h:=by simp only [L,cnt,←prod_pow_eq_pow_sum];rw [prod_comm (γ:=H)];/-> ⊢ ∏ j, ∏ i, x (l (e j) i) = ∏ y, ∏ x_1, x x_1 ^ if l (e y.1) y.2 = x_1 then 1 else 0 -/ simp [Fintype.prod_prod_type]
  grw [prod_le_prod (by pos) fun j _=>a (e j),prod_mul_distrib,mul_right_comm,E_mul,y];swap;/-> ⊢ 0 ≤ ∏ i, Q (σ i) * exp (k (σ i)) -/ pos
  --> ⊢ (((∏ x, u (e x)) * ∏ i, Q (σ i) * exp (k (σ i))) * ∏ h, x h ^ L h) / exp (↑n * ∑ h, x h) ≤ … * E (fl fun ω => ∏ i, (↑n)⁻¹) fun φ => …
  rw [mul_div_assoc];gcongr;by_cases! w:∃h,x h=0∧L h≠0
  --> w : ∃ h, x h = 0 ∧ L h ≠ 0  ⊢ (∏ h, x h ^ L h) / exp (↑n * ∑ h, x h) ≤ …
  · obtain ⟨h,w⟩:=w;rw [prod_eq_zero (mem_univ h) (by simpa),zero_div,E_fl];unfold mf;/-> h : H;  w : x h = 0 ∧ L h ≠ 0  ⊢ 0 ≤ ∑ x, (∏ i, (↑n)⁻¹) * if ∀ (y : Fin n × H), (∑ j, if (x j, l (e j.1) j.2) = y then 1 else 0) ≤ s (σ y.1) y.2 then ∏ i, ↑((fun y => s (σ y.1) y.2) i).factorial else 0 -/ pos
  --> w : ∀ (h : H), x h = 0 → L h = 0  ⊢ (∏ h, x h ^ L h) / exp (↑n * ∑ h, x h) ≤ …
  grw [←count n _ univ (fun y=>s (σ y.1) y.2) fun h=>?_]
  --> ⊢ (∏ h, x h ^ L h) / exp (↑n * ∑ h, x h) ≤ (mf fun h => ∑ j, if l (e j.1) j.2 = h then 1 else 0) / ↑n ^ #univ
  · have r:∑h,L h=#(univ:Finset (Fin (d*n)×Fin 3)):=by simpa using (sum_cnt (R:=ℕ) (fun j:_×_=>l (e j.1) j.2) fun _=>1).symm
    rw [le_div_iff₀ (by pos),←r,←prod_pow_eq_pow_sum,mul_sum,Real.exp_sum,←prod_div_distrib,←prod_mul_distrib,mf]
    --> ⊢ ∏ x_1, x x_1 ^ L x_1 / exp (↑n * x x_1) * ↑n ^ L x_1 ≤ ∏ i, ↑(∑ j, if l (e j.1) j.2 = i then 1 else 0).factorial
    refine prod_le_prod (fun h _=>by have:=x0 h;pos) fun h _=>show _≤((L h).factorial:ℝ) from ?_
    --> h : H;  x✝ : h ∈ univ  ⊢ x h ^ L h / exp (↑n * x h) * ↑n ^ L h ≤ ↑(L h).factorial
    grw [div_mul_eq_mul_div,div_le_iff₀ (by pos),←Real.pow_div_factorial_le_exp _ (by pos) (L h)];/-> ⊢ x h ^ L h * ↑n ^ L h ≤ ↑(L h).factorial * ((↑n * x h) ^ L h / ↑(L h).factorial) -/ eqr
  --> h : H  ⊢ (∑ j, if l (e j.1) j.2 = h then 1 else 0) ≤ ∑ v, s (σ (v, h).1) (v, h).2
  change L h≤_;by_cases k:x h=0;/-> b : ∀ (σ : Ω), Q σ * exp (k✝ σ) * mf (s σ) ≤ v σ;  o✝ : B < ↑d * ∑ e, P e * g e + ∑ σ, Q σ * k✝ σ - ∑ h, x h;  o : ε * (↑d + 1) < ↑d * ∑ e, P e * g e + ∑ σ, Q σ * k✝ σ - ∑ h, x h - B;  z : 0 ≤ (∏ j, u (e j)) * ∏ i, Q (σ i) * exp (k✝ (σ i));  k : x h = 0  ⊢ L h ≤ ∑ v, s (σ (v, h).1) (v, h).2 -/ simp [w h k]
  --> b : ∀ (σ : Ω), Q σ * exp (k✝ σ) * mf (s σ) ≤ v σ
  --> o✝ : B < ↑d * ∑ e, P e * g e + ∑ σ, Q σ * k✝ σ - ∑ h, x h
  --> o : ε * (↑d + 1) < ↑d * ∑ e, P e * g e + ∑ σ, Q σ * k✝ σ - ∑ h, x h - B
  --> z : 0 ≤ (∏ j, u (e j)) * ∏ i, Q (σ i) * exp (k✝ (σ i));  k : ¬x h = 0
  --> ⊢ L h ≤ ∑ v, s (σ (v, h).1) (v, h).2
  have:=(i h k).trans (j h k)
  --> this : ↑d * ∑ x, ↑(cnt e x) / ↑(d * n) * ↑(cnt (l x) h) ≤ ∑ σ_1, ↑(cnt σ σ_1) / ↑n * ↑(s σ_1 h)
  simp only [div_mul_eq_mul_div,←sum_div,←sum_cnt,Nat.cast_mul] at this;field_simp at this
  --> this : ∑ i, ↑(cnt (l (e i)) h) ≤ ∑ i, ↑(s (σ i) h)
  simp only [L,cnt,Fintype.sum_prod_type] at this⊢;/-> this : ∑ i, ↑(∑ i_1, if l (e i) i_1 = h then 1 else 0) ≤ ∑ i, ↑(s (σ i) h)  ⊢ (∑ x, ∑ x_1, if l (e x) x_1 = h then 1 else 0) ≤ ∑ x, s (σ x) h -/ exact mod_cast this
end A
end

end

section -- A.Mid

set_option autoImplicit false
noncomputable section
namespace A
open Finset Filter Topology
open scoped NNReal
open Real (exp log)
/-! From consistent local statistics with a code for the flags, to matchings. -/
open Classical
variable {I V H Ω Θ S C:Type} [Fintype I] [Fintype V] [Fintype H] [Fintype Ω] [Fintype Θ] [Fintype C]
  (he:Θ→ Fin 3→ H) (sl:S→ H→ℕ) (co:Θ→ C) (of:C→ Fin 3→ℕ) (w:C→ℝ) (q sE:Θ→ℝ) (sV:S→ℝ) (K:ℝ)
def Fit (en:I×Fin 3→ V) (e:I→Θ) (σ:V→ S) (D:V×H→ℕ) := ∀y,sl (σ y.1) y.2=use en (he <|e ·) y+D y
def Mat (en:I×Fin 3→ V) (M:Finset I) := ∀a∈M,∀b∈M,∀i j,en (a,i)=en (b,j)→ a=b
def Kr := ∀(I V:Type) [Fintype I] [Fintype V] en (pe:I→ℕ) (pv:V→ℕ) (c:I→ C) D (s:Finset ((I→Θ)×(V→ S))),(∀j i,pv (en (j,i))=pe j+of (c j) i)→
  (∀a∈s,co∘a.1=c∧Fit he sl en a.1 a.2 D)→∑a∈s,∏j,q (a.1 j)≤1
def Sc := ∀(I V:Type) [Fintype I] [Fintype V] (en:I×Fin 3→ V) e σ D,(∀j,(en ⟨j,·⟩).Injective)→ Fit he sl en e σ D→
  ∃M,Mat en M∧∑j,sE (e j)+∑v,sV (σ v)≤∑j∈M,w (co (e j))+K*∑y,D y
variable {he sl co of w q sE sV K} (kr:Kr he sl co of q) (so:Sc he sl co w sE sV K) (q0:∀e,0≤ q e) {θ:ℝ} (t0:0<θ)
include kr so q0 t0
lemma fibre [DecidableEq I] [DecidableEq V] (st:Ω↪S) {ε τ B} (t:exp (θ*K-τ)=1-exp (-ε)) (en:I×Fin 3→ V) (pe:I→ℕ) (pv:V→ℕ) (c:I→ C)
    (h:∀j i,pv (en (j,i))=pe j+of (c j) i) (j:∀j,(en ⟨j,·⟩).Injective) (b:∀M,Mat en M→∑j∈M,w (c j)≤ B) :
    (∑a:(I→Θ)×(V→Ω) with co∘a.1=c∧∀y,use en (he <|a.1 ·) y≤ sl (st (a.2 y.1)) y.2,
    (∏j,q (a.1 j)*exp (θ*sE (a.1 j)+3*τ))*∏v,exp (θ*sV (st (a.2 v))-τ*∑h,sl (st (a.2 v)) h))≤ exp (θ*B)*∏_:V×H,exp ε := by
  set s:=@filter ((I→Θ)×(V→Ω)) _ (_) univ
  --> ⊢ ∑ a ∈ s, … ≤ exp (θ * B) * ∏ x, exp ε
  let D (a:(I→Θ)×(V→Ω)) (y:V×H):=sl (st (a.2 y.1)) y.2-use en (he <|a.1 ·) y
  have f a (m:a∈s):Fit he sl en a.1 (st∘a.2) (D a):=fun y=>(Nat.add_sub_of_le ((mem_filter.1 m).2.2 y)).symm
  let R y:=s.image (D · y)
  have g y:∑k∈R y,exp (θ*K-τ)^k≤ exp ε:=(sum_le_hasSum _ (by pos) (hasSum_geometric_of_lt_one (by pos) (by simp [t,Real.exp_pos]))).trans (by simp [t,Real.exp_neg])
  grw [←prod_le_prod (by pos) fun y _=>g y,prod_univ_sum,mul_sum,←sum_fiberwise_of_maps_to (g:=D) (t:=Fintype.piFinset R) fun a m=>Fintype.mem_piFinset.2 fun y=>mem_image_of_mem _ m];sm d
  --> d : V × H → ℕ;  x✝ : d ∈ Fintype.piFinset R
  --> ⊢ ∑ i ∈ s with D i = d, (∏ j, q (i.1 j) * exp (θ * sE (i.1 j) + 3 * τ)) * ∏ v, exp (θ * sV (st (i.2 v)) - τ * ↑(∑ h, sl (st (i.2 v)) h)) ≤ exp (θ * B) * ∏ i, exp (θ * K - τ) ^ d i
  refine le_trans ?_ (mul_le_of_le_one_left (by pos) (kr I V en pe pv c d ({a∈s|D a=d}.map (.prodMap (.refl _) st.arrowCongrRight)) h
    (forall_mem_map.2 fun a m=>have ⟨m,e⟩:=mem_filter.1 m;⟨(mem_filter.1 m).2.1,e▸f a m⟩)))
  --> ⊢ … ≤ (∑ a ∈ Finset.map ((Function.Embedding.refl (I → Θ)).prodMap st.arrowCongrRight) ({a ∈ s | D a = d}), ∏ j, q (a.1 j)) * (exp (θ * B) * ∏ i, exp (θ * K - τ) ^ d i)
  rw [sum_map,sum_mul];refine sum_le_sum fun a n=>?_;obtain ⟨m,rfl⟩:=mem_filter.1 n
  --> a : (I → Θ) × (V → Ω);  m : a ∈ s;  x✝ : D a ∈ Fintype.piFinset R;  n : a ∈ {i ∈ s | D i = D a}
  --> ⊢ (∏ j, q (a.1 j) * exp (θ * sE (a.1 j) + 3 * τ)) * ∏ v, exp (θ * sV (st (a.2 v)) - τ * ↑(∑ h, sl (st (a.2 v)) h)) ≤ (∏ j, q ((… a).1 j)) * (exp (θ * B) * ∏ i, exp (θ * K - τ) ^ D a i)
  obtain ⟨M,k,l⟩:=so I V en _ _ _ j (f a m);have k:=b M k;rw [←(mem_filter.1 m).2.1] at k
  --> M : Finset I;  k✝ : Mat en M
  --> l : ∑ j, sE (a.1 j) + ∑ v, sV ((⇑st ∘ a.2) v) ≤ ∑ j ∈ M, w (co (a.1 j)) + K * ↑(∑ y, D a y)
  --> k : ∑ j ∈ M, w ((co ∘ a.1) j) ≤ B
  have e:=congr((↑(∑y,$(f a m y)):ℝ));have u:=sum_cnt (fun p=>(en p,he (a.1 p.1) p.2)) fun _=>(1:ℝ)
  --> e : ↑(∑ y, sl ((⇑st ∘ a.2) y.1) y.2) = ↑(∑ y, (use en (fun x => he (a.1 x)) y + D a y))
  --> u : ∑ i, 1 = ∑ x, ↑(cnt (fun p => (en p, he (a.1 p.1) p.2)) x) * 1
  simp only [prod_mul_distrib,←Real.exp_nat_mul,←Real.exp_sum,mul_assoc,←Real.exp_add]
  --> ⊢ (∏ x, q (a.1 x)) * exp (∑ x, (θ * sE (a.1 x) + 3 * τ) + ∑ x, (θ * sV (st (a.2 x)) - τ * ↑(∑ h, sl (st (a.2 x)) h))) ≤ … * exp (θ * B + ∑ x, ↑(D a x) * (θ * K - τ))
  refine mul_le_mul_of_nonneg_left (Real.exp_le_exp.2 ?_) (by pos)
  --> ⊢ ∑ x, (θ * sE (a.1 x) + 3 * τ) + … ≤ θ * B + ∑ x, ↑(D a x) * (θ * K - τ)
  rw [Fintype.sum_prod_type] at e;simp [sum_add_distrib,←mul_sum,←sum_mul,use] at e u k l⊢
  --> e : ∑ x, ∑ x_1, ↑(sl (st (a.2 x)) x_1) = ∑ x, ↑(cnt (fun p => (en p, he (a.1 p.1) p.2)) x) + ∑ x, ↑(D a x)
  --> u : ↑(Fintype.card I) * 3 = ∑ x, ↑(cnt (fun p => (en p, he (a.1 p.1) p.2)) x)
  --> k : ∑ x ∈ M, w (co (a.1 x)) ≤ B
  --> l : ∑ j, sE (a.1 j) + ∑ x, sV (st (a.2 x)) ≤ ∑ j ∈ M, w (co (a.1 j)) + K * ∑ x, ↑(D a x)
  --> ⊢ θ * ∑ i, sE (a.1 i) + ↑(Fintype.card I) * (3 * τ) + (θ * ∑ i, sV (st (a.2 i)) - τ * ∑ i, ∑ x, ↑(sl (st (a.2 i)) x)) ≤ θ * B + (∑ i, ↑(D a i)) * (θ * K - τ)
  linear_combination (norm:=(ring_nf;rw [sub_nonpos];apply le_of_eq;congr!)) θ*l+θ*k-τ*e+τ*u
variable (t1:θ≤1) (w1:∀c,w c≤1) {pc:C→ℝ} (mc:Pm pc) {P g:Θ→ℝ} (mp:Pm P) {x:H→ℝ} (hx:∀i h,x h=20*∑e,P e*if he e i=h then 1 else 0)
  (hg:∀e,P e*exp (g e)≤ pc (co e)*q e*exp (θ*sE e)*∏i,x (he e i)) {o:ℕ} (ho:∀c i,of c i≤ o)
include t1 w1 mc mp hx hg ho
lemma line (st:Ω↪S) {ε τ b} (t:exp (θ*K-τ)=1-exp (-ε)) (e0:0<ε) {R:ℕ} (r:0<R) {Q k:Ω→ℝ} (mq:Pm Q)
    (hk:∀σ,Q σ*exp (k σ)*mf (sl (st σ))≤ exp (θ*sV (st σ))) (hq:∀h,x h≠0→ R/(R+2)*x h<∑σ,Q σ*sl (st σ) h)
    (hb:(R+o+3)*θ*b<20*R*(∑e,P e*g e+3*τ-θ^2)+3*(R+o+2)*(∑σ,Q σ*k σ-∑h,(τ*∑σ,Q σ*sl (st σ) h+x h+ε))-1-2*θ) : Ach pc w b := by
  let cl (c:Fin (R+2)×C) i:Fin (R+o+2):=⟨c.1+of c.2 i,by have:=ho c.2 i;/-> c : Fin (R + 2) × C;  i : Fin 3;  this : of c.2 i ≤ o  ⊢ ↑c.1 + of c.2 i < R + o + 2 -/ omega⟩
  have u:=Pm.unif (R+2);have:=mp.p0;have:=mq.p0;have:=mc.p0;have:=u.p0
  --> u : Pm fun x => (↑(R + 2))⁻¹;  this✝² : ∀ (x : Θ), 0 ≤ P x;  this✝¹ : ∀ (x : Ω), 0 ≤ Q x
  --> this✝ : ∀ (x : C), 0 ≤ pc x;  this : ∀ (x : Fin (R + 2)), 0 ≤ (↑(R + 2))⁻¹
  have m (v:Fin 3×Fin (R+o+2)) (f:Ω→ℝ):E (Ex _ Q) (f <|· v)=∑σ,Q σ*f σ:=by rw [mq.upd v];/-> ⊢ (E (Ex (Fin 3 × Fin (R + o + 2)) Q) fun ω => ∑ x, Q x * f (Function.update ω v x v)) = ∑ σ, Q σ * f σ -/ simp [(mq.pi _).ms]
  --> m : ∀ (v : Fin 3 × Fin (R + o + 2)) (f : Ω → ℝ), (E (Ex (Fin 3 × Fin (R + o + 2)) Q) fun x => f (x v)) = ∑ σ, Q σ * f σ
  obtain ⟨B,b1,b2⟩:=exists_between hb
  --> B : ℝ;  b1 : (↑R + ↑o + 3) * θ * b < B
  --> b2 : B < 20 * ↑R * (∑ e, P e * g e + 3 * τ - θ ^ 2) + 3 * (↑R + ↑o + 2) * (∑ σ, Q σ * k σ - ∑ h, (τ * ∑ σ, Q σ * ↑(sl (st σ) h) + x h + ε)) - 1 - 2 * θ
  have h:=bethe (x:=fun h:(Fin 3×Fin (R+o+2))×H=>x h.2) (d:=20*R) (B:=B+20*R*θ^2+3*(R+o+2)*∑_:H,ε+2*θ) (g:=(g ·.2+3*τ))
    (u:=fun e=>((R+2:ℕ):ℝ)⁻¹*pc (co e.2)*(q e.2*exp (θ*sE e.2+3*τ))) (k:=fun σ=>∑v,(k (σ v)-τ*∑h,sl (st (σ v)) h))
    (v:=fun σ=>∏v,exp (θ*sV (st (σ v))-τ*∑h,sl (st (σ v)) h)) (u.prod mp) (mq.pi _) (by simp only [hx 0];pos) (by pos)
    (fun e i=>((i,cl (e.1,co e.2) i),he e.2 i)) (fun σ h=>sl (st (σ h.1)) h.2) (by pos)
    (fun e=>by simp only [Real.exp_add];/-> e : Fin (R + 2) × Θ  ⊢ (↑(R + 2))⁻¹ * P e.2 * (exp (g e.2) * exp (3 * τ)) ≤ (↑(R + 2))⁻¹ * pc (co e.2) * (q e.2 * (exp (θ * sE e.2) * exp (3 * τ))) * ∏ x_1, x (he e.2 x_1) -/ linear_combination ((R+2:ℕ):ℝ)⁻¹*exp (3*τ)*hg e.2)
    (fun σ=>by
      --> σ : Fin 3 × Fin (R + o + 2) → Ω
      --> ⊢ ((∏ i, Q (σ i)) * exp (∑ v, (k (σ v) - τ * ↑(∑ h, sl (st (σ v)) h))) * mf fun h => sl (st (σ h.1)) h.2) ≤ ∏ v, exp (θ * sV (st (σ v)) - τ * ↑(∑ h, sl (st (σ v)) h))
      rw [mf,Fintype.prod_prod_type (α₂:=H),Real.exp_sum,←prod_mul_distrib,←prod_mul_distrib];gcongr;/-> ⊢ ∀ i ∈ univ, 0 ≤ Q (σ i) * exp (k (σ i) - τ * ↑(∑ h, sl (st (σ i)) h)) * ∏ y, ↑(sl (st (σ (i, y).1)) (i, y).2).factorial -/ pos
      --> hx : ∀ (i : Fin 3) (h : H), x✝ h = 20 * ∑ e, P e * if he e i = h then 1 else 0
      --> hg : ∀ (e : Θ), P e * exp (g e) ≤ pc (co e) * q e * exp (θ * sE e) * ∏ i, x✝ (he e i)
      --> hq : ∀ (h : H), x✝ h ≠ 0 → ↑R / (↑R + 2) * x✝ h < ∑ σ, Q σ * ↑(sl (st σ) h)
      --> hb : (↑R + ↑o + 3) * θ * b < … + 3 * (↑R + ↑o + 2) * (∑ σ, Q σ * k σ - ∑ h, (τ * ∑ σ, Q σ * ↑(sl (st σ) h) + x✝ h + ε)) - 1 - 2 * θ
      --> b2 : B < … + 3 * (↑R + ↑o + 2) * (∑ σ, Q σ * k σ - ∑ h, (τ * ∑ σ, Q σ * ↑(sl (st σ) h) + x✝ h + ε)) - 1 - 2 * θ
      --> x : Fin 3 × Fin (R + o + 2);  a✝ : x ∈ univ
      --> ⊢ Q (σ x) * exp (k (σ x) - τ * ↑(∑ h, sl (st (σ x)) h)) * ∏ y, ↑(sl (st (σ (x, y).1)) (x, y).2).factorial ≤ exp (θ * sV (st (σ x)) - τ * ↑(∑ h, sl (st (σ x)) h))
      grw [Real.exp_sub,Real.exp_sub,←hk,mf];/-> ⊢ Q (σ x) * (exp (k (σ x)) / exp (τ * ↑(∑ h, sl (st (σ x)) h))) * … ≤ (Q (σ x) * exp (k (σ x)) * ∏ i, ↑(sl (st (σ x)) i).factorial) / exp (τ * ↑(∑ h, sl (st (σ x)) h)) -/ eqr)
    (fun ((i,v),h) n=>by
      --> x✝ : (Fin 3 × Fin (R + o + 2)) × H;  i : Fin 3;  v : Fin (R + o + 2);  h : H;  n : x ((i, v), h).2 ≠ 0
      --> ⊢ ↑(20 * R) * ∑ e, (↑(R + 2))⁻¹ * P e.2 * ↑(cnt (fun i => ((i, cl (e.1, co e.2) i), he e.2 i)) ((i, v), h)) < ∑ σ, (∏ i, Q (σ i)) * ↑(sl (st (σ ((i, v), h).1)) ((i, v), h).2)
      rw [←E_fl (Ω:=_→Ω),m _ fun σ=>sl (st σ) h];refine lt_of_le_of_lt ?_ (hq h n)
      --> ⊢ … ≤ ↑R / (↑R + 2) * x h
      simp only [hx i,Fintype.sum_prod_type_right,mul_sum];sm e
      --> e : Θ;  x✝ : e ∈ univ
      --> ⊢ ∑ i_1, ↑(20 * R) * ((↑(R + 2))⁻¹ * P e * ↑(cnt (fun i => ((i, cl (i_1, co e) i), he e i)) ((i, v), h))) ≤ ↑R / (↑R + 2) * (20 * (P e * if he e i = h then 1 else 0))
      have:∑p,cnt (fun i=>((i,cl (p,co e) i),he e i)) ((i,v),h)≤ if he e i=h then 1 else 0:=by
        simp only [cnt,Prod.mk.injEq,ite_and,Fintype.sum_ite_eq'];split_ifs<;>simp [card_le_one,cl,Fin.ext_iff];/-> h✝ : he e i = h  ⊢ ∀ (a : Fin (R + 2)), ↑a + of (co e) i = ↑v → ∀ (b : Fin (R + 2)), ↑b + of (co e) i = ↑v → ↑a = ↑b -/ omega
      grw [←mul_sum,←mul_sum,←Nat.cast_sum,show ∑p,_≤ if he e i=h then 1 else 0 by convert! this];push_cast;eqr;/-> ⊢ 0 ≤ (↑(R + 2))⁻¹ * P e -/ pos)
    (by
      --> ⊢ B + 20 * ↑R * θ ^ 2 + 3 * (↑R + ↑o + 2) * ∑ x, ε + 2 * θ < ↑(20 * R) * ∑ e, (↑(R + 2))⁻¹ * P e.2 * (g e.2 + 3 * τ) + ∑ σ, (∏ i, Q (σ i)) * ∑ v, (k (σ v) - τ * ↑(∑ h, sl (st (σ v)) h)) - ∑ h, x h.2
      rw [←E_fl (Ω:=_→Ω),E_sum,sum_congr rfl fun v _=>m v fun σ=>k σ-τ*∑h,sl (st σ) h,Fintype.sum_prod_type (α₂:=Θ)]
      --> ⊢ … < ↑(20 * R) * ∑ x, ∑ y, (↑(R + 2))⁻¹ * P (x, y).2 * (g (x, y).2 + 3 * τ) + ∑ v, ∑ σ, Q σ * (k σ - τ * ↑(∑ h, sl (st σ) h)) - ∑ h, x h.2
      simp only [mul_assoc _ (P _),←mul_sum _ _ _⁻¹];simp only [←E_fl P,←E_fl Q] at b2⊢;push_cast;lin [mp.ms]
      --> b2 : B < 20 * ↑R * (E (fl P) g + 3 * τ - θ ^ 2) + 3 * (↑R + ↑o + 2) * (E (fl Q) k - ∑ x_1, ((τ * E (fl Q) fun x => ↑(sl (st x) x_1)) + x x_1 + ε)) - 1 - 2 * θ
      --> ⊢ … < 20 * ↑R * ((↑R + 2)⁻¹ * ∑ x, (E (fl P) g + 3 * τ)) + ∑ x, (E (fl Q) k - τ * ∑ i, E (fl Q) fun x => ↑(sl (st x) i)) - ∑ h, x h.2
      simp [sum_add_distrib,←mul_sum,Fintype.sum_prod_type,mul_left_comm _ (R+2:ℝ),show (R+2:ℝ)≠0 by pos] at b2⊢;field_simp;/-> b2 : B < … + 3 * (↑R + ↑o + 2) * (E (fl Q) k - ((τ * ∑ i, E (fl Q) fun x => ↑(sl (st x) i)) + ∑ x_1, x x_1 + ↑(Fintype.card H) * ε)) - 1 - 2 * θ  ⊢ B + 20 * ↑R * θ ^ 2 + 3 * (↑R + ↑o + 2) * ↑(Fintype.card H) * ε + θ * 2 < 20 * ↑R * (E (fl P) g + 3 * τ) + 3 * (↑R + ↑o + 2) * … - 3 * (↑R + ↑o + 2) * ∑ x_1, x x_1 -/ linear_combination b2)
  refine .map mc.p0 u w1 ?_
  --> ⊢ Ach (fun c => pc c.1 * (↑(R + 2))⁻¹) (fun x => w x.1) b
  refine (couple (d:=20*R) (b':=B/θ) (mc.prod u).p0 (fun _=>w1 _) (cl ·.swap) (by norm_cast;ring_nf;omega) (by push_cast;field_simp;linarith) ?_)
  --> ⊢ ∀ᶠ (n : ℕ) in atTop, B / θ ≤ E (Po fun a => ↑(20 * R) / ↑n ^ 2 * (pc a.2.1 * (↑(R + 2))⁻¹)) (W (fun v a => (cl a.2.swap v.1, a.1 v.1) = v.2) fun x => w x.2.1) / ↑n
  filter_upwards [h,eventually_gt_atTop (20*R)] with n h l
  --> n : ℕ;  l : 20 * R < n
  have n0:=l.pos;have:=NeZero.of_pos n0
  --> n0 : 0 < n;  this : NeZero n
  set F:=W _ _;have lp:Lip F 1:=W_lip fun _=>w1 _;have pm:=((Pm.unif n).pi (Fin 3)).prod (mc.prod u)
  --> pm : Pm fun x => (∏ i, (↑n)⁻¹) * (pc x.2.1 * (↑(R + 2))⁻¹)
  --> ⊢ B / θ ≤ E (Po fun a => ↑(20 * R) / ↑n ^ 2 * (pc a.2.1 * (↑(R + 2))⁻¹)) F / ↑n
  have a:=lp.pois pm (20*R*n) (s:=n) (by pos)
  --> a : E (pw (atm (fun x => (∏ i, (↑n)⁻¹) * (pc x.2.1 * (↑(R + 2))⁻¹)) fun x => {x}) (20 * R * n)) F ≤ E (Po fun x => ↑(20 * R * n) * ((∏ i, (↑n)⁻¹) * (pc x.2.1 * (↑(R + 2))⁻¹))) F + ↑n + ↑(20 * R * n) / ↑n
  beta_reduce at h a
  have mg:=mul_le_mul_of_nonneg_right (lp.mgf pm t0.le t1 (20*R*n)) (Real.exp_nonneg (∑_:(Fin n×Fin 3×Fin (R+o+2))×H,ε))
  --> mg : (E (pw (atm (fun x => (∏ i, (↑n)⁻¹) * (pc x.2.1 * (↑(R + 2))⁻¹)) fun x => {x}) (20 * R * n)) fun x => exp (θ * F x)) * exp (∑ x, ε) ≤ exp (θ * E (pw (atm (fun x => (∏ i, (↑n)⁻¹) * (pc x.2.1 * (↑(R + 2))⁻¹)) fun x => {x}) (20 * R * n)) F + ↑(20 * R * n) * θ ^ 2) * exp (∑ x, ε)
  have c:=le_trans (le_trans h ?_) mg
  --> c : exp (↑n * (B + 20 * ↑R * θ ^ 2 + 3 * (↑R + ↑o + 2) * ∑ x, ε + 2 * θ)) ≤ exp (θ * E (pw (atm (fun x => (∏ i, (↑n)⁻¹) * (pc x.2.1 * (↑(R + 2))⁻¹)) fun x => {x}) (20 * R * n)) F + ↑(20 * R * n) * θ ^ 2) * exp (∑ x, ε)
  · rw [←Real.exp_add,Real.exp_le_exp] at c;grw [a] at c
    --> c : ↑n * … ≤ θ * (E (Po fun x => ↑(20 * R * n) * ((∏ i, (↑n)⁻¹) * (pc x.2.1 * (↑(R + 2))⁻¹))) F + ↑n + ↑(20 * R * n) / ↑n) + ↑(20 * R * n) * θ ^ 2 + ∑ x, ε
    rw [show Po _=Po fun a:_×C×_=>(20*R:ℕ)/n^2*(pc a.2.1*((R+2:ℕ):ℝ)⁻¹) by congr;ext;simp;field_simp] at c
    --> c : … ≤ θ * (E (Po fun a => ↑(20 * R) / ↑n ^ 2 * (pc a.2.1 * (↑(R + 2))⁻¹)) F + ↑n + ↑(20 * R * n) / ↑n) + ↑(20 * R * n) * θ ^ 2 + ∑ x, ε
    rw [div_le_div_iff₀ t0 (by pos)];simp [n0.ne'] at c⊢;rify at l;/-> c : ↑n * (B + 20 * ↑R * θ ^ 2 + 3 * (↑R + ↑o + 2) * (↑(Fintype.card H) * ε) + 2 * θ) ≤ θ * (E (Po fun a => 20 * ↑R / ↑n ^ 2 * (pc a.2.1 * (↑R + 2)⁻¹)) F + ↑n + 20 * ↑R) + 20 * ↑R * ↑n * θ ^ 2 + ↑n * (3 * (↑R + ↑o + 2)) * ↑(Fintype.card H) * ε;  l : 20 * ↑R < ↑n  ⊢ B * ↑n ≤ E (Po fun a => 20 * ↑R / ↑n ^ 2 * (pc a.2.1 * (↑R + 2)⁻¹)) F * θ -/ linear_combination c+θ*l.le
  clear h a mg;rw [Real.exp_sum,pw_Ex pm.p0,←E_mulr,E_fl,E_fl,←(((Equiv.curry ..).prodCongr (.refl _)).trans (Equiv.arrowProdEquivProdArrow ..).symm).sum_comp,Fintype.sum_prod_type];sm φ
  --> φ : Fin (20 * R * n) × Fin 3 → Fin n;  x✝ : φ ∈ univ  ⊢ (long)
  rw [←sum_fiberwise _ fun (e:_→_×Θ) j=>(co (e j).2,(e j).1),mul_sum];sm c
  --> c : Fin (20 * R * n) → C × Fin (R + 2);  x✝ : c ∈ univ  ⊢ (long)
  let z j:=((φ ⟨j,·⟩),c j)
  refine le_trans ?_ (mul_le_mul_of_nonneg_left (fibre kr so q0 t0 st t (fun p=>(φ p,p.2,cl (c p.1).swap p.2)) (c · |>.2) (·.2.2) (c · |>.1) (fun _ _=>rfl)
    (fun _ _ _=>by simp +contextual) fun M h=>?_) ((pm.pi _).p0 _))
  swap
  --> M : Finset (Fin (20 * R * n));  h : Mat (fun p => (φ p, p.2, cl (c p.1).swap p.2)) M
  --> ⊢ ∑ j ∈ M, w (c j).1 ≤ F (∑ i, {(((Equiv.curry (Fin (20 * R * n)) (Fin 3) (Fin n)).prodCongr (Equiv.refl (Fin (20 * R * n) → C × Fin (R + 2)))).trans (Equiv.arrowProdEquivProdArrow (Fin (20 * R * n)) (fun a => Fin 3 → Fin n) fun i => C × Fin (R + 2)).symm) (φ, c) i})
  · refine le_trans ?_ (Ok.le (g:=∑j,{z j}) (M:=M.image z) ⟨by simp [Multiset.mem_sum,-Prod.forall],?_⟩)
    --> ⊢ ∑ j ∈ M, w (c j).1 ≤ ∑ a ∈ image z M, w a.2.1
    · rw [sum_image fun a i b j e=>h a i b j 0 0 (congrArg (fun z:_×C×_=>((z.1:_→ Fin n) 0,(0:Fin 3),cl z.2.swap 0)) (show z a=z b from e))]
    --> ⊢ ∀ a ∈ image z M, ∀ b ∈ image z M, ∀ (v : Fin 3 × Fin (R + o + 2) × Fin n), (fun v a => (cl a.2.swap v.1, a.1 v.1) = v.2) v a → (fun v a => (cl a.2.swap v.1, a.1 v.1) = v.2) v b → a = b
    simp only [forall_mem_image];intro a i b j v e f;/-> hb : (↑R + ↑o + 3) * θ * b✝ < …;  b1 : (↑R + ↑o + 3) * θ * b✝ < B;  a : Fin (20 * R * n);  i : a ∈ M;  b : Fin (20 * R * n);  j : b ∈ M;  v : Fin 3 × Fin (R + o + 2) × Fin n;  e : (cl (z a).2.swap v.1, (z a).1 v.1) = v.2;  f : (cl (z b).2.swap v.1, (z b).1 v.1) = v.2  ⊢ z a = z b -/ rw [h a i b j v.1 v.1 (by simpa [and_comm] using e.trans f.symm)]
  simp only [←sum_filter,←sum_product',mul_sum];rw [sum_sigma'];apply le_of_eq
  refine sum_nbij' (fun a=>((a.1 · |>.2),a.2.uncurry)) (fun a=>⟨fun j=>((c j).2,a.1 j),a.2.curry⟩) ?_ ?_ ?_ (fun _ _=>rfl) ?_<;>
    simp only [mem_sigma,mem_filter_univ]<;>rintro a ⟨e,h⟩
  --> a : (_ : Fin (20 * R * n) → Fin (R + 2) × Θ) × (Fin n → Fin 3 × Fin (R + o + 2) → Ω)
  --> e : (fun j => (co (a.fst j).2, (a.fst j).1)) = c
  --> h : ∀ (y : Fin n × (Fin 3 × Fin (R + o + 2)) × H), use φ (fun x i => ((i, cl ((a.fst x).1, co (a.fst x).2) i), he (a.fst x).2 i)) y ≤ sl (st (a.snd y.1 y.2.1)) y.2.2
  --> ⊢ ((co ∘ fun x => (a.fst x).2) = fun x => (c x).1) ∧ ∀ (y : (Fin n × Fin 3 × Fin (R + o + 2)) × H), use (fun p => (φ p, p.2, cl (c p.1).swap p.2)) (fun x => he (a.fst x).2) y ≤ sl (st (Function.uncurry a.snd y.1)) y.2
  · subst e;/-> x✝ : (fun j => (co (a.fst j).2, (a.fst j).1)) ∈ univ  ⊢ ((co ∘ fun x => (a.fst x).2) = fun x => ((fun j => (co (a.fst j).2, (a.fst j).1)) x).1) ∧ ∀ (y : …), use (fun p => (φ p, p.2, cl ((fun j => (co (a.fst j).2, (a.fst j).1)) p.1).swap p.2)) (fun x => he (a.fst x).2) y ≤ … -/ exact ⟨rfl,fun ((a,b),c)=>by simpa [use,cnt,and_assoc] using h (a,b,c)⟩
  --> a : (Fin (20 * R * n) → Θ) × (Fin n × Fin 3 × Fin (R + o + 2) → Ω);  e : co ∘ a.1 = fun x => (c x).1
  --> h : ∀ (y : (Fin n × Fin 3 × Fin (R + o + 2)) × H), use (fun p => (φ p, p.2, cl (c p.1).swap p.2)) (fun x => he (a.1 x)) y ≤ sl (st (a.2 y.1)) y.2
  --> ⊢ (fun j => (co (a.1 j), (c j).2)) = c ∧ ∀ (y : Fin n × (Fin 3 × Fin (R + o + 2)) × H), use φ (fun x i => ((i, cl ((c x).2, co (a.1 x)) i), he (a.1 x) i)) y ≤ sl (st (Function.curry a.2 y.1 y.2.1)) y.2.2
  · have this j:co (a.1 j)=_:=congrFun e j
    --> this : ∀ (j : Fin (20 * R * n)), co (a.1 j) = (c j).1
    exact ⟨by simp [this],fun (a,b,c)=>by simpa [use,cnt,and_assoc,this,Prod.swap] using h ((a,b),c)⟩
  --> a : (_ : Fin (20 * R * n) → Fin (R + 2) × Θ) × (Fin n → Fin 3 × Fin (R + o + 2) → Ω)
  --> e : (fun j => (co (a.fst j).2, (a.fst j).1)) = c
  --> h : ∀ (y : Fin n × (Fin 3 × Fin (R + o + 2)) × H), use φ (fun x i => ((i, cl ((a.fst x).1, co (a.fst x).2) i), he (a.fst x).2 i)) y ≤ sl (st (a.snd y.1 y.2.1)) y.2.2
  --> ⊢ ⟨fun j => ((c j).2, (a.fst j).2), Function.curry (Function.uncurry a.snd)⟩ = a
  · subst e;/-> x✝ : (fun j => (co (a.fst j).2, (a.fst j).1)) ∈ univ  ⊢ ⟨fun j => (((fun j => (co (a.fst j).2, (a.fst j).1)) j).2, (a.fst j).2), …⟩ = a -/ rfl
  --> a : (_ : Fin (20 * R * n) → Fin (R + 2) × Θ) × (Fin n → Fin 3 × Fin (R + o + 2) → Ω)
  --> e : (fun j => (co (a.fst j).2, (a.fst j).1)) = c
  --> h : ∀ (y : Fin n × (Fin 3 × Fin (R + o + 2)) × H), use φ (fun x i => ((i, cl ((a.fst x).1, co (a.fst x).2) i), he (a.fst x).2 i)) y ≤ sl (st (a.snd y.1 y.2.1)) y.2.2
  --> ⊢ (long)
  · subst e;simp [prod_mul_distrib,Fintype.prod_prod_type];/-> x✝ : (fun j => (co (a.fst j).2, (a.fst j).1)) ∈ univ  ⊢ (long) -/ ring
theorem mid {Ω:ℕ→ Type} [∀N,Fintype (Ω N)] (st:∀N,Ω N↪S) {Q k:∀N,Ω N→ℝ} (mq:∀N,Pm (Q N)) {B b}
    (hk:∀ᶠN in atTop,(∀σ,Q N σ*exp (k N σ)*mf (sl (st N σ))≤ exp (θ*sV (st N σ)))∧B≤∑σ,Q N σ*k N σ)
    (hq:∀h,Tendsto (fun N=>∑σ,Q N σ*sl (st N σ) h) atTop (𝓝 (x h))) (hb:θ*b<20*(∑e,P e*g e-θ^2)+3*(B-20)) : Ach pc w b := by
  obtain ⟨ε,e,hb⟩:=small (3*Fintype.card H) (sub_pos.2 hb)
  --> ε : ℝ;  e : ε > 0
  --> hb : ε * (3 * ↑(Fintype.card H)) < 20 * (∑ e, P e * g e - θ ^ 2) + 3 * (B - 20) - θ * b
  obtain ⟨τ,t⟩:∃τ,exp (θ*K-τ)=1-exp (-ε):=⟨θ*K-log (1-exp (-ε)),by simp [Real.exp_log,e]⟩
  have s:∑h,x h=20:=by simp only [hx 0,←mul_sum];rw [sum_comm];/-> ⊢ (20 * ∑ y, ∑ x, P y * if he y 0 = x then 1 else 0) = 20 -/ simp [mp.s]
  have l {a:ℝ} (p:0<a) c:∃R:ℕ,0<R∧c<R*a:=((eventually_gt_atTop 0).and ((tendsto_natCast_atTop_atTop.atTop_mul_const p).eventually_gt_atTop c)).exists
  obtain ⟨R,r,l⟩:=l (sub_pos.2 hb) ((o+3)*θ*b-3*(o+2)*(B-∑h,(τ*x h+x h+ε))+2+2*θ)
  --> R : ℕ;  r : 0 < R
  --> l : (↑o + 3) * θ * b - 3 * (↑o + 2) * (B - ∑ h, (τ * x h + x h + ε)) + 2 + 2 * θ < ↑R * (20 * (∑ e, P e * g e - θ ^ 2) + 3 * (B - 20) - θ * b - ε * (3 * ↑(Fintype.card H)))
  obtain ⟨N,⟨a,c⟩,d,f⟩:=(hk.and ((eventually_all.2 fun h=>eventually_all.2 fun n:x h≠0=>(hq h).eventually_const_lt (u:=R/(R+2)*x h)
    (mul_lt_of_lt_one_left (n.lt_of_le' (by have:=mp.p0;rw [hx 0];pos)) (by field_simp;simp))).and
    (((tendsto_finsetSum univ fun h _=>(((hq h).const_mul τ).add_const (x h)).add_const ε).const_mul (3*(R+o+2):ℝ)).eventually_le_const (lt_add_one _)))).exists
  --> N : ℕ;  a : ∀ (σ : Ω N), Q N σ * exp (k N σ) * mf (sl ((st N) σ)) ≤ exp (θ * sV ((st N) σ))
  --> c : B ≤ ∑ σ, Q N σ * k N σ
  --> d : ∀ (i : H), x i ≠ 0 → ↑R / (↑R + 2) * x i < ∑ σ, Q N σ * ↑(sl ((st N) σ) i)
  --> f : 3 * (↑R + ↑o + 2) * ∑ c, (τ * ∑ σ, Q N σ * ↑(sl ((st N) σ) c) + x c + ε) ≤ 3 * (↑R + ↑o + 2) * ∑ c, (τ * x c + x c + ε) + 1
  refine line kr so q0 t0 t1 w1 mc mp hx hg ho (st N) t e r (mq N) a d ?_
  --> ⊢ (↑R + ↑o + 3) * θ * b < 20 * ↑R * (∑ e, P e * g e + 3 * τ - θ ^ 2) + 3 * (↑R + ↑o + 2) * (∑ σ, Q N σ * k N σ - ∑ h, (τ * ∑ σ, Q N σ * ↑(sl ((st N) σ) h) + x h + ε)) - 1 - 2 * θ
  grw [←c];simp [sum_add_distrib,←mul_sum,s] at l f⊢;/-> l : (↑o + 3) * θ * b - 3 * (↑o + 2) * (B - (τ * 20 + 20 + ↑(Fintype.card H) * ε)) + 2 + 2 * θ < …;  f : 3 * (↑R + ↑o + 2) * (τ * ∑ i, ∑ σ, Q N σ * ↑(sl ((st N) σ) i) + 20 + ↑(Fintype.card H) * ε) ≤ 3 * (↑R + ↑o + 2) * (τ * 20 + 20 + ↑(Fintype.card H) * ε) + 1  ⊢ (↑R + ↑o + 3) * θ * b < … + 3 * (↑R + ↑o + 2) * (B - (τ * ∑ i, ∑ σ, Q N σ * ↑(sl ((st N) σ) i) + 20 + ↑(Fintype.card H) * ε)) - 1 - 2 * θ -/ linarith
end A
end

end

section -- A.Ent


set_option autoImplicit false
noncomputable section
namespace A
open Finset Filter Topology
open scoped NNReal
open Real (exp log)
/-! The entropy of finitely many labels is bounded by that of the exact ones. -/
open Classical

variable {X Ω 𝔸 Θ C:Type} [TopologicalSpace X] [Sp X] [Fintype Ω] [Fintype 𝔸] [AddCommMonoid 𝔸] [Fintype Θ] [Fintype C]
def ind {X:Type} (a b:X) : ℝ := if a=b then 1 else 0
lemma ind_eq {X} [DecidableEq X] (a b:X) : ind a b=if a=b then 1 else 0 := by unfold ind;/-> ⊢ (if a = b then 1 else 0) = if a = b then 1 else 0 -/ congr
lemma ind0 {X} (a b:X) : 0≤ ind a b := by unfold ind;/-> ⊢ 0 ≤ if a = b then 1 else 0 -/ pos
lemma ind2 {X Y} (a b:X×Y) : ind a b=ind a.1 b.1*ind a.2 b.2 := by unfold ind;/-> ⊢ (if a = b then 1 else 0) = (if a.1 = b.1 then 1 else 0) * if a.2 = b.2 then 1 else 0 -/ grind
/-- A locally constant map to a finite set. -/
def Lc (σ:X→Ω) := ∀f:Ω→ℝ,Tame fun x=>f (σ x)
def pmf (m:Law X) (σ:X→Ω) (a:Ω) := E m fun x=>ind (σ x) a
section
variable {σ:X→Ω} (h:Lc σ) (m:Law X) {ρ:X→ℝ}
omit [TopologicalSpace X] [Sp X] in
lemma sum_pmf (f:Ω→ℝ) : ∑a,pmf m σ a*f a=E m (f <|σ ·) := by unfold pmf;ec x;/-> x : X  ⊢ ∑ i, ind (σ x) i * f i = f (σ x) -/ simp [ind]
lemma Pos.good (p:Pos ρ) [Good m] : Good (wt m ρ) := ⟨fun f t k=>Good.p (m:=m) _ (p.t.mul t) fun x=>mul_nonneg (p.p x).le (k x)⟩
include h
variable [Good m]
lemma Lc.p0 (a) : 0≤ pmf m σ a := E_pos m (fun _=>ind0 ..) (h (ind · a))
lemma Lc.ent (p:Pos ρ) : ∃g:Ω→ℝ,(∀a,pmf (wt m ρ) σ a*exp (g a)=pmf m σ a)∧-E m (xl <|ρ ·)≤ E (wt m ρ) (g <|σ ·) := by
  have:=p.good m;have:=p.t;have q:=p.p
  --> this✝ : Good (wt m ρ);  this : Tame ρ;  q : ∀ (x : X), 0 < ρ x
  have k a:∃g,pmf (wt m ρ) σ a*exp g=pmf m σ a:=by
    have t:=h (ind · a)
    --> t : Tame fun x => ind (σ x) a
    obtain i|i:=(h.p0 m a).eq_or_lt
    --> i : 0 = pmf m σ a
    · exact ⟨0,by simpa [←i] using! vanish (m:=m) (g:=fun x=>ind (σ x) a) (f:=fun x=>ρ x*ind (σ x) a) i.ge (fun _=>ind0 ..) (fun _ h=>mul_eq_zero_of_right _ h) (p.t.mul t) t⟩
    --> i : 0 < pmf m σ a
    obtain j|j:=(h.p0 (wt m ρ) a).eq_or_lt
    --> j : 0 = pmf (wt m ρ) σ a
    · cases i.ne' (vanish (m:=m) j.ge (fun x=>mul_nonneg (q x).le (ind0 ..)) (fun x h=>eq_zero_of_ne_zero_of_mul_left_eq_zero (q x).ne' h) t (p.t.mul t))
    --> j : 0 < pmf (wt m ρ) σ a
    exact ⟨_,by rw [Real.exp_log (div_pos i j)];/-> ⊢ pmf (wt m ρ) σ a * (pmf m σ a / pmf (wt m ρ) σ a) = pmf m σ a -/ fr⟩
  choose g e using k;refine ⟨g,e,?_⟩
  --> g : Ω → ℝ;  e : ∀ (a : Ω), pmf (wt m ρ) σ a * exp (g a) = pmf m σ a
  --> ⊢ (-E m fun x => xl (ρ x)) ≤ E (wt m ρ) fun x => g (σ x)
  have:=E_mono m (f:=fun x=>ρ x-(exp (g (σ x)))⁻¹) (g:=fun x=>xl (ρ x)+ρ x*g (σ x)) (fun x=>by
    --> x : X  ⊢ ρ x - (exp (g (σ x)))⁻¹ ≤ xl (ρ x) + ρ x * g (σ x)
    have:=q x;nth_rw 2 [←Real.log_exp (g _)];grw [xl,←mul_add,←Real.log_mul,←Real.one_sub_inv_le_log_of_pos]<;>first|positivity|eqr) (p.t.sub (h (exp <|g ·)⁻¹)) (.add (.xl p) (p.t.mul (h g)))
  --> this : (E m fun x => ρ x - (exp (g (σ x)))⁻¹) ≤ E m fun x => xl (ρ x) + ρ x * g (σ x)
  rw [E_sub,E_add,←sum_pmf m fun a=>(exp (g a))⁻¹] at this;have s:=sum_pmf (σ:=σ) (wt m ρ) 1
  --> this : E m ρ - ∑ a, pmf m σ a * (exp (g a))⁻¹ ≤ (E m fun x => xl (ρ x)) + E m fun x => ρ x * g (σ x)
  --> s : ∑ a, pmf (wt m ρ) σ a * 1 a = E (wt m ρ) fun x => 1 (σ x)
  simp only [←e,mul_inv_cancel_right₀ (Real.exp_ne_zero _),Pi.one_apply,E_wt,mul_one] at this s⊢;/-> this : E m ρ - ∑ x, pmf (wt m ρ) σ x ≤ (E m fun x => xl (ρ x)) + E m fun x => ρ x * g (σ x);  s : ∑ x, pmf (wt m ρ) σ x = E m fun x => ρ x  ⊢ (-E m fun x => xl (ρ x)) ≤ E m fun x => ρ x * g (σ x) -/ linarith
end
def slot (S:Multiset 𝔸) (h:𝔸×𝔸) := if (S.erase h.1).sum=h.2 then S.count h.1 else 0
def trunc (N) (S:Multiset 𝔸) : {S:Multiset 𝔸//S.card≤ N} := if h:_ then ⟨S,h⟩ else ⟨0,by simp⟩
instance (N) : Fintype {S:Multiset 𝔸//S.card≤ N} := (((List.finite_length_le 𝔸 N).image Multiset.ofList).subset (t:={S|S.card≤ N}) fun x h=>⟨x.toList,by simpa⟩).fintype
lemma t_trunc (N) : Tame fun S:Multiset 𝔸=>(trunc N S).1 := .of1 (by fun_prop) fun S=>by unfold trunc;/-> ⊢ sz ↑(if h : S.card ≤ N then ⟨S, h⟩ else ⟨0, ⋯⟩) ≤ sz S -/ split_ifs<;>simp [sz]
lemma trunc_lim (m:Law (X×Multiset 𝔸)) [Good m] (f) (t:Tame f:=by tame) : Tendsto (fun N=>E m fun x=>f (x.1,trunc N x.2)) atTop (𝓝 (E m f)) := by
  refine tendsto_sub_nhds_zero_iff.1 (squeeze_zero_norm' ((eventually_gt_atTop 0).mono fun N n=>?_) (t_inv (E m fun x=>|f (x.1,0)-f x| *x.2.card)))
  --> N : ℕ;  n : 0 < N
  --> ⊢ ‖(E m fun x => f (x.1, ↑(trunc N x.2))) - E m f‖ ≤ (E m fun x => |f (x.1, 0) - f x| * ↑x.2.card) / ↑N
  merge;refine E_abs m (fun x=>?_) ((t.comp (.pair (.fst .id) ((t_trunc N).comp (.snd .id)))).sub t)
  --> x : X × Multiset 𝔸  ⊢ |f (x.1, ↑(trunc N x.2)) - f x| ≤ |f (x.1, 0) - f x| * ↑x.2.card / ↑N
  unfold trunc;split_ifs with h;simp;/-> h : x.2.card ≤ N  ⊢ 0 ≤ |f (x.1, 0) - f x| * ↑x.2.card / ↑N -/ pos
  --> h : ¬x.2.card ≤ N  ⊢ |f (x.1, ↑⟨0, ⋯⟩) - f x| ≤ |f (x.1, 0) - f x| * ↑x.2.card / ↑N
  grw [←not_le.1 h];/-> ⊢ |f (x.1, ↑⟨0, ⋯⟩) - f x| ≤ |f (x.1, 0) - f x| * ↑N / ↑N -/ eqr
variable [AddCommMonoid X] [Mn X] (ν:Law X) [Good ν] (d:X→+𝔸) [TopologicalSpace 𝔸] [Sp 𝔸] [Mn 𝔸] (td:Tame d) (n:ms ν=20)
@[fun_prop] protected lemma Tame.ind {Y} [TopologicalSpace Y] [Sp Y] [DiscreteTopology Y] (a:Y) : Tame fun x=>ind x a := .disc 1 fun _=>by unfold A.ind;/-> ⊢ |if x✝ = a then 1 else 0| ≤ 1 -/ grind
include td n in
theorem bridge {he:Θ→_} {co:Θ→ C} {of w q sE K} {sV:𝔸→ℝ} (kr:Kr he slot co of q) (so:Sc he slot co w sE (sV ·.sum:Multiset 𝔸→ℝ) K) (q0:∀e,0≤ q e) {θ b:ℝ} (t0:0<θ) (t1:θ≤1)
    (w1:∀c,w c≤1) {pc} (mc:Pm pc) {o} (ho:∀c i,of c i≤ o) {P g:Θ→ℝ} (mp:Pm P) {ρ:X→ℝ} (p:Pos ρ) (r:E (T ν) ρ=1)
    (hx:∀i (G:_→ℝ),20*∑e,P e*G (he e i)=E ν fun x=>E (T ν) fun y=>ρ (y+x)*G (d x,d y))
    (hg:∀e,P e*exp (g e)≤ pc (co e)*q e*exp (θ*sE e)*∏i,pmf (T ν) d (he e i).2) (τ:𝔸→ℝ) (t:∀a,0<τ a)
    (hb:θ*b<20*(∑e,P e*g e-θ^2)+3*(E (conv (T ν) ν) (fun y=>ρ y*log (τ (d y))+ρ y-τ (d y))-E (T ν) (xl <|ρ ·)+θ*E (T ν) fun y=>ρ y*sV (d y))) : Ach pc w b := by
  have:=p.t;have:=Tame.finite sV;have:Tame fun x=>({d x}:Multiset 𝔸):=(Tame.fin (·) _).comp td
  let ν':=push ν fun x=>(x,({d x}:Multiset 𝔸));have:Good ν':=.push _ _ (.pair .id this)
  have f1 (f:X→ℝ):E (T ν') (f ·.1)=E (T ν) f:=congr(E $(T_push ν' Prod.fst rfl (by simp)) f).symm
  have ts:Tame (Multiset.sum:_→𝔸):=.fin _ (·)
  --> ts : Tame Multiset.sum
  have f2 (f:X×𝔸→ℝ):=T_hom (m:=ν') (n:=ν) (fun x=>(x.1,x.2.sum)) (fun x=>(x,d x)) (by simp [ν']) (by simp) (by tame) f
  --> f2 : ∀ (f : X × 𝔸 → ℝ), Tame f → (E (T ν') fun x => f (x.1, x.2.sum)) = E (T ν) fun x => f (x, d x)
  have tc a:Tame fun S:Multiset 𝔸=>S.count a:=.of1 (by fun_prop) (by simp [sz,Multiset.count_le_card])
  have tl h:Tame fun S:Multiset 𝔸=>slot S h:=.of1 (by fun_prop) fun _=>by unfold slot;/-> h : 𝔸 × 𝔸;  x✝ : Multiset 𝔸  ⊢ sz (if (x✝.erase h.1).sum = h.2 then Multiset.count h.1 x✝ else 0) ≤ sz x✝ -/ split_ifs<;>simp [sz,Multiset.count_le_card]
  have me a f t:=mecke ν' (·.2.count a) f (by simp) t (.cast ((tc a).comp (.snd .id)))
  --> me : ∀ (a : 𝔸) (f : X × Multiset 𝔸 → ℝ), Tame f → (E (T ν') fun x => ↑(Multiset.count a x.2) * f x) = E ν' fun a_1 => ↑(Multiset.count a a_1.2) * E (T ν') fun x => f (x + a_1)
  have pp S:E (T ν') (ind ·.2 S)*mf S.count≤ exp (∑a,S.count a*log (pmf ν d a)-20):=by
    induction S using Multiset.induction with
    --> ⊢ ((E (T ν') fun x => ind x.2 0) * mf fun a => Multiset.count a 0) ≤ exp (∑ a, ↑(Multiset.count a 0) * log (pmf ν (⇑d) a) - 20)
    | empty=>rw [T_char]<;>simp [ind,mf,ν',n];/-> ⊢ ∀ (a : X) (b : Multiset 𝔸) (a_1 : X) (b_1 : Multiset 𝔸), (if b = 0 ∧ b_1 = 0 then 1 else 0) = if b_1 = 0 then if b = 0 then 1 else 0 else 0 -/ grind only
    | cons a S i=>
      --> a : 𝔸
      --> i : ((E (T ν') fun x => ind x.2 S) * mf fun a => Multiset.count a S) ≤ exp (∑ a, ↑(Multiset.count a S) * log (pmf ν (⇑d) a) - 20)
      --> ⊢ ((E (T ν') fun x => ind x.2 (a ::ₘ S)) * mf fun a_1 => Multiset.count a_1 (a ::ₘ S)) ≤ exp (∑ a_1, ↑(Multiset.count a_1 (a ::ₘ S)) * log (pmf ν (⇑d) a_1) - 20)
      have e:=me a (ind ·.2 (a::ₘS)) (by tame)
      --> e : (E (T ν') fun x => ↑(Multiset.count a x.2) * ind x.2 (a ::ₘ S)) = E ν' fun a_1 => ↑(Multiset.count a a_1.2) * E (T ν') fun x => ind (x + a_1).2 (a ::ₘ S)
      rw [E_congr (g:=fun x=>(S.count a+1)*ind x.2 (a::ₘS)) (by simp +contextual [ind]),E_push,E_congr (m:=ν) (g:=fun x=>ind (d x) a*E (T ν') (ind ·.2 S))
        fun x=>by by_cases h:a=d x<;>simp [ind_eq,h,Ne.symm,add_comm _ {d x}],E_mul,E_mulr] at e
      --> e : ((↑(Multiset.count a S) + 1) * E (T ν') fun x => ind x.2 (a ::ₘ S)) = (E ν fun x => ind (d x) a) * E (T ν') fun x => ind x.2 S
      simp only [Multiset.count_cons,add_comm (S.count _),eq_comm (b:=a),mf_add]
      --> ⊢ … * ((↑(Multiset.count a S) + 1) * mf fun i => Multiset.count i S) ≤ exp (∑ x, ↑((if a = x then 1 else 0) + Multiset.count x S) * log (pmf ν (⇑d) x) - 20)
      grw [←mul_assoc,mul_comm (E _ _),e,mul_assoc,i];swap;/-> ⊢ 0 ≤ E ν fun x => ind (d x) a -/ exact Lc.p0 (fun f=>(Tame.finite f).comp td) ν a
      --> ⊢ (E ν fun x => ind (d x) a) * exp (∑ a, ↑(Multiset.count a S) * log (pmf ν (⇑d) a) - 20) ≤ …
      grw [Real.le_exp_log (E ν _),←Real.exp_add];/-> ⊢ exp (log (E ν fun x => ind (d x) a) + …) ≤ … -/ simp [add_mul,sum_add_distrib,pmf,add_sub]
  let m:=wt (T ν') (ρ ·.1);have p1:Pos fun x:X×Multiset 𝔸=>ρ x.1:=⟨by tame,p.i.comp (.fst .id),(p.p ·.1)⟩
  have:Good m:=p1.good _
  let x:=pmf (wt (prd ν (T ν)) fun x=>ρ (x.2+x.1)) fun x=>(d x.1,d x.2)
  have xe i h:x h=20*∑e,P e*ind (he e i) h:=(hx i (ind · h)).symm
  have xv h:E m (slot ·.2 h)=x h:=by
    have:Tame fun S:Multiset 𝔸=>(S.erase h.1).sum:=.fin _ (·)
    convert! me h.1 (fun x=>ρ x.1*ind (x.2.erase h.1).sum h.2) (p1.t.mul ((Tame.ind _).comp (this.comp (.snd .id)))) using 1
    --> ⊢ (E m fun x => ↑(slot x.2 h)) = E (T ν') fun x => ↑(Multiset.count h.1 x.2) * (ρ x.1 * ind (x.2.erase h.1).sum h.2)
    · ev [m];ec y;/-> y : X × Multiset 𝔸  ⊢ ρ y.1 * ↑(slot y.2 h) = ↑(Multiset.count h.1 y.2) * (ρ y.1 * ind (y.2.erase h.1).sum h.2) -/ simp [slot,ind,mul_comm]
    --> ⊢ x h = E ν' fun a => ↑(Multiset.count h.1 a.2) * E (T ν') fun x => ρ (x + a).1 * ind ((x + a).2.erase h.1).sum h.2
    ev [x,pmf,ν',ind2];ec y;by_cases e:h.1=d y
    --> y : X;  e : h.1 = d y
    --> ⊢ (E (T ν) fun y_1 => ρ (y_1 + y) * (ind (d y) h.1 * ind (d y_1) h.2)) = E (T (push ν fun x => (x, {d x}))) fun x => ↑(Multiset.count h.1 {d y}) * (ρ (x + (y, {d y})).1 * ind ((x + (y, {d y})).2.erase h.1).sum h.2)
    · simpa [e,add_comm _ {d y},show ind (d y) (d y)=1 from if_pos rfl] using (f2 (fun z=>ρ (z.1+y)*ind z.2 h.2) (by tame)).symm
    --> y : X;  e : ¬h.1 = d y
    --> ⊢ (E (T ν) fun y_1 => ρ (y_1 + y) * (ind (d y) h.1 * ind (d y_1) h.2)) = E (T (push ν fun x => (x, {d x}))) fun x => ↑(Multiset.count h.1 {d y}) * (ρ (x + (y, {d y})).1 * ind ((x + (y, {d y})).2.erase h.1).sum h.2)
    · simp [ind,e,Ne.symm e]
  have lc N:Lc fun x:X×Multiset 𝔸=>trunc N x.2:=fun f=>(Tame.fin (trunc N) f).comp (.snd .id)
  choose k k1 k2 using fun N=>(lc N).ent (T ν') p1
  --> k : (N : ℕ) → { S // S.card ≤ N } → ℝ
  --> k1 : ∀ (N : ℕ) (a : { S // S.card ≤ N }), pmf (wt (T ν') fun x => ρ x.1) (fun x => trunc N x.2) a * exp (k N a) = pmf (T ν') (fun x => trunc N x.2) a
  --> k2 : ∀ (N : ℕ), (-E (T ν') fun x => xl (ρ x.1)) ≤ E (wt (T ν') fun x => ρ x.1) fun x => k N (trunc N x.2)
  obtain ⟨ε,e0,hb⟩:=small 6 (sub_pos.2 hb)
  --> ε : ℝ;  e0 : ε > 0;  hb : ε * 6 < … - θ * b
  let u (S:Multiset 𝔸):=θ*sV S.sum+20-ε-∑h,slot S h*log (pmf ν d h.1)
  have m1:ms m=1:=by simpa only [ms,m,E_wt,mul_one,f1]
  have P0:=mp.p0;have i0:=@ind0;have x0 h:0≤ x h:=by rw [xe 0];/-> P0 : ∀ (x : Θ), 0 ≤ P x;  i0 : ∀ {X : Type} (a b : X), 0 ≤ ind a b  ⊢ 0 ≤ 20 * ∑ e, P e * ind (he e 0) h -/ pos
  --> P0 : ∀ (x : Θ), 0 ≤ P x;  i0 : ∀ {X : Type} (a b : X), 0 ≤ ind a b
  have ld:Lc d:=fun f=>(Tame.finite f).comp td
  refine mid kr so q0 t0 t1 w1 mc mp (x:=x) (g:=fun e=>g e+∑i,(log (x (he e i))-log (pmf (T ν) d (he e i).2))) (by intros;rw [xe];unfold ind;congr!) (fun e=>?_) ho
    (fun _=>.subtype _) (Q:=fun N=>pmf m (trunc N ·.2)) (k:=fun N σ=>k N σ+u σ) (fun N=>⟨(lc N).p0 m,by simpa only [mul_one] using (sum_pmf (σ:=fun x=>trunc N x.2) m fun _=>1).trans m1⟩)
    (B:= -E (T ν') (xl <|ρ ·.1)+(E m (u ·.2)-ε)) ?_ (fun h=>by simpa only [sum_pmf,xv] using! trunc_lim m (slot ·.2 h) (.cast ((tl h).comp (.snd .id)))) ?_
  --> e : Θ
  --> ⊢ P e * exp (g e + ∑ i, (log (x (he e i)) - log (pmf (T ν) (⇑d) (he e i).2))) ≤ pc (co e) * q e * exp (θ * sE e) * ∏ i, x (he e i)
  · have:=mc.p0;obtain z|z:=(P0 e).eq_or_lt;rw [←z,zero_mul];/-> this : ∀ (x : C), 0 ≤ pc x;  z : 0 = P e  ⊢ 0 ≤ pc (co e) * q e * exp (θ * sE e) * ∏ i, x (he e i) -/ pos
    --> this : ∀ (x : C), 0 ≤ pc x;  z : 0 < P e
    grw [Real.exp_add,←mul_assoc,hg,mul_assoc,Real.exp_sum,←prod_mul_distrib];have:=ld.p0 (T ν);gcongr with i<;>try (pos;done)
    --> this : ∀ (a : 𝔸), 0 ≤ pmf (T ν) (⇑d) a;  i : Fin 3;  a✝ : i ∈ univ
    --> ⊢ pmf (T ν) (⇑d) (he e i).2 * exp (log (x (he e i)) - log (pmf (T ν) (⇑d) (he e i).2)) ≤ x (he e i)
    nth_grw 1 [Real.le_exp_log (pmf ..)];rw [←Real.exp_add,add_sub_cancel,Real.exp_log]
    --> ⊢ 0 < x (he e i)
    grw [xe i,←single_le_sum (by pos) (mem_univ e)];/-> ⊢ 0 < 20 * (P e * ind (he e i) (he e i)) -/ simpa [ind]
  --> ⊢ ∀ᶠ (N : ℕ) in atTop, (∀ (σ : { S // S.card ≤ N }), pmf m (fun x => trunc N x.2) σ * exp (k N σ + u ↑σ) * mf (slot ((Function.Embedding.subtype fun S => S.card ≤ N) σ)) ≤ exp (θ * sV ((Function.Embedding.subtype fun S => S.card ≤ N) σ).sum)) ∧ (-E (T ν') fun x => xl (ρ x.1)) + ((E m fun x => u x.2) - ε) ≤ ∑ σ, pmf m (fun x => trunc N x.2) σ * (k N σ + u ↑σ)
  · filter_upwards [(trunc_lim m (u ·.2) (.comp (g:=u) (.sub (by tame) (.sum _ fun h=>(tl h).cast.mul (.const _))) (.snd .id))).eventually_const_le (sub_lt_self _ e0),
      (trunc_lim (T ν') (ind ·.2 0)).eventually_le_const (u:=exp (ε-20)) (lt_of_le_of_lt (b:=exp (-20)) (by simpa [mf] using pp 0) (by simpa))] with N a c
    --> N : ℕ;  a : (E m fun x => u x.2) - ε ≤ E m fun x => u ↑(trunc N x.2)
    --> c : (E (T ν') fun x => ind (↑(trunc N x.2)) 0) ≤ exp (ε - 20)
    refine ⟨fun σ=>?_,by rw [sum_pmf,E_add];/-> ⊢ … ≤ (E m fun x => k N (trunc N x.2)) + E m fun x => u ↑(trunc N x.2) -/ exact add_le_add (k2 N) a⟩
    --> σ : { S // S.card ≤ N }
    --> ⊢ pmf m (fun x => trunc N x.2) σ * exp (k N σ + u ↑σ) * mf (slot ((Function.Embedding.subtype fun S => S.card ≤ N) σ)) ≤ exp (θ * sV ((Function.Embedding.subtype fun S => S.card ≤ N) σ).sum)
    have:pmf (T ν') (trunc N ·.2) σ*mf σ.1.count≤ exp (∑a,σ.1.count a*log (pmf ν d a)+ε-20):=by
      by_cases z:σ.1=0;/-> z : ↑σ = 0 -/ simpa [z,mf,pmf,ind_eq,Subtype.ext_iff] using c
      --> z : ¬↑σ = 0
      grw [←le_add_of_nonneg_right e0.le,←pp];apply le_of_eq;congr 1;ec y;have:=σ.2;unfold ind trunc;/-> y : X × Multiset 𝔸;  this : (↑σ).card ≤ N  ⊢ (if (fun x => if h : x.2.card ≤ N then ⟨x.2, h⟩ else ⟨0, ⋯⟩) y = σ then 1 else 0) = if y.2 = ↑σ then 1 else 0 -/ grind only [Subtype.ext_iff]
    grw [Real.exp_add,←mul_assoc,k1,mul_right_comm,show mf _=mf σ.1.count by (rw [mf,Fintype.prod_prod_type];exact prod_congr rfl fun a _=>(Fintype.prod_eq_single (σ.1.erase a).sum (by simp +contextual [slot,Ne.symm])).trans (by simp [slot])),this,←Real.exp_add]
    --> ⊢ exp (∑ a, ↑(Multiset.count a ↑σ) * log (pmf ν (⇑d) a) + ε - 20 + u ↑σ) ≤ …
    simp [u,slot,Fintype.sum_prod_type];/-> ⊢ … + (θ * sV (↑σ).sum + 20 - ε - ∑ x, ↑(Multiset.count x ↑σ) * log (pmf ν (⇑d) x)) ≤ θ * sV (↑σ).sum -/ linarith
  --> ⊢ θ * b < 20 * (∑ e, P e * (g e + ∑ i, (log (x (he e i)) - log (pmf (T ν) (⇑d) (he e i).2))) - θ ^ 2) + 3 * ((-E (T ν') fun x => xl (ρ x.1)) + ((E m fun x => u x.2) - ε) - 20)
  have dv h:x h*(log (τ (h.2+h.1))+1)-pmf ν d h.1*(pmf (T ν) d h.2*τ (h.2+h.1))≤ x h*(log (x h)-log (pmf (T ν) d h.2))-x h*log (pmf ν d h.1):=by
    have:=t (h.2+h.1);have a:=ld.p0 ν h.1;have b:=ld.p0 (T ν) h.2
    --> hb✝ : θ * b✝ < 20 * (∑ e, P e * g e - θ ^ 2) + 3 * (((E (conv (T ν) ν) fun y => ρ y * log (τ (d y)) + ρ y - τ (d y)) - E (T ν) fun x => xl (ρ x)) + θ * E (T ν) fun y => ρ y * sV (d y))
    --> hb : ε * 6 < … - θ * b✝;  this : 0 < τ (h.2 + h.1);  a : 0 ≤ pmf ν (⇑d) h.1
    --> b : 0 ≤ pmf (T ν) (⇑d) h.2
    obtain z|z:=(x0 h).eq_or_lt;simp [←z];/-> z : 0 = x h  ⊢ 0 ≤ pmf ν (⇑d) h.1 * (pmf (T ν) (⇑d) h.2 * τ (h.2 + h.1)) -/ pos
    --> z : 0 < x h
    have c:0<pmf ν d h.1*pmf (T ν) d h.2:=not_le.1 fun c=>z.ne' (vanish (m:=prd ν (T ν)) (g:=fun x=>ind (d x.1,d x.2) h) (f:=fun x=>_*ind _ h) (by lin [ind2];exact c) (by pos) (by simp +contextual))
    have l:=Real.log_le_sub_one_of_pos (div_pos (mul_pos c this) z);obtain ⟨_,_⟩:=mul_ne_zero_iff.1 c.ne'
    --> l : log (pmf ν (⇑d) h.1 * pmf (T ν) (⇑d) h.2 * τ (h.2 + h.1) / x h) ≤ pmf ν (⇑d) h.1 * pmf (T ν) (⇑d) h.2 * τ (h.2 + h.1) / x h - 1
    --> left✝ : pmf ν (⇑d) h.1 ≠ 0;  right✝ : pmf (T ν) (⇑d) h.2 ≠ 0
    simp (disch:=positivity) only [Real.log_div,Real.log_mul] at l;field_simp at l;/-> l : (log (pmf ν (⇑d) h.1) + log (pmf (T ν) (⇑d) h.2) + log (τ (h.2 + h.1)) - log (x h)) * x h ≤ … - x h -/ linarith
  replace dv:=sum_le_sum (s:=univ) fun h _=>dv h
  --> dv : ∑ i, (x i * (log (τ (i.2 + i.1)) + 1) - pmf ν (⇑d) i.1 * (pmf (T ν) (⇑d) i.2 * τ (i.2 + i.1))) ≤ ∑ i, (x i * (log (x i) - log (pmf (T ν) (⇑d) i.2)) - x i * log (pmf ν (⇑d) i.1))
  have sx (G:_→ℝ):∑h,x h*G h=E ν fun x=>E (T ν) fun y=>ρ (y+x)*G (d x,d y):=sum_pmf ..
  have s0 (G:_→ℝ):∑h,pmf ν d h.1*(pmf (T ν) d h.2*G h)=E ν fun x=>E (T ν) fun y=>G (d x,d y):=by simp only [Fintype.sum_prod_type,←mul_sum,sum_pmf]
  have s1 i:=hx i fun h=>log (x h)-log (pmf (T ν) d h.2)
  --> s1 : ∀ (i : Fin 3), 20 * ∑ e, P e * (log (x (he e i)) - log (pmf (T ν) (⇑d) (he e i).2)) = E ν fun x_1 => E (T ν) fun y => ρ (y + x_1) * (log (x (d x_1, d y)) - log (pmf (T ν) ⇑d (d x_1, d y).2))
  have s2:=hx 0 1;simp [mp.s] at s2
  --> s2 : 20 = E ν fun x => E (T ν) fun y => ρ (y + x)
  have s3:E m (sV ·.2.sum)=_:=f2 (fun z=>ρ z.1*sV z.2) (by tame)
  --> s3 : (E m fun x => sV x.2.sum) = E (T ν) fun x => ρ (x, d x).1 * sV (x, d x).2
  have:Pos (τ <|d ·):=⟨ld τ,ld τ⁻¹,(t <|d ·)⟩;have:=Tame.finite τ
  --> this : Tame τ
  rw [E_conv] at hb;unfold op at hb;have:=ld (log <|τ ·);rw [E_comm (T ν) ν (Tame.comp (g:=fun y=>ρ y*log (τ (d y))+ρ y-τ (d y)) (((p.t.mul this).add p.t).sub (ld τ)) (by tame))] at hb
  --> hb : ε * 6 < 20 * (∑ e, P e * g e - θ ^ 2) + 3 * (((E ν fun y => E (T ν) fun x => (fun y => ρ y * log (τ (d y)) + ρ y - τ (d y)) (x + y)) - E (T ν) fun x => xl (ρ x)) + θ * E (T ν) fun y => ρ y * sV (d y)) - θ * b
  --> this : Tame fun x => log (τ (d x))
  simp only [sum_sub_distrib,s0] at dv;rw [sx,sx] at dv;simp only [mul_add] at dv;lin [map_add] at dv hb;lin [u,xv,m1,f1 (xl <|ρ ·),s3]
  --> dv : (((E ν fun x => E (T ν) fun x_1 => ρ (x_1 + x) * log (τ (d x_1 + d x))) + E ν fun x => E (T ν) fun x_1 => ρ (x_1 + x)) - E ν fun x => E (T ν) fun y => τ (d y + d x)) ≤ (E ν fun x_1 => E (T ν) fun y => ρ (y + x_1) * (log (x (d x_1, d y)) - log (pmf (T ν) (⇑d) (d y)))) - ∑ x_1, x x_1 * log (pmf ν (⇑d) x_1.1)
  --> hb : ε * 6 < 20 * (∑ e, P e * g e - θ ^ 2) + 3 * (((((E ν fun x => E (T ν) fun x_1 => ρ (x_1 + x) * log (τ (d x_1 + d x))) + E ν fun x => E (T ν) fun x_1 => ρ (x_1 + x)) - E ν fun x => E (T ν) fun x_1 => τ (d x_1 + d x)) - E (T ν) fun x => xl (ρ x)) + θ * E (T ν) fun y => ρ y * sV (d y)) - θ * b
  --> ⊢ θ * b < … + 3 * ((-E (T ν) fun x => xl (ρ x)) + ((θ * E (T ν) fun x => ρ x * sV (d x)) + 20 - ε - ∑ x_1, x x_1 * log (pmf ν (⇑d) x_1.1) - ε) - 20)
  simp only [Fin.sum_univ_three,mul_add,sum_add_distrib];/-> ⊢ θ * b < 20 * (∑ x, P x * g x + (∑ x_1, P x_1 * (log (x (he x_1 0)) - log (pmf (T ν) (⇑d) (he x_1 0).2)) + ∑ x_1, P x_1 * (log (x (he x_1 1)) - log (pmf (T ν) (⇑d) (he x_1 1).2)) + ∑ x_1, P x_1 * (log (x (he x_1 2)) - log (pmf (T ν) (⇑d) (he x_1 2).2))) - θ ^ 2) + … -/ linear_combination hb+3*dv-s1 0-s1 1-s1 2
end A
end

end

section -- A.Plant


set_option autoImplicit false
noncomputable section
namespace A
open Finset Filter Topology
open scoped NNReal
open Real (exp log)
/-! The planted model and its code. -/
open Classical
variable {X D:Type}
lemma kraft {I S F:Type} [Fintype F] (pe:I→ℕ) (x:S→ I→ F) (q:S→ I→ F→ℝ) (p:∀a j f,0≤ q a j f) (l:∀a j,∑f,q a j f≤1) (t:Finset I) (s:Finset S)
    (h:∀a∈s,∀b∈s,((∀j∈t,x a j=x b j)→ a=b)∧∀i,(∀j∈t,pe j<pe i→ x a j=x b j)→ q a i=q b i) : ∑a∈s,∏j∈t,q a j (x a j)≤1 := by
  induction t using induction_on_min_value pe generalizing s with
  --> h : ∀ a ∈ s, ∀ b ∈ s, ((∀ j ∈ ∅, x a j = x b j) → a = b) ∧ ∀ (i : I), (∀ j ∈ ∅, pe j < pe i → x a j = x b j) → q a i = q b i
  --> ⊢ ∑ a ∈ s, ∏ j ∈ ∅, q a j (x a j) ≤ 1
  | empty=>simpa using card_le_one.2 fun a i b j=>(h a i b j).1 (by simp)
  | insert j t n m i=>
    --> j : I;  n : j ∉ t;  m : ∀ x ∈ t, pe j ≤ pe x
    --> i : ∀ (s : Finset S), (∀ a ∈ s, ∀ b ∈ s, ((∀ j ∈ t, x a j = x b j) → a = b) ∧ ∀ (i : I), (∀ j ∈ t, pe j < pe i → x a j = x b j) → q a i = q b i) → ∑ a ∈ s, ∏ j ∈ t, q a j (x a j) ≤ 1
    --> h : ∀ a ∈ s, ∀ b ∈ s, ((∀ j_1 ∈ insert j t, x a j_1 = x b j_1) → a = b) ∧ ∀ (i : I), (∀ j_1 ∈ insert j t, pe j_1 < pe i → x a j_1 = x b j_1) → q a i = q b i
    --> ⊢ ∑ a ∈ s, ∏ j ∈ insert j t, q a j (x a j) ≤ 1
    obtain rfl|⟨b,k⟩:=s.eq_empty_or_nonempty;/-> h : ∀ a ∈ ∅, ∀ b ∈ ∅, …  ⊢ ∑ a ∈ ∅, ∏ j ∈ insert j t, q a j (x a j) ≤ 1 -/ simp
    --> b : S;  k : b ∈ s
    grw [←l b j,←sum_fiberwise _ (x · j)];sm f
    --> f : F;  x✝ : f ∈ univ  ⊢ ∑ i ∈ s with x i j = f, ∏ j ∈ insert j t, q i j (x i j) ≤ q b j f
    grw [←mul_le_of_le_one_right (p b j f) (i {a∈s|x a j=f} (by simp at h⊢;grind only)),mul_sum]
    --> ⊢ … ≤ ∑ i ∈ s with x i j = f, q b j f * ∏ j ∈ t, q i j (x i j)
    refine sum_le_sum fun a o=>?_;simp at o;/-> a : S;  o : a ∈ s ∧ x a j = f  ⊢ ∏ j ∈ insert j t, q a j (x a j) ≤ q b j f * ∏ j ∈ t, q a j (x a j) -/ rw [prod_insert n,(h a o.1 b k).2 j (by grind only [mem_insert]),o.2]
lemma Fit.eq {I V Θ:Type} [Fintype I] [Fintype V] [Fintype D] [AddCommMonoid D] {he:Θ→_→ D×D} {en:I×_→ V} {e σ d} (f:Fit he slot en e σ d) :
    (∀v,σ v=∑p with en p=v,{(he (e p.1) p.2).1}+∑h,d (v,h)•{h.1})∧
    ∀q,(he (e q.1) q.2).2=(∑p∈erase {p|en p=en q} q,{(he (e p.1) p.2).1}+∑h,d (en q,h)•{h.1}:Multiset D).sum := by
  refine (and_iff_left_of_imp fun h q=>?_).2 fun v=>Multiset.ext' fun a=>?_
  --> h : ∀ (v : V), σ v = ∑ p with en p = v, {(he (e p.1) p.2).1} + ∑ h, d (v, h) • {h.1};  q : I × Fin 3
  · have:slot (σ (en q)) (he (e q.1) q.2)≠0:=by rw [f (_,_)];/-> ⊢ use en (fun x => he (e x)) (en q, he (e q.1) q.2) + d (en q, he (e q.1) q.2) ≠ 0 -/ exact fun h=>by simpa using sum_eq_zero_iff.1 (Nat.eq_zero_of_add_eq_zero_right h) q
    rw [←(ite_ne_right_iff.1 this).1,h,←add_sum_erase _ _ (a:=q) (by simp)];/-> ⊢ (({(he (e q.1) q.2).1} + ∑ x ∈ {p | en p = en q}.erase q, {(he (e x.1) x.2).1} + ∑ h, d (en q, h) • {h.1}).erase (he (e q.1) q.2).1).sum = … -/ simp
  --> v : V;  a : D
  --> ⊢ Multiset.count a (σ v) = Multiset.count a (∑ p with en p = v, {(he (e p.1) p.2).1} + ∑ h, d (v, h) • {h.1})
  convert! congr(∑b,$(f (v,a,b)));/-> ⊢ Multiset.count a (σ v) = ∑ b, slot (σ (v, a, b).1) (v, a, b).2 -/ simp [slot]
  --> ⊢ … = ∑ b, (use en (fun x => he (e x)) (v, a, b) + d (v, a, b))
  simp only [Multiset.count_add,Multiset.count_sum',sum_add_distrib,use,cnt,sum_filter];rw [sum_comm];congr 1
  --> ⊢ ∑ x, Multiset.count a (if en x = v then {(he (e x.1) x.2).1} else 0) = ∑ y, ∑ x, if (en y, he (e y.1) y.2) = (v, a, x) then 1 else 0
  · sc p;simp [Prod.ext_iff,ite_and];/-> p : I × Fin 3;  x✝ : p ∈ univ  ⊢ Multiset.count a (if en p = v then {(he (e p.1) p.2).1} else 0) = if en p = v then if (he (e p.1) p.2).1 = a then 1 else 0 else 0 -/ split_ifs<;>simp [*,Ne.symm]
  --> ⊢ ∑ x, Multiset.count a (d (v, x) • {x.1}) = ∑ x, d (v, a, x)
  · simp [Fintype.sum_prod_type_right,Multiset.count_singleton]
def ro (x:T3 X) := (x.2.1,x.2.2,x.1)
lemma E_ro [TopologicalSpace X] [Sp X] (m:Law X) [Good m] (f) (t:Tame f:=by tame) : E (prd m (prd m m)) (f <|ro ·)=E (prd m (prd m m)) f :=
  E_comm m (prd m m) (F:=fun x p=>f (p.1,p.2,x)) (by tame)
lemma pm_pmf [TopologicalSpace X] [Sp X] [Fintype X] (m:Law X) [Good m] : ∀x,0≤ pmf m (·) x := Lc.p0 .finite m
def qq (l:P2) (y z:T3 ℝ≥0) : ℝ := ((1+z.1)*(1+z.2.1)*(1+z.2.2)+l.2)/((1+y.1)*(1+y.2.1)*(1+y.2.2)+l.1)
variable [Fintype D] [AddCommMonoid D] [TopologicalSpace D] [Sp D] [Mn D] (P:Par) (R:Rule P.J P.N D) (val:D→ℝ≥0)
namespace Par
abbrev Th (X) := P.C×Fin 2×T3 X
def rc (c:P.C) := (c.1,ro c.2)
def rt (e:P.Th X) := (P.rc e.1,e.2.1,ro e.2.2)
def he0 (e:P.Th _) := (P.de R e.1 e.2.1 e.2.2.2.1 e.2.2.2.2,e.2.2.1)
def he (e) (i:Fin 3) := P.he0 R (P.rt^[i] e)
def see (g:ℤ→ X→ℝ≥0) (e:P.Th X) := (g (0-e.1.2.1.1) e.2.2.1,g (0-e.1.2.2.1.1) e.2.2.2.1,g (0-e.1.2.2.2.1) e.2.2.2.2)
def rat (ξ:Fin 2→ℝ≥0) (g h:ℤ→ X→ℝ≥0) (e:P.Th X) := qq (P.lam e.1.1,P.lam e.1.1*ξ e.2.1) (P.see g e) (P.see h e)
def gv (k) (y:P.Ix→ D) := val (y (P.ix P.H k))
abbrev qh := P.rat P.ξ (P.gv val) (P.gv val)
lemma rat0 (ξ g h) (e:P.Th X) : 0<P.rat ξ g h e := by unfold rat qq;/-> ⊢ 0 < ((1 + ↑(P.see h e).1) * (1 + ↑(P.see h e).2.1) * (1 + ↑(P.see h e).2.2) + ↑(P.lam e.1.1, P.lam e.1.1 * ξ e.2.1).2) / ((1 + ↑(P.see g e).1) * (1 + ↑(P.see g e).2.1) * (1 + ↑(P.see g e).2.2) + ↑(P.lam e.1.1, P.lam e.1.1 * ξ e.2.1).1) -/ pos
lemma kr : Kr (P.he R) slot Prod.fst (fun c i=>(P.rc^[i] c).2.1.1) fun e=>pmf P.φ (·) e.2.1*P.qh val e := fun I V _ _ en pe pv c d s p h=>by
  --> ⊢ ∑ a ∈ s, ∏ j, (fun e => pmf P.φ (fun x => x) e.2.1 * P.qh val e) (a.1 j) ≤ 1
  refine kraft pe (·.1 · |>.2.1) (fun a j f=>pmf P.φ (·) f*P.qh val ((a.1 j).1,f,(a.1 j).2.2)) (fun _ _ _=>mul_nonneg (pm_pmf ..) (P.rat0 ..).le)
    (fun _ _=>by lin [sum_pmf,qh,rat,qq,see,NNReal.coe_mul,P.m,div_self_le_one]) _ s fun a i b j=>?_
  --> a : (I → P.Th (P.Ix → D)) × (V → Multiset (P.Ix → D));  i : a ∈ s
  --> b : (I → P.Th (P.Ix → D)) × (V → Multiset (P.Ix → D));  j : b ∈ s
  --> ⊢ ((∀ j ∈ univ, (a.1 j).2.1 = (b.1 j).2.1) → a = b) ∧ ∀ (i : I), (∀ j ∈ univ, pe j < pe i → (a.1 j).2.1 = (b.1 j).2.1) → (fun f => pmf P.φ (fun x => x) f * P.qh val ((a.1 i).1, f, (a.1 i).2.2)) = fun f => pmf P.φ (fun x => x) f * P.qh val ((b.1 i).1, f, (b.1 i).2.2)
  obtain ⟨a1,a2⟩:=h a i;obtain ⟨b1,b2⟩:=h b j;replace a2:=a2.eq;replace b2:=b2.eq
  --> a1 : Prod.fst ∘ a.1 = c;  b1 : Prod.fst ∘ b.1 = c
  --> a2 : (∀ (v : V), a.2 v = ∑ p with en p = v, {(P.he R (a.1 p.1) p.2).1} + ∑ h, d (v, h) • {h.1}) ∧ ∀ (q : I × Fin 3), (P.he R (a.1 q.1) q.2).2 = (∑ p ∈ {p | en p = en q}.erase q, {(P.he R (a.1 p.1) p.2).1} + ∑ h, d (en q, h) • {h.1}).sum
  --> b2 : (∀ (v : V), b.2 v = ∑ p with en p = v, {(P.he R (b.1 p.1) p.2).1} + ∑ h, d (v, h) • {h.1}) ∧ ∀ (q : I × Fin 3), (P.he R (b.1 q.1) q.2).2 = (∑ p ∈ {p | en p = en q}.erase q, {(P.he R (b.1 p.1) p.2).1} + ∑ h, d (en q, h) • {h.1}).sum
  replace a1 j:(a.1 j).1=_:=congrFun a1 j;replace b1 j:(b.1 j).1=_:=congrFun b1 j
  --> a1 : ∀ (j : I), (a.1 j).1 = c j;  b1 : ∀ (j : I), (b.1 j).1 = c j
  have u q x (e:∀r,en r=en q→(P.he R (a.1 r.1) r.2).1 x=(P.he R (b.1 r.1) r.2).1 x):(P.he R (a.1 q.1) q.2).2 x=(P.he R (b.1 q.1) q.2).2 x:=by
    rw [a2.2,b2.2];simp [Multiset.sum_sum];congr 1;/-> ⊢ ∑ c ∈ {p | en p = en q}.erase q, (P.he R (a.1 c.1) c.2).1 x = ∑ c ∈ {p | en p = en q}.erase q, (P.he R (b.1 c.1) c.2).1 x -/ exact sum_congr rfl fun r m=>e r (mem_filter.1 (mem_of_mem_erase m)).2
  have v (n:ℕ) (e:∀j∈univ,pe j<n→(a.1 j).2.1=(b.1 j).2.1) t:t≤ P.H→∀j i (k:ℤ),k+pv (en (j,i))≤ n→(P.he R (a.1 j) i).2 (P.ix t k)=(P.he R (b.1 j) i).2 (P.ix t k):=by
    induction t using Nat.strong_induction_on with|_ t ih
    --> ih : ∀ m < t, m ≤ P.H → ∀ (j : I) (i : Fin 3) (k : ℤ), k + ↑(pv (en (j, i))) ≤ ↑n → (P.he R (a.1 j) i).2 (P.ix m k) = (P.he R (b.1 j) i).2 (P.ix m k)
    refine fun l j i k m=>u (j,i) _ fun (j,i) r=>?_
    --> l : t ≤ P.H;  j✝ : I;  i✝ : Fin 3;  k : ℤ;  m : k + ↑(pv (en (j✝, i✝))) ≤ ↑n;  x✝ : I × Fin 3;  j : I
    --> i : Fin 3;  r : en (j, i) = en (j✝, i✝)
    --> ⊢ (P.he R (a.1 (j, i).1) (j, i).2).1 (P.ix t k) = (P.he R (b.1 (j, i).1) (j, i).2).1 (P.ix t k)
    rw [←r,p] at m;simp only [he,he0,de,P.ed_ix _ _ _ _ _ l]
    --> m : k + ↑(pe j + (fun c i => ↑(P.rc^[↑i] c).2.1.1) (c j) i) ≤ ↑n  ⊢ (long)
    obtain _|t:=t;/-> ih : ∀ m < 0, m ≤ P.H → ∀ (j : I) (i : Fin 3) (k : ℤ), k + ↑(pv (en (j, i))) ≤ ↑n → (P.he R (a.1 j) i).2 (P.ix m k) = (P.he R (b.1 j) i).2 (P.ix m k);  l : 0 ≤ P.H  ⊢ (long) -/ fin_cases i<;>simp [ed,rt,a1,b1]
    --> ih : ∀ m < t + 1, …;  l : t + 1 ≤ P.H  ⊢ (long)
    have:=ih t (by simp) (by omega) j;simp [Fin.forall_fin_succ,he,he0,rt,rc,ro,p] at this;obtain ⟨x,y,z⟩:=this
    --> x : ∀ (k : ℤ), k + (↑(pe j) + ↑↑(c j).2.1.1) ≤ ↑n → (a.1 j).2.2.1 (P.ix t k) = (b.1 j).2.2.1 (P.ix t k)
    --> y : ∀ (k : ℤ), k + (↑(pe j) + ↑↑(c j).2.2.1.1) ≤ ↑n → (a.1 j).2.2.2.1 (P.ix t k) = (b.1 j).2.2.2.1 (P.ix t k)
    --> z : ∀ (k : ℤ), k + (↑(pe j) + ↑↑(c j).2.2.2.1) ≤ ↑n → (a.1 j).2.2.2.2 (P.ix t k) = (b.1 j).2.2.2.2 (P.ix t k)
    --> ⊢ (long)
    fin_cases i<;>simp [ed,rt,rc,ro,a1,b1] at m⊢<;>congr 1<;>first|exact if_ctx_congr .rfl (fun _=>by rw [e j (by simp) (by omega)]) (by simp)|((first|apply x|apply y|apply z);omega)
  refine ⟨fun e=>?_,fun j e=>?_⟩
  --> e : ∀ j ∈ univ, (a.1 j).2.1 = (b.1 j).2.1  ⊢ a = b
  · have this j i t k:(P.he R (a.1 j) i).2 (P.ix t k)=(P.he R (b.1 j) i).2 (P.ix t k):=by
      simpa [ix] using v (k+pv (en (j,i))).toNat (fun j m _=>e j m) (min t P.H) (by simp) j i k (by omega)
    have w j i:(P.he R (a.1 j) i).1=(P.he R (b.1 j) i).1:=by
      ext;have:=this j;simp [Fin.forall_fin_succ,he,he0,rt,ro] at this e;/-> x✝ : P.Ix;  this : (∀ (t : ℕ) (k : ℤ), (a.1 j).2.2.1 (P.ix t k) = (b.1 j).2.2.1 (P.ix t k)) ∧ (∀ (t : ℕ) (k : ℤ), (a.1 j).2.2.2.1 (P.ix t k) = (b.1 j).2.2.2.1 (P.ix t k)) ∧ ∀ (t : ℕ) (k : ℤ), (a.1 j).2.2.2.2 (P.ix t k) = (b.1 j).2.2.2.2 (P.ix t k);  e : ∀ (j : I), (a.1 j).2.1 = (b.1 j).2.1  ⊢ (P.he R (a.1 j) i).1 x✝ = (P.he R (b.1 j) i).1 x✝ -/ fin_cases i<;>simp [he,he0,rt,ro,de,ed,a1,b1,e,this]
    have this j i:=funext fun x=>u (j,i) x (by simp [w])
    --> this : ∀ (j : I) (i : Fin 3), (P.he R (a.1 (j, i).1) (j, i).2).2 = (P.he R (b.1 (j, i).1) (j, i).2).2
    exact Prod.ext (funext fun j=>congr(($((a1 j).trans (b1 j).symm),$(e j (by simp)),$(this j 0),$(this j 1),$(this j 2)))) (funext fun v=>by simp only [a2.1,b2.1,w])
  --> j : I;  e : ∀ j_1 ∈ univ, pe j_1 < pe j → (a.1 j_1).2.1 = (b.1 j_1).2.1
  --> ⊢ (fun f => pmf P.φ (fun x => x) f * P.qh val ((a.1 j).1, f, (a.1 j).2.2)) = fun f => pmf P.φ (fun x => x) f * P.qh val ((b.1 j).1, f, (b.1 j).2.2)
  have (i:Fin 3):=v _ e _ le_rfl j i (0-(P.rc^[i] (c j)).2.1.1) (by simp [p])
  --> this : ∀ (i : Fin 3), (P.he R (a.1 j) i).2 (P.ix P.H (0 - ↑↑(P.rc^[↑i] (c j)).2.1.1)) = (P.he R (b.1 j) i).2 (P.ix P.H (0 - ↑↑(P.rc^[↑i] (c j)).2.1.1))
  simp [Fin.forall_fin_succ,he,he0,rt,rc,ro] at this;/-> this : (a.1 j).2.2.1 (P.ix P.H (-↑↑(c j).2.1.1)) = (b.1 j).2.2.1 (P.ix P.H (-↑↑(c j).2.1.1)) ∧ (a.1 j).2.2.2.1 (P.ix P.H (-↑↑(c j).2.2.1.1)) = (b.1 j).2.2.2.1 (P.ix P.H (-↑↑(c j).2.2.1.1)) ∧ (a.1 j).2.2.2.2 (P.ix P.H (-↑↑(c j).2.2.2.1)) = (b.1 j).2.2.2.2 (P.ix P.H (-↑↑(c j).2.2.2.1)) -/ simp [qh,rat,see,gv,a1,b1,this]
def dd : P.Lab D→+P.Ix→ D := ⟨⟨fun y i=>y.2 (P.ix i.1 i.2),rfl⟩,fun _ _=>rfl⟩
lemma dd_ix (y:P.Lab D) (t k) : P.dd y (P.ix t k)=y.2 (P.ix t k) := congrArg y.2 (Prod.ext (by simp [ix]) (Subtype.ext (by simp [ix];/-> ⊢ max (-(min ↑t ↑P.H * ↑P.w)) (min (max (-(min ↑t ↑P.H * ↑P.w)) (min k (min ↑t ↑P.H * ↑P.w))) (min ↑t ↑P.H * ↑P.w)) = max (-(min ↑t ↑P.H * ↑P.w)) (min k (min ↑t ↑P.H * ↑P.w)) -/ omega)))
lemma dd_ee (c f y z) : P.dd (P.ee R c f y z)=P.de R c f (P.dd y) (P.dd z) := funext fun i=>by change P.de R c f _ _ _=_;rw [de,P.ed_ix _ _ _ _ _ i.1.is_le];/-> ⊢ P.ed (fun t v a b => if t = 0 then R.ini c.2.1.2 else R.st c.1 v a b) c f y.2 z.2 ↑i.1 ↑i.2 = P.de R c f (P.dd y) (P.dd z) i -/ simp only [de,ed,dd_ix]
def dis (e:P.Th (P.Lab D)) := (e.1,e.2.1,P.dd e.2.2.1,P.dd e.2.2.2.1,P.dd e.2.2.2.2)
abbrev rh := T (P.nu R)
abbrev QE := prd P.cl (prd P.φ (prd (P.rh R) (prd (P.rh R) (P.rh R))))
abbrev fE := P.rat P.ξ (fun _ (y:P.Lab D)=>(P.top y).1) fun _ y=>(P.top y).2
def PE := push (wt (P.QE R) P.fE) P.dis
lemma tdd : Tame (P.dd (D:=D)) := show Tame fun (y:P.Lab D) (i:P.Ix)=>y.2 (P.ix i.1 i.2) by tame
lemma pfE : Pos (P.fE (D:=D)) := by unfold fE rat qq see;tame
lemma tdis : Tame (P.dis (D:=D)) := by have:=P.tdd (D:=D);unfold dis;generalize ⇑(P.dd (D:=D))=d at *;/-> d : P.Lab D → P.Ix → D;  this : Tame d  ⊢ Tame fun e => (e.1, e.2.1, d e.2.2.1, d e.2.2.2.1, d e.2.2.2.2) -/ tame
lemma PE_rt (G) : E (P.PE R) (G <|P.rt ·)=E (P.PE R) G := by
  have t:=P.pfE.t.mul (P.tdis.fn G);set g:=fun x=>_*G _
  trans E (P.QE R) (g <|P.rt ·)
  --> ⊢ (E (P.PE R) fun x => G (P.rt x)) = E (P.QE R) fun x => g (P.rt x)
  · refine E_congr (m:=P.QE R) fun e=>congrArg (·*G (P.rt (P.dis e))) (?_:P.fE e=P.fE (P.rt e));dsimp [fE,rat,qq,see,rt,rc,ro];/-> e : P.C × Fin 2 × P.Lab D × P.Lab D × P.Lab D  ⊢ (long) -/ ring
  --> ⊢ (E (P.QE R) fun x => g (P.rt x)) = E (P.PE R) G
  clear_value (h:g=_);refine .trans ?_ (congrArg (E (P.QE R)) h)
  --> h : g = fun x => P.fE x * G (P.dis x)  ⊢ (E (P.QE R) fun x => g (P.rt x)) = E (P.QE R) g
  refine E_congr (m:=P.η) fun j=>.trans ?_ (E_ro P.hl fun c=>E (prd P.φ (prd (P.rh R) (prd (P.rh R) (P.rh R)))) fun x=>g ((j,c),x))
  --> j : Fin P.J
  --> ⊢ (LinearMap.pi fun x => push (prd P.hl (prd P.hl P.hl)) fun x_1 => (x, x_1)) ((LinearMap.pi fun x => push (prd P.φ (prd (P.rh R) (prd (P.rh R) (P.rh R)))) fun x_1 => (x, x_1)) fun x => g (P.rt x)) j = E (prd P.hl (prd P.hl P.hl)) fun x => E (prd P.φ (prd (P.rh R) (prd (P.rh R) (P.rh R)))) fun x_1 => g ((j, ro x), x_1)
  exact E_congr (m:=prd P.hl _) fun c=>E_congr (m:=P.φ) fun f=>E_ro (P.rh R) fun x=>g ((j,ro c),f,x)
lemma PE_he (h:P.G<P.H) (i) (G:_→ℝ) : E (P.PE R) (G <|P.he R · i)=E (P.nu R) fun x=>E (P.rh R) fun y=>tl (P.top (y+x))*G (P.dd x,P.dd y) := by
  trans E (P.PE R) (G <|P.he0 R ·)
  --> ⊢ (E (P.PE R) fun x => G (P.he R x i)) = E (P.PE R) fun x => G (P.he0 R x)
  · unfold he;induction i.1;rfl;rename_i n e;/-> n : ℕ;  e : (E (P.PE R) fun x => G (P.he0 R (P.rt^[n] x))) = E (P.PE R) fun x => G (P.he0 R x)  ⊢ (E (P.PE R) fun x => G (P.he0 R (P.rt^[n + 1] x))) = E (P.PE R) fun x => G (P.he0 R x) -/ exact (P.PE_rt R (G <|P.he0 R <|P.rt^[n] ·)).trans e
  --> ⊢ (E (P.PE R) fun x => G (P.he0 R x)) = …
  let u (c:P2→ℝ) x:=E (P.rh R) fun y=>c (P.top y)/(1+(P.top y).1+(P.top x).1)*G (P.dd x,P.dd y)
  have g:Tame fun p:_×_=>G (P.dd p.1,P.dd p.2):=((P.tdd.comp (.fst .id)).pair (P.tdd.comp (.snd .id))).fn G
  --> g : Tame fun p => G (P.dd p.1, P.dd p.2)
  have t c (a:Tame c):Tame (u c):=.law _ (.mul (by tame) g)
  have d {x y:P.Lab D} (e:Ag P.H (P.H*P.w) x y):P.dd x=P.dd y:=funext fun i=>(e _ i.1.is_le _ (mem_Icc.1 i.2.2).2).2
  have v c:Inv P.H (P.H*P.w) (u c):=fun x y e=>by simp only [u,d e,(Prod.mk.inj e.p).1]
  trans E (P.nu R) fun x=>u (1+·.2) x+(P.top x).2*u (fun _=>1) x;swap;unfold u;ec x y;dsimp [tl];/-> x y : P.Lab D  ⊢ (1 + ↑(y.1 (P.ix P.H (↑P.H * ↑P.w)))) / (1 + ↑(y.1 (P.ix 0 0)) + ↑(x.1 (P.ix 0 0))) * G (P.dd x, P.dd y) + ↑(x.1 (P.ix P.H (↑P.H * ↑P.w))) * (1 / (1 + ↑(y.1 (P.ix 0 0)) + ↑(x.1 (P.ix 0 0))) * G (P.dd x, P.dd y)) = (1 + (↑(y.1 (P.ix P.H (↑P.H * ↑P.w))) + ↑(x.1 (P.ix P.H (↑P.H * ↑P.w))))) / (1 + (↑(y.1 (P.ix 0 0)) + ↑(x.1 (P.ix 0 0)))) * G (P.dd x, P.dd y) -/ ring
  --> ⊢ (E (P.PE R) fun x => G (P.he0 R x)) = E (P.nu R) fun x => u (fun x => 1 + ↑x.2) x + ↑(P.top x).2 * u (fun x => 1) x
  rw [P.stat R le_rfl (k:=P.H*P.w) (g:=fun x=>u (1+·.2) x+(P.top x).2*u (fun _=>1) x) (fun x y e=>by simp only [v _ x y e,e _ le_rfl _ le_rfl]) (by have:=t (1+·.2) (by tame);have:=t _ (.const 1);clear_value u;tame),E_add,
    show E (P.Φ R (P.nu R)) (fun x=>(P.top x).2*_)=_ from Ni.mean R (P.ni R P.H) le_rfl (v _) (t _ (.const 1))]
  --> ⊢ (E (P.PE R) fun x => G (P.he0 R x)) = E (P.Φ R (P.nu R)) (u fun x => 1 + ↑x.2) + E P.cl fun c => E P.φ fun f => ↑((P.vis P.H (↑P.H * ↑P.w + ↑↑c.2.1.1) f).elim 1 P.ξ) * E (T (P.nu R)) fun y => E (T (P.nu R)) fun z => ↑(mg (P.lam c.1) (P.top y).1 (P.top z).1) * u (fun x => 1) (P.ee R c f y z)
  simp only [PE,E_push,E_wt,E_prd P.cl,E_prd P.φ,Φ,E_bind,E_smul,E_dirac];rw [←E_add];refine E_congr fun c=>?_;rw [←E_add];refine E_congr fun f=>?_
  --> c : P.C;  f : Fin 2
  --> ⊢ (E (prd (P.rh R) (prd (P.rh R) (P.rh R))) fun y => P.fE (c, f, y) * G (P.he0 R (P.dis (c, f, y)))) = (E (T (P.nu R)) fun x => E (T (P.nu R)) fun x_1 => tl (P.top x) * tl (P.top x_1) * u (fun x => 1 + ↑x.2) (P.ee R c f x x_1)) + … * E (T (P.nu R)) fun y => E (T (P.nu R)) fun z => ↑(mg (P.lam c.1) (y.1 (P.ix 0 0)) (z.1 (P.ix 0 0))) * u (fun x => 1) (P.ee R c f y z)
  rw [E_prd,E_comm _ _ (by exact (P.pfE.t.mul (P.tdis.fn (G <|P.he0 R ·))).comp (f:=fun p=>(c,f,p)) (by tame)),vis,if_pos ⟨h,by have:=h.pos;have:=P.w0.pos;/-> this✝ : 0 < P.H;  this : 0 < P.w  ⊢ 0 < ↑P.H * ↑P.w + ↑↑c.2.1.1 -/ pos⟩]
  --> ⊢ (E (prd (P.rh R) (P.rh R)) fun y => E (P.rh R) fun x => P.fE (c, f, x, y) * G (P.he0 R (P.dis (c, f, x, y)))) = … + ↑((some f).elim 1 P.ξ) * …
  ev [u,dd_ee,he0,dis];ec y z x;generalize G _=r;simp only [top,pr,ee,P.ed_ix _ _ _ _ _ P.H.zero_le];simp [ed,vis,P.ix0 (_-_),fE,rat,qq,see,tl,mg];/-> y z x : P.Lab D;  r : ℝ  ⊢ (long) -/ fr
def tau (y:P.Ix→ D) := tl (val (y (P.ix P.G 0)),P.gv val (P.H*P.w) y)
def score (sE) (sV:_→ℝ) := E (P.PE R) sE+3*E (P.rh R) fun y=>tl (P.top y)*sV (P.dd y)
lemma tl1 (x:P2) : E (P.rh R) (fun y=>tl (P.top y+x))=E (P.rh R) fun y=>1+(x.2-x.1)*(1/(1+(P.top y).1+x.1)) := by
  rw [←sub_eq_zero,←Ni.v (P.ni R P.H) (t:=0) (k:=0) (j:=P.H*P.w) (g:=fun y=>1/(1+(P.pr 0 0 y).1+x.1)) (by tame) (fun _ _ e=>by beta_reduce;rw [e.p]) (by simp) le_rfl (by pos)]
  --> ⊢ (… - …) = E (T (P.it R P.H)) fun y => (↑(y.1 (P.ix P.H (↑P.H * ↑P.w))) - ↑(y.1 (P.ix 0 0))) * (1 / (1 + ↑(P.pr 0 0 y).1 + ↑x.1))
  ec y;dsimp [tl];/-> y : P.Lab D  ⊢ (1 + (↑(y.1 (P.ix P.H (↑P.H * ↑P.w))) + ↑x.2)) / (1 + (↑(y.1 (P.ix 0 0)) + ↑x.1)) - (1 + (↑x.2 - ↑x.1) * (1 / (1 + ↑(y.1 (P.ix 0 0)) + ↑x.1))) = … * (1 / (1 + ↑(y.1 (P.ix 0 0)) + ↑x.1)) -/ fr
lemma ms_PE (h:P.G<P.H) : ms (P.PE R)=20 := (P.PE_he R h 0 fun _=>1).trans (by
  --> ⊢ (E (P.nu R) fun x => E (P.rh R) fun y => tl (P.top (y + x)) * 1) = 20
  simp only [mul_one];refine (E_congr fun x=>P.tl1 R (P.top x)).trans ?_;lin [ms_T,ms_nu,add_eq_left]
  --> ⊢ (E (P.nu R) fun x => (↑(x.1 (P.ix P.H (↑P.H * ↑P.w))) - ↑(x.1 (P.ix 0 0))) * E (P.rh R) fun x_1 => 1 / (1 + ↑(x_1.1 (P.ix 0 0)) + ↑(x.1 (P.ix 0 0)))) = 0
  exact P.ni R _ (by tame) (fun _ _ e=>E_congr fun _=>congr(_/(_+($e.p).1.toReal))) (by simp) le_rfl (by pos))
theorem plant (h:P.G<P.H) {w:Fin P.J→ℝ} {sE K} {sV:_→ℝ} (so:Sc (P.he R) slot Prod.fst (w ·.1) sE (sV ·.sum) K) {θ b:ℝ} (t0:0<θ) (t1:θ≤1) (w1:∀c,w c≤1)
    (hb:θ*b+20*θ^2<θ*P.score R sE sV+E (P.PE R) (log <|P.qh val ·)-E (P.QE R) (xl <|P.fE ·)+
      3*(E (conv (P.rh R) (P.nu R)) (fun y=>tl (P.top y)*log (P.tau val (P.dd y))+tl (P.top y)-P.tau val (P.dd y))-E (P.rh R) (ff <|P.top ·))) :
    Ach (pmf P.η (·) ·/20) w b := by
  have lc:Lc (P.dis (D:=D)):=P.tdis.fn
  obtain ⟨g,g1,g2⟩:=lc.ent (P.QE R) P.pfE;have:=P.pfE.good (P.QE R)
  --> g : P.C × Fin 2 × (P.Ix → D) × (P.Ix → D) × (P.Ix → D) → ℝ
  --> g1 : ∀ (a : P.C × Fin 2 × (P.Ix → D) × (P.Ix → D) × (P.Ix → D)), pmf (wt (P.QE R) P.fE) P.dis a * exp (g a) = pmf (P.QE R) P.dis a
  --> g2 : (-E (P.QE R) fun x => xl (P.fE x)) ≤ E (wt (P.QE R) P.fE) fun x => g (P.dis x)
  --> this : Good (wt (P.QE R) P.fE)
  have s {X} [Fintype X] (m:Law X) (f:X→ℝ):∑x,pmf m (·) x/20*f x=E m f/20:=by simp only [div_mul_eq_mul_div,←sum_div];/-> ⊢ (∑ i, pmf m (fun x => x) i * f i) / 20 = E m f / 20 -/ rw [sum_pmf]
  have pm {X} [Fintype X] [TopologicalSpace X] [Sp X] (m:Law X) [Good m] (e:ms m=20):Pm (pmf m (·) ·/20):=⟨by have:=pm_pmf m;pos,by simpa [e] using s m fun _=>1⟩
  have:Good (P.PE R):=.push _ _ P.tdis
  refine .map (p:=pmf (prd P.hl (prd P.hl P.hl)) (·)) (pm _ P.m.1).p0 ⟨pm_pmf _,by simpa [P.m] using sum_pmf (σ:=(·)) (prd P.hl (prd P.hl P.hl)) fun _=>1⟩ w1 ?_
  --> ⊢ Ach (fun c => pmf P.η (fun x => x) c.1 / 20 * pmf (prd P.hl (prd P.hl P.hl)) (fun x => x) c.2) (fun x => w x.1) b
  convert! bridge (P.nu R) P.dd P.tdd (by simp) (P.kr R val) so (fun _=>mul_nonneg (pm_pmf ..) (P.rat0 ..).le) (b:=b) t0 t1 (w1 ·.1) (pm P.cl (by simp [cl,P.m]))
    (fun _ _=>Fin.is_le') (pm _ (P.ms_PE R h)) (g:=fun e=>g e+log (P.qh val e)+θ*sE e) (ρ:=(tl <|P.top ·)) (by tame) (by simpa using P.tl1 R 0)
    (fun i G=>by rw [s,P.PE_he R h];ring) (fun e=>?_) (P.tau val) (by unfold tau;pos) (by rw [s];lin [];change _≤ E (P.PE R) g at g2;lin [score,rh] at hb g2;linear_combination hb+g2) using 2
  --> x✝ : Fin P.J × (Fin P.w × Fin P.N) × (Fin P.w × Fin P.N) × Fin P.w × Fin P.N
  --> ⊢ pmf P.η (fun x => x) x✝.1 / 20 * pmf (prd P.hl (prd P.hl P.hl)) (fun x => x) x✝.2 = pmf P.cl (fun x => x) x✝ / 20
  · simp only [pmf,cl,E_prd P.η,ind2 (X:=Fin P.J),E_mul,E_mulr];/-> ⊢ ((E P.η fun x => ind x x✝.1) / 20 * E (prd P.hl (prd P.hl P.hl)) fun x => ind x x✝.2) = ((E P.η fun x => ind x x✝.1) * E (prd P.hl (prd P.hl P.hl)) fun x => ind x x✝.2) / 20 -/ ring
  --> e : P.Th (P.Ix → D)
  --> ⊢ pmf (P.PE R) (fun x => x) e / 20 * exp (g e + log (P.qh val e) + θ * sE e) ≤ pmf P.cl (fun x => x) e.1 / 20 * (pmf P.φ (fun x => x) e.2.1 * P.qh val e) * exp (θ * sE e) * ∏ i, pmf (T (P.nu R)) (⇑P.dd) (P.he R e i).2
  rw [Real.exp_add,Real.exp_add,Real.exp_log (P.rat0 ..),←mul_assoc,←mul_assoc,div_mul_eq_mul_div,show pmf (P.PE R) (·) e*_=_ from g1 e]
  --> ⊢ pmf (P.QE R) P.dis e / 20 * P.rat P.ξ (P.gv val) (P.gv val) e * exp (θ * sE e) ≤ …
  simp [pmf,dis,ind2 _ e,ind2 _ e.2,ind2 _ e.2.2,ind2 _ e.2.2.2,E_mul,E_mulr,Fin.prod_univ_three,he,he0,rt,ro];eqr
end Par
end A
end

end

section -- A.Round

set_option autoImplicit false
noncomputable section
namespace A
open Finset Filter Topology
open scoped NNReal
open Real (exp log)
/-! Rounded messages are close to the exact ones. -/
open Classical
attribute [local irreducible] Par.ee
variable {X D:Type} [TopologicalSpace X] [Sp X] [Fintype D] [AddCommMonoid D] [TopologicalSpace D] [Sp D] [Mn D] {val:D→ℝ≥0}
abbrev dl (a b:ℝ≥0) : ℝ := |(a:ℝ)-b|
def L1 (f:P2→ℝ) := ∀x a b,f (x,a)≤ f (x,b)+dl a b
def Wl (m n:Law P2) (δ:ℝ) := ∀f,Tame f→ L1 f→ E m f≤ E n f+δ
variable {m n:Law P2} [Good m] [Good n] {δ ε:ℝ} {f:P2→ℝ} {B:ℝ≥0}
lemma L1.sh (h:L1 f) (z:P2) : L1 (f <|z+·) := fun x a b=>by simpa [dl] using! h (z.1+x) (z.2+a) (z.2+b)
lemma L1.law (m:Law X) [Good m] {c} (e:ms m=c) (p:0<c) {F:P2→ X→ℝ} (h:∀x,L1 (F · x)) (t:Tame fun p:_×_=>F p.1 p.2:=by tame) : L1 fun p=>E m (F p)/c := fun x a b=>by
  --> ⊢ (fun p => E m (F p) / c) (x, a) ≤ (fun p => E m (F p) / c) (x, b) + dl a b
  beta_reduce;grw [E_mono m (h · x a b)];lin [e];/-> ⊢ (E m (F (x, b)) + c * dl a b) / c ≤ E m (F (x, b)) / c + dl a b -/ eqr
lemma l1d : L1 fun p=>dl p.1 p.2 := fun _ _ _=>by grind
lemma Wl.t (h:Wl m n δ) (a:ms m=20) (b:ms n=20) : Wl (T m) (T n) δ := fun f t l=>by
  --> ⊢ E (T m) f ≤ E (T n) f + δ
  have:=(sm_pw m f).le ((sm_pw n f).add ((Sm.pow 20).sh.mul δ)) fun k=>by
    --> k : ℕ  ⊢ E (pw m k) f ≤ E (pw n k) f + δ * (↑k * 20 ^ (k - 1))
    induction k generalizing f with
    --> ⊢ E (pw m 0) f ≤ E (pw n 0) f + δ * (↑0 * 20 ^ (0 - 1))
    | zero=>simp [pw]
    | succ k i=>
      --> i : ∀ (f : P2 → ℝ), Tame f → L1 f → E (pw m k) f ≤ E (pw n k) f + δ * (↑k * 20 ^ (k - 1))
      --> ⊢ E (pw m (k + 1)) f ≤ E (pw n (k + 1)) f + δ * (↑(k + 1) * 20 ^ (k + 1 - 1))
      have u:=i (op n f ·/20) (by tame) (.law n b (by pos) fun z=>by simpa only [add_comm] using l.sh z)
      --> u : (E (pw m k) fun x => op n f x / 20) ≤ (E (pw n k) fun x => op n f x / 20) + δ * (↑k * 20 ^ (k - 1))
      have v:E (pw m k) (op m f)≤ E _ (op n f ·+δ):=E_mono _ fun z=>h _ (by tame) (l.sh z)
      --> v : E (pw m k) (op m f) ≤ E (pw m k) fun x => op n f x + δ
      lin [ms_pw,a] at u v;rw [pw,pw,E_conv,E_conv];/-> u : E (pw m k) (op n f) / 20 ≤ E (pw n k) (op n f) / 20 + δ * (↑k * 20 ^ (k - 1));  v : E (pw m k) (op m f) ≤ E (pw m k) (op n f) + 20 ^ k * δ  ⊢ E (pw m k) (op m f) ≤ E (pw n k) (op n f) + δ * (↑(k + 1) * 20 ^ (k + 1 - 1)) -/ cases k<;>push_cast [Nat.add_sub_cancel] at u⊢<;>linear_combination v+20*u
  --> this : exp (ms m) * E (T m) f ≤ exp (ms n) * E (T n) f + δ * exp 20
  rw [a,b] at this;field_simp at this;/-> this : E (T m) f ≤ E (T n) f + δ -/ exact this
def Sat (val:D→ℝ≥0) (B:ℝ≥0) := 1≤ B∧val 0=0∧∀a b,val (a+b)=min (val a+val b) B
lemma Wl.sat [AddCommMonoid X] [Mn X] {ν:Law X} [Good ν] {u:X→ℝ≥0} {d:X→ D} (h:Wl (push ν fun x=>(u x,val (d x))) n (δ/B)) (s:Sat val B) (a:ms ν=20) (b:ms n=20)
    {Q} (q:E (T n) zz≤ Q) (e:u 0=0∧d 0=0∧∀x y,u (x+y)=u x+u y∧d (x+y)=d x+d y:=by simp) (t:Tame u:=by tame) (r:Tame d:=by tame) :
    Wl (push (T ν) fun x=>(u x,val (d x))) (T n) ((δ+Q)/B) := fun f v l=>by
  --> ⊢ E (push (T ν) fun x => (u x, val (d x))) f ≤ E (T n) f + (δ + Q) / ↑B
  have:=Good.push ν _ (t.pair (r.fn val));have:=one_pos.trans_le s.1
  --> this✝ : Good (push ν fun x => (u x, val (d x)));  this : 0 < B
  refine le_trans (le_of_eq ?_) ((h.t a b (fun p=>f (p.1,min p.2 B)) (by tame) fun x a b=>(l x _ (min b B)).trans (by simp [dl];grind only [abs,max_def,min_def])).trans ?_)
  --> ⊢ … = E (T (push ν fun x => (u x, val (d x)))) fun p => f (p.1, min p.2 B)
  · ev [E_T];congr 2;ext k;clear v l;induction k generalizing f with
    --> ⊢ (E (pw ν 0) fun x => f (u x, val (d x))) = E (pw (push ν fun x => (u x, val (d x))) 0) fun p => f (p.1, min p.2 B)
    | zero=>simp [pw,e,s.2]
    | succ k i=>
      --> k : ℕ
      --> i : ∀ (f : P2 → ℝ), (E (pw ν k) fun x => f (u x, val (d x))) = E (pw (push ν fun x => (u x, val (d x))) k) fun p => f (p.1, min p.2 B)
      --> ⊢ (E (pw ν (k + 1)) fun x => f (u x, val (d x))) = E (pw (push ν fun x => (u x, val (d x))) (k + 1)) fun p => f (p.1, min p.2 B)
      simp +unfoldPartialApp only [pw,E_conv,op,e,s.2,E_push];rw [i fun p=>E ν fun x=>f (p.1+u x,min (p.2+val (d x)) B)]
      --> ⊢ (E (pw (push ν fun x => (u x, val (d x))) k) fun p => E ν fun x => f ((p.1, min p.2 B).1 + u x, min ((p.1, min p.2 B).2 + val (d x)) B)) = E (pw (push ν fun x => (u x, val (d x))) k) fun x => E ν fun x_1 => f ((x + (u x_1, val (d x_1))).1, min (x + (u x_1, val (d x_1))).2 B)
      ec p x;/-> p : P2;  x : X  ⊢ f (p.1 + u x, min (min p.2 B + val (d x)) B) = f ((p + (u x, val (d x))).1, min (p + (u x, val (d x))).2 B) -/ simp [←min_add_add_right,min_assoc]
  --> ⊢ (E (T n) fun p => f (p.1, min p.2 B)) + δ / ↑B ≤ E (T n) f + (δ + Q) / ↑B
  grw [←q,E_mono (T n) (g:=fun p=>f p+zz p/B) fun p=>(l _ _ p.2).trans (add_le_add le_rfl ?_)];lin [];/-> ⊢ E (T n) f + E (T n) zz / ↑B + δ / ↑B ≤ E (T n) f + (δ + E (T n) zz) / ↑B -/ eqr
  --> p : P2  ⊢ dl (min p.2 B) p.2 ≤ zz p / ↑B
  obtain h|h:=le_total p.2 B<;>simp [h,dl,abs_of_nonpos];/-> h : p.2 ≤ B  ⊢ 0 ≤ zz p / ↑B -/ pos
  --> h : B ≤ p.2  ⊢ ↑p.2 ≤ zz p / ↑B + ↑B
  rw [←sub_le_iff_le_add,le_div_iff₀ (by pos),zz];/-> ⊢ (↑p.2 - ↑B) * ↑B ≤ (1 + ↑p.2) ^ 2 -/ nlinarith [p.2.coe_nonneg,sq_nonneg (p.2-B:ℝ)]
lemma dl_mg (l a b z) : dl (mg l a z) (mg l b z)≤ l*dl a b/((1+a)*(1+z)) := by
  trans l*dl a b/((1+a)*(1+z))/(1+b);swap;/-> ⊢ ↑l * dl a b / ((1 + ↑a) * (1 + ↑z)) / (1 + ↑b) ≤ ↑l * dl a b / ((1 + ↑a) * (1 + ↑z)) -/ exact div_le_self (by pos) (by simp)
  --> ⊢ dl (mg l a z) (mg l b z) ≤ ↑l * dl a b / ((1 + ↑a) * (1 + ↑z)) / (1 + ↑b)
  rw [dl,show (mg l a z-mg l b z:ℝ)=l/((1+a)*(1+z))/(1+b)*(b-a) by push_cast;fr,abs_mul,abs_of_nonneg (by pos),abs_sub_comm];/-> ⊢ ↑l / ((1 + ↑a) * (1 + ↑z)) / (1 + ↑b) * |↑a - ↑b| ≤ ↑l * dl a b / ((1 + ↑a) * (1 + ↑z)) / (1 + ↑b) -/ eqr
def Eu (κ a b:Law P2) := push (prd κ (prd a b)) fun p=>mg2 p.1 p.2.1 p.2.2
instance {κ} [Good κ] : Good (Eu κ m n) := .push _ _
lemma Wl.eu {m'} [Good m'] (h:Wl m n δ) (h':Wl m' n δ) (a:ms m'=1) (b:ms n=1) {κ} (k:Bd κ B) : Wl (Eu κ m m') (Eu κ n n) (ms κ*(2*(1+B)*δ)) := fun f t i=>by
  --> ⊢ E (Eu κ m m') f ≤ E (Eu κ n n) f + ms κ * (2 * (1 + ↑B) * δ)
  have:=k.good;rw [←E_const];ev [Eu];merge;refine k.mono fun l o=>?_
  --> this : Good κ;  l : P2;  o : l.1 ≤ B ∧ l.2 ≤ B
  --> ⊢ (E m fun x => E m' fun y => f (mg2 l x y)) ≤ (E n fun x => E n fun y => f (mg2 l x y)) + 2 * (1 + ↑B) * δ
  have j z:L1 fun y=>f (mg2 l y z)/(1+B):=fun x a b=>by
    --> z : P2;  x a b : ℝ≥0
    --> ⊢ (fun y => f (mg2 l y z) / (1 + ↑B)) (x, a) ≤ (fun y => f (mg2 l y z) / (1 + ↑B)) (x, b) + dl a b
    dsimp [mg2];grw [i _ _ (mg l.2 b z.2),dl_mg,div_le_self (a:=_*_) (by pos) (one_le_mul_of_one_le_of_one_le (by simp) (by simp)),show (l.2:ℝ)≤1+B by grw [o.2];simp];/-> ⊢ (f (mg l.1 x z.1, mg l.2 b z.2) + (1 + ↑B) * dl a b) / (1 + ↑B) ≤ f (mg l.1 x z.1, mg l.2 b z.2) / (1 + ↑B) + dl a b -/ eqr
  have u:=h _ (by tame) (.law m' a one_pos j);have v:=h' _ (by tame) (.law n b one_pos j)
  --> u : (E m fun p => (E m' fun x => f (mg2 l p x) / (1 + ↑B)) / 1) ≤ (E n fun p => (E m' fun x => f (mg2 l p x) / (1 + ↑B)) / 1) + δ
  --> v : (E m' fun p => (E n fun x => f (mg2 l p x) / (1 + ↑B)) / 1) ≤ (E n fun p => (E n fun x => f (mg2 l p x) / (1 + ↑B)) / 1) + δ
  lin [div_one] at u v;rw [E_comm m' n (by tame)] at v;conv_lhs at v=>enter [1,2,y,2,z];rw [mg2,mg_comm,mg_comm l.2]
  --> u : (E m fun x => E m' fun x_1 => f (mg2 l x x_1)) / (1 + ↑B) ≤ (E n fun x => E m' fun x_1 => f (mg2 l x x_1)) / (1 + ↑B) + δ
  --> v : (E n fun y => E m' fun z => f (mg l.1 y.1 z.1, mg l.2 y.2 z.2)) / (1 + ↑B) ≤ (E n fun x => E n fun x_1 => f (mg2 l x x_1)) / (1 + ↑B) + δ
  field_simp at u v;/-> u : (E m fun x => E m' fun x_1 => f (mg2 l x x_1)) ≤ (E n fun x => E m' fun x_1 => f (mg2 l x x_1)) + (1 + ↑B) * δ;  v : (E n fun x => E m' fun x_1 => f (mg2 l x x_1)) ≤ (E n fun x => E n fun x_1 => f (mg2 l x x_1)) + (1 + ↑B) * δ -/ linarith
def Pr (κ β:Law P2) : ℕ→ Law P2 | 0=>β | t+1=>Eu κ (T (Pr κ β t)) (T (Pr κ β t))
instance (t) : Good (Pr m n t) := by induction t<;>rw [Pr]<;>infer_instance
abbrev indep (μ:Law ℝ≥0) := |(20:ℝ)⁻¹|•prd μ μ
lemma log_dl (a b:ℝ≥0) {ρ} (p:0≤ρ) (e:0<ε) : ρ*log (1+dl a b)≤ε*ρ^2+dl a b/ε := by
  have u:=Real.sq_sqrt (abs_nonneg _:0≤ dl a b);have v:=Real.sqrt_nonneg (dl a b)
  --> u : √|↑a - ↑b| ^ 2 = |↑a - ↑b|;  v : 0 ≤ √(dl a b)
  grw [show log (1+dl a b)≤2*√(dl a b) from (Real.log_le_iff_le_exp (by pos)).2 (le_trans (by nlinarith) (Real.quadratic_le_exp_of_nonneg (by pos)))]
  --> ⊢ ρ * (2 * √(dl a b)) ≤ ε * ρ ^ 2 + dl a b / ε
  field_simp;/-> ⊢ ρ * 2 * √(dl a b) * ε ≤ ρ ^ 2 * ε ^ 2 + dl a b -/ linarith [sq_nonneg (ε*ρ-√(dl a b))]
lemma le_dl (a b:ℝ≥0) : 1+a≤(1+b)*(1+dl a b)∧1+b≤(1+a)*(1+dl a b) := by
  constructor<;>nlinarith [abs_le.1 (le_refl (dl a b)),a.coe_nonneg,b.coe_nonneg]
def pz (l:ℝ≥0) (y:T3 ℝ≥0) : ℝ := (1+y.1)*(1+y.2.1)*(1+y.2.2)+l
lemma pz_dl (l y z) : log (pz l y)≤ log (pz l z)+log (1+dl y.1 z.1)+log (1+dl y.2.1 z.2.1)+log (1+dl y.2.2 z.2.2) := by
  unfold pz;simp (disch:=positivity) only [←Real.log_mul];gcongr 1
  --> ⊢ (1 + ↑y.1) * (1 + ↑y.2.1) * (1 + ↑y.2.2) + ↑l ≤ ((1 + ↑z.1) * (1 + ↑z.2.1) * (1 + ↑z.2.2) + ↑l) * (1 + dl y.1 z.1) * (1 + dl y.2.1 z.2.1) * (1 + dl y.2.2 z.2.2)
  grw [(le_dl y.1 z.1).1,(le_dl y.2.1 z.2.1).1,(le_dl y.2.2 z.2.2).1,←sub_nonneg];ring_nf;/-> ⊢ 0 ≤ ↑l * dl y.1 z.1 + ↑l * dl y.1 z.1 * dl y.2.1 z.2.1 + ↑l * dl y.1 z.1 * dl y.2.1 z.2.1 * dl y.2.2 z.2.2 + ↑l * dl y.1 z.1 * dl y.2.2 z.2.2 + ↑l * dl y.2.1 z.2.1 + ↑l * dl y.2.1 z.2.1 * dl y.2.2 z.2.2 + ↑l * dl y.2.2 z.2.2 -/ pos
lemma dl_tl (l a b) (y z:P2) : tl y*tl z*dl (mg l y.2 z.2) (mg l a b)≤ l*((1+dl y.2 a)*(1+dl z.2 b)-1) := by
  rw [dl,show (mg l y.2 z.2-mg l a b:ℝ)=mg l y.2 z.2*((a-y.2)/(1+a)+(b-z.2)/(1+b)-(a-y.2)/(1+a)*((b-z.2)/(1+b))) by push_cast;/-> ⊢ ↑l / ((1 + ↑y.2) * (1 + ↑z.2)) - ↑l / ((1 + ↑a) * (1 + ↑b)) = ↑l / ((1 + ↑y.2) * (1 + ↑z.2)) * … -/ fr]
  --> ⊢ tl y * tl z * |↑(mg l y.2 z.2) * ((↑a - ↑y.2) / (1 + ↑a) + (↑b - ↑z.2) / (1 + ↑b) - (↑a - ↑y.2) / (1 + ↑a) * ((↑b - ↑z.2) / (1 + ↑b)))| ≤ …
  have this a y:|(NNReal.toReal a-NNReal.toReal y)/(1+a)|≤ dl y a:=by rw [abs_div,abs_sub_comm];/-> ⊢ |↑y - ↑a| / |1 + ↑a| ≤ dl y a -/ exact div_le_self (by pos) (by simp [le_abs])
  have t y:tl y≤1+y.2:=div_le_self (by pos) (by simp)
  grw [abs_mul,abs_sub,abs_add_le,abs_mul,this,this,t,t,NNReal.abs_eq];push_cast;/-> ⊢ (1 + ↑y.2) * (1 + ↑z.2) * (↑l / ((1 + ↑y.2) * (1 + ↑z.2)) * (dl y.2 a + dl z.2 b + dl y.2 a * dl z.2 b)) ≤ … -/ eqr
namespace Par
variable (P:Par) (R:Rule P.J P.N D) (val B)
structure Ap : Prop where
  s : Sat val B
  r : ∀j v a b,dl (val (R.st j v a b)) (mg (P.lam j*v.elim 1 P.ξ) (val a) (val b))≤1/B
  i : ∀f:ℝ≥0→ℝ,Tame f→(∀a b,f a≤ f b+dl a b)→ E P.ι (f <|val <|R.ini ·)≤ E P.μ f/20+1/B
  b : ∀j (v:Option _),P.lam j*v.elim 1 P.ξ≤ P.S.R
abbrev jt (ν:Law (P.Lab D)) (i j) := push ν fun y=>(y.1 i,val (y.2 j))
def C1 (S:Sys) (μ:Law ℝ≥0) : ℕ→ℝ | 0=>20 | t+1=>40*(1+S.R)*(C1 S μ t+E (T (Pr S.κ (indep μ) t)) zz)+20
abbrev er (i j) (y:P.Lab D) := dl (y.1 i) (val (y.2 j))
lemma Tm {t} (h:t≤ P.H) (k f) (a:Tame f:=by tame) : E (P.rh R) (f <|P.pr t k ·)=E (T (P.S.M P.w (t-P.G) k)) f := P.Tpr (P.marg R h k) f
lemma early {t} (h:t≤ P.H) (l:t≤ P.G) (k) : E (P.rh R) (fun y=>dl (y.1 (P.ix 0 0)) (y.1 (P.ix t k)))≤0 :=
  (P.Tm R h k fun p=>dl p.1 p.2).trans_le (by simp [l,Sys.M,P.e,T_push,dl])
lemma untilt {t} (h:t≤ P.H) (l:t≤ P.G) (k g) (a:Tame g) : E (P.rh R) (fun y=>tl (P.pr t k y)*g y)=E (P.rh R) g := by
  rw [←sub_eq_zero,←E_sub];refine vanish (P.early R h l k) (by pos) fun y e=>?_
  --> y : P.Lab D;  e : dl (y.1 (P.ix 0 0)) (y.1 (P.ix t k)) = 0  ⊢ tl (P.pr t k y) * g y - g y = 0
  · simp [sub_eq_zero] at e;simp [tl,e];/-> e : y.1 (P.ix 0 0) = y.1 (P.ix t k)  ⊢ (1 + ↑(y.1 (P.ix t k))) / (1 + ↑(y.1 (P.ix t k))) * g y - g y = 0 -/ fr
variable {P R val B}
@[fun_prop] lemma tst {c:X→_} {y z:X→_} (v) (a:Tame c) (d:Tame y) (e:Tame z) : Tame fun x=>R.st (c x) v (y x) (z x) := (a.pair (d.pair e)).fn fun p=>R.st p.1 v p.2.1 p.2.2
lemma inv_jt (t k) (f:ℝ≥0→ D→ℝ) : Inv t k fun y:P.Lab D=>f (y.1 (P.ix 0 0)) (y.2 (P.ix t k)) := fun _ _ e=>congrArg₂ f (Prod.mk.inj e.p).1 (e _ le_rfl _ le_rfl).2
lemma Ap.base (a:P.Ap val B R) {t} (h:t≤ P.H) (l:t≤ P.G) (k) : Wl (P.jt val (P.nu R) (P.ix 0 0) (P.ix t k)) (Pr P.S.κ (indep P.μ) t) (C1 P.S P.μ t/B) := by
  have:=Tame.fin (·) val
  --> this : Tame fun x => val x
  induction t generalizing k with (intro f u v;rw [E_push])
  | zero=>
    --> h : 0 ≤ P.H;  l : 0 ≤ P.G;  f : P2 → ℝ;  u : Tame f;  v : L1 f
    --> ⊢ (E (P.nu R) fun x => f (x.1 (P.ix 0 0), val (x.2 (P.ix 0 k)))) ≤ E (Pr P.S.κ (indep P.μ) 0) f + C1 P.S P.μ 0 / ↑B
    rw [P.st0 R _ k _ (by tame) (inv_jt 0 k fun x d=>f (x,val d))]
    --> ⊢ (E (P.it R 0) fun y => f (y.1 (P.ix 0 0), val (y.2 (P.ix 0 k)))) ≤ …
    ev [it];grw [E_mono P.μ fun x=>a.i (f ⟨x,·⟩) (by tame) (v x)];lin [Pr,C1,P.m];simp;/-> ⊢ (E P.μ fun x => E P.μ fun x_1 => f (x, x_1)) / 20 ≤ 20⁻¹ * E P.μ fun x => E P.μ fun x_1 => f (x, x_1) -/ eqr
  | succ t i=>
    --> i : t ≤ P.H → t ≤ P.G → ∀ (k : ℤ), Wl (jt val P (P.nu R) (P.ix 0 0) (P.ix t k)) (Pr P.S.κ (indep P.μ) t) (C1 P.S P.μ t / ↑B)
    --> h : t + 1 ≤ P.H;  l : t + 1 ≤ P.G;  f : P2 → ℝ;  u : Tame f;  v : L1 f
    --> ⊢ (E (P.nu R) fun x => f (x.1 (P.ix 0 0), val (x.2 (P.ix (t + 1) k)))) ≤ E (Pr P.S.κ (indep P.μ) (t + 1)) f + C1 P.S P.μ (t + 1) / ↑B
    have j:=inv_jt (P:=P) (t+1) k fun x d=>f (x,val d)
    --> j : Inv (t + 1) k fun y => f (y.1 (P.ix 0 0), val (y.2 (P.ix (t + 1) k)))
    have i k:=(i (by omega) (by omega) k).sat a.s (by simp) (by cases t<;>simp [Pr,Eu,P.e,P.m]) le_rfl
    --> i : ∀ (k : ℤ), Wl (push (T (P.nu R)) fun x => (x.1 (P.ix 0 0), val (x.2 (P.ix t k)))) (T (Pr P.S.κ (indep P.μ) t)) ((C1 P.S P.μ t + E (T (Pr P.S.κ (indep P.μ) t)) zz) / ↑B)
    have this i j:Good (P.jt val (P.rh R) i j):=.push _ _
    rw [P.stat R h j,Ni.phi R (P.ni R _) h j (by tame)];simp (disch:=first|omega|tame) only [P.untilt R]
    --> ⊢ (E P.cl fun c => E P.φ fun f_1 => E (P.rh R) fun y => E (P.rh R) fun y_1 => f ((P.ee R c f_1 y y_1).1 (P.ix 0 0), val ((P.ee R c f_1 y y_1).2 (P.ix (t + 1) k)))) ≤ …
    rw [cl,E_prd,E_fin P.η]
    --> ⊢ (E (prd P.hl (prd P.hl P.hl)) fun y => E P.η fun x => E P.φ fun f_1 => E (P.rh R) fun y_1 => E (P.rh R) fun y_2 => f ((P.ee R (x, y) f_1 y_1 y_2).1 (P.ix 0 0), val ((P.ee R (x, y) f_1 y_1 y_2).2 (P.ix (t + 1) k)))) ≤ …
    refine (E_mono _ (fun c=>le_trans ?_ (add_le_add_left ((i (k+c.1.1-c.2.1.1)).eu (i (k+c.1.1-c.2.2.1)) (by simp) (by simp) P.S.a f u v) (20*(1/B)))) (.finite _)).trans (by simp [P.m,P.e,Pr,C1];eqr)
    --> c : T3 P.Hc
    --> ⊢ (E P.η fun x => E P.φ fun f_1 => E (P.rh R) fun y => E (P.rh R) fun y_1 => f ((P.ee R (x, c) f_1 y y_1).1 (P.ix 0 0), val ((P.ee R (x, c) f_1 y y_1).2 (P.ix (t + 1) k)))) ≤ E (Eu P.S.κ (push (T (P.nu R)) fun x => (x.1 (P.ix 0 0), val (x.2 (P.ix t (k + ↑↑c.1.1 - ↑↑c.2.1.1))))) (push (T (P.nu R)) fun x => (x.1 (P.ix 0 0), val (x.2 (P.ix t (k + ↑↑c.1.1 - ↑↑c.2.2.1)))))) f + 20 * (1 / ↑B)
    simp only [ee,de,P.ed_ix _ _ _ _ _ h,P.ed_ix _ _ _ _ _ P.H.zero_le];simp only [ed,vis,l.not_gt,Nat.not_lt_zero,false_and,if_false,t.add_one_ne_zero]
    --> ⊢ (E P.η fun x => E P.φ fun f_1 => E (P.rh R) fun y => E (P.rh R) fun y_1 => f (mg (P.lam x * none.elim 1 P.ξ) (y.1 (P.ix (0 - 1) (0 + ↑↑c.1.1 - ↑↑c.2.1.1))) (y_1.1 (P.ix (0 - 1) (0 + ↑↑c.1.1 - ↑↑c.2.2.1))), val (R.st x none (y.2 (P.ix (t + 1 - 1) (k + ↑↑c.1.1 - ↑↑c.2.1.1))) (y_1.2 (P.ix (t + 1 - 1) (k + ↑↑c.1.1 - ↑↑c.2.2.1)))))) ≤ …
    refine (E_mono _ (fun j=>E_mono _ fun _=>E_mono _ (fun y=>E_mono _ (fun z=>(v ..).trans (add_le_add le_rfl (a.r ..))))) (.finite _)).trans ?_
    --> ⊢ (E P.η fun j => E P.φ fun x => E (P.rh R) fun y => E (P.rh R) fun z => f (mg (P.lam j * none.elim 1 P.ξ) … (z.1 …), mg (P.lam j * none.elim 1 P.ξ) (val …) (val (z.2 …))) + 1 / ↑B) ≤ …
    simp [E_add,P.m,Eu,P.e,P.ix0 (_-_)]
def Q2 (S:Sys) := S.Q*(1+S.R)^2
def Er (P:Par) (R) (val:D→_) (B:ℝ≥0) (t) (δ:ℝ) := ∀k,E (P.nu R) (P.er val (P.ix t k) (P.ix t k))+Q2 P.S/B≤δ
lemma Ap.vert (a:P.Ap val B R) {t} (h:t≤ P.H) {k j} (e:E (P.nu R) (P.er val (P.ix t k) j)+Q2 P.S/B≤δ) : E (P.rh R) (P.er val (P.ix t k) j)≤δ := by
  have:=Tame.fin (·) val;have:=one_pos.trans_le a.s.1;have:=Good.push (P.nu R) fun y=>(y.1 (P.ix t k),y.1 (P.ix t k))
  --> this✝¹ : Tame fun x => val x;  this✝ : 0 < B
  --> this : Good (push (P.nu R) fun y => (y.1 (P.ix t k), y.1 (P.ix t k)))
  have p:=T_push (P.nu R) (fun y=>(y.1 (P.ix t k),y.1 (P.ix t k))) rfl (by simp)
  --> p : T (push (P.nu R) fun y => (y.1 (P.ix t k), y.1 (P.ix t k))) = push (T (P.nu R)) fun y => (y.1 (P.ix t k), y.1 (P.ix t k))
  refine (Wl.sat (δ:=δ*B-Q2 P.S) (Q:=Q2 P.S) (ν:=P.nu R) (u:=(·.1 (P.ix t k))) (d:=(·.2 j)) (fun f u v=>?_) a.s (by simp) (by simp)
    ((congr(E $p zz).trans (P.Tm R h k zz)).trans_le ((P.S.adm ..).q.trans (le_mul_of_one_le_right (Real.exp_nonneg _) (one_le_pow₀ (by simp))))) (by simp) (by tame) (by tame) _ (by tame) l1d).trans (by simp [p,dl];/-> ⊢ δ * ↑B / ↑B ≤ δ -/ eqr)
  --> f : P2 → ℝ;  u : Tame f;  v : L1 f
  --> ⊢ E (push (P.nu R) fun x => (x.1 (P.ix t k), val (x.2 j))) f ≤ E (push (P.nu R) fun y => (y.1 (P.ix t k), y.1 (P.ix t k))) f + (δ * ↑B - Q2 P.S) / ↑B
  grw [sub_div,mul_div_cancel_right₀ _ (by pos),←e];ev [add_sub_cancel_right];em y;rw [er,dl,abs_sub_comm];/-> y : P.Lab D  ⊢ f (y.1 (P.ix t k), val (y.2 j)) ≤ f (y.1 (P.ix t k), y.1 (P.ix t k)) + |↑(val (y.2 j)) - ↑(y.1 (P.ix t k))| -/ apply v
lemma Tc (k f) (a:Tame f:=by tame) : E (conv (P.rh R) (P.nu R)) (f <|P.pr P.H k ·)=E (conv (T (P.S.M P.w (P.H-P.G) k)) (P.S.M P.w (P.H-P.G) k)) f :=
  (E_congr fun y=>P.marg R le_rfl k (f <|P.pr P.H k y+·) (by tame)).trans (P.Tm R le_rfl k (op (P.S.M ..) f))
lemma Tq {t} (h:t≤ P.H) (k) : E (conv (P.rh R) (P.nu R)) (zz <|P.pr t k ·)≤20*Q2 P.S :=
  have a:=P.S.adm P.w (t-P.G) k
  (Sub.conv _ _ ⟨by tame,by pos,fun _ _=>by dsimp [zz];rw [←sub_nonneg];ring_nf;pos⟩ ((P.Tm R h k zz).trans_le a.q)
    ((P.marg R h k zz (by tame)).trans_le (a.2.mono (g:=fun _=>(1+P.S.R)^2) fun _ h=>by grw [←h.2]))).trans (by simp [a.1.ms,P.e,P.m,Q2];/-> ⊢ P.S.Q * (20 * (1 + ↑P.S.R) ^ 2) ≤ 20 * (P.S.Q * (1 + ↑P.S.R) ^ 2) -/ eqr)
lemma Ap.half (a:P.Ap val B R) {t} (h:t≤ P.H) {k j} (e:E (P.nu R) (P.er val (P.ix t k) j)+Q2 P.S/B≤δ) : E (conv (P.rh R) (P.nu R)) (P.er val (P.ix t k) j)≤40*δ := by
  have:=Tame.fin (·) val;have:=one_pos.trans_le a.s.1;have v:=a.vert h e;have p:0≤ E (P.nu R) (P.er val (P.ix t k) j):=by ep
  --> this✝ : Tame fun x => val x;  this : 0 < B;  v : E (P.rh R) (er val P (P.ix t k) j) ≤ δ
  trans E (P.rh R) (fun y=>E (P.nu R) fun x=>P.er val (P.ix t k) j y+P.er val (P.ix t k) j x)+E (conv (P.rh R) (P.nu R)) (zz <|P.pr t k ·)/B
  swap;grw [Tq h];lin [ms_T,ms_nu,mul_div_assoc];/-> ⊢ 20 * E (P.rh R) (er val P (P.ix t k) j) + E (P.nu R) (er val P (P.ix t k) j) + 20 * (Q2 P.S / ↑B) ≤ 40 * δ -/ linarith
  --> ⊢ … ≤ (E (P.rh R) fun y => E (P.nu R) fun x => er val P (P.ix t k) j y + er val P (P.ix t k) j x) + (E (conv (P.rh R) (P.nu R)) fun x => zz (P.pr t k x)) / ↑B
  ev [conv];em y x;have:(P.pr t k (y+x)).2-B≤ zz (P.pr t k (y+x))/B:=by generalize P.pr t k (y+x)=p;rw [le_div_iff₀ (by pos),zz];/-> y x : P.Lab D;  p : P2  ⊢ (↑p.2 - ↑B) * ↑B ≤ (1 + ↑p.2) ^ 2 -/ nlinarith [p.2.coe_nonneg,sq_nonneg (p.2-B:ℝ)]
  --> y x : P.Lab D
  --> ⊢ er val P (P.ix t k) j (y + x) ≤ er val P (P.ix t k) j y + er val P (P.ix t k) j x + zz (P.pr t k (y + x)) / ↑B
  have q:0≤ zz (P.pr t k (y+x))/B:=by pos
  generalize zz _/B=r at *;simp [er,dl,a.s.2] at this⊢;clear *-this q;/-> r : ℝ;  q : 0 ≤ r;  this : ↑(y.1 (P.ix t k)) + ↑(x.1 (P.ix t k)) ≤ r + ↑B  ⊢ |↑(y.1 (P.ix t k)) + ↑(x.1 (P.ix t k)) - min (↑(val (y.2 j)) + ↑(val (x.2 j))) ↑B| ≤ |↑(y.1 (P.ix t k)) - ↑(val (y.2 j))| + |↑(x.1 (P.ix t k)) - ↑(val (x.2 j))| + r -/ grind
lemma Ap.next (a:P.Ap val B R) {t} (h:t+1≤ P.H) (e:P.Er R val B t δ) : P.Er R val B (t+1) (20*(P.S.R*((1+δ)*(1+δ)-1)+1/B)+Q2 P.S/B) := fun k=>(add_le_add_iff_right _).2 (by
  --> ⊢ E (P.nu R) (er val P (P.ix (t + 1) k) (P.ix (t + 1) k)) ≤ 20 * (↑P.S.R * ((1 + δ) * (1 + δ) - 1) + 1 / ↑B)
  replace e k:=a.vert (Nat.le_of_lt h) (e k)
  --> e : ∀ (k : ℤ), E (P.rh R) (er val P (P.ix t k) (P.ix t k)) ≤ δ
  have:=Tame.fin (·) val;have:0≤δ:=le_trans (by ep) (e 0);have o:=P.tl1 R 0;simp at o
  --> o : (E (P.rh R) fun y => tl (P.top y)) = 1
  have j:Inv (t+1) k (P.er val (P.ix (t+1) k) (P.ix (t+1) k)):=fun _ _ e=>by simp only [er,e _ le_rfl _ le_rfl]
  have o k:E (P.rh R) (tl <|P.pr t k ·)=1:=by simpa [o] using (Ni.tilt (Ni.v (P.ni R P.H)) (k:=k) (g:=fun _=>1) (Nat.le_of_lt h) fun _ _ _=>rfl).symm
  rw [P.stat R h j,Ni.phi R (P.ni R _) h j (by tame)]
  --> ⊢ (E P.cl fun c => E P.φ fun f => E (T (P.it R P.H)) fun y => tl (P.pr (t + 1 - 1) (k + ↑↑c.2.1.1 - ↑↑c.2.2.1.1) y) * E (T (P.it R P.H)) fun z => tl (P.pr (t + 1 - 1) (k + ↑↑c.2.1.1 - ↑↑c.2.2.2.1) z) * er val P (P.ix (t + 1) k) (P.ix (t + 1) k) (P.ee R c f y z)) ≤ …
  trans E P.cl fun _=>E P.φ fun _=>P.S.R*((1+δ)*(1+δ)-1)+1/B;swap;/-> ⊢ (E P.cl fun x => E P.φ fun x => ↑P.S.R * ((1 + δ) * (1 + δ) - 1) + 1 / ↑B) ≤ … -/ simp [cl,P.m]
  --> ⊢ … ≤ E P.cl fun x => E P.φ fun x => ↑P.S.R * ((1 + δ) * (1 + δ) - 1) + 1 / ↑B
  obtain ⟨g,i,_⟩:∃g,P.er val (P.ix (t+1) k) (P.ix (t+1) k)=g∧Tame g:=⟨_,rfl,by tame⟩
  rw [i];refine E_mono _ (fun c=>E_mono _ (fun f=>?_) (.finite _)) (.finite _);set p:=k+c.2.1.1-c.2.2.1.1;set q:=k+c.2.1.1-c.2.2.2.1
  --> c : P.C;  f : Fin 2
  --> ⊢ (E (T (P.it R P.H)) fun y => tl (P.pr (t + 1 - 1) p y) * E (T (P.it R P.H)) fun z => tl (P.pr (t + 1 - 1) q z) * g (P.ee R c f y z)) ≤ …
  trans E (P.rh R) fun y=>E (P.rh R) fun z=>P.S.R*((1+P.er val (P.ix t p) (P.ix t p) y)*(1+P.er val (P.ix t q) (P.ix t q) z)-1)+tl (P.pr t p y)*tl (P.pr t q z)*(1/B)
  --> ⊢ … ≤ E (P.rh R) fun y => E (P.rh R) fun z => ↑P.S.R * ((1 + er val P (P.ix t p) (P.ix t p) y) * (1 + er val P (P.ix t q) (P.ix t q) z) - 1) + tl (P.pr t p y) * tl (P.pr t q z) * (1 / ↑B)
  · em y z;simp only [←i,er,ee,de,P.ed_ix _ _ _ _ _ h];dsimp [ed]
    --> y z : P.Lab D  ⊢ (long)
    grw [←a.b c.1 (P.vis (t+1) (k+c.2.1.1) f),←dl_tl _ _ _ (P.pr t p y) (P.pr t q z),←mul_add,←mul_assoc]
    · gcongr;exact (l1d ..).trans (add_le_add le_rfl (a.r ..))
    --> ⊢ 0 ≤ (1 + dl (y.1 (P.ix t p)) (val (y.2 (P.ix t p)))) * (1 + dl (z.1 (P.ix t q)) (val (z.2 (P.ix t q)))) - 1
    · ring_nf;/-> ⊢ 0 ≤ … + dl (y.1 (P.ix t p)) (val (y.2 (P.ix t p))) * … + dl (z.1 (P.ix t q)) (val (z.2 (P.ix t q))) -/ pos
  --> ⊢ (E (P.rh R) fun y => E (P.rh R) fun z => ↑P.S.R * ((1 + er val P (P.ix t p) (P.ix t p) y) * (1 + er val P (P.ix t q) (P.ix t q) z) - 1) + tl (P.pr t p y) * tl (P.pr t q z) * (1 / ↑B)) ≤ …
  lin [o,ms_T];gcongr;/-> ⊢ 0 ≤ 1 + E (P.rh R) (er val P (P.ix t q) (P.ix t q)) -/ exacts [add_nonneg zero_le_one (by ep),e _,e _])
lemma er_small (S:Sys) (t) (e:0<ε) : ∃δ>(0:ℝ),∀(D:Type) [Fintype D] [AddCommMonoid D] [TopologicalSpace D] [Sp D] [Mn D] (P:Par) R (val:D→_) B G,
    P.S=S→ P.Ap val B R→1/B≤δ→ G+t≤ P.H→ P.Er R val B G δ→ P.Er R val B (G+t) ε := by
  induction t generalizing ε with
  --> ⊢ ∃ δ > 0, ∀ (D : Type) [Fintype D] [inst : AddCommMonoid D] [inst_1 : TopologicalSpace D] [inst_2 : Sp D] [Mn D] (P : Par) (R : Rule P.J P.N D) (val : D → ℝ≥0) (B : ℝ≥0) (G : ℕ), P.S = S → Ap val B P R → 1 / ↑B ≤ δ → G + 0 ≤ P.H → P.Er R val B G δ → P.Er R val B (G + 0) ε
  | zero=>exact ⟨ε,e,by simp⟩
  | succ t i=>
    --> i : ∀ {ε : ℝ}, 0 < ε → ∃ δ > 0, ∀ (D : Type) [Fintype D] [inst : AddCommMonoid D] [inst_1 : TopologicalSpace D] [inst_2 : Sp D] [Mn D] (P : Par) (R : Rule P.J P.N D) (val : D → ℝ≥0) (B : ℝ≥0) (G : ℕ), P.S = S → Ap val B P R → 1 / ↑B ≤ δ → G + t ≤ P.H → P.Er R val B G δ → P.Er R val B (G + t) ε
    --> ⊢ ∃ δ > 0, ∀ (D : Type) [Fintype D] [inst : AddCommMonoid D] [inst_1 : TopologicalSpace D] [inst_2 : Sp D] [Mn D] (P : Par) (R : Rule P.J P.N D) (val : D → ℝ≥0) (B : ℝ≥0) (G : ℕ), P.S = S → Ap val B P R → 1 / ↑B ≤ δ → G + (t + 1) ≤ P.H → P.Er R val B G δ → P.Er R val B (G + (t + 1)) ε
    obtain ⟨x,p,q⟩:=((Continuous.tendsto (f:=fun δ:ℝ=>20*(S.R*((1+δ)*(1+δ)-1)+δ)+Q2 S*δ) (by fun_prop) 0).eventually_le_const (u:=ε) (by simpa)).exists_gt
    --> x : ℝ;  p : 0 < x;  q : 20 * (↑S.R * ((1 + x) * (1 + x) - 1) + x) + Q2 S * x ≤ ε
    obtain ⟨δ,d,i⟩:=i p;refine ⟨min x δ,by pos,fun D _ _ _ _ _ P R val B G s a b h e k=>?_⟩
    --> δ : ℝ;  d : δ > 0
    --> i : ∀ (D : Type) [Fintype D] [inst : AddCommMonoid D] [inst_1 : TopologicalSpace D] [inst_2 : Sp D] [Mn D] (P : Par) (R : Rule P.J P.N D) (val : D → ℝ≥0) (B : ℝ≥0) (G : ℕ), P.S = S → Ap val B P R → 1 / ↑B ≤ δ → G + t ≤ P.H → P.Er R val B G δ → P.Er R val B (G + t) x
    --> D : Type;  x✝⁴ : Fintype D;  x✝³ : AddCommMonoid D;  x✝² : TopologicalSpace D;  x✝¹ : Sp D;  x✝ : Mn D
    --> P : Par;  R : Rule P.J P.N D;  val : D → ℝ≥0;  B : ℝ≥0;  G : ℕ;  s : P.S = S;  a : Ap val B P R
    --> b : 1 / ↑B ≤ min x δ;  h : G + (t + 1) ≤ P.H;  e : P.Er R val B G (min x δ);  k : ℤ
    --> ⊢ E (P.nu R) (er val P (P.ix (G + (t + 1)) k) (P.ix (G + (t + 1)) k)) + Q2 P.S / ↑B ≤ ε
    simp only [Er,le_min_iff] at b e;have:0<S.Q:=Real.exp_pos _
    --> b : 1 / ↑B ≤ x ∧ 1 / ↑B ≤ δ
    --> e : ∀ (k : ℤ), E (P.nu R) (er val P (P.ix G k) (P.ix G k)) + Q2 P.S / ↑B ≤ x ∧ E (P.nu R) (er val P (P.ix G k) (P.ix G k)) + Q2 P.S / ↑B ≤ δ
    refine (a.next h (i D P R val B G s a b.2 (by omega) (e · |>.2)) k).trans ?_;/-> ⊢ 20 * (↑P.S.R * ((1 + x) * (1 + x) - 1) + 1 / ↑B) + Q2 P.S / ↑B ≤ ε -/ grw [←q,s,←mul_one_div (Q2 S),Q2,b.1]
variable (P R)
abbrev fx (ξ) (k:ℤ→ℤ) := P.rat ξ (fun _ (y:P.Lab D)=>(P.top y).1) fun j y=>y.1 (P.ix P.H (k j))
lemma pfx (ξ k) : Pos (P.fx (D:=D) ξ k) :=
  have h c f:Pos fun e:P.Th (P.Lab D)=>P.fx ξ k (c,f,e.2.2):=by dsimp only [fx,rat,qq,see];/-> ⊢ Pos fun e => ((1 + ↑(e.2.2.1.1 (P.ix P.H (k (0 - ↑↑c.2.1.1))))) * (1 + ↑(e.2.2.2.1.1 (P.ix P.H (k (0 - ↑↑c.2.2.1.1))))) * (1 + ↑(e.2.2.2.2.1 (P.ix P.H (k (0 - ↑↑c.2.2.2.1))))) + ↑(P.lam c.1 * ξ f)) / ((1 + ↑(e.2.2.1.1 (P.ix 0 0))) * (1 + ↑(e.2.2.2.1.1 (P.ix 0 0))) * (1 + ↑(e.2.2.2.2.1 (P.ix 0 0))) + ↑(P.lam c.1)) -/ tame
  have t:Tame fun e:P.Th (P.Lab D)=>(e.1,e.2.1):=by tame
  ⟨(t.cases _ fun c=>(h c.1 c.2).t:),(t.cases _ fun c=>(h c.1 c.2).i:),fun _=>P.rat0 ..⟩
lemma kk (ξ k κ) [Good κ] (e:∀f,E κ f=E P.η fun j=>E P.φ fun i=>f (P.lam j,P.lam j*ξ i)) :
    E (P.QE R) (xl <|P.fx ξ k ·)=KK κ (bar P.w (P.S.M P.w (P.H-P.G) <|k ·) 0) := by
  have:=(syK κ).t;have:=Tame.fin (·) ξ;have t k f (a:Tame f):=(P.Tm R le_rfl k f).symm
  --> this✝ : Tame fun p => KF κ p.1 p.2.1 p.2.2;  this : Tame fun x => ξ x
  --> t : ∀ (k : ℤ) (f : P2 → ℝ), Tame f → E (T (P.S.M P.w (P.H - P.G) k)) f = E (P.rh R) fun x => f (P.pr P.H k x)
  have u f (a:Tame f):E (bar P.w (P.S.M P.w (P.H-P.G) <|k ·) 0) f=E P.uo fun o=>E (P.rh R) (f <|P.pr P.H (k (0-o)) ·):=by simp only [E_avg,E_uo,t _ f a]
  clear t
  obtain ⟨g,i,tg⟩:∃g:Fin P.w×P.Lab D→ P2,(∀(o:Fin P.w) y,P.pr P.H (k (0-o)) y=g (o,y))∧Tame g:=
    ⟨fun p=>P.pr P.H (k (0-p.1)) p.2,fun _ _=>rfl,.cases (fun (o:Fin P.w) (p:_×_)=>P.pr P.H (k (0-o)) p.2) (.fst .id) (by intro;/-> i✝ : Fin P.w  ⊢ Tame fun p => P.pr P.H (k (0 - ↑↑i✝)) p.2 -/ tame)⟩
  have:Good (bar P.w (P.S.M P.w (P.H-P.G) <|k ·) 0):=inferInstance
  generalize bar _ _ _=m at *;unfold KK tri KF;simp (disch:=tame) only [E_comm m κ]
  --> m : Law P2
  --> u : ∀ (f : P2 → ℝ), Tame f → E m f = E P.uo fun o => E (P.rh R) fun x => f (P.pr P.H (k (0 - ↑↑o)) x)
  --> this : Good m
  --> ⊢ … = E κ fun y => E m fun x => E m fun x_1 => E m fun x_2 => xl (((1 + ↑x.2) * (1 + ↑x_1.2) * (1 + ↑x_2.2) + ↑y.2) / ((1 + ↑x.1) * (1 + ↑x_1.1) * (1 + ↑x_2.1) + ↑y.1))
  simp only [i] at u
  --> u : ∀ (f : P2 → ℝ), Tame f → E m f = E P.uo fun o => E (P.rh R) fun x => f (g (o, x))
  simp (disch:=tame) only [u]
  --> ⊢ … = E κ fun y => E P.uo fun o => E (P.rh R) fun x => E P.uo fun o_1 => E (P.rh R) fun x_1 => E P.uo fun o_2 => E (P.rh R) fun x_2 => xl (((1 + ↑(g (o, x)).2) * (1 + ↑(g (o_1, x_1)).2) * (1 + ↑(g (o_2, x_2)).2) + ↑y.2) / ((1 + ↑(g (o, x)).1) * (1 + ↑(g (o_1, x_1)).1) * (1 + ↑(g (o_2, x_2)).1) + ↑y.1))
  simp (disch:=tame) only [E_comm (P.rh R) P.uo];rw [e];ev [cl];ec j
  --> j : Fin P.J  ⊢ (long)
  simp [←i,fx,rat,qq,see,P.m,E_fin P.φ P.uo]
lemma three (a b c) (g:T3 P2→ℝ) (t:Tame g) : E (prd (P.rh R) (prd (P.rh R) (P.rh R))) (fun y=>(tl (P.top y.1)*tl (P.top y.2.1)*tl (P.top y.2.2)-
    tl (P.pr P.H a y.1)*tl (P.pr P.H b y.2.1)*tl (P.pr P.H c y.2.2))*g (P.pr P.H a y.1,P.pr P.H b y.2.1,P.pr P.H c y.2.2))=0 := by
  have u k (g:P2→ℝ) (t:Tame g):=Ni.tilt (Ni.v (P.ni R P.H)) (k:=k) le_rfl fun _ _ e=>congrArg g e.p
  --> u : ∀ (k : ℤ) (g : P2 → ℝ), Tame g → (E (T (P.it R P.H)) fun y => tl (P.top y) * g (P.pr P.H k y)) = E (T (P.it R P.H)) fun y => tl (P.pr P.H k y) * g (P.pr P.H k y)
  lin [sub_mul,mul_assoc,sub_eq_zero,fun x y=>u c (g ⟨x,y,·⟩) (by tame),fun x=>u b (fun y=>E (P.rh R) fun z=>tl (P.pr P.H c z)*g (x,y,P.pr P.H c z)) (by tame)]
  --> ⊢ (E (P.rh R) fun x => tl (P.top x) * E (T (P.it R P.H)) fun y => tl (P.pr P.H b y) * E (P.rh R) fun z => tl (P.pr P.H c z) * g (P.pr P.H a x, P.pr P.H b y, P.pr P.H c z)) = E (P.rh R) fun x => tl (P.pr P.H a x) * E (P.rh R) fun x_1 => tl (P.pr P.H b x_1) * E (P.rh R) fun x_2 => tl (P.pr P.H c x_2) * g (P.pr P.H a x, P.pr P.H b x_1, P.pr P.H c x_2)
  exact u a (fun x=>E (P.rh R) fun y=>tl (P.pr P.H b y)*E (P.rh R) fun z=>tl (P.pr P.H c z)*g (x,P.pr P.H b y,P.pr P.H c z)) (by tame)
lemma gain (a:P.Ap val B R) (e:P.Er R val B P.H (ε^2)) (p:0<ε) : E (P.QE R) (xl <|P.fx P.ξ (·) ·)-E (P.QE R) (xl <|P.fx 1 (·) ·)≤
    E (P.PE R) (log <|P.qh val ·)+ε*(120*((1+P.S.R)^2*P.S.Q^3+1)) := by
  have u:E (P.QE R) (fun e=>(P.fE e-P.fx P.ξ (·) e)*(log (P.fx P.ξ (·) e)-log (P.fx 1 (·) e)))=E P.cl fun _=>E P.φ fun _=>0:=by
    refine E_congr (m:=P.cl) fun c=>E_congr (m:=P.φ) fun f=>?_
    --> c : P.C;  f : Fin 2
    --> ⊢ (LinearMap.pi fun x => push (prd (P.rh R) (prd (P.rh R) (P.rh R))) fun x_1 => (x, x_1)) ((LinearMap.pi fun x => dirac ((fun x => (c, x)) x)) …) f = 0
    let q l (x:T3 P2):=qq (P.lam c.1,P.lam c.1*l) (x.1.1,x.2.1.1,x.2.2.1) (x.1.2,x.2.1.2,x.2.2.2)
    refine .trans (E_congr (m:=prd (P.rh R) _) fun y=>?_) (P.three R (0-c.2.1.1) (0-c.2.2.1.1) (0-c.2.2.2.1)
      (fun x=>(1-P.lam c.1/pz (P.lam c.1) (x.1.1,x.2.1.1,x.2.2.1))*(log (q (P.ξ f) x)-log (q 1 x))) (by unfold q qq pz;tame))
    --> y : P.Lab D × P.Lab D × P.Lab D  ⊢ (long)
    rw [←mul_assoc];refine congrArg₂ (·*·:ℝ→ℝ→ℝ) ?_ rfl;dsimp [fE,fx,rat,qq,see,tl,pz];fr
  --> u : (E (P.QE R) fun e => (P.fE e - P.fx P.ξ (fun x => x) e) * (log (P.fx P.ξ (fun x => x) e) - log (P.fx 1 (fun x => x) e))) = E P.cl fun x => E P.φ fun x => 0
  have v:E (P.QE R) (fun e=>P.fx P.ξ (·) e*log (P.fx 1 (·) e))=E (P.QE R) (xl <|P.fx 1 (·) ·):=by
    rw [E_prd,E_prd];ec c;rw [E_prd,E_prd];dsimp only [fx,rat,qq,see,xl,Pi.one_apply];swp P.φ _;/-> c : P.C  ⊢ (long) -/ lin [NNReal.coe_mul,P.m]
  have:=P.pfE (D:=D)|>.t;have:=P.pfx (D:=D) P.ξ (·);have:=P.pfx (D:=D) 1 (·)
  --> this✝¹ : Tame P.fE;  this✝ : Pos (P.fx P.ξ fun x => x);  this : Pos (P.fx 1 fun x => x)
  let r (o:Fin P.w):=P.er val (P.ix P.H (0-o)) (P.ix P.H (0-o))
  have:Tame fun p:_×_=>r p.1 p.2:=.cases (fun o (p:_×_)=>r o p.2) (.fst .id) (by have:=Tame.fin (·) val;intro;unfold r;/-> this : Tame fun x => val x;  i✝ : Fin P.w  ⊢ Tame fun p => er val P (P.ix P.H (0 - ↑↑i✝)) (P.ix P.H (0 - ↑↑i✝)) p.2 -/ tame)
  --> this : Tame fun p => r p.1 p.2
  have w:E (P.QE R) (fun e=>P.fE e*(log (P.fx P.ξ (·) e)-log (P.fx 1 (·) e)))≤ E (P.QE R) fun e=>P.fE e*log (P.qh val (P.dis e))+
      (6*ε*(1+P.S.R)^2*(zz (P.top e.2.2.1)*zz (P.top e.2.2.2.1)*zz (P.top e.2.2.2.2))+2/ε*(r e.1.2.1.1 e.2.2.1+r e.1.2.2.1.1 e.2.2.2.1+r e.1.2.2.2.1 e.2.2.2.2)):=by
    refine E_mono _ (fun e=>?_) (by tame) (.add (P.pfE.t.mul (P.tdis.fn (log <|P.qh val ·))) (by clear_value r;/-> ⊢ Tame fun e => … + … -/ tame))
    --> e : P.C × Fin 2 × P.Lab D × P.Lab D × P.Lab D
    --> ⊢ P.fE e * (log (P.fx P.ξ (fun x => x) e) - log (P.fx 1 (fun x => x) e)) ≤ P.fE e * log (P.qh val (P.dis e)) + (6 * ε * (1 + ↑P.S.R) ^ 2 * (zz (P.top e.2.2.1) * zz (P.top e.2.2.2.1) * zz (P.top e.2.2.2.2)) + 2 / ε * (r e.1.2.1.1 e.2.2.1 + r e.1.2.2.1.1 e.2.2.2.1 + r e.1.2.2.2.1 e.2.2.2.2))
    let y:=P.see (fun j (y:P.Lab D)=>y.1 (P.ix P.H j)) e;let z:=P.see (P.gv val) (P.dis e)
    have f:=(P.pfE.p e).le;have l a b:=log_dl a b f p
    --> f : 0 ≤ P.fE e;  l : ∀ (a b : ℝ≥0), P.fE e * log (1 + dl a b) ≤ ε * P.fE e ^ 2 + dl a b / ε
    have b:P.fE e≤(1+P.S.R)*((1+(P.top e.2.2.1).2)*(1+(P.top e.2.2.2.1).2)*(1+(P.top e.2.2.2.2).2)):=by
      refine (div_le_self (by pos) (by ring_nf;simp [add_assoc];pos)).trans ?_
      --> ⊢ (1 + ↑(P.see (fun x y => (P.top y).2) e).1) * (1 + ↑(P.see (fun x y => (P.top y).2) e).2.1) * (1 + ↑(P.see (fun x y => (P.top y).2) e).2.2) + ↑(P.lam e.1.1, P.lam e.1.1 * P.ξ e.2.1).2 ≤ …
      have:_*P.ξ _≤_:=a.b e.1.1 (some e.2.1);dsimp only [see];grw [this,←sub_nonneg];ring_nf;/-> this : P.lam e.1.1 * P.ξ e.2.1 ≤ P.S.R  ⊢ (long) -/ pos
    have g l y z:log (qq l y z)=log (pz l.2 z)-log (pz l.1 y):=Real.log_div (by pos) (by pos)
    have i:=add_le_add (pz_dl (P.lam e.1.1*P.ξ e.2.1) y z) (pz_dl (P.lam e.1.1) z y)
    --> i : log (pz (P.lam e.1.1 * P.ξ e.2.1) y) + log (pz (P.lam e.1.1) z) ≤ log (pz (P.lam e.1.1 * P.ξ e.2.1) z) + log (1 + dl y.1 z.1) + log (1 + dl y.2.1 z.2.1) + log (1 + dl y.2.2 z.2.2) + (log (pz (P.lam e.1.1) y) + log (1 + dl z.1 y.1) + log (1 + dl z.2.1 y.2.1) + log (1 + dl z.2.2 y.2.2))
    simp only [dl,abs_sub_comm (z.1:ℝ),abs_sub_comm (z.2.1:ℝ),abs_sub_comm (z.2.2:ℝ)] at i
    --> i : … ≤ … + log (1 + |↑y.1 - ↑z.1|) + log (1 + |↑y.2.1 - ↑z.2.1|) + log (1 + |↑y.2.2 - ↑z.2.2|) + (log (pz (P.lam e.1.1) y) + log (1 + |↑y.1 - ↑z.1|) + log (1 + |↑y.2.1 - ↑z.2.1|) + log (1 + |↑y.2.2 - ↑z.2.2|))
    generalize P.fE e=F at *
    --> F : ℝ;  f : 0 ≤ F;  l : ∀ (a b : ℝ≥0), F * log (1 + dl a b) ≤ ε * F ^ 2 + dl a b / ε
    --> b : F ≤ (1 + ↑P.S.R) * ((1 + ↑(P.top e.2.2.1).2) * (1 + ↑(P.top e.2.2.2.1).2) * (1 + ↑(P.top e.2.2.2.2).2))
    --> ⊢ F * … ≤ F * log (P.qh val (P.dis e)) + …
    linear_combination (norm:=(simp only [fx,qh,rat,g,y,z,r,er,dl,see,gv,dis,dd_ix,Pi.one_apply,mul_one];eqr)) F*i+2*(l y.1 z.1+l y.2.1 z.2.1+l y.2.2 z.2.2)+6*ε*pow_le_pow_left₀ f b 2
  have q:=(P.Tm R le_rfl (P.H*P.w) zz).trans_le (P.S.adm ..).q
  --> q : (E (P.rh R) fun x => zz (P.pr P.H (↑P.H * ↑P.w) x)) ≤ P.S.Q
  have s (o:P.C→_):=E_mono P.cl (fun c=>show E (P.rh R) (r (o c))≤ε^2 from a.vert le_rfl (e _)) (.finite _)
  --> s : ∀ (o : P.C → Fin P.w), (E P.cl fun c => E (P.rh R) (r (o c))) ≤ E P.cl fun c => ε ^ 2
  simp only [sub_mul,mul_sub,E_sub,v,E_const] at u w;rw [E_add] at w;lin [PE,ms_T,ms_prd,P.m,show ms P.cl=20 by simp [cl,P.m]] at u w s⊢;simp only [xl] at u⊢
  --> s : ∀ (o : P.C → Fin P.w), (E P.cl fun c => E (P.rh R) (r (o c))) ≤ 20 * ε ^ 2  ⊢ (long)
  linear_combination (norm:=eqr) w-u+2/ε*(s (·.2.1.1)+s (·.2.2.1.1)+s (·.2.2.2.1))+120*ε*(1+P.S.R)^2*pow_le_pow_left₀ (by ep) q 3
lemma tl_dl (y z:P2) (p:0<ε) : ff y≤ tl y*log (tl z)+tl y-tl z+(3*ε*zz y+2/ε*dl y.1 z.1+(1+1/ε)*dl y.2 z.2) := by
  have a:log (tl y)≤ log (tl z)+(log (1+dl y.1 z.1)+log (1+dl y.2 z.2)):=by
    simp (disch:=positivity) only [←Real.log_mul];gcongr 1;unfold tl;grw [(le_dl y.2 z.2).1,(le_dl y.1 z.1).2];/-> ⊢ (1 + ↑z.2) * (1 + dl y.2 z.2) / (1 + ↑y.1) ≤ (1 + ↑z.2) / ((1 + ↑y.1) * (1 + dl y.1 z.1)) * ((1 + dl y.1 z.1) * (1 + dl y.2 z.2)) -/ eqr
  have t:tl y≤1+y.2:=div_le_self (by pos) (by simp)
  have n a b:0≤ log (1+dl a b):=Real.log_nonneg (by simp)
  have b:tl z≤ tl y+(1+y.2)*log (1+dl y.1 z.1)+dl y.2 z.2:=by
    grw [←div_le_self (n ..) (by simp:1≤1+(z.1:ℝ)),←div_le_self (a:=dl y.2 _) (by pos) (by simp:1≤1+(z.1:ℝ)),←(div_le_iff₀' (by pos)).2 (le_dl y.1 z.1).1,
      ←Real.one_sub_inv_le_log_of_pos (by pos),dl,←neg_le_abs,tl,tl];/-> ⊢ (1 + ↑z.2) / (1 + ↑z.1) ≤ (1 + ↑y.2) / (1 + ↑y.1) + (1 + ↑y.2) * ((1 - ((1 + ↑y.1) / (1 + ↑z.1))⁻¹) / (1 + ↑z.1)) + -(↑y.2 - ↑z.2) / (1 + ↑z.1) -/ eqr
  have:=add_nonneg (n y.1 z.1) (n y.2 z.2);have l a b:=log_dl a b (ρ:=1+y.2) (by pos) p
  --> this : 0 ≤ log (1 + dl y.1 z.1) + log (1 + dl y.2 z.2)
  --> l : ∀ (a b : ℝ≥0), (1 + ↑y.2) * log (1 + dl a b) ≤ ε * (1 + ↑y.2) ^ 2 + dl a b / ε
  rw [ff,xl,zz];/-> ⊢ tl y * log (tl y) ≤ tl y * log (tl z) + tl y - tl z + (3 * ε * (1 + ↑y.2) ^ 2 + 2 / ε * dl y.1 z.1 + (1 + 1 / ε) * dl y.2 z.2) -/ linear_combination tl y*a+b+mul_le_mul_of_nonneg_right t this+2*l y.1 z.1+l y.2 z.2
end Par
/-- Every local score of the planted model is achieved in the random graph. -/
theorem achieve (S:Sys) (μ:Law ℝ≥0) [Good μ] {η η'} (h:∀ν,S.Adm ν→ Eqv ν (Ed S.κ (T ν) (T ν))→ Be S.κ ν≤η) (l:η<η')
    (en:∀ε>0,∃G,E (Pr S.κ (indep μ) G) (fun p=>dl p.1 p.2)<ε) (n) : ∃w>0,∃G H,G+n<H∧∀ᶠB:ℕ in atTop,
    ∀(D:Type) [Fintype D] [AddCommMonoid D] [TopologicalSpace D] [Sp D] [Mn D] (P:Par) R (val:D→_),P.S=S∧P.μ=μ∧P.w=w∧P.G=G∧P.H=H→ P.Ap val B R→
    ∀{w:Fin P.J→ℝ} {sE K θ b} {sV:_→ℝ},Sc (P.he R) slot Prod.fst (w ·.1) sE (sV ·.sum) K→0<θ→θ≤1→(∀c,w c≤1)→θ*b+20*θ^2+η'≤θ*P.score R sE sV→ Ach (pmf P.η (·) ·/20) w b := by
  obtain ⟨x,l,k⟩:=exists_between l;obtain ⟨w,w0,h⟩:=wave S h l
  --> x : ℝ;  l : η < x;  k : x < η';  w : ℕ;  w0 : NeZero w
  --> h : ∀ᶠ (t : ℕ) in U, Be S.κ' (S.M w t (↑t * ↑w)) ≤ KK S.κ' (bar w (S.M w t) 0) - KK S.κ (bar w (S.M w t) 0) + x
  obtain ⟨t,h,l⟩:=(h.and (U_le (eventually_gt_atTop n))).exists
  --> t : ℕ;  h : Be S.κ' (S.M w t (↑t * ↑w)) ≤ KK S.κ' (bar w (S.M w t) 0) - KK S.κ (bar w (S.M w t) 0) + x
  --> l : n < t
  obtain ⟨ε,p,q⟩:=((Continuous.tendsto (f:=fun ε:ℝ=>x+ε*(120*((1+S.R)^2*S.Q^3+1))+180*ε*(Par.Q2 S+2)+120*ε^2) (by fun_prop) 0).eventually_lt_const (u:=η') (by simpa)).exists_gt
  --> ε : ℝ;  p : 0 < ε
  --> q : x + ε * (120 * ((1 + ↑S.R) ^ 2 * S.Q ^ 3 + 1)) + 180 * ε * (Par.Q2 S + 2) + 120 * ε ^ 2 < η'
  obtain ⟨δ,d,s⟩:=Par.er_small S t (pow_pos p 2)
  --> δ : ℝ;  d : δ > 0
  --> s : ∀ (D : Type) [Fintype D] [inst : AddCommMonoid D] [inst_1 : TopologicalSpace D] [inst_2 : Sp D] [Mn D] (P : Par) (R : Rule P.J P.N D) (val : D → ℝ≥0) (B : ℝ≥0) (G : ℕ), P.S = S → Par.Ap val B P R → 1 / ↑B ≤ δ → G + t ≤ P.H → P.Er R val B G δ → P.Er R val B (G + t) (ε ^ 2)
  obtain ⟨G,g⟩:=en (min δ (ε^2)) (by pos)
  --> G : ℕ;  g : (E (Pr S.κ (indep μ) G) fun p => dl p.1 p.2) < min δ (ε ^ 2)
  refine ⟨w,w0.pos,G,G+t,by omega,?_⟩
  --> ⊢ ∀ᶠ (B : ℕ) in atTop, ∀ (D : Type) [inst : Fintype D] [inst_1 : AddCommMonoid D] [inst_2 : TopologicalSpace D] [inst_3 : Sp D] [Mn D] (P : Par) (R : Rule P.J P.N D) (val : D → ℝ≥0), P.S = S ∧ P.μ = μ ∧ P.w = w ∧ P.G = G ∧ P.H = G + t → …
  filter_upwards [(t_inv 1).eventually_le_const d,(((t_inv (Par.C1 S μ G)).const_add _).add (t_inv (Par.Q2 S))).eventually_le_const (((add_zero _).trans (add_zero _)).trans_lt g)] with B u v
  --> B : ℕ;  u : 1 / ↑B ≤ δ
  --> v : (E (Pr S.κ (indep μ) G) fun p => dl p.1 p.2) + Par.C1 S μ G / ↑B + Par.Q2 S / ↑B ≤ min δ (ε ^ 2)
  rintro D _ _ _ _ _ P R val ⟨rfl,rfl,rfl,rfl,e⟩ a w sE sV K θ b so t0 t1 w1 hb
  --> D : Type;  P : Par;  R : Rule P.J P.N D;  val : D → ℝ≥0
  --> h✝¹ : ∀ (ν : Law P2), P.S.Adm ν → Eqv ν (Ed P.S.κ (T ν) (T ν)) → Be P.S.κ ν ≤ η
  --> q : x + ε * (120 * ((1 + ↑P.S.R) ^ 2 * P.S.Q ^ 3 + 1)) + 180 * ε * (Par.Q2 P.S + 2) + 120 * ε ^ 2 < η'
  --> s : ∀ (D : Type) [Fintype D] [inst : AddCommMonoid D] [inst_1 : TopologicalSpace D] [inst_2 : Sp D] [Mn D] (P_1 : Par) (R : Rule P_1.J P_1.N D) (val : D → ℝ≥0) (B : ℝ≥0) (G : ℕ), P_1.S = P.S → Par.Ap val B P_1 R → 1 / ↑B ≤ δ → G + t ≤ P_1.H → P_1.Er R val B G δ → P_1.Er R val B (G + t) (ε ^ 2)
  --> en : ∀ ε > 0, ∃ G, (E (Pr P.S.κ (indep P.μ) G) fun p => dl p.1 p.2) < ε;  w0 : NeZero P.w
  --> h✝ : ∀ᶠ (t : ℕ) in U, Be P.S.κ' (P.S.M P.w t (↑t * ↑P.w)) ≤ KK P.S.κ' (bar P.w (P.S.M P.w t) 0) - KK P.S.κ (bar P.w (P.S.M P.w t) 0) + x
  --> h : Be P.S.κ' (P.S.M P.w t (↑t * ↑P.w)) ≤ KK P.S.κ' (bar P.w (P.S.M P.w t) 0) - KK P.S.κ (bar P.w (P.S.M P.w t) 0) + x
  --> g : (E (Pr P.S.κ (indep P.μ) P.G) fun p => dl p.1 p.2) < min δ (ε ^ 2)
  --> v : (E (Pr P.S.κ (indep P.μ) P.G) fun p => dl p.1 p.2) + Par.C1 P.S P.μ P.G / ↑B + Par.Q2 P.S / ↑B ≤ min δ (ε ^ 2)
  --> e : P.H = P.G + t;  a : Par.Ap val (↑B) P R;  w : Fin P.J → ℝ;  sE : P.Th (P.Ix → D) → ℝ;  sV K θ : ℝ
  --> b : (P.Ix → D) → ℝ;  so : Sc (P.he R) slot Prod.fst (fun x => w x.1) sE (fun x => b x.sum) sV
  --> t0 : 0 < K;  t1 : K ≤ 1;  w1 : ∀ (c : Fin P.J), w c ≤ 1
  --> hb : K * θ + 20 * K ^ 2 + η' ≤ K * P.score R sE b  ⊢ Ach (fun x => pmf P.η (fun x => x) x / 20) w θ
  have:=Tame.fin (·) val;have o:P.G≤ P.H:=by omega
  --> this : Tame fun x => val x
  have e0 k:E (P.nu R) (P.er val (P.ix 0 0) (P.ix P.G k))+_≤_:=(add_le_add_left (a.base o le_rfl k _ (by tame) l1d) _).trans v
  --> e0 : ∀ (k : ℤ), E (P.nu R) (Par.er val P (P.ix 0 0) (P.ix P.G k)) + Par.Q2 P.S / ↑B ≤ min δ (ε ^ 2)
  have e1:=e▸s D P R val B _ rfl a u e.ge fun k=>le_trans (add_le_add_left (by
    --> k : ℤ
    --> ⊢ E (P.nu R) (Par.er val P (P.ix P.G k) (P.ix P.G k)) ≤ E (P.nu R) (Par.er val P (P.ix 0 0) (P.ix P.G k))
    have:E (P.nu R) _=0:=(P.marg R o k (fun p=>dl p.1 p.2) (by tame)).trans (by simp [Sys.M,P.e,dl])
    --> this : (E (P.nu R) fun x => dl (P.pr P.G k x).1 (P.pr P.G k x).2) = 0
    rw [←sub_nonpos,←this];em y;grind only [abs,max_def]) _) (le_min_iff.1 (e0 k)).1
  --> e1 : P.Er R val (↑B) P.H (ε ^ 2)
  refine P.plant R val (by omega) so t0 t1 w1 ?_
  --> ⊢ K * θ + 20 * K ^ 2 < ((K * P.score R sE b + E (P.PE R) fun x => log (P.qh val x)) - E (P.QE R) fun x => xl (P.fE x)) + 3 * ((E (conv (P.rh R) (P.nu R)) fun y => tl (P.top y) * log (P.tau val (P.dd y)) + tl (P.top y) - P.tau val (P.dd y)) - E (P.rh R) fun x => ff (P.top x))
  have g:=P.gain R a e1 p;have k:=P.kk R P.ξ (fun _=>P.H*P.w) P.S.κ' (by simp [P.e])
  --> g : ((E (P.QE R) fun x => xl (P.fx P.ξ (fun x => x) x)) - E (P.QE R) fun x => xl (P.fx 1 (fun x => x) x)) ≤ (E (P.PE R) fun x => log (P.qh val x)) + ε * (120 * ((1 + ↑P.S.R) ^ 2 * P.S.Q ^ 3 + 1))
  --> k : (E (P.QE R) fun x => xl (P.fx P.ξ (fun x => ↑P.H * ↑P.w) x)) = KK P.S.κ' (bar P.w (fun x => P.S.M P.w (P.H - P.G) (↑P.H * ↑P.w)) 0)
  rw [P.kk R _ _ P.S.κ' (by simp [P.e]),P.kk R _ _ P.S.κ (by simp [P.e,P.m])] at g
  --> g : KK P.S.κ' (bar P.w (fun x => P.S.M P.w (P.H - P.G) x) 0) - KK P.S.κ (bar P.w (fun x => P.S.M P.w (P.H - P.G) x) 0) ≤ …
  have:Pos (P.tau val <|P.dd ·):=by simp only [Par.tau,Par.gv,P.dd_ix];/-> ⊢ Pos fun x => tl (val (x.2 (P.ix P.G 0)), val (x.2 (P.ix P.H (↑P.H * ↑P.w)))) -/ tame
  have:=this.t
  --> this : Tame fun x => P.tau val (P.dd x)
  have c:=E_mono (conv (P.rh R) (P.nu R)) fun y=>Par.tl_dl (P.top y) (val (y.2 (P.ix P.G 0)),val (y.2 (P.ix P.H (P.H*P.w)))) p
  lin [Par.tau,Par.gv,P.dd_ix] at c⊢;grw [Par.Tq le_rfl,a.half le_rfl (e1 _),a.half P.H.zero_le (le_min_iff.1 (e0 0)).2,Par.Tc _ ff] at c
  rw [P.Tm R le_rfl _ ff];change E _ (xl <|P.fE ·)=KK _ (avg _ fun _=>_) at k
  --> k : (E (P.QE R) fun x => xl (P.fE x)) = KK P.S.κ' (avg P.w fun x => T (… (0 - ↑x)))  ⊢ (long)
  simp only [avg_const,show P.H-P.G=t by omega,P.S.sat P.w t (j:=P.H*P.w) (by gcongr;omega) le_rfl,Be,VV,E_prd] at c k g h⊢
  --> h : 3 * (E (T (P.S.M P.w t (↑t * ↑P.w))) ff - E (conv (T (P.S.M P.w t (↑t * ↑P.w))) (P.S.M P.w t (↑t * ↑P.w))) ff) + KK P.S.κ' (T (P.S.M P.w t (↑t * ↑P.w))) ≤ …
  --> k : (E P.cl fun x => E P.φ fun x_1 => E (P.rh R) fun x_2 => E (P.rh R) fun x_3 => E (P.rh R) fun y => xl (P.fE (x, x_1, x_2, x_3, y))) = KK P.S.κ' (T (P.S.M P.w t (↑t * ↑P.w)))
  --> g : KK P.S.κ' (bar P.w (fun x => P.S.M P.w t x) 0) - KK P.S.κ (bar P.w (fun x => P.S.M P.w t x) 0) ≤ …
  --> ⊢ (long)
  linear_combination (norm:=eqr) hb+q+h+g+k+3*c
end A
end

end

section -- A.Endo


set_option autoImplicit false
noncomputable section
namespace A
open Finset Filter Topology
open scoped NNReal
open Real (exp log)
/-! Endogeny: the fixed point forgets independent initial conditions (Efron-Stein and a Schur test). -/
abbrev dg (m:Law ℝ≥0) := push m fun x=>(x,x)
abbrev k0 := push η0 fun l=>(1+l,1+l)
variable {μ a b:Law ℝ≥0} [Good μ] [Good a] [Good b] {m n τ:Law P2} [Good m] [Good n] [Good τ]
instance : Good (dg μ) := .push _ _
instance : Good k0 := .push _ _
def Cp (m:Law P2) (μ) := (∀f,Tame f→ E m (fun p=>f (p.2,p.1))=E m f)∧∀f,Tame f→ E m (f ·.1)=E μ f
abbrev Dir (m:Law P2) (g:ℝ≥0→ℝ) := E m fun p=>(g p.1-g p.2)^2
lemma Cp.two (h:Cp m a) (k:Cp n b) (G:ℝ≥0→ℝ≥0→ℝ) (t:Tame fun p:P2=>G p.1 p.2:=by tame) :
    E m (fun p=>E n fun q=>(G p.1 q.1-G p.2 q.2)^2)≤ E b (fun y=>Dir m (G · y))+E a fun x=>Dir n (G x ·) := by
  obtain ⟨g,t,rfl⟩:∃g,Tame g∧G=fun x y=>g (x,y):=⟨_,t,rfl⟩
  --> ⊢ (E m fun p => E n fun q => ((fun x y => g (x, y)) p.1 q.1 - (fun x y => g (x, y)) p.2 q.2) ^ 2) ≤ (E b fun y => Dir m fun x => (fun x y => g (x, y)) x y) + E a fun x => Dir n fun x_1 => (fun x y => g (x, y)) x x_1
  rw [←k.2 _ (by tame),←h.2 _ (by tame)];unfold Dir;swp n m;rw [←sub_nonneg];merge
  --> ⊢ 0 ≤ E m fun x => E n fun x_1 => (g (x.1, x_1.1) - g (x.2, x_1.1)) ^ 2 + (g (x.1, x_1.1) - g (x.1, x_1.2)) ^ 2 - (g (x.1, x_1.1) - g (x.2, x_1.2)) ^ 2
  let F (p q:P2):=(g (p.1,q.1)-g (p.2,q.1))^2+(g (p.1,q.1)-g (p.1,q.2))^2-(g (p.1,q.1)-g (p.2,q.2))^2
  have:=E_pos m fun p=>E_pos n (f:=fun q=>F p q+F p (q.2,q.1)+F (p.2,p.1) q+F (p.2,p.1) (q.2,q.1)) fun q=>by
    --> p q : P2  ⊢ 0 ≤ F p q + F p (q.2, q.1) + F (p.2, p.1) q + F (p.2, p.1) (q.2, q.1)
    dsimp [F];linarith [sq_nonneg (g (p.1,q.1)-g (p.2,q.1)-g (p.1,q.2)+g (p.2,q.2))]
  --> this : 0 ≤ E m fun p => E n fun q => F p q + F p (q.2, q.1) + F (p.2, p.1) q + F (p.2, p.1) (q.2, q.1)
  lin [fun p=>k.1 (F p) (by tame),h.1 (E n <|F ·) (by tame)] at this;change 0≤ E m fun p=>E n (F p);/-> this : 0 ≤ (((E m fun x => E n (F x)) + E m fun x => E n (F x)) + E m fun x => E n (F x)) + E m fun x => E n (F x) -/ linarith
lemma Cp.t (h:Cp m μ) : Cp (T m) (T μ) := ⟨T_hom (fun p:P2=>(p.2,p.1)) (·) h.1,T_hom Prod.fst (·) h.2⟩
lemma Cp.dir (h:Cp m μ) (g) (t:Tame g) : Dir (T m) g≤ E (T μ) fun y=>Dir m (g <|y+·) := by
  have e:ms m=ms μ:=h.2 _ (.const 1)
  have c k:Cp (pw m k) (pw μ k):=by
    induction k with
    --> ⊢ Cp (pw m 0) (pw μ 0)
    | zero=>exact ⟨fun _ _=>rfl,fun _ _=>rfl⟩
    --> i : Cp (pw m k) (pw μ k)  ⊢ Cp (pw m (k + 1)) (pw μ (k + 1))
    | succ k i=>exact ⟨fun f t=>(E_congr fun p:P2=>h.1 (f <|(p.2,p.1)+·) (by tame)).trans (i.1 (op m f) (by tame)),
      fun f t=>(E_congr fun p:P2=>h.2 (f <|p.1+·) (by tame)).trans (i.2 (op μ f) (by tame))⟩
  refine le_of_mul_le_mul_left ((e▸sm_pw m _).le (sm_pw μ _).sh fun k=>?_) (by pos)
  --> k : ℕ
  --> ⊢ (E (pw m k) fun p => (g p.1 - g p.2) ^ 2) ≤ ↑k * E (pw μ (k - 1)) fun y => Dir m fun x => g (y + x)
  induction k generalizing g with
  --> ⊢ (E (pw m 0) fun p => (g p.1 - g p.2) ^ 2) ≤ ↑0 * E (pw μ (0 - 1)) fun y => Dir m fun x => g (y + x)
  | zero=>simp [pw]
  | succ k i=>
    --> i : ∀ (g : ℝ≥0 → ℝ), Tame g → (E (pw m k) fun p => (g p.1 - g p.2) ^ 2) ≤ ↑k * E (pw μ (k - 1)) fun y => Dir m fun x => g (y + x)
    --> ⊢ (E (pw m (k + 1)) fun p => (g p.1 - g p.2) ^ 2) ≤ ↑(k + 1) * E (pw μ (k + 1 - 1)) fun y => Dir m fun x => g (y + x)
    refine ((c k).two h (g <|·+·)).trans ?_;grw [E_mono μ fun x=>i (g <|·+x) (by tame)];cases k;/-> i : ∀ (g : ℝ≥0 → ℝ), Tame g → (E (pw m 0) fun p => (g p.1 - g p.2) ^ 2) ≤ ↑0 * E (pw μ (0 - 1)) fun y => Dir m fun x => g (y + x)  ⊢ ((E μ fun x => ↑0 * E (pw μ (0 - 1)) fun y => Dir m fun x_1 => g (y + x_1 + x)) + E (pw μ 0) fun x => Dir m fun x_1 => g (x + x_1)) ≤ ↑(0 + 1) * E (pw μ (0 + 1 - 1)) fun y => Dir m fun x => g (y + x) -/ simp
    --> i : ∀ (g : ℝ≥0 → ℝ), Tame g → (E (pw m (n✝ + 1)) fun p => (g p.1 - g p.2) ^ 2) ≤ ↑(n✝ + 1) * E (pw μ (n✝ + 1 - 1)) fun y => Dir m fun x => g (y + x)
    --> ⊢ ((E μ fun x => ↑(n✝ + 1) * E (pw μ (n✝ + 1 - 1)) fun y => Dir m fun x_1 => g (y + x_1 + x)) + E (pw μ (n✝ + 1)) fun x => Dir m fun x_1 => g (x + x_1)) ≤ ↑(n✝ + 1 + 1) * E (pw μ (n✝ + 1 + 1 - 1)) fun y => Dir m fun x => g (y + x)
    simp+unfoldPartialApp [E_mul,pw,op];swp μ (pw ..);simp only [add_right_comm _ (Prod.fst _:ℝ≥0),add_right_comm _ (Prod.snd _:ℝ≥0),Dir];/-> ⊢ (((↑n✝ + 1) * E (pw μ n✝) fun y => E μ fun x => E m fun p => (g (y + x + p.1) - g (y + x + p.2)) ^ 2) + E (pw μ n✝) fun x => E μ fun a => E m fun p => (g (x + a + p.1) - g (x + a + p.2)) ^ 2) ≤ (↑n✝ + 1 + 1) * E (pw μ n✝) fun x => E μ fun a => E m fun p => (g (x + a + p.1) - g (x + a + p.2)) ^ 2 -/ eqr
def uu (t:ℝ) := (4.452/(t+4)+13.747/(t+30)+33.3165/(t+200))/t/(t+0.5)
def ps (x z:ℝ) := x^2*uu (z+x)
theorem endo (i:Int0 μ) (e:Eqv μ (Ed1 η0 (T μ))) (h:∀t:ℝ,1≤ t→ E η0 (fun l=>E (T μ) fun y=>E (T μ) fun z=>ps ((1+l)/(t*(1+y))) (1+z))≤0.475*(t^2*uu t))
    (ε) (p:0<ε) : ∃G,E (Pr k0 (indep μ) G) (fun p=>dl p.1 p.2)<ε := by
  have c t:Cp (Pr k0 (indep μ) t) μ:=by
    induction t with
    --> ⊢ Cp (Pr k0 (indep μ) 0) μ
    | zero=>exact ⟨fun f t=>by ev [Pr];swp μ μ,by simp [Pr,E_mul,i.m]⟩
    | succ t i=>
      --> i : Cp (Pr k0 (indep μ) t) μ  ⊢ Cp (Pr k0 (indep μ) (t + 1)) μ
      refine ⟨fun f t=>?_,fun f t=>.trans ?_ (e f t).symm⟩<;>ev [Pr,Eu,Ed1]<;>ec l
      --> i : Cp (Pr k0 (indep μ) t✝) μ;  f : ℝ≥0 × ℝ≥0 → ℝ;  t : Tame f;  l : ℝ≥0
      --> ⊢ (E (T (Pr k0 (indep μ) t✝)) fun x => E (T (Pr k0 (indep μ) t✝)) fun y => f (mg (1 + l) x.2 y.2, mg (1 + l) x.1 y.1)) = E (T (Pr k0 (indep μ) t✝)) fun x => E (T (Pr k0 (indep μ) t✝)) fun y => f (mg2 (1 + l, 1 + l) x y)
      · exact (E_congr fun p:P2=>i.t.1 (f <|mg2 (1+l,1+l) (p.2,p.1) ·) (by tame)).trans (i.t.1 (fun p=>E _ (f <|mg2 _ p ·)) (by tame))
      --> i : Cp (Pr k0 (indep μ) t✝) μ;  f : ℝ≥0 → ℝ;  t : Tame f;  l : ℝ≥0
      --> ⊢ (E (T (Pr k0 (indep μ) t✝)) fun x => E (T (Pr k0 (indep μ) t✝)) fun y => f (mg (1 + l) x.1 y.1)) = E (T μ) fun x => E (T μ) fun y => f (mg (1 + l) x y)
      · exact (E_congr fun p:P2=>i.t.2 (f <|mg (1+l) p.1 ·) (by tame)).trans (i.t.2 (fun p=>E _ (f <|mg _ p ·)) (by tame))
  obtain ⟨r,rp,r2⟩:∃r:ℝ≥0→ℝ,Pos r∧∀y:ℝ≥0,uu (1+y)=r y^2:=⟨fun y=>√(uu (1+y)),by unfold uu;tame,fun _=>(Real.sq_sqrt (by unfold uu;pos)).symm⟩
  have:=rp.t;have r0:=rp.p
  --> this : Tame r;  r0 : ∀ (x : ℝ≥0), 0 < r x
  let K (p:P2):=E (T μ) fun y=>(p.1-p.2)^2*(r (y+p.1)*r (y+p.2))
  let N (τ:Law P2):=|(2:ℝ)|•push (prd τ (prd (T μ) (prd η0 (T μ)))) fun p=>(mg (1+p.2.2.1) (p.2.1+p.1.1) p.2.2.2,mg (1+p.2.2.1) (p.2.1+p.1.2) p.2.2.2)
  have g τ [Good τ]:Good (N τ):=⟨fun _ _ _=>mul_nonneg (by pos) (Good.push ..|>.p _ ‹_› ‹_›)⟩
  have st t τ [Good τ] (h:∀g,Tame g→ Dir (Pr k0 (indep μ) t) g≤ Dir τ g) g (a:Tame g):Dir (Pr k0 (indep μ) (t+1)) g≤ Dir (N τ) g:=by
    ev [Dir,N,Pr,Eu,abs_two];simp (disch:=tame) only [E_comm τ (T μ),E_comm τ η0,E_comm (T μ) η0];rw [←E_mul];refine E_mono _ fun l=>?_
    --> l : ℝ≥0
    --> ⊢ (E (T (Pr k0 (indep μ) t)) fun x => E (T (Pr k0 (indep μ) t)) fun y => (g (mg (1 + l) x.1 y.1) - g (mg (1 + l) x.2 y.2)) ^ 2) ≤ 2 * E (T μ) fun y => E (T μ) fun y_1 => E τ fun x => (g (mg (1 + l) (y + x.1) y_1) - g (mg (1 + l) (y + x.2) y_1)) ^ 2
    refine ((c t).t.two (c t).t (g <|mg (1+l) · ·)).trans ?_;conv_lhs=>enter [2,2,y,2,z];rw [mg_comm]
    --> ⊢ ((E (T μ) fun y => Dir (T (Pr k0 (indep μ) t)) fun x => g (mg (1 + l) x y)) + E (T μ) fun y => Dir (T (Pr k0 (indep μ) t)) fun z => g (mg (1 + l) z y)) ≤ …
    rw [←two_mul];gcongr;swp (T μ) (T μ);em z;refine ((c t).dir _ (by tame)).trans ?_;em y;/-> z y : ℝ≥0  ⊢ (Dir (Pr k0 (indep μ) t) fun x => g (mg (1 + l) (y + x) z)) ≤ E τ fun x => (g (mg (1 + l) (y + x.1) z) - g (mg (1 + l) (y + x.2) z)) ^ 2 -/ exact h (fun x=>g (mg (1+l) (y+x) z)) (by tame)
  have k t:∃τ,Good τ∧(∀g,Tame g→ Dir (Pr k0 (indep μ) t) g≤ Dir τ g)∧E τ K≤0.95^t*E (indep μ) K:=by
    induction t with
    --> ⊢ ∃ τ, Good τ ∧ (∀ (g : ℝ≥0 → ℝ), Tame g → Dir (Pr k0 (indep μ) 0) g ≤ Dir τ g) ∧ E τ K ≤ 0.95 ^ 0 * E (indep μ) K
    | zero=>exact ⟨indep μ,inferInstance,by simp [Pr]⟩
    | succ t i=>
      --> i : ∃ τ, Good τ ∧ (∀ (g : ℝ≥0 → ℝ), Tame g → Dir (Pr k0 (indep μ) t) g ≤ Dir τ g) ∧ E τ K ≤ 0.95 ^ t * E (indep μ) K
      --> ⊢ ∃ τ, Good τ ∧ (∀ (g : ℝ≥0 → ℝ), Tame g → Dir (Pr k0 (indep μ) (t + 1)) g ≤ Dir τ g) ∧ E τ K ≤ 0.95 ^ (t + 1) * E (indep μ) K
      obtain ⟨τ,_,a,b⟩:=i;refine ⟨N τ,g τ,st t τ a,?_⟩;grw [pow_succ',mul_assoc,←b];ev [N,K,abs_two];em p y
      --> i : Int0 μ;  τ : Law P2;  left✝ : Good τ
      --> a : ∀ (g : ℝ≥0 → ℝ), Tame g → Dir (Pr k0 (indep μ) t) g ≤ Dir τ g
      --> b : E τ K ≤ 0.95 ^ t * E (indep μ) K;  p : P2;  y : ℝ≥0
      --> ⊢ (E η0 fun x => E (T μ) fun x_1 => E (T μ) fun x_2 => 2 * ((↑(mg (1 + x) (y + p.1) x_1) - ↑(mg (1 + x) (y + p.2) x_1)) ^ 2 * (r (x_2 + mg (1 + x) (y + p.1) x_1) * r (x_2 + mg (1 + x) (y + p.2) x_1)))) ≤ 0.95 * ((↑p.1 - ↑p.2) ^ 2 * (r (y + p.1) * r (y + p.2)))
      let w (y:ℝ≥0):=E η0 (fun l=>E (T μ) fun x=>E (T μ) fun z=>ps ((1+l)/((1+y)*(1+x))) (1+z))/((1+y)^2*r y^2)
      have l y:w y≤0.475:=(div_le_iff₀ (by have:=r0 y;pos)).2 (r2 y▸h _ (by simp))
      have u:=r0 (y+p.1);have v:=r0 (y+p.2)
      --> u : 0 < r (y + p.1);  v : 0 < r (y + p.2)
      have e (l y x z:ℝ≥0):ps ((1+l)/((1+y)*(1+x))) (1+z)=mg (1+l) y x^2*r (z+mg (1+l) y x)^2:=by simp [ps,←r2,mg,add_assoc]
      grw [←show w (y+p.1)+w (y+p.2)≤0.95 by grw [l,l];norm_num];simp only [w,e];em l x z
      --> l x z : ℝ≥0
      --> ⊢ 2 * ((↑(mg (1 + l) (y + p.1) x) - ↑(mg (1 + l) (y + p.2) x)) ^ 2 * (r (z + mg (1 + l) (y + p.1) x) * r (z + mg (1 + l) (y + p.2) x))) ≤ (↑(mg (1 + l) (y + p.1) x) ^ 2 * r (z + mg (1 + l) (y + p.1) x) ^ 2 / ((1 + ↑(y + p.1)) ^ 2 * r (y + p.1) ^ 2) + ↑(mg (1 + l) (y + p.2) x) ^ 2 * r (z + mg (1 + l) (y + p.2) x) ^ 2 / ((1 + ↑(y + p.2)) ^ 2 * r (y + p.2) ^ 2)) * …
      generalize r (z+_)=a,r (z+mg _ (y+p.2) _)=b;simp only [←mul_pow,←div_pow];grw [←two_mul_le_add_sq];push_cast;/-> a b : ℝ  ⊢ 2 * (((1 + ↑l) / ((1 + (↑y + ↑p.1)) * (1 + ↑x)) - (1 + ↑l) / ((1 + (↑y + ↑p.2)) * (1 + ↑x))) ^ 2 * (a * b)) ≤ 2 * ((1 + ↑l) / ((1 + (↑y + ↑p.1)) * (1 + ↑x)) * a / ((1 + (↑y + ↑p.1)) * r (y + p.1))) * ((1 + ↑l) / ((1 + (↑y + ↑p.2)) * (1 + ↑x)) * b / ((1 + (↑y + ↑p.2)) * r (y + p.2))) * … -/ eqr
  obtain ⟨t,l⟩:=((((tendsto_pow_atTop_nhds_zero_of_lt_one (r:=0.95) (by pos) (by norm_num)).mul_const (E (indep μ) K)).const_mul 1e14).eventually_lt_const (u:=ε^2/20) (by simp;pos)).exists
  --> t : ℕ;  l : 1e14 * (0.95 ^ t * E (indep μ) K) < ε ^ 2 / 20
  obtain ⟨τ,_,a,b⟩:=k t;use t+1
  --> τ : Law P2;  left✝ : Good τ;  a : ∀ (g : ℝ≥0 → ℝ), Tame g → Dir (Pr k0 (indep μ) t) g ≤ Dir τ g
  --> b : E τ K ≤ 0.95 ^ t * E (indep μ) K  ⊢ (E (Pr k0 (indep μ) (t + 1)) fun p => dl p.1 p.2) < ε
  have q (y:ℝ≥0):0.5/(1+y)^2≤ r y:=le_of_sq_le_sq (by rw [←r2,uu];field_simp;rw [←sub_nonneg];ring_nf;pos) (r0 y).le
  have s:=(st t τ a (↑·) (by tame)).trans (c:=1e14*E τ K) (by
    --> ⊢ (Dir (N τ) fun x => ↑x) ≤ 1e14 * E τ K
    ev [Dir,N,K,abs_two];em p y;have:=r0 (y+p.2);grw [←q,←q,eta0.s.mono (g:=fun _=>2*(274e3:ℝ)^2*((p.1-p.2)/(1+↑(y+p.1))/(1+↑(y+p.2)))^2) fun l h=>?_]
    --> p : P2;  y : ℝ≥0;  this : 0 < r (y + p.2)
    --> ⊢ (E η0 fun x => 2 * 274e3 ^ 2 * ((↑p.1 - ↑p.2) / (1 + ↑(y + p.1)) / (1 + ↑(y + p.2))) ^ 2) ≤ 1e14 * ((↑p.1 - ↑p.2) ^ 2 * (0.5 / (1 + ↑(y + p.1)) ^ 2 * (0.5 / (1 + ↑(y + p.2)) ^ 2)))
    · simp [eta0.m];field_simp;/-> ⊢ 20 * 2 * 274e3 ^ 2 * (↑p.1 - ↑p.2) ^ 2 ≤ (↑p.1 - ↑p.2) ^ 2 * 1e14 * 0.5 ^ 2 -/ linarith [sq_nonneg (p.1-p.2:ℝ)]
    --> p : P2;  y : ℝ≥0;  this : 0 < r (y + p.2);  l : ℝ≥0;  h : 1 + ↑l ≤ 274e3
    --> ⊢ (E (T μ) fun x => 2 * (↑(mg (1 + l) (y + p.1) x) - ↑(mg (1 + l) (y + p.2) x)) ^ 2) ≤ 2 * 274e3 ^ 2 * ((↑p.1 - ↑p.2) / (1 + ↑(y + p.1)) / (1 + ↑(y + p.2))) ^ 2
    rw [←one_mul (_*_),←ms_T μ,←E_const];em z;grw [←(div_le_self (by pos) (by simp:1≤(1+z:ℝ))).trans h,ms_T];push_cast;/-> z : ℝ≥0  ⊢ 2 * ((1 + ↑l) / ((1 + (↑y + ↑p.1)) * (1 + ↑z)) - (1 + ↑l) / ((1 + (↑y + ↑p.2)) * (1 + ↑z))) ^ 2 ≤ 2 * ((1 + ↑l) / (1 + ↑z)) ^ 2 * ((↑p.1 - ↑p.2) / (1 + (↑y + ↑p.1)) / (1 + (↑y + ↑p.2))) ^ 2 -/ eqr)
  --> s : (Dir (Pr k0 (indep μ) (t + 1)) fun x => ↑x) ≤ 1e14 * E τ K
  have:=E_mono (Pr k0 (indep μ) (t+1)) fun p=>two_mul_le_add_sq (ε/20) (dl p.1 p.2)
  --> this : (E (Pr k0 (indep μ) (t + 1)) fun p => 2 * (ε / 20) * dl p.1 p.2) ≤ E (Pr k0 (indep μ) (t + 1)) fun p => (ε / 20) ^ 2 + dl p.1 p.2 ^ 2
  lin [show ms _=_ from ((c _).2 _ (.const 1)).trans i.m,sq_abs] at this;/-> this : (2 * (ε / 20) * E (Pr k0 (indep μ) (t + 1)) fun x => dl x.1 x.2) ≤ 20 * (ε / 20) ^ 2 + E (Pr k0 (indep μ) (t + 1)) fun x => (↑x.1 - ↑x.2) ^ 2 -/ nlinarith
lemma ps_eq {x z} (a:0< x) (b:0< z) : ps x z=x/(z+x)*(1.905*(x/(z+0.5+x))-1.272*(x/(z+4+x))-0.466*(x/(z+30+x))-0.167*(x/(z+200+x))) := by unfold ps uu;/-> ⊢ x ^ 2 * ((4.452 / (z + x + 4) + 13.747 / (z + x + 30) + 33.3165 / (z + x + 200)) / (z + x) / (z + x + 0.5)) = … -/ fr
lemma ps_mono {x y z} (a:0< x) (b:0< z) (l:x≤ y) : ps x z≤ y/x*ps y z := by
  have e {x} (a:0< x):ps x z=(4.452/((z+4)/x+1)+13.747/((z+30)/x+1)+33.3165/((z+200)/x+1))/(z/x+1)/((z+0.5)/x+1)/x:=by unfold ps uu;fr
  have c:=a.trans_le l;rw [e a,e c,div_mul_div_cancel₀' c.ne'];/-> c : 0 < y  ⊢ (4.452 / ((z + 4) / x + 1) + 13.747 / ((z + 30) / x + 1) + 33.3165 / ((z + 200) / x + 1)) / (z / x + 1) / ((z + 0.5) / x + 1) / x ≤ (4.452 / ((z + 4) / y + 1) + 13.747 / ((z + 30) / y + 1) + 33.3165 / ((z + 200) / y + 1)) / (z / y + 1) / ((z + 0.5) / y + 1) / x -/ gcongr
lemma Sl.psi {m} [Fine m] {ε C D:ℝ} (h:Sl m (fun _=>1) ε) (x z:ℝ≥0→ℝ) (a:∀g ε,Sl m g ε→ Sl m (fun y=>g y*(x y/(z y+0+x y))) (C*ε))
    (b:∀c≥0,∀g ε,Sl m g ε→ Sl m (fun y=>g y*(x y/(z y+c+x y))) (D*ε)) (p:∀y,0< x y∧ 0< z y:=by intro;constructor<;>pos) : E m (fun y=>ps (x y) (z y))≤3.81*C*D*ε :=
  have k c p:=b c p _ _ (a _ _ h)
  le_of_abs_le (((((k 0.5 (by pos)).lc (k 4 (by pos)) 1.905 1.272).lc (k 30 (by pos)) 1 0.466).lc (k 200 (by pos)) 1 0.167).mono
    (fun y=>by rw [ps_eq (p y).1 (p y).2];ring) (by norm_num [abs_of_pos];eqr)).le
theorem schur {e π:Lat} (c:Close e) (s:Sl (a-π.l) (fun _=>1) 18e-10) (ma:ms a=1) (m:ms π.l=1)
    (h:∀k<5400,lz 1*(π.E fun y=>e.E fun l=>π.E fun z=>ps (lz l/lz (k+y)) (lz z))+28832e-11/(1+lz k/548e3)+4e-21≤0.475*(lz k^2*uu (lz (k+1)))) (t:ℝ) (p:1≤ t) :
    E η0 (fun l=>E a fun y=>E a fun z=>ps ((1+l)/(t*(1+y))) (1+z))≤0.475*(t^2*uu t) := by
  obtain q|q:=le_or_gt 1e11 t
  --> q : 1e11 ≤ t
  · grw [eta0.s.mono (g:=fun _=>E a fun _=>E a fun _=>(274e3/(t*(1+0)))^2*uu 1) (fun l h=>?_) (by unfold ps uu;/-> ⊢ Tame fun l => E a fun y => E a fun z => ((1 + ↑l) / (t * (1 + ↑y))) ^ 2 * ((4.452 / (1 + ↑z + (1 + ↑l) / (t * (1 + ↑y)) + 4) + 13.747 / (1 + ↑z + (1 + ↑l) / (t * (1 + ↑y)) + 30) + 33.3165 / (1 + ↑z + (1 + ↑l) / (t * (1 + ↑y)) + 200)) / (1 + ↑z + (1 + ↑l) / (t * (1 + ↑y))) / (1 + ↑z + (1 + ↑l) / (t * (1 + ↑y)) + 0.5)) -/ tame)]
    --> ⊢ (E η0 fun x => E a fun x => E a fun x => (274e3 / (t * (1 + 0))) ^ 2 * uu 1) ≤ 0.475 * (t ^ 2 * uu t)
    · simp only [E_const,ma,eta0.m,uu];grw [show t+4≤1.01*t by linarith,show t+30≤1.01*t by linarith,show t+200≤1.01*t by linarith,show t+0.5≤1.01*t by linarith];field_simp;norm_num;/-> ⊢ 71561363022202884 ≤ t * 5 * 31 * 201 * (3 / 2) * (19 / 40) * (103031 / 2000) -/ linarith
    --> l : ℝ≥0;  h : 1 + ↑l ≤ 274e3
    --> ⊢ (E a …) ≤ E a fun x => E a fun x => (274e3 / (t * (1 + 0))) ^ 2 * uu 1
    unfold ps uu;refine E_mono _ fun y=>E_mono _ fun z=>?_;/-> y z : ℝ≥0  ⊢ ((1 + ↑l) / (t * (1 + ↑y))) ^ 2 * ((4.452 / (1 + ↑z + (1 + ↑l) / (t * (1 + ↑y)) + 4) + 13.747 / (1 + ↑z + (1 + ↑l) / (t * (1 + ↑y)) + 30) + 33.3165 / (1 + ↑z + (1 + ↑l) / (t * (1 + ↑y)) + 200)) / (1 + ↑z + (1 + ↑l) / (t * (1 + ↑y))) / (1 + ↑z + (1 + ↑l) / (t * (1 + ↑y)) + 0.5)) ≤ (274e3 / (t * (1 + 0))) ^ 2 * ((4.452 / (1 + 4) + 13.747 / (1 + 30) + 33.3165 / (1 + 200)) / 1 / (1 + 0.5)) -/ gcongr<;>simp [add_assoc]<;>pos
  --> q : t < 1e11
  have o k:lz k=lz 1^k:=by simp [lz,←Real.exp_nat_mul,mul_comm]
  obtain ⟨k,i,j⟩:=exists_nat_pow_near p (by norm_num [lz]:1< lz 1);rw [←o] at i j;have:=lz1 k;have:=lz1 (k+1)
  --> k : ℕ;  i : lz k ≤ t;  j : t < lz (k + 1);  this✝ : 1 ≤ lz k;  this : 1 ≤ lz (k + 1)
  have r {x:ℝ} (a:0≤ x) (b:x≤274e3/t):x/(x+0.5)≤1/(1+t/548e3):=by field_simp at b⊢;/-> b : x * t ≤ 274e3  ⊢ x * (548e3 + t) ≤ (x + 0.5) * 548e3 -/ linarith
  have u (l:ℝ≥0) (h:(1+l:ℝ)≤274e3) (y:ℝ≥0) g ε (s:Sl (a-π.l) g ε):=(((s.div (c:=(1+l)/(t*(1+y))) (by pos)).lc s ((1+l)/(t*(1+y))) 0).mono (δ:=1/(1+t/548e3)*ε) (fun _=>rfl) (by
    --> l : ℝ≥0;  h : 1 + ↑l ≤ 274e3;  y : ℝ≥0;  g : ℝ≥0 → ℝ;  ε : ℝ;  s : Sl (a - π.l) g ε
    --> ⊢ |(1 + ↑l) / (t * (1 + ↑y))| * (ε / ((1 + ↑l) / (t * (1 + ↑y)) + 0.5)) + |0| * ε ≤ 1 / (1 + t / 548e3) * ε
    have:=(abs_nonneg _).trans s.le;grw [←r (x:=(1+l)/(t*(1+y))) (by pos) (by grw [h,←y.coe_nonneg];simp),abs_of_pos (by pos),abs_zero];/-> this : 0 ≤ ε  ⊢ (1 + ↑l) / (t * (1 + ↑y)) * … + 0 * ε ≤ (1 + ↑l) / (t * (1 + ↑y)) / ((1 + ↑l) / (t * (1 + ↑y)) + 0.5) * ε -/ eqr))
  --> u : ∀ (l : ℝ≥0), 1 + ↑l ≤ 274e3 → ∀ (y : ℝ≥0) (g : ℝ≥0 → ℝ) (ε : ℝ), Sl (a - π.l) g ε → Sl (a - π.l) (fun x => (1 + ↑l) / (t * (1 + ↑y)) * (g x / (1 + ↑x + (1 + ↑l) / (t * (1 + ↑y)))) - 0 * g x) (1 / (1 + t / 548e3) * ε)
  have v l h (y:ℝ≥0):=s.psi (fun _=>(1+NNReal.toReal l)/(t*(1+y))) (1+·) (fun g ε s=>(u l h y g ε s).mono (fun _=>by ring) le_rfl)
    fun c p g ε s=>(s.frac (z:=(1+l)/(t*(1+y))) (by pos) (le_add_of_nonneg_left p)).mono (fun _=>by ring) (one_mul ε).ge
  --> v : ∀ (l : ℝ≥0), 1 + ↑l ≤ 274e3 → ∀ (y : ℝ≥0), (E (a - π.l) fun y_1 => ps ((1 + ↑l) / (t * (1 + ↑y))) (1 + ↑y_1)) ≤ 3.81 * (1 / (1 + t / 548e3)) * 1 * 18e-10
  have w l h (z:ℝ≥0):=s.psi (fun y=>(1+NNReal.toReal l)/(t*(1+y))) (fun _=>1+z) (fun g ε s=>(u l h z g ε s).mono (fun _=>by fr) le_rfl)
    fun c p g ε s=>(s.frac (z:=(1+l)/(t*(1+z+c))) (by pos) le_rfl).mono (fun _=>by fr) (one_mul ε).ge
  --> w : ∀ (l : ℝ≥0), 1 + ↑l ≤ 274e3 → ∀ (z : ℝ≥0), (E (a - π.l) fun y => ps ((1 + ↑l) / (t * (1 + ↑y))) (1 + ↑z)) ≤ 3.81 * (1 / (1 + t / 548e3)) * 1 * 18e-10
  have x (y z:ℝ≥0):=have k c (p:c≥0) g ε (s:Sl (η0-e.l) g ε):Sl _ (fun l=>g l*((1+l)/(t*(1+y))/(1+z+c+(1+l)/(t*(1+y))))) (2*ε):=
      (s.lc (s.frac (z:=t*(1+y)*(1+z+c)) (by pos) le_rfl) 1 1).mono (fun _=>by fr) (by simp;/-> y z : ℝ≥0;  c : ℝ;  p : c ≥ 0;  g : ℝ≥0 → ℝ;  ε : ℝ;  s : Sl (η0 - e.l) g ε  ⊢ ε + ε ≤ 2 * ε -/ eqr)
    c.sl.psi (fun l=>(1+l)/(t*(1+y))) (fun _=>1+z) (k 0 le_rfl) k
  --> x : ∀ (y z : ℝ≥0), (E (η0 - e.l) fun y_1 => ps ((1 + ↑y_1) / (t * (1 + ↑y))) (1 + ↑z)) ≤ 3.81 * 2 * 2 * 2e-22
  obtain ⟨F,f,ft⟩:∃F:T3 ℝ≥0→ℝ,(∀l y z:ℝ≥0,ps ((1+l)/(t*(1+y))) (1+z)=F (l,y,z))∧Tame F:=⟨fun p=>ps ((1+p.1)/(t*(1+p.2.1))) (1+p.2.2),by simp,by unfold ps uu;/-> ⊢ Tame fun p => ((1 + ↑p.1) / (t * (1 + ↑p.2.1))) ^ 2 * ((4.452 / (1 + ↑p.2.2 + (1 + ↑p.1) / (t * (1 + ↑p.2.1)) + 4) + 13.747 / (1 + ↑p.2.2 + (1 + ↑p.1) / (t * (1 + ↑p.2.1)) + 30) + 33.3165 / (1 + ↑p.2.2 + (1 + ↑p.1) / (t * (1 + ↑p.2.1)) + 200)) / (1 + ↑p.2.2 + (1 + ↑p.1) / (t * (1 + ↑p.2.1))) / (1 + ↑p.2.2 + (1 + ↑p.1) / (t * (1 + ↑p.2.1)) + 0.5)) -/ tame⟩
  simp only [f] at v w x⊢
  --> v : ∀ (l : ℝ≥0), 1 + ↑l ≤ 274e3 → ∀ (y : ℝ≥0), (E (a - π.l) fun y_1 => F (l, y, y_1)) ≤ …
  --> w : ∀ (l : ℝ≥0), 1 + ↑l ≤ 274e3 → ∀ (z : ℝ≥0), (E (a - π.l) fun y => F (l, y, z)) ≤ …
  --> x : ∀ (y z : ℝ≥0), (E (η0 - e.l) fun y_1 => F (y_1, y, z)) ≤ 3.81 * 2 * 2 * 2e-22
  --> ⊢ (E η0 fun l => E a fun y => E a fun z => F (l, y, z)) ≤ 0.475 * (t ^ 2 * uu t)
  have v:=eta0.s.mono fun l h=>E_mono a (v l h);have w:=eta0.s.mono fun l h=>E_mono π.l (w l h);have x:=E_mono π.l fun y=>E_mono π.l (x y)
  --> v : (E η0 fun l => E a fun x => E (a - π.l) fun y => F (l, x, y)) ≤ E η0 fun l => E a fun x => …
  --> w : (E η0 fun l => E π.l fun x => E (a - π.l) fun y => F (l, y, x)) ≤ E η0 fun l => E π.l fun x => …
  --> x : (E π.l fun y => E π.l fun x => E (η0 - e.l) fun y_1 => F (y_1, y, x)) ≤ E π.l fun y => E π.l fun x => 3.81 * 2 * 2 * 2e-22
  simp (disch:=tame) only [E_comm π.l (_-_)] at w x;lin [E_lsub,m,ma,eta0.m] at v w x
  --> v : ((E η0 fun x => E a fun x_1 => E a fun y => F (x, x_1, y)) - E η0 fun x => E a fun x_1 => E π.l fun y => F (x, x_1, y)) ≤ 3.81 * (1 / (1 + t / 548e3)) * (20 * 18e-10)
  --> w : ((E η0 fun x => E a fun y => E π.l fun x_1 => F (x, y, x_1)) - E η0 fun x => E π.l fun y => E π.l fun x_1 => F (x, y, x_1)) ≤ 3.81 * (1 / (1 + t / 548e3)) * (20 * 18e-10)
  --> x : ((E η0 fun y => E π.l fun x => E π.l fun x_1 => F (y, x, x_1)) - E e.l fun y => E π.l fun x => E π.l fun x_1 => F (y, x, x_1)) ≤ 3.81 * 2 * 2 * 2e-22
  have y:E e.l (fun l=>E π.l fun y=>E π.l fun z=>F (l,y,z))≤ lz 1*E π.l fun y=>E e.l fun l=>E π.l fun z=>ps ((1+l)/(lz k*(1+y))) (1+z):=by
    swp e.l π.l;unfold ps uu;em y l z;rw [←f];refine (ps_mono (y:=(1+l)/(lz k*(1+y))) (by pos) (by pos) (by gcongr)).trans (mul_le_mul_of_nonneg_right ?_ (by unfold ps uu;/-> y l z : ℝ≥0  ⊢ 0 ≤ ((1 + ↑l) / (lz k * (1 + ↑y))) ^ 2 * ((4.452 / (1 + ↑z + (1 + ↑l) / (lz k * (1 + ↑y)) + 4) + 13.747 / (1 + ↑z + (1 + ↑l) / (lz k * (1 + ↑y)) + 30) + 33.3165 / (1 + ↑z + (1 + ↑l) / (lz k * (1 + ↑y)) + 200)) / (1 + ↑z + (1 + ↑l) / (lz k * (1 + ↑y))) / (1 + ↑z + (1 + ↑l) / (lz k * (1 + ↑y)) + 0.5)) -/ pos))
    --> y l z : ℝ≥0  ⊢ (1 + ↑l) / (lz k * (1 + ↑y)) / ((1 + ↑l) / (t * (1 + ↑y))) ≤ lz 1
    grw [j,lz_add];/-> ⊢ (1 + ↑l) / (lz k * (1 + ↑y)) / ((1 + ↑l) / (lz k * lz 1 * (1 + ↑y))) ≤ lz 1 -/ eqr
  conv_rhs at y=>simp [E_lat,←lz_add]
  --> y : … ≤ lz 1 * π.E fun x => e.E fun x_1 => π.E fun x_2 => ps (lz x_1 / lz (k + x)) (lz x_2)
  refine le_trans ?_ ((h k (not_le.1 fun l=>by
    --> l : 5400 ≤ k  ⊢ False
    grw [lz,←show (26:ℕ)≤(12.52069/2560*k:ℝ) by grw [←l];norm_num,←(exp_nat _).1] at i;linarith)).trans (by have:=lz1 (k+1);unfold uu;/-> ⊢ 0.475 * (lz k ^ 2 * ((4.452 / (lz (k + 1) + 4) + 13.747 / (lz (k + 1) + 30) + 33.3165 / (lz (k + 1) + 200)) / lz (k + 1) / (lz (k + 1) + 0.5))) ≤ 0.475 * (t ^ 2 * ((4.452 / (t + 4) + 13.747 / (t + 30) + 33.3165 / (t + 200)) / t / (t + 0.5))) -/ gcongr))
  --> ⊢ … ≤ (lz 1 * π.E fun y => e.E fun l => π.E fun z => ps (lz l / lz (k + y)) (lz z)) + 28832e-11 / (1 + lz k / 548e3) + 4e-21
  grw [←y,i];/-> ⊢ … ≤ (E e.l fun l => E π.l fun y => E π.l fun z => F (l, y, z)) + 28832e-11 / (1 + t / 548e3) + 4e-21 -/ linear_combination v+w+x+14e-9*(by pos:0≤1/(1+t/548e3))
end A
end

end

section -- A.Land

set_option autoImplicit false
noncomputable section
namespace A
open Finset Filter Topology
open scoped NNReal
open Real (exp log)
/-! The Bethe functional at a fixed point, in Laplace coordinates. -/
def e2 (k l) (p:P2) := ex (sn k) (1+p.1)*ex (sn l) (1+p.2)
@[fun_prop] lemma te2 (k l) : Tame (e2 k l) := by unfold e2 sn;/-> ⊢ Tame fun p => ex (exp (0.14 * ↑k - 68)) (1 + ↑p.1) * ex (exp (0.14 * ↑l - 68)) (1 + ↑p.2) -/ tame
abbrev ψ (p:P2) : ℝ := (1+p.1:ℝ)⁻¹*((√(1+p.2)*(1+p.2:ℝ)⁻¹)^3*(32768*(1+p.2+32767:ℝ)⁻¹))
@[fun_prop] lemma Tame.inv {X} [TopologicalSpace X] [Sp X] {f:X→ℝ} (a:Pos f) : Tame fun x=>(f x)⁻¹ := a.i
def red (C C':ℕ→ℝ) (d:ℕ→ℕ→ℝ) := ∑k∈range 518,C k*∑l∈range 518,C' l*d k l
lemma E_red (D:Law P2) (C C') : E D (fun p=>es C (1+p.1)*es C' (1+p.2))=red C C' fun k l=>E D (e2 k l) := by
  unfold red;ec p;simp only [es,sum_mul];simp only [mul_sum,e2];sc k l;/-> p : P2;  k : ℕ;  x✝¹ : k ∈ range 518;  l : ℕ;  x✝ : l ∈ range 518  ⊢ C k * ex (sn k) (1 + ↑p.1) * (C' l * ex (sn l) (1 + ↑p.2)) = C k * (C' l * (ex (sn k) (1 + ↑p.1) * ex (sn l) (1 + ↑p.2))) -/ ring
abbrev g2 (p:P2) : ℝ := 1/(1+p.1)/(1+p.2)
lemma mul_dist {a b c d x y A B:ℝ} (h:|a-c|≤ x) (k:|b-d|≤ y) (i:|a|≤ A) (j:|b|≤ B) : |a*b-c*d|≤ x*B+A*y+x*y := by
  have:=(abs_nonneg _).trans h;have:=(abs_nonneg _).trans i
  --> this✝ : 0 ≤ x;  this : 0 ≤ A
  grw [show a*b-c*d=(a-c)*b+a*(b-d)-(a-c)*(b-d) by ring,abs_sub,abs_add_le];simp only [abs_mul];/-> ⊢ |a - c| * |b| + |a| * |b - d| + |a - c| * |b - d| ≤ x * B + A * y + x * y -/ gcongr
lemma Qd.two (q:Qd) (D:Law P2) [Good D] : |E D g2-red wn wn fun k l=>E D (e2 k l)|≤ ms D*42e-30 := by
  rw [←E_red,←E_sub,←E_const];refine E_abs D fun p=>?_
  --> p : P2  ⊢ |g2 p - es wn (1 + ↑p.1) * es wn (1 + ↑p.2)| ≤ 42e-30
  have a (y:ℝ≥0):=(abs_sub_comm ..).trans_le (q (1+y) (by simp));have b (y:ℝ≥0):|(1+y:ℝ)⁻¹|≤1:=by rw [abs_of_pos (by pos)];/-> a : ∀ (y : ℝ≥0), |(1 + ↑y)⁻¹ - es wn (1 + ↑y)| ≤ 2e-29  ⊢ (1 + ↑y)⁻¹ ≤ 1 -/ exact inv_le_one_of_one_le₀ (by simp)
  --> a : ∀ (y : ℝ≥0), |(1 + ↑y)⁻¹ - es wn (1 + ↑y)| ≤ 2e-29
  grw [g2,one_div,div_eq_mul_inv,mul_dist (a _) (a _) (b _) (b _)];/-> ⊢ 2e-29 * 1 + 1 * 2e-29 + 2e-29 * 2e-29 ≤ 42e-30 -/ norm_num
abbrev wq (p:P2) := 1/(√(1+p.1)*√(1+p.2)^3)
abbrev Gk (b) (η:Law ℝ≥0) (m:Law P2) (a A:ℝ) := E m fun z=>E η fun l=>Kq 0 0 (a*(1+z.1)) (1+l)*Kq 1 b (A*(1+z.2)) (1+l)
abbrev Bf (b η m) (D G:Law P2) := E D fun x=>E G fun y=>wq x*wq y*Gk b η m ((1+x.1)*(1+y.1)) ((1+x.2)*(1+y.2))
lemma ker_eq (b) (x y z:P2) (l:ℝ≥0) : wq x*wq y*(wq z*(Kq 0 0 ((1+x.1)*(1+y.1)*(1+z.1)) (1+l)*Kq 1 b ((1+x.2)*(1+y.2)*(1+z.2)) (1+l)))=
    (1+l)^2/pz (1+l) (x.1,y.1,z.1)/pz (1+l) (x.2,y.2,z.2)^3*(1-b*(1+l)*pz 0 (x.2,y.2,z.2)/pz (1+l) (x.2,y.2,z.2)^2) := by
  have (y:ℝ≥0):∃r>0,1+y=(r:ℝ)^2:=⟨√(1+y),by pos,(Real.sq_sqrt (by pos)).symm⟩
  choose r p e using this;have:=p x.1;have:=p x.2;have:=p y.1;have:=p y.2;have:=p z.1;have:=p z.2;have:=p l
  --> r : ℝ≥0 → ℝ;  p : ∀ (y : ℝ≥0), r y > 0;  e : ∀ (y : ℝ≥0), 1 + ↑y = r y ^ 2;  this✝⁵ : r x.1 > 0
  --> this✝⁴ : r x.2 > 0;  this✝³ : r y.1 > 0;  this✝² : r y.2 > 0;  this✝¹ : r z.1 > 0;  this✝ : r z.2 > 0
  --> this : r l > 0
  push_cast [wq,Kq,kq,pz,add_zero];simp (disch:=positivity) only [e,←mul_pow,Real.sqrt_sq];field_simp;/-> ⊢ ((r x.1 ^ 2 * r y.1 ^ 2 * r z.1 ^ 2 + r l ^ 2) ^ 2 - r x.1 ^ 2 * r y.1 ^ 2 * r z.1 ^ 2 * r l ^ 2 * 0) * ((r x.2 ^ 2 * r y.2 ^ 2 * r z.2 ^ 2 + r l ^ 2) ^ 2 - r x.2 ^ 2 * r y.2 ^ 2 * r z.2 ^ 2 * r l ^ 2 * b) = (r x.1 ^ 2 * r y.1 ^ 2 * r z.1 ^ 2 + r l ^ 2) ^ 2 * ((r x.2 ^ 2 * r y.2 ^ 2 * r z.2 ^ 2 + r l ^ 2) ^ 2 - r x.2 ^ 2 * r y.2 ^ 2 * r z.2 ^ 2 * r l ^ 2 * b) -/ simp
structure Fx (μ) (ν D:Law P2) : Prop where
  i : Int0 μ
  e : Eqv (dg μ) (Ed k0 (T (dg μ)) (T (dg μ)))
  l : Le (dg μ) ν
  f : Eqv ν (Ed k0 (T ν) (T ν))
  r : Rep (T ν-T (dg μ)) D
def phi (B u x:ℝ) := (2*x+3*B+u)*log (1+x/B)-3*x
lemma T_dg (μ) : T (dg μ)=dg (T μ) := T_push _ _ rfl (by simp)
lemma k0b : Bd k0 274e3 := fun f t p=>eta0.s (f <|(fun l=>(1+l,1+l)) ·) (by tame) fun _ h=>p _ ⟨h,h⟩
abbrev e0 (s t) (p:P2) := ex s p.1*ex t p.2
lemma e2_add (k l x y) : e2 k l (x+y)=e2 k l x*e0 (sn k) (sn l) y := by simp [e2,e0,←Real.exp_add];/-> ⊢ -(sn k * (1 + (↑x.1 + ↑y.1))) + -(sn l * (1 + (↑x.2 + ↑y.2))) = -(sn k * (1 + ↑x.1)) + -(sn l * (1 + ↑x.2)) + (-(sn k * ↑y.1) + -(sn l * ↑y.2)) -/ ring
lemma T_e0 (ν s t) : E (T ν) (e0 s t)=exp (E ν (e0 s t)-ms ν) := T_char _ (by simp [e0,ex]) fun _ _=>by simp [e0,←Real.exp_add];/-> ⊢ -(s * (↑x✝¹.1 + ↑x✝.1)) + -(t * (↑x✝¹.2 + ↑x✝.2)) = -(s * ↑x✝¹.1) + -(t * ↑x✝¹.2) + (-(s * ↑x✝.1) + -(t * ↑x✝.2)) -/ ring
lemma T_e2 (ν k l) : E (T ν) (e2 k l)=e2 k l 0*exp (E ν (e0 (sn k) (sn l))-ms ν) := by rw [←T_e0];ec x;/-> x : P2  ⊢ e2 k l x = e2 k l 0 * e0 (sn k) (sn l) x -/ simp [←e2_add]
namespace Fx
variable {μ:Law ℝ≥0} {ν D:Law P2} [Good μ] [Good ν] [Good D] (h:Fx μ ν D)
include h
lemma bd : Bd ν 274e3 := fun f t p=>h.f f t▸k0b.ed _ _ f t p
lemma mass : ms ν=20 := h.l.ms.trans h.i.m
lemma var : E (T ν-T (dg μ)) zz=E (ν-dg μ) zz∧E (ν-dg μ) zz≤16e11 := by
  have k (ν:Law P2) [Good ν]:E (T ν) zz=1+E ν zz-ms ν+E ν (·.2)^2:=by
    have a:=mecke ν (·.2) fun _=>1;have b:=mecke ν (·.2) (·.2);simp [E_add] at a b
    --> a : (E (T ν) fun x => ↑x.2) = E ν fun x => ↑x.2
    --> b : (E (T ν) fun x => ↑x.2 * ↑x.2) = E ν fun a => ↑a.2 * ((E (T ν) fun x => ↑x.2) + ↑a.2)
    unfold zz;lin [sq,mul_add,add_mul,a,b,ms_T];/-> ⊢ (1 + E ν fun x => ↑x.2) + ((E ν fun x => ↑x.2) + (((E ν fun x => ↑x.2) * E ν fun x => ↑x.2) + E ν fun x => ↑x.2 * ↑x.2)) = 1 + ((ms ν + E ν fun x => ↑x.2) + ((E ν fun x => ↑x.2) + E ν fun x => ↑x.2 * ↑x.2)) - ms ν + (E ν fun x => ↑x.2) * E ν fun x => ↑x.2 -/ ring
  refine ⟨by simp only [E_lsub,k,h.l.ms,h.l.aff (·.2) (by simp)];ring,?_⟩
  --> ⊢ E (ν - dg μ) zz ≤ 16e11
  grw [E_lsub,sub_le_self _ (by ep),h.bd.mono (g:=fun _=>zz (0,274e3)) fun _ h=>by unfold zz;grw [h.2]];/-> ⊢ (E ν fun x => zz (0, 274e3)) ≤ 16e11 -/ norm_num [h.mass,zz]
lemma msD : ms D≤8e11 := by linarith [h.var,Rep.ms h.r]
lemma lap (k l) : E (T ν) (e2 k l)=E (T (dg μ)) (e2 k l)+sn l^2*E D (e2 k l) := by
  have:=sn0 k;have:=sn0 l;rw [←sub_eq_iff_eq_add',←E_mul]
  --> this✝ : 0 < sn k;  this : 0 < sn l
  --> ⊢ E (T ν) (e2 k l) - E (T (dg μ)) (e2 k l) = E D fun x => sn l ^ 2 * e2 k l x
  exact Rep.of h.r (fun x t=>ex (sn k) (1+x)*exp (-(sn l*(1+t)))) (fun x t=> -sn l*ex (sn k) (1+x)*exp (-(sn l*(1+t)))) fun x t=>sn l^2*(ex (sn k) (1+x)*exp (-(sn l*(1+t))))
theorem be (q:Qd) (u:Law P2) [Good u] (m:ms u≤1e10) : Be k0 ν≤2*Bf 0 η0 (dg (T μ)) D D+4*Bf 6 η0 (wt u wq) D D+4*Bf 0 η0 (dg (T μ)) u D+24e-17-
    red wn wn fun k l=>phi (E (T (dg μ)) (e2 k l)) (sn l^2*E u (e2 k l)) (sn l^2*E D (e2 k l))/sn l^2 := by
  obtain ⟨G,_,s⟩:=h.l.rep;have r:Rep _ _:=h.r
  --> G : Law P2;  left✝ : Good G;  s : Rep (ν - dg μ) G;  r : Rep (T ν - T (dg μ)) D
  have x1 (u:Law P2):tri (K2 k0) u D (T (dg μ))=2*Bf 0 η0 (dg (T μ)) u D:=by
    ev [tri,K2,Bf,Gk,T_dg];ec x y z l;have:=ker_eq 0 x y (z,z) l
    --> x y : P2;  z l : ℝ≥0
    --> this : wq x * wq y * (wq (z, z) * (Kq 0 0 ((1 + ↑x.1) * (1 + ↑y.1) * (1 + ↑(z, z).1)) (1 + ↑l) * Kq 1 0 ((1 + ↑x.2) * (1 + ↑y.2) * (1 + ↑(z, z).2)) (1 + ↑l))) = (1 + ↑l) ^ 2 / pz (1 + l) (x.1, y.1, (z, z).1) / pz (1 + l) (x.2, y.2, (z, z).2) ^ 3 * (1 - 0 * (1 + ↑l) * pz 0 (x.2, y.2, (z, z).2) / pz (1 + l) (x.2, y.2, (z, z).2) ^ 2)
    --> ⊢ 2 * (↑(1 + l) * (1 + ↑z)) ^ 2 / ((1 + ↑x.1) * (1 + ↑y.1) * (1 + ↑z) + ↑(1 + l)) / ((1 + ↑x.2) * (1 + ↑y.2) * (1 + ↑z) + ↑(1 + l)) ^ 3 = 2 * (wq x * wq y * (Kq 0 0 ((1 + ↑x.1) * (1 + ↑y.1) * (1 + ↑z)) (1 + ↑l) * Kq 1 0 ((1 + ↑x.2) * (1 + ↑y.2) * (1 + ↑z)) (1 + ↑l)))
    rw [show wq (z,z)=1/(√(1+z)^2)^2 by unfold wq;ring,Real.sq_sqrt (by pos)] at this
    --> this : wq x * wq y * (1 / (1 + ↑z) ^ 2 * …) = …
    linear_combination (norm:=skip) -2*(1+z)^2*this;push_cast [pz];generalize (_*_*_+(1+l):ℝ)=a,(_*_*(1+z)+(1+l):ℝ)=b;/-> a b : ℝ  ⊢ 2 * ((1 + ↑l) * (1 + ↑z)) ^ 2 / b / a ^ 3 + -2 * (1 + ↑z) ^ 2 * ((1 + ↑l) ^ 2 / b / a ^ 3 * (1 - 0 * (1 + ↑l) * ((1 + ↑x.2) * (1 + ↑y.2) * (1 + ↑z) + 0) / a ^ 2)) - (… + -2 * (1 + ↑z) ^ 2 * (wq x * wq y * (1 / (1 + ↑z) ^ 2 * (Kq 0 0 ((1 + ↑x.1) * (1 + ↑y.1) * (1 + ↑z)) (1 + ↑l) * Kq 1 0 ((1 + ↑x.2) * (1 + ↑y.2) * (1 + ↑z)) (1 + ↑l))))) = 0 -/ fr
  have x2:tri (K2 k0) u D (T ν-T (dg μ))=4*Bf 6 η0 (wt u wq) D D:=by
    ev [tri,K2,Bf,Gk];merge;simp (disch:=tame) only [ker_eq,pz,E_comm D u];ec x y;swp (_-_) η0;swp D η0;ec l;push_cast [←mul_rotate (1+x.1:ℝ),←mul_rotate (1+x.2:ℝ)]
    --> x y : P2;  l : ℝ≥0  ⊢ (long)
    have p:0<(1+x.2:ℝ)*(1+y.2):=by pos
    generalize (1+x.2:ℝ)*(1+y.2)=a at p⊢
    --> a : ℝ;  p : 0 < a
    --> ⊢ (E (T ν - T (dg μ)) fun x_1 => 2 * ((1 + ↑l) * (1 + ↑x_1.2)) ^ 2 / ((1 + ↑x.1) * (1 + ↑y.1) * (1 + ↑x_1.1) + (1 + ↑l)) / (a * (1 + ↑x_1.2) + (1 + ↑l)) ^ 3) = E D fun x_1 => 4 * ((1 + ↑l) ^ 2 / ((1 + ↑x.1) * (1 + ↑y.1) * (1 + ↑x_1.1) + (1 + ↑l)) / (a * (1 + ↑x_1.2) + (1 + ↑l)) ^ 3 * (1 - 6 * (1 + ↑l) * (a * (1 + ↑x_1.2) + 0) / (a * (1 + ↑x_1.2) + (1 + ↑l)) ^ 2))
    exact Rep.of r (fun z t=>2*((1+l)*(1+t))^2/((1+x.1)*(1+y.1)*(1+z)+(1+l))/(a*(1+t)+(1+l))^3)
      (fun z t=>2*(1+l)^2/((1+x.1)*(1+y.1)*(1+z)+(1+l))*((1+t)*(2*(1+l)-a*(1+t))/(a*(1+t)+(1+l))^4))
      fun z t=>4*((1+l)^2/((1+x.1)*(1+y.1)*(1+z)+(1+l))/(a*(1+t)+(1+l))^3*(1-6*(1+l)*(a*(1+t)+0)/(a*(1+t)+(1+l))^2))
  have x3 {ν} [Good ν] (e:Eqv ν (Ed k0 (T ν) (T ν))):E (conv u ν) g2=tri (K1 k0) u (T ν) (T ν):=by
    ev [conv,tri,K1];ec x;rw [e _ (by tame)];simp (disch:=tame) only [E_Ed,E_push,E_comm η0 (T ν)];ec y z l;dsimp [tl,g2,mg_coe];/-> x y z : P2;  l : ℝ≥0  ⊢ (1 + ↑y.2) / (1 + ↑y.1) * ((1 + ↑z.2) / (1 + ↑z.1)) * (1 / (1 + (↑x.1 + (1 + ↑l) / ((1 + ↑y.1) * (1 + ↑z.1)))) / (1 + (↑x.2 + (1 + ↑l) / ((1 + ↑y.2) * (1 + ↑z.2))))) = ((1 + ↑y.2) * (1 + ↑z.2)) ^ 2 / ((1 + ↑x.1) * (1 + ↑y.1) * (1 + ↑z.1) + (1 + ↑l)) / ((1 + ↑x.2) * (1 + ↑y.2) * (1 + ↑z.2) + (1 + ↑l)) -/ fr
  have x4 {n} [Good n] (e:Eqv n (Ed k0 (T n) (T n))):E (conv (T ν) n) ff-E (conv (T (dg μ)) n) ff=_:=
    (E_congr (m:=T ν-T (dg μ)) fun x=>e (ff <|x+·) (by tame)).trans (r.ed k0 (T n))
  --> x4 : ∀ {n : Law P2} [Good n], Eqv n (Ed k0 (T n) (T n)) → E (conv (T ν) n) ff - E (conv (T (dg μ)) n) ff = tri (KF k0) (T ν - T (dg μ)) (T n) (T n)
  have x5 m:E (conv m ν) ff-E (conv m (dg μ)) ff=E (conv m G) g2:=by simp only [E_conv];ec x;/-> x : P2  ⊢ op ν ff x - op (dg μ) ff x = op G g2 x -/ exact s (ff2.sh x)
  have z (x:ℝ):xl (x/x)=0:=by simp [xl]
  have x6:E (conv (T (dg μ)) (dg μ)) ff=0∧E (T (dg μ)) ff=0∧KK k0 (T (dg μ))=0:=by simp [T_dg,op,ff,tl,KK,tri,KF,z]
  have x7:tri (K1 k0) u (T ν) (T (dg μ))=tri (K1 k0) u (T (dg μ)) (T ν):=by unfold tri;ec x;swp (T ν) _;ec y z;ev [K1];ec l;/-> x y z : P2;  l : ℝ≥0  ⊢ ((1 + ↑z.2) * (1 + ↑y.2)) ^ 2 / ((1 + ↑x.1) * (1 + ↑z.1) * (1 + ↑y.1) + ↑(1 + l)) / ((1 + ↑x.2) * (1 + ↑z.2) * (1 + ↑y.2) + ↑(1 + l)) = ((1 + ↑y.2) * (1 + ↑z.2)) ^ 2 / ((1 + ↑x.1) * (1 + ↑y.1) * (1 + ↑z.1) + ↑(1 + l)) / ((1 + ↑x.2) * (1 + ↑y.2) * (1 + ↑z.2) + ↑(1 + l)) -/ ring
  have y:red wn wn (fun k l=>phi (E (T (dg μ)) (e2 k l)) (sn l^2*E u (e2 k l)) (sn l^2*E D (e2 k l))/sn l^2)=
      red wn wn fun k l=>E (conv (T (dg μ)) G+(2:ℝ)•conv (T ν) G+conv u ν-conv u (dg μ)-(3:ℝ)•D) (e2 k l):=by
    congr;ext k l;have:=sn0 k;have:=sn0 l;have:0< e2 k l 0:=by unfold e2;/-> k l : ℕ;  this✝ : 0 < sn k;  this : 0 < sn l  ⊢ 0 < ex (sn k) (1 + ↑0.1) * ex (sn l) (1 + ↑0.2) -/ pos
    --> k l : ℕ
    --> ⊢ phi (E (T (dg μ)) (e2 k l)) (sn l ^ 2 * E u (e2 k l)) (sn l ^ 2 * E D (e2 k l)) / sn l ^ 2 = E (conv (T (dg μ)) G + 2 • conv (T ν) G + conv u ν - conv u (dg μ) - 3 • D) (e2 k l)
    have g:E ν (e0 (sn k) (sn l))-E (dg μ) (e0 (sn k) (sn l))=sn l^2*E G (e0 (sn k) (sn l)):=(Rep.of s (fun x t=>ex (sn k) x*exp (-(sn l*t)))
      (fun x t=> -sn l*ex (sn k) x*exp (-(sn l*t))) fun x t=>sn l^2*(ex (sn k) x*exp (-(sn l*t)))).trans (E_mul ..)
    rw [phi,show 1+_=exp (sn l^2*E G (e0 (sn k) (sn l))) by rw [←g,←sub_eq_of_eq_add' (h.lap k l)];simp only [T_e2,h.l.ms,Real.exp_sub];fr,Real.log_exp]
    --> ⊢ ((2 * (sn l ^ 2 * E D (e2 k l)) + 3 * E (T (dg μ)) (e2 k l) + sn l ^ 2 * E u (e2 k l)) * (sn l ^ 2 * E G (e0 (sn k) (sn l))) - 3 * (sn l ^ 2 * E D (e2 k l))) / sn l ^ 2 = …
    generalize hm:dg μ=m at g⊢;lin [E_lsub,E_ladd,conv,e2_add,h.lap,eq_add_of_sub_eq g,hm];/-> m : Law (ℝ≥0 × ℝ≥0);  hm : dg μ = m;  g : E ν (e0 (sn k) (sn l)) - E m (e0 (sn k) (sn l)) = sn l ^ 2 * E G (e0 (sn k) (sn l))  ⊢ (long) -/ fr
  have a:=(r.k1 k0 _ _).trans (r.k2 k0 D (T ν));have b:=(r.k1 k0 _ _).trans (r.k2 k0 D (T (dg μ)))
  --> a : tri (KF k0) (T ν - T (dg μ)) (T ν - T (dg μ)) (T ν) = tri (K2 k0) D D (T ν)
  --> b : tri (KF k0) (T ν - T (dg μ)) (T ν - T (dg μ)) (T (dg μ)) = tri (K2 k0) D D (T (dg μ))
  have c:=r.k2 k0 u (T (dg μ));have d:=(r.k2 k0 u _).trans x2;have e:=(syK k0).cub (T (dg μ)) (T ν);have f:=x4 h.f;have g:=x4 h.e;have i:=r ff2
  --> c : tri (K1 k0) u (T ν - T (dg μ)) (T (dg μ)) = tri (K2 k0) u D (T (dg μ))
  --> d : tri (K1 k0) u (T ν - T (dg μ)) (T ν - T (dg μ)) = 4 * Bf 6 η0 (wt u wq) D D
  --> e : tri (KF k0) (T ν) (T ν) (T ν) = tri (KF k0) (T (dg μ)) (T (dg μ)) (T (dg μ)) + 3 * tri (KF k0) (T ν - T (dg μ)) (T (dg μ)) (T (dg μ)) + 2 * tri (KF k0) (T ν - T (dg μ)) (T ν - T (dg μ)) (T (dg μ)) + tri (KF k0) (T ν - T (dg μ)) (T ν - T (dg μ)) (T ν)
  --> f : E (conv (T ν) ν) ff - E (conv (T (dg μ)) ν) ff = tri (KF k0) (T ν - T (dg μ)) (T ν) (T ν)
  --> g : E (conv (T ν) (dg μ)) ff - E (conv (T (dg μ)) (dg μ)) ff = tri (KF k0) (T ν - T (dg μ)) (T (dg μ)) (T (dg μ))
  --> i : E (T ν - T (dg μ)) ff = E D fun p => 1 / (1 + ↑p.1) / (1 + ↑p.2)
  have j:=(syK k0).r (T ν) (T (dg μ)) (T ν-T (dg μ))
  --> j : tri (KF k0) (T ν - T (dg μ)) (T ν) (T (dg μ)) = tri (KF k0) (T ν - T (dg μ)) (T (dg μ)) (T ν)
  have w m n [Good m] [Good n]:=abs_le.1 (q.two (conv m n));simp only [show ∀m n:Law P2,ms (conv m n)=_ from ms_prd] at w
  --> w : ∀ (m n : Law P2) [Good m] [Good n], (-(ms m * ms n * 42e-30) ≤ E (conv m n) g2 - red wn wn fun k l => E (conv m n) (e2 k l)) ∧ (E (conv m n) g2 - red wn wn fun k l => E (conv m n) (e2 k l)) ≤ ms m * ms n * 42e-30
  have w1:=w (T (dg μ)) G;have w2:=w (T ν) G;have w3:=w u ν;have w4:=w u (dg μ);simp only [ms_T,ms_push,h.mass,h.i.m] at w1 w2 w3 w4
  --> w1 : (-(1 * ms G * 42e-30) ≤ E (conv (T (dg μ)) G) g2 - red wn wn fun k l => E (conv (T (dg μ)) G) (e2 k l)) ∧ (E (conv (T (dg μ)) G) g2 - red wn wn fun k l => E (conv (T (dg μ)) G) (e2 k l)) ≤ 1 * ms G * 42e-30
  --> w2 : (-(1 * ms G * 42e-30) ≤ E (conv (T ν) G) g2 - red wn wn fun k l => E (conv (T ν) G) (e2 k l)) ∧ (E (conv (T ν) G) g2 - red wn wn fun k l => E (conv (T ν) G) (e2 k l)) ≤ 1 * ms G * 42e-30
  --> w3 : (-(ms u * 20 * 42e-30) ≤ E (conv u ν) g2 - red wn wn fun k l => E (conv u ν) (e2 k l)) ∧ (E (conv u ν) g2 - red wn wn fun k l => E (conv u ν) (e2 k l)) ≤ ms u * 20 * 42e-30
  --> w4 : (-(ms u * 20 * 42e-30) ≤ E (conv u (dg μ)) g2 - red wn wn fun k l => E (conv u (dg μ)) (e2 k l)) ∧ (E (conv u (dg μ)) g2 - red wn wn fun k l => E (conv u (dg μ)) (e2 k l)) ≤ ms u * 20 * 42e-30
  rw [y,←E_red];simp only [↓E_lsub,↓E_ladd,↓E_smul,E_red,Be,VV,tri2,tri3,x1] at b c d e i⊢
  --> i : E (T ν) ff - E (T (dg μ)) ff = E D fun p => 1 / (1 + ↑p.1) / (1 + ↑p.2)
  --> b : tri (KF k0) (T ν - T (dg μ)) (T ν) (T (dg μ)) - tri (KF k0) (T ν - T (dg μ)) (T (dg μ)) (T (dg μ)) = 2 * Bf 0 η0 (dg (T μ)) D D
  --> c : tri (K1 k0) u (T ν) (T (dg μ)) - tri (K1 k0) u (T (dg μ)) (T (dg μ)) = 2 * Bf 0 η0 (dg (T μ)) u D
  --> d : tri (K1 k0) u (T ν) (T ν) - tri (K1 k0) u (T (dg μ)) (T ν) - (tri (K1 k0) u (T ν) (T (dg μ)) - tri (K1 k0) u (T (dg μ)) (T (dg μ))) = 4 * Bf 6 η0 (wt u wq) D D
  --> e : tri (KF k0) (T ν) (T ν) (T ν) = … + 2 * (tri (KF k0) (T ν - T (dg μ)) (T ν) (T (dg μ)) - tri (KF k0) (T ν - T (dg μ)) (T (dg μ)) (T (dg μ))) + (tri (KF k0) (T ν - T (dg μ)) (T ν) (T ν) - tri (KF k0) (T ν - T (dg μ)) (T (dg μ)) (T ν))
  --> ⊢ 3 * (E (T ν) ff - E (conv (T ν) ν) ff) + KK k0 (T ν) ≤ … - (((((red wn wn fun k l => E (conv (T (dg μ)) G) (e2 k l)) + 2 * red wn wn fun k l => E (conv (T ν) G) (e2 k l)) + red wn wn fun k l => E (conv u ν) (e2 k l)) - red wn wn fun k l => E (conv u (dg μ)) (e2 k l)) - 3 * red wn wn fun k l => E D (e2 k l))
  linarith [x3 h.f,x3 h.e,x5 (T ν),x5 (T (dg μ)),abs_le.1 (q.two D),h.msD,h.var,s.ms]
lemma mom (a b) (i:a≤200) (j:b≤200) {n:ℕ} (l:20*(1.005^a*1.005^(b+2))≤(n+20:ℝ)) : E D (fun p=>(1+p.1/548e5)^a*(1+p.2/548e5)^b)≤16e14*2.719^n := by
  have e:=Rep.of h.r (fun x t=>(1+x/548e5)^a*(1+t/548e5)^(b+2)) (fun x t=>(1+x/548e5)^a*(1+t/548e5)^(b+1)*(b+2)/548e5)
    (fun x t=>(1+x/548e5)^a*(1+t/548e5)^b*((b+2)*(b+1)/548e5^2)) (by intros;/-> x✝ : ℝ≥0;  t✝ : ℝ;  a✝ : t✝ > 0  ⊢ HasDerivAt (fun t => (1 + ↑x✝ / 548e5) ^ a * (1 + t / 548e5) ^ (b + 2)) ((1 + ↑x✝ / 548e5) ^ a * (1 + t✝ / 548e5) ^ (b + 1) * (↑b + 2) / 548e5) t✝ ∧ HasDerivAt (fun t => (1 + ↑x✝ / 548e5) ^ a * (1 + t / 548e5) ^ (b + 1) * (↑b + 2) / 548e5) ((1 + ↑x✝ / 548e5) ^ a * (1 + t✝ / 548e5) ^ b * ((↑b + 2) * (↑b + 1) / 548e5 ^ 2)) t✝ -/ constructor<;>dv<;>simp<;>ring)
  --> e : (E (T ν - T (dg μ)) fun p => (1 + ↑p.1 / 548e5) ^ a * (1 + ↑p.2 / 548e5) ^ (b + 2)) = E D fun p => (1 + ↑p.1 / 548e5) ^ a * (1 + ↑p.2 / 548e5) ^ b * ((↑b + 2) * (↑b + 1) / 548e5 ^ 2)
  have s:=Sub.T (w:=fun p=>(1+p.1/548e5)^a*(1+p.2/548e5)^(b+2)) (B:=n+20) ν ⟨by tame,by pos,fun _ _=>by
    --> x✝¹ x✝ : P2
    --> ⊢ (1 + ↑(x✝¹ + x✝).1 / 548e5) ^ a * (1 + ↑(x✝¹ + x✝).2 / 548e5) ^ (b + 2) ≤ (1 + ↑x✝¹.1 / 548e5) ^ a * (1 + ↑x✝¹.2 / 548e5) ^ (b + 2) * ((1 + ↑x✝.1 / 548e5) ^ a * (1 + ↑x✝.2 / 548e5) ^ (b + 2))
    rw [mul_mul_mul_comm,←mul_pow,←mul_pow];/-> ⊢ … ≤ ((1 + ↑x✝¹.1 / 548e5) * (1 + ↑x✝.1 / 548e5)) ^ a * ((1 + ↑x✝¹.2 / 548e5) * (1 + ↑x✝.2 / 548e5)) ^ (b + 2) -/ gcongr ?_^_*?_^_<;>rw [←sub_nonneg]<;>dsimp<;>ring_nf<;>pos⟩
    ((h.bd.mono (g:=fun _=>1.005^a*1.005^(b+2)) fun _ h=>by grw [h.1,h.2];norm_num).trans (by rwa [E_const,h.mass]))
  --> s : (E (T ν) fun p => (1 + ↑p.1 / 548e5) ^ a * (1 + ↑p.2 / 548e5) ^ (b + 2)) ≤ (1 + ↑0.1 / 548e5) ^ a * (1 + ↑0.2 / 548e5) ^ (b + 2) * exp (↑n + 20 - ms ν)
  rw [E_mulr,E_lsub] at e;simp [h.mass] at s;grw [←(exp_nat n).2,←s,eq_add_of_sub_eq e,←E_pos (T (dg μ)) (by pos),add_zero,mul_left_comm]
  --> e : ((E (T ν) …) - E (T (dg μ)) fun p => (1 + ↑p.1 / 548e5) ^ a * (1 + ↑p.2 / 548e5) ^ (b + 2)) = (E D fun p => …) * ((↑b + 2) * (↑b + 1) / 548e5 ^ 2)
  --> s : (E (T ν) fun p => (1 + ↑p.1 / 548e5) ^ a * (1 + ↑p.2 / 548e5) ^ (b + 2)) ≤ exp ↑n
  --> ⊢ … ≤ (E D fun p => (1 + ↑p.1 / 548e5) ^ a * (1 + ↑p.2 / 548e5) ^ b) * (16e14 * ((↑b + 2) * (↑b + 1) / 548e5 ^ 2))
  exact le_mul_of_one_le_right (by ep) (by nlinarith only [b.cast_nonneg (α:=ℝ)])
lemma oo : E D (fun p=>om p.1*om p.2-1)≤1e-24 := by
  have a:=h.mom 200 0 le_rfl (by simp) (n:=35) (by norm_num);have b:=h.mom 0 200 (by simp) le_rfl (n:=35) (by norm_num)
  --> a : (E D fun p => (1 + ↑p.1 / 548e5) ^ 200 * (1 + ↑p.2 / 548e5) ^ 0) ≤ 16e14 * 2.719 ^ 35
  --> b : (E D fun p => (1 + ↑p.1 / 548e5) ^ 0 * (1 + ↑p.2 / 548e5) ^ 200) ≤ 16e14 * 2.719 ^ 35
  have c:=h.mom 200 200 le_rfl le_rfl (n:=129) (by norm_num)
  --> c : (E D fun p => (1 + ↑p.1 / 548e5) ^ 200 * (1 + ↑p.2 / 548e5) ^ 200) ≤ 16e14 * 2.719 ^ 129
  lin [om,show ∀a b:ℝ,(1+1e-56*a)*(1+1e-56*b)-1=1e-56*(a+b+1e-56*(a*b)) by intros;ring,pow_zero] at a b⊢;grw [a,b,c];/-> a : (E D fun p => (1 + ↑p.1 / 548e5) ^ 200) ≤ 16e14 * 2.719 ^ 35;  b : (E D fun p => (1 + ↑p.2 / 548e5) ^ 200) ≤ 16e14 * 2.719 ^ 35  ⊢ 1e-56 * (16e14 * 2.719 ^ 35 + 16e14 * 2.719 ^ 35 + 1e-56 * (16e14 * 2.719 ^ 129)) ≤ 1e-24 -/ norm_num
lemma bhat : E (T ν) (fun p=>√(1+p.2)/(1+p.1))≤ E (T μ) (fun y=>1/√(1+y))-E D ψ/4 := by
  have e:=Rep.of h.r (fun x t=>√(1+t)/(1+x)) (fun x t=>1/√(1+t)/(1+x)/2) fun x t=> -(1/√(1+t)^3/(1+x))/4
  --> e : (E (T ν - T (dg μ)) fun p => √(1 + ↑p.2) / (1 + ↑p.1)) = E D fun p => -(1 / √(1 + ↑p.2) ^ 3 / (1 + ↑p.1)) / 4
  lin [E_lsub,T_dg,Real.sqrt_div_self'] at e
  --> e : ((E (T ν) fun p => √(1 + ↑p.2) / (1 + ↑p.1)) - E (T μ) fun x => 1 / √(1 + ↑x)) = (-E D fun x => 1 / √(1 + ↑x.2) ^ 3 / (1 + ↑x.1)) / 4
  grw [show E D ψ≤ E D fun p=>1/√(1+p.2)^3/(1+p.1) by em p;grw [ψ,←div_eq_mul_inv,Real.sqrt_div_self',←show (32768:ℝ)≤1+p.2+32767 by linarith [p.2.coe_nonneg]];push_cast;eqr];/-> ⊢ … ≤ (E (T μ) fun y => 1 / √(1 + ↑y)) - (E D fun p => 1 / √(1 + ↑p.2) ^ 3 / (1 + ↑p.1)) / 4 -/ linarith
lemma box (k l) {b} (i:E (T μ) (fun y=>1/√(1+y))-E D ψ/4≤ b) : E (T ν) (e2 k l)∈Set.Icc
    (exp (-sn l)*E (T μ) (fun y=>ex (sn k) (1+y))*exp (-(0.71*√(sn l)*(1675*b^2)))) (exp (-sn l)*E (T μ) fun y=>ex (sn k) (1+y)) := by
  have:=sn0 k;have:=sn0 l;have:0< e2 k l 0:=by unfold e2;/-> this✝ : 0 < sn k;  this : 0 < sn l  ⊢ 0 < ex (sn k) (1 + ↑0.1) * ex (sn l) (1 + ↑0.2) -/ pos
  rw [show exp _*_=e2 k l 0*E (T ν) (e0 (sn k) 0) by rw [h.l.T.aff _ (by simp [e0,ex])];ev [T_dg];ec y;simp [e2,e0,←Real.exp_add];ring,T_e0,T_e2,mul_assoc,←Real.exp_add]
  --> ⊢ e2 k l 0 * exp (E ν (e0 (sn k) (sn l)) - ms ν) ∈ Set.Icc (e2 k l 0 * exp (E ν (e0 (sn k) 0) - ms ν + -(0.71 * √(sn l) * (1675 * b ^ 2)))) (e2 k l 0 * exp (E ν (e0 (sn k) 0) - ms ν))
  constructor<;>gcongr _*exp ?_;swap;gcongr;em p;unfold e0 ex;/-> p : P2  ⊢ exp (-(sn k * ↑p.1)) * exp (-(sn l * ↑p.2)) ≤ exp (-(sn k * ↑p.1)) * exp (-(0 * ↑p.2)) -/ gcongr
  --> ⊢ E ν (e0 (sn k) 0) - ms ν + -(0.71 * √(sn l) * (1675 * b ^ 2)) ≤ E ν (e0 (sn k) (sn l)) - ms ν
  have r:=riemann (f:=fun u=>exp (u/2)) (F:=fun u=>2*exp (u/2)) (by intro;dv;ring) fun a b _ j k=>mvt (f:=fun u=>exp (u/2)) (g:=fun u=>exp (u/2)/2) fun u m=>
    ⟨by dv;ring,by grw [abs_of_pos (by pos),show u/2≤12.52069 by linarith [(Set.uIcc_of_le j▸m).2],expL];/-> i : (E (T μ) fun y => 1 / √(1 + ↑y)) - E D ψ / 4 ≤ b✝;  this✝¹ : 0 < sn k✝;  this : 0 < e2 k✝ l 0;  a : ℝ;  x✝ : 0 ≤ a;  j : a ≤ b;  k : b ≤ 12.52069;  u : ℝ;  m : u ∈ Set.uIcc a b  ⊢ 274e3 / 2 ≤ 1e14 -/ norm_num⟩
  --> r : |(E ηj fun x => exp (uj x / 2)) - 20 / 12.52069 * (2 * exp (12.52069 / 2) - 2 * exp (0 / 2))| ≤ 1e-35
  have r:E η0 (fun l=>√(1+l))≤1675:=by
    replace r:=le_of_abs_le r;grw [Real.exp_half,expL,show √274e3≤524 by norm_num [Real.sqrt_le_left]] at r
    --> r : (E ηj fun x => exp (uj x / 2)) - 20 / 12.52069 * (2 * 524 - 2 * exp (0 / 2)) ≤ 1e-35
    simp (disch:=positivity) [η0,ly_eq,Real.exp_half] at r⊢;/-> r : (E ηj fun x => √(exp (uj x))) ≤ 1e-35 + 20 / 12.52069 * (2 * 524 - 2)  ⊢ (E ηj fun x => √(exp (uj x))) ≤ 1675 -/ linarith
  have a:E ν (e0 (sn k) 0)-E ν (e0 (sn k) (sn l))≤0.71*√(sn l)*E ν (√·.2):=by
    em p;grw [←mul_sub,mul_le_of_le_one_left (by simp;pos) (ex1 (by pos) (by pos)),mul_assoc,←Real.sqrt_mul (by pos)];simp only [ex,zero_mul]
    --> p : P2  ⊢ exp (-0) - exp (-(sn l * ↑p.2)) ≤ 0.71 * √(sn l * ↑p.2)
    have x:0≤ sn l*p.2:=by pos
    generalize sn l*p.2=t at x;have y:1-0.71*√t≤(2-t)/(2+t):=by field_simp;/-> t : ℝ;  x : 0 ≤ t  ⊢ (1 - 0.71 * √t) * (2 + t) ≤ 2 - t -/ nlinarith only [Real.sq_sqrt x,t.sqrt_nonneg,mul_nonneg t.sqrt_nonneg (sq_nonneg (√t-1.41))]
    --> t : ℝ;  x : 0 ≤ t  ⊢ exp (-0) - exp (-t) ≤ 0.71 * √t
    suffices (2-t)/(2+t)≤ exp (-t) by simp;/-> this : (2 - t) / (2 + t) ≤ exp (-t)  ⊢ 1 ≤ 0.71 * √t + exp (-t) -/ linarith
    obtain l|l:=lt_or_ge t 2;grw [Real.exp_neg,Real.exp_le_two_add_div_two_sub x l,inv_div];grw [sub_nonpos.2 l];simp;/-> this✝ : 0 < sn l✝;  this : 0 < e2 k l✝ 0;  l : 2 ≤ t  ⊢ 0 ≤ exp (-t) -/ pos
  have c:E ν (√·.2)=E η0 (fun l=>√(1+l))*E (T ν) (fun p=>√(1+p.2)/(1+p.1))^2:=by
    trans E η0 fun l=>E (T ν) fun p=>E (T ν) fun q=>√(1+l)*(√(1+p.2)/(1+p.1))*(√(1+q.2)/(1+q.1));swap;lin [];/-> ⊢ (((E η0 fun x => √(1 + ↑x)) * E (T ν) fun x => √(1 + ↑x.2) / (1 + ↑x.1)) * E (T ν) fun x => √(1 + ↑x.2) / (1 + ↑x.1)) = (E η0 fun x => √(1 + ↑x)) * (E (T ν) fun x => √(1 + ↑x.2) / (1 + ↑x.1)) ^ 2 -/ ring
    --> ⊢ (E ν fun x => √↑x.2) = E η0 fun l => E (T ν) fun p => E (T ν) fun q => √(1 + ↑l) * (√(1 + ↑p.2) / (1 + ↑p.1)) * (√(1 + ↑q.2) / (1 + ↑q.1))
    rw [h.f _ (by tame)];ev [E_Ed];ec l p q;simp (disch:=positivity) only [tl,mg_coe,Real.sqrt_div,Real.sqrt_mul];push_cast;field_simp;/-> this✝ : 0 < sn l✝;  this : 0 < e2 k l✝ 0;  a : E ν (e0 (sn k) 0) - E ν (e0 (sn k) (sn l✝)) ≤ 0.71 * √(sn l✝) * E ν fun x => √↑x.2;  l : ℝ≥0;  p q : P2  ⊢ (1 + ↑p.2) * (1 + ↑q.2) = √(1 + ↑p.2) ^ 2 * √(1 + ↑q.2) ^ 2 -/ simp (disch:=positivity) only [Real.sq_sqrt]
  have:0≤ E (T ν) fun p=>√(1+p.2)/(1+p.1):=by ep
  grw [c,r,h.bhat,i] at a;linarith;/-> a : … ≤ 0.71 * √(sn l) * (1675 * ((E (T μ) fun y => 1 / √(1 + ↑y)) - E D ψ / 4) ^ 2)  ⊢ 0 ≤ (E (T μ) fun y => 1 / √(1 + ↑y)) - E D ψ / 4 -/ exact this.trans h.bhat
lemma theta {C C'} (a:∀y:ℝ≥0,|Pw C 1 0 1 0 0 (1+y)|≤1e-5*om y) (b:∀y:ℝ≥0,|Pw C' 3 0 1 0 0 (1+y)|≤1e-5*om y) :
    E D (fun p=>wq p*(om p.1*om p.2))≤1.0001*(red C C' fun k l=>E D (e2 k l))+2*1e-24 := by
  grw [←E_red,←h.oo];em p;simp [Pw,abs_sub_comm _ (1:ℝ)] at a b
  --> p : P2;  a : ∀ (y : ℝ≥0), |1 - √(1 + ↑y) * es C (1 + ↑y)| ≤ 1e-5 * om y
  --> b : ∀ (y : ℝ≥0), |1 - √(1 + ↑y) ^ 3 * es C' (1 + ↑y)| ≤ 1e-5 * om y
  --> ⊢ wq p * (om p.1 * om p.2) ≤ 1.0001 * (es C (1 + ↑p.1) * es C' (1 + ↑p.2)) + 2 * (om p.1 * om p.2 - 1)
  have k:=le_of_abs_le (mul_dist (a p.1) (b p.2) abs_one.le abs_one.le);have u:=om1 p.1;have v:=om1 p.2
  --> k : 1 * 1 - √(1 + ↑p.1) * es C (1 + ↑p.1) * (√(1 + ↑p.2) ^ 3 * es C' (1 + ↑p.2)) ≤ 1e-5 * om p.1 * 1 + 1 * (1e-5 * om p.2) + 1e-5 * om p.1 * (1e-5 * om p.2)
  --> u : 1 ≤ om p.1;  v : 1 ≤ om p.2
  have w:wq p≤1:=div_le_self (by pos) (one_le_mul_of_one_le_of_one_le (by simp) (one_le_pow₀ (by simp)))
  nth_grw 1 [show om p.1*om p.2≤1.0001*(√(1+p.1)*es C (1+p.1)*(√(1+p.2)^3*es C' (1+p.2)))+2*(om p.1*om p.2-1) by nlinarith only [k,u,v]]
  --> ⊢ wq p * (1.0001 * (√(1 + ↑p.1) * es C (1 + ↑p.1) * (√(1 + ↑p.2) ^ 3 * es C' (1 + ↑p.2))) + 2 * (om p.1 * om p.2 - 1)) ≤ …
  grw [mul_add,mul_le_of_le_one_left (b:=2*_) (by nlinarith only [u,v]) w,wq];/-> ⊢ 1 / (√(1 + ↑p.1) * √(1 + ↑p.2) ^ 3) * (1.0001 * …) + 2 * (om p.1 * om p.2 - 1) ≤ … -/ eqr
lemma psi {C C'} (a:∀y:ℝ≥0,|Pw C 0 0 0 1 0 (1+y)|≤1e-19*om y) (b:∀y:ℝ≥0,|Pw C' 0 3 0 32768 32767 (1+y)|≤1e-19*om y) : |E D ψ-red C C' fun k l=>E D (e2 k l)|≤1e-6 := by
  have o:=h.oo;simp only [Pw,pow_zero,one_mul,zero_add,add_zero,abs_sub_comm (es ..)] at a b
  --> o : (E D fun p => om p.1 * om p.2 - 1) ≤ 1e-24
  --> a : ∀ (y : ℝ≥0), |(1 + ↑y)⁻¹ - es C (1 + ↑y)| ≤ 1e-19 * om y
  --> b : ∀ (y : ℝ≥0), |(√(1 + ↑y) * (1 + ↑y)⁻¹) ^ 3 * (32768 * (1 + ↑y + 32767)⁻¹) - es C' (1 + ↑y)| ≤ 1e-19 * om y
  grw [←E_red,←E_sub,E_abs D (f:=fun p=>ψ p-es C (1+p.1)*es C' (1+p.2)) (g:=fun p=>3e-19*(om p.1*om p.2)) fun p=>(mul_dist (A:=1) (B:=1*1) (a p.1) (b p.2) ?_ ?_).trans (by nlinarith only [om1 p.1,om1 p.2])]
  --> ⊢ (E D fun p => 3e-19 * (om p.1 * om p.2)) ≤ 1e-6
  · lin [] at o⊢;/-> o : (E D fun x => om x.1 * om x.2) - ms D ≤ 1e-24  ⊢ (3e-19 * E D fun x => om x.1 * om x.2) ≤ 1e-6 -/ linarith [h.msD]
  --> p : P2  ⊢ |(1 + ↑p.1)⁻¹| ≤ 1
  all_goals rw [abs_of_pos (by pos)]
  --> ⊢ (1 + ↑p.1)⁻¹ ≤ 1
  · field_simp;/-> ⊢ 1 ≤ 1 + ↑p.1 -/ simp
  --> ⊢ (√(1 + ↑p.2) * (1 + ↑p.2)⁻¹) ^ 3 * (32768 * (1 + ↑p.2 + 32767)⁻¹) ≤ 1 * 1
  gcongr;/-> ⊢ (√(1 + ↑p.2) * (1 + ↑p.2)⁻¹) ^ 3 ≤ 1 -/ exact pow_le_one₀ (by pos) (Real.sqrt_div_self'.trans_le (div_le_self (by pos) (by simp)))
  --> ⊢ 32768 * (1 + ↑p.2 + 32767)⁻¹ ≤ 1
  field_simp;/-> ⊢ 32768 ≤ 1 + ↑p.2 + 32767 -/ linarith [p.2.coe_nonneg]
end Fx
abbrev Θ (D:Law P2) := E D fun p=>wq p*(om p.1*om p.2)
lemma Θ0 (D) [Good D] : 0≤Θ D := by ep;unfold om;/-> x✝ : P2  ⊢ 0 ≤ wq x✝ * ((1 + 1e-56 * (1 + ↑x✝.1 / 548e5) ^ 200) * (1 + 1e-56 * (1 + ↑x✝.2 / 548e5) ^ 200)) -/ pos
variable {A B:Bs} {η:Law ℝ≥0} [Good η] (m D G:Law P2) [Good m] [Good D] [Good G]
def rd (A B:Bs) (d) (I:ℕ) := red (A.C (I/66)) (B.C (I%66)) d
def Qf (A B:Bs) (K:ℕ→ℕ→ℝ) (x y:ℕ→ℝ) := ∑I∈range 3036,∑J∈range 3036,x I*
  (if (I/66<44∧I%66<64)∧J/66<44∧J%66<64 then K (A.u (I/66)+A.u (J/66)) (B.u (I%66)+B.u (J%66)) else 0)*y J
lemma sum_blk {a b} (i:a≤46) (j:b≤66) (f:ℕ→ℕ→ℝ) : ∑i∈range a,∑j∈range b,f i j=∑I∈range 3036,if I/66< a∧I%66< b then f (I/66) (I%66) else 0 := by
  rw [←sum_filter,←sum_product'];/-> ⊢ ∑ x ∈ range a ×ˢ range b, f x.1 x.2 = ∑ a ∈ range 3036 with a / 66 < a ∧ a % 66 < b, f (a / 66) (a % 66) -/ refine (sum_nbij' (fun I=>(I/66,I%66)) (fun p=>66*p.1+p.2) ?_ ?_ ?_ ?_ fun _ _=>rfl).symm<;>simp<;>omega
lemma E_mono2 {f g:P2→ P2→ℝ} (h:∀x y,f x y≤ g x y) (a:Tame fun p:_×_=>f p.1 p.2) (b:Tame fun p:_×_=>g p.1 p.2) :
    E D (fun x=>E G fun y=>f x y)≤ E D fun x=>E G fun y=>g x y := E_mono (prd D G) (fun _=>h ..) a b
lemma Kq_sq {b z c} (h:0≤ b∧b≤6) (p:0≤ z) (q:0≤ c) : |Kq 0 0 z c|≤0.141+1.775*kq z c^2∧|Kq 1 b z c|≤ kq z c^2/2 := by
  have:=sq_le_sq.2 ((kq_le p q).trans (le_abs_self _));constructor;simp [Kq];/-> this : kq z c ^ 2 ≤ (1 / 2) ^ 2  ⊢ |kq z c| ≤ 0.141 + 1.775 * kq z c ^ 2 -/ nlinarith only [sq_abs (kq z c),sq_nonneg (|kq z c|-0.282)]
  --> this : kq z c ^ 2 ≤ (1 / 2) ^ 2  ⊢ |Kq 1 b z c| ≤ kq z c ^ 2 / 2
  grw [Kq,pow_succ,abs_mul,abs_mul,kq_le p q,abs_sub_le_iff.2 ⟨sub_le_self 1 (by have:=h.1;pos),by nlinarith⟩];simp;/-> ⊢ kq z c ^ 2 * 2⁻¹ ≤ kq z c ^ 2 / 2 -/ eqr
lemma Close.kq {e} (h:Close e) (z) (p:0< z) : E e.l (fun l=>kq z (1+l)^2)≤1.6 := by
  have r:=riemann (F:=fun u=> -(z/(z+exp u))) (f:=fun u=>z*exp u/(z+exp u)^2) (by intro;dv;fr) fun a b _ _ _=>
    mvt (f:=fun u=>z*exp u/(z+exp u)^2) (g:=fun u=>z*exp u*(z-exp u)/(z+exp u)^3) fun u _=>⟨by dv;norm_num;/-> a b : ℝ;  x✝³ : 0 ≤ a;  x✝² : a ≤ b;  x✝¹ : b ≤ 12.52069;  u : ℝ;  x✝ : u ∈ Set.uIcc a b  ⊢ (z * exp u * (z + exp u) ^ 2 - z * exp u * (2 * (z + exp u) * exp u)) / ((z + exp u) ^ 2) ^ 2 = z * exp u * (z - exp u) / (z + exp u) ^ 3 -/ fr,
      le_trans (b:=1) (abs_le.2 (by constructor<;>field_simp<;>rw [←sub_nonneg]<;>ring_nf<;>pos)) (by norm_num)⟩
  --> r : |(E ηj fun x => z * exp (uj x) / (z + exp (uj x)) ^ 2) - 20 / 12.52069 * (-(z / (z + exp 12.52069)) - -(z / (z + exp 0)))| ≤ 1e-35
  have k:=((h.sl.kk p.le p.le).mono (g:=fun l=>A.kq z (1+l)^2) (fun _=>by unfold A.kq;ring) le_rfl).le
  --> k : |E (η0 - e.l) fun l => A.kq z (1 + ↑l) ^ 2| ≤ 2e-22
  rw [E_lsub,show E η0 _=E ηj fun j=>z*exp (uj j)/(z+exp (uj j))^2 by simp (disch:=positivity) [η0,ly_eq,A.kq,div_pow,mul_pow]] at k
  --> k : |(E ηj fun j => z * exp (uj j) / (z + exp (uj j)) ^ 2) - E e.l fun l => A.kq z (1 + ↑l) ^ 2| ≤ 2e-22
  linarith [abs_le.1 k,abs_le.1 r,(by pos:0≤ z/(z+exp 12.52069)),(div_le_one_of_le₀ (by simp) (by pos):z/(z+exp 0)≤1)]
lemma bilinear (O:∀z>0,E η (fun l=>kq z (1+l)^2)≤1.6) (a:A.Ok) (c:B.Ok) (e:A.j=0∧B.j=1∧A.n=44∧B.n=64) {b ε} (l:0≤ b∧b≤6) (i:A.Ip 0 54e-11) (j:B.Ip b 8e-11) (s:Supp η fun x=>(1+x:ℝ)≤274e3) (o:ms η≤20.01)
    (n) [Good n] (h:∀x>0,∀y>0,Gk b η0 n x y≤ Gk b η m x y+ε) (p:0≤ε) :
    Bf b η0 n D G≤ Qf A B (fun i j=>Gk b η m (lz i) (lz j)) (rd A B fun k l=>E D (e2 k l)) (rd A B fun k l=>E G (e2 k l))+(72e-10*ms m+ε)*Θ D*Θ G := by
  let f I (p:P2):=es (A.C (I/66)) (1+p.1)*es (B.C (I%66)) (1+p.2)
  trans E D fun x=>E G fun y=>Qf A B (fun i j=>Gk b η m (lz i) (lz j)) (f · x) (f · y)+(72e-10*ms m+ε)*(wq x*(om x.1*om x.2))*(wq y*(om y.1*om y.2))
  swap;lin [Qf,rd,←E_red,f];rfl
  --> ⊢ Bf b η0 n D G ≤ E D fun x => E G fun y => (Qf A B (fun i j => Gk b η m (lz i) (lz j)) (fun x_1 => f x_1 x) fun x => f x y) + (72e-10 * ms m + ε) * (wq x * (om x.1 * om x.2)) * (wq y * (om y.1 * om y.2))
  have t η (m:Law P2) [Good η] [Good m]:Tame fun p:P2×P2=>wq p.1*wq p.2*Gk b η m ((1+p.1.1)*(1+p.2.1)) ((1+p.1.2)*(1+p.2.2)):=by unfold Gk Kq kq;tame
  refine E_mono2 D G (fun x y=>?_) (t η0 n) (by unfold Qf;/-> ⊢ Tame fun p => ∑ I ∈ range 3036, ∑ J ∈ range 3036, ((fun x => f x p.1) I * if (I / 66 < 44 ∧ I % 66 < 64) ∧ J / 66 < 44 ∧ J % 66 < 64 then (fun i j => Gk b η m (lz i) (lz j)) (A.u (I / 66) + A.u (J / 66)) (B.u (I % 66) + B.u (J % 66)) else 0) * (fun x => f x p.2) J + (72e-10 * ms m + ε) * (wq p.1 * (om p.1.1 * om p.1.2)) * (wq p.2 * (om p.2.1 * om p.2.2)) -/ tame)
  --> x y : P2  ⊢ wq x * wq y * Gk b η0 n ((1 + ↑x.1) * (1 + ↑y.1)) ((1 + ↑x.2) * (1 + ↑y.2)) ≤ …
  have w y:=one_pos.trans_le (om1 y);have:=w x.1;have:=w x.2;have:=w y.1;have:=w y.2;have:0≤ ms m:=E_pos m (by simp)
  --> w : ∀ (y : ℝ≥0), 0 < om y
  have p1:=one_le_mul_of_one_le_of_one_le (om1 x.1) (om1 y.1);have p2:=one_le_mul_of_one_le_of_one_le (om1 x.2) (om1 y.2)
  --> p1 : 1 ≤ om x.1 * om y.1;  p2 : 1 ≤ om x.2 * om y.2
  let S (B:Bs) b (x y z l:ℝ≥0):=∑i∈range B.n,∑j∈range B.n,B.ph i (1+x)*B.ph j (1+y)*Kq B.j b (lz (B.u i+B.u j)*(1+z)) (1+l)
  grw [h _ (by pos) _ (by pos),Gk,E_mono m (g:=fun z=>E η (fun l=>S A 0 x.1 y.1 z.1 l*S B b x.2 y.2 z.2 l)+72e-10*(om x.1*om x.2*(om y.1*om y.2))) (fun z=>le_trans (s.mono (g:=fun l=>S A 0 x.1 y.1 z.1 l*S B b x.2 y.2 z.2 l+(216e-11*kq ((1+x.2)*(1+y.2)*(1+z.2)) (1+l)^2+114e-11*kq ((1+x.1)*(1+y.1)*(1+z.1)) (1+l)^2+92e-12)*(om x.1*om x.2*(om y.1*om y.2))) (fun v k=>?pt) (by unfold Kq kq;tame) (by dsimp only [S,Kq,kq,lz];tame)) (by grw [E_add,E_mulr,E_add,E_add,E_mul _ _ 216e-11,E_mul _ _ 114e-11,O _ (by pos),O _ (by pos),E_const,o];gcongr _+?_*_;norm_num)) ?_ ?_]
  case pt=>
    --> z : P2;  v : ℝ≥0;  k : 1 + ↑v ≤ 274e3
    --> ⊢ Kq 0 0 ((1 + ↑x.1) * (1 + ↑y.1) * (1 + ↑z.1)) (1 + ↑v) * Kq 1 b ((1 + ↑x.2) * (1 + ↑y.2) * (1 + ↑z.2)) (1 + ↑v) ≤ S A 0 x.1 y.1 z.1 v * S B b x.2 y.2 z.2 v + (216e-11 * kq ((1 + ↑x.2) * (1 + ↑y.2) * (1 + ↑z.2)) (1 + ↑v) ^ 2 + 114e-11 * kq ((1 + ↑x.1) * (1 + ↑y.1) * (1 + ↑z.1)) (1 + ↑v) ^ 2 + 92e-12) * (om x.1 * om x.2 * (om y.1 * om y.2))
    have k (z:ℝ≥0):=(div_le_self (by pos) (by simp:1≤(1+z:ℝ))).trans k
    --> k : ∀ (z : ℝ≥0), (1 + ↑v) / (1 + ↑z) ≤ 274e3
    have i:=a.two i (by pos) x.1 y.1 (by pos) (k z.1);have j:=c.two j (by pos) x.2 y.2 (by pos) (k z.2);simp (disch:=positivity) only [←Kq_mul,e] at i j
    --> i : |Kq 0 0 ((1 + ↑x.1) * (1 + ↑y.1) * (1 + ↑z.1)) (1 + ↑v) - ∑ x_1 ∈ range 44, ∑ x_2 ∈ range 44, A.ph x_1 (1 + ↑x.1) * A.ph x_2 (1 + ↑y.1) * Kq 0 0 (lz (A.u x_1 + A.u x_2) * (1 + ↑z.1)) (1 + ↑v)| ≤ 8 * 54e-11 * om x.1 * om y.1
    --> j : |Kq 1 b ((1 + ↑x.2) * (1 + ↑y.2) * (1 + ↑z.2)) (1 + ↑v) - ∑ x_1 ∈ range 64, ∑ x_2 ∈ range 64, B.ph x_1 (1 + ↑x.2) * B.ph x_2 (1 + ↑y.2) * Kq 1 b (lz (B.u x_1 + B.u x_2) * (1 + ↑z.2)) (1 + ↑v)| ≤ 8 * 8e-11 * om x.2 * om y.2
    have:=le_of_abs_le (mul_dist i j (Kq_sq l (by pos) (by pos)).1 (Kq_sq l (by pos) (by pos)).2)
    simp only [S,e,Nat.reduceMul,Nat.reduceAdd] at this⊢;generalize kq (_*(1+z.2)) _=u,kq (_*(1+z.1)) _=v at this⊢
    --> k✝ : 1 + ↑v✝ ≤ 274e3;  k : ∀ (z : ℝ≥0), (1 + ↑v✝) / (1 + ↑z) ≤ 274e3
    --> i : |Kq 0 0 … (1 + ↑v✝) - ∑ x_1 ∈ range 44, ∑ x_2 ∈ range 44, … * Kq 0 0 … (1 + ↑v✝)| ≤ 8 * 54e-11 * om x.1 * om y.1
    --> j : |Kq 1 b … (1 + ↑v✝) - ∑ x_1 ∈ range 64, ∑ x_2 ∈ range 64, … * Kq 1 b … (1 + ↑v✝)| ≤ 8 * 8e-11 * om x.2 * om y.2
    --> u v : ℝ
    --> ⊢ Kq 0 0 … (1 + ↑v✝) * Kq 1 b … (1 + ↑v✝) ≤ (∑ x_1 ∈ range 44, ∑ x_2 ∈ range 44, A.ph x_1 (1 + ↑x.1) * A.ph x_2 (1 + ↑y.1) * Kq 0 0 (lz (A.u x_1 + A.u x_2) * (1 + ↑z.1)) (1 + ↑v✝)) * ∑ x_1 ∈ range 64, ∑ x_2 ∈ range 64, B.ph x_1 (1 + ↑x.2) * B.ph x_2 (1 + ↑y.2) * Kq 1 b (lz (B.u x_1 + B.u x_2) * (1 + ↑z.2)) (1 + ↑v✝) + (216e-11 * u ^ 2 + 114e-11 * v ^ 2 + 92e-12) * …
    linear_combination this+216e-11*u^2*om x.1*om y.1*p2+(114e-11*v^2+91e-12)*om x.2*om y.2*p1+(by pos:0≤(4e-12*v^2+76e-14+(1e-12-432e-11*64e-11)*om x.1*om y.1)*om x.2*om y.2)
  rotate_left;/-> ⊢ Tame fun z => E η fun l => Kq 0 0 ((1 + ↑x.1) * (1 + ↑y.1) * (1 + ↑z.1)) (1 + ↑l) * Kq 1 b ((1 + ↑x.2) * (1 + ↑y.2) * (1 + ↑z.2)) (1 + ↑l) -/ iterate 2 (dsimp only [S,Kq,kq,lz];tame)
  --> ⊢ wq x * wq y * ((E m fun z => (E η fun l => S A 0 x.1 y.1 z.1 l * S B b x.2 y.2 z.2 l) + 72e-10 * (om x.1 * om x.2 * (om y.1 * om y.2))) + ε) ≤ …
  simp only [E_add,E_const];grw [add_assoc,mul_add];gcongr ?_+?_;swap;/-> ⊢ wq x * wq y * (ms m * (72e-10 * …) + ε) ≤ … -/ linarith [le_mul_of_one_le_right (by pos:0≤ wq x*wq y*ε) (one_le_mul_of_one_le_of_one_le p1 p2),(by pos:0≤ wq x*wq y*ms m*om x.1*om x.2*om y.1*om y.2)]
  --> ⊢ (wq x * wq y * E m fun x_1 => E η fun l => S A 0 x.1 y.1 x_1.1 l * S B b x.2 y.2 x_1.2 l) ≤ Qf A B (fun i j => Gk b η m (lz i) (lz j)) (fun x_1 => f x_1 x) fun x => f x y
  simp only [S,e,sum_mul_sum];simp only [sum_blk (a:=44) (b:=64) (by simp) (by simp)];rw [Qf,E_congr fun _=>E_sum ..,E_sum,mul_sum];sm I
  --> I : ℕ;  x✝ : I ∈ range 3036  ⊢ (long)
  by_cases i:I/66<44∧I%66<64;swap;/-> i : ¬(I / 66 < 44 ∧ I % 66 < 64)  ⊢ (long) -/ simp [i]
  --> i : I / 66 < 44 ∧ I % 66 < 64  ⊢ (long)
  simp only [i,true_and,if_true,E_sum,mul_sum];sm J;split_ifs;swap;/-> J : ℕ;  x✝ : J ∈ range 3036;  h✝ : ¬(J / 66 < 44 ∧ J % 66 < 64)  ⊢ (wq x * wq y * E m fun x => E η fun x => 0) ≤ f I x * 0 * f J y -/ simp
  --> J : ℕ;  x✝ : J ∈ range 3036;  h✝ : J / 66 < 44 ∧ J % 66 < 64
  --> ⊢ (wq x * wq y * E m fun x_1 => E η fun x_2 => A.ph (I / 66) (1 + ↑x.1) * A.ph (J / 66) (1 + ↑y.1) * Kq 0 0 (lz (A.u (I / 66) + A.u (J / 66)) * (1 + ↑x_1.1)) (1 + ↑x_2) * (B.ph (I % 66) (1 + ↑x.2) * B.ph (J % 66) (1 + ↑y.2) * Kq 1 b (lz (B.u (I % 66) + B.u (J % 66)) * (1 + ↑x_1.2)) (1 + ↑x_2))) ≤ f I x * Gk b η m (lz (A.u (I / 66) + A.u (J / 66))) (lz (B.u (I % 66) + B.u (J % 66))) * f J y
  apply le_of_eq;unfold Gk;ec z l;simp only [f,Bs.ph,e,wq];/-> z : P2;  l : ℝ≥0  ⊢ (long) -/ fr
end A
end

end

section -- A.Conc

set_option autoImplicit false
noncomputable section
namespace A
open Finset Filter Topology
open scoped NNReal
open Real (exp log)
/-! The concrete planted model, with max-product messages that improve the planted matching. -/
open Classical
lemma peel {I V:Type} [Fintype I] (ve:I→ Finset V) (k:∀e,#(ve e)=3) (δ u:I→ℝ) (γ c:V→ℝ) (g0:∀v,0≤γ v) (u0:∀e,0≤ u e) (p:V→ Option I) {W}
    (h:∀S (A:Finset I),(∀e∈A,∀v∈ve e,v∈S∧p v=e)→∑e∈A,(δ e+∑v∈ve e,c v)+∑e with Disjoint (ve e) S,u e≤ W) (S:Finset V)
    (s:∀v∈S,(∃e:I,p v=e∧v∈ve e∧γ v≤δ e+c v)∧(c v=0∨∃f,v∈ve f∧c v+∑v∈ve f,γ v≤ u f+γ v)) :
    ∑v∈S,γ v+∑e with Disjoint (ve e) S,u e≤ W+∑e:I,(min 2 #{v∈S|p v=e}:ℕ)*max (δ e) 0 := by
  induction S using strongInduction with | H S i
  --> i : ∀ t ⊂ S, (∀ v ∈ t, (∃ e, p v = some e ∧ v ∈ ve e ∧ γ v ≤ δ e + c v) ∧ (c v = 0 ∨ ∃ f, v ∈ ve f ∧ c v + ∑ v ∈ ve f, γ v ≤ u f + γ v)) → ∑ v ∈ t, γ v + ∑ e with Disjoint (ve e) t, u e ≤ W + ∑ e, ↑(min 2 #({v ∈ t | p v = some e})) * max (δ e) 0
  by_cases n:∀v∈S,∀e:I,p v=e→3≤#{v∈S|p v=e}
  --> n : ∀ v ∈ S, ∀ (e : I), p v = some e → 3 ≤ #({v ∈ S | p v = some e})
  · have a (e:I) (l:3≤#{v∈S|p v=e}):{v∈S|p v=e}=ve e:=eq_of_subset_of_card_le (fun v m=>by have:=(s v (mem_filter.1 m).1).1;clear i h n s;grind) (k e▸l)
    grw [←h S {e|3≤#{v∈S|p v=e}} fun e m=>by simp [←a e (mem_filter.1 m).2],add_right_comm,add_le_add_iff_right,sum_filter,←sum_add_distrib]
    --> ⊢ ∑ v ∈ S, γ v ≤ ∑ x, ((if 3 ≤ #({v ∈ S | p v = some x}) then δ x + ∑ v ∈ ve x, c v else 0) + ↑(min 2 #({v ∈ S | p v = some x})) * max (δ x) 0)
    trans ∑e:I,∑v∈S with p v=e,γ v
    --> ⊢ ∑ v ∈ S, γ v ≤ ∑ e, ∑ v ∈ S with p v = some e, γ v
    · simp only [sum_filter];rw [sum_comm];refine sum_le_sum fun v m=>?_;obtain ⟨e,a,-⟩:=(s v m).1;/-> v : V;  m : v ∈ S;  e : I;  a : p v = some e  ⊢ γ v ≤ ∑ x, if p v = some x then γ v else 0 -/ simp [a]
    --> ⊢ ∑ e, ∑ v ∈ S with p v = some e, γ v ≤ …
    sm e;grw [sum_le_sum (g:=(δ e+c ·)) fun v m=>by have:=(s v (mem_filter.1 m).1).1;clear i h n s a;grind];split_ifs with l
    --> e : I;  x✝ : e ∈ univ;  l : 3 ≤ #({v ∈ S | p v = some e})
    --> ⊢ ∑ i ∈ S with p i = some e, (δ e + c i) ≤ δ e + ∑ v ∈ ve e, c v + ↑(min 2 #({v ∈ S | p v = some e})) * max (δ e) 0
    · simp [a e l,k,sum_add_distrib];/-> ⊢ 3 * δ e + ∑ x ∈ ve e, c x ≤ δ e + ∑ x ∈ ve e, c x + 2 * max (δ e) 0 -/ linarith [le_max_left (δ e) 0]
    --> e : I;  x✝ : e ∈ univ;  l : ¬3 ≤ #({v ∈ S | p v = some e})
    --> ⊢ ∑ i ∈ S with p i = some e, (δ e + c i) ≤ 0 + ↑(min 2 #({v ∈ S | p v = some e})) * max (δ e) 0
    simp [filter_eq_empty_iff.2 fun v m a=>l (n v m e a)]
  --> n : ¬∀ v ∈ S, ∀ (e : I), p v = some e → 3 ≤ #({v ∈ S | p v = some e})
  push Not at n;obtain ⟨v,m,e,a,l⟩:=n;obtain ⟨⟨f,b,-,d⟩,o⟩:=s v m;cases a.symm.trans b
  --> v : V;  m : v ∈ S;  e : I;  a : p v = some e;  l : #({v ∈ S | p v = some e}) < 3
  --> o : c v = 0 ∨ ∃ f, v ∈ ve f ∧ c v + ∑ v ∈ ve f, γ v ≤ u f + γ v;  b : p v = some e
  --> d : γ v ≤ δ e + c v
  obtain ⟨R,r,n,j⟩:∃R⊆S,v∉R∧∑v∈S,γ v+∑e with Disjoint (ve e) S,u e≤∑v∈R,γ v+∑e with Disjoint (ve e) R,u e+δ e:=by
    obtain o|⟨f,a,b⟩:=o
    --> o : c v = 0
    · refine ⟨_,erase_subset v S,by simp,?_⟩;grw [←sum_erase_add _ _ m,d,o,add_zero,add_right_comm];gcongr;pos;/-> a : p v = some e✝;  l : #({v ∈ S | p v = some e✝}) < 3;  b : p v = some e✝;  d : γ v ≤ δ e✝ + c v;  a✝ : e ∈ univ  ⊢ S.erase v ⊆ S -/ apply erase_subset
    --> f : I;  a : v ∈ ve f;  b : c v + ∑ v ∈ ve f, γ v ≤ u f + γ v
    refine ⟨S\ve f,by simp,by simp [a],?_⟩
    --> ⊢ … ≤ ∑ v ∈ S \ ve f, γ v + ∑ e with Disjoint (ve e) (S \ ve f), u e + δ e
    have x:=sum_le_sum_of_subset_of_nonneg (inter_subset_right (s₁:=S) (s₂:=ve f)) fun v _ _=>g0 v
    --> x : ∑ i ∈ S ∩ ve f, γ i ≤ ∑ i ∈ ve f, γ i
    have y:∑e∈insert f ({e|Disjoint (ve e) S}:Finset I),u e≤∑e with Disjoint (ve e) (S\ve f),u e:=
      sum_le_sum_of_subset_of_nonneg (by simp+contextual [subset_iff,disjoint_left]) fun _ _ _=>u0 _
    rw [sum_insert (by simp [disjoint_left];use v)] at y;/-> y : u f + ∑ x with Disjoint (ve x) S, u x ≤ ∑ e with Disjoint (ve e) (S \ ve f), u e -/ linarith [sum_inter_add_sum_sdiff S (ve f) γ]
  grw [j,i R ⟨r,fun h=>n (h m)⟩ fun v m=>s v (r m),add_assoc,←Fintype.sum_ite_eq e δ,←sum_add_distrib];gcongr _+∑f,?_ with f
  --> f : I;  a✝ : f ∈ univ
  --> ⊢ (↑(min 2 #({v ∈ R | p v = some f})) * max (δ f) 0 + if e = f then δ f else 0) ≤ ↑(min 2 #({v ∈ S | p v = some f})) * max (δ f) 0
  split_ifs with h;swap;/-> h : ¬e = f  ⊢ ↑(min 2 #({v ∈ R | p v = some f})) * max (δ f) 0 + 0 ≤ ↑(min 2 #({v ∈ S | p v = some f})) * max (δ f) 0 -/ grw [r,add_zero]
  --> h : e = f
  --> ⊢ ↑(min 2 #({v ∈ R | p v = some f})) * max (δ f) 0 + δ f ≤ ↑(min 2 #({v ∈ S | p v = some f})) * max (δ f) 0
  subst h;have:#{v∈R|p v=e}<#{v∈S|p v=e}:=card_lt_card ⟨by grw [r],fun h=>n (mem_filter.1 (h (mem_filter.2 ⟨m,a⟩))).1⟩
  --> h : ∀ (S : Finset V) (A : Finset I), (∀ e ∈ A, ∀ v ∈ ve e, v ∈ S ∧ p v = some e) → ∑ e ∈ A, (δ e + ∑ v ∈ ve e, c v) + ∑ e with Disjoint (ve e) S, u e ≤ W
  --> a✝ : e ∈ univ
  --> ⊢ ↑(min 2 #({v ∈ R | p v = some e})) * max (δ e) 0 + δ e ≤ ↑(min 2 #({v ∈ S | p v = some e})) * max (δ e) 0
  grw [←show min 2 #{v∈R|p v=e}+1≤ min 2 #{v∈S|p v=e} by omega];/-> ⊢ ↑(min 2 #({v ∈ R | p v = some e})) * max (δ e) 0 + δ e ≤ ↑(min 2 #({v ∈ R | p v = some e}) + 1) * max (δ e) 0 -/ simp [add_mul]
@[ext] structure Dm (n:ℕ) where
  (v g c : ℕ)
  h : v≤ n∧g≤800∧c≤801
section
variable {n:ℕ}
instance : Fintype (Dm n) := .ofInjective (fun a=>(⟨(a.v,a.g,a.c),mem_Iic.2 a.h⟩:Iic (n,800,801))) fun _ _=>by simp [Dm.ext_iff]
instance : Zero (Dm n) := ⟨0,0,0,by simp⟩
@[simps] instance : Add (Dm n) := ⟨fun a b=>⟨min (a.v+b.v) n,max a.g b.g,max a.c b.c,by simp [a.h,b.h]⟩⟩
@[simp] lemma Dm.z : (0:Dm n).v=0∧(0:Dm n).g=0∧(0:Dm n).c=0 := ⟨rfl,rfl,rfl⟩
instance : AddCommMonoid (Dm n) := by
  refine {nsmul:=nsmulRec,add_assoc:=?_,zero_add:=?_,add_zero:=?_,add_comm:=?_}<;>intro a<;>intros<;>have:=a.h<;>ext<;>simp<;>omega
instance : TopologicalSpace (Dm n) := ⊥
instance : DiscreteTopology (Dm n) := ⟨rfl⟩
instance : Sp (Dm n) := ⟨fun _=>2,by simp,by fun_prop,fun _=>⟨_,isCompact_univ,by simp⟩⟩
instance : Mn (Dm n) := ⟨inferInstance,by simp [sz]⟩
end
structure Cf where
  μ : Law ℝ≥0
  i : Int0 μ
  e : Eqv μ (Ed1 η0 (T μ))
instance (Z:Cf) : Good Z.μ := Z.i.s.good
abbrev φ0 : Law (Fin 2) := |(1-1e-12:ℝ)|•dirac 0+|(1e-12:ℝ)|•dirac 1
lemma E_φ (f) : E φ0 f=(1-1e-12)*f 0+1e-12*f 1 := by norm_num
abbrev ξ0 : Fin 2→ℝ≥0 := ![0,10^12]
def la (j) := 1+ly (uj j)
lemma la_le (j) : la j≤274e3 := by rw [la,←NNReal.coe_le_coe];push_cast;grw [ly_eq (by pos),uj_le,expL];/-> ⊢ 1 + (274e3 - 1) ≤ 274e3 -/ simp
lemma la_bd (j) (v:Option _) : la j*v.elim 1 ξ0≤1e18 := by grw [la_le];/-> ⊢ 274e3 * v.elim 1 ξ0 ≤ 1e18 -/ fin_cases v<;>norm_num [←NNReal.coe_le_coe]
def Cf.S (Z:Cf) : Sys := have a j:la j≤1e18:=by simpa using la_bd j none
  ⟨k0,push (prd ηj φ0) fun p=>(la p.1,la p.1*ξ0 p.2),dg Z.μ,1e18,⟨inferInstance,.push _ _ (.fin (·) _),fun f _ c=>E_mono ηj (g:=fun j=>E φ0 fun i=>f (la j,la j*ξ0 i)) (fun j=>by
    --> ⊢ (LinearMap.pi fun x => dirac ((fun x => ly (uj x)) x)) ((LinearMap.pi fun x => dirac ((fun l => (1 + l, 1 + l)) x)) f) j ≤ E φ0 fun i => f (la j, la j * ξ0 i)
    have:=c (la j) 0 (la j*10^12) (999999999999/10^12) (1/10^12) (by norm_num);rw [show _*0+_=la j by ring] at this;exact this.trans (by norm_num)) (.finite _) (.finite _)⟩,
  fun _ _ p=>E_pos ηj (fun j=>p _ ⟨a j,a j⟩) (.finite _),fun _ _ p=>E_pos (prd ηj φ0) (fun j=>p _ ⟨a _,la_bd _ (some _)⟩) (.finite _),
  fun f _ p=>Z.i.s (fun x=>f (x,x)) (by tame) fun x h=>p _ (by simp [←NNReal.coe_le_coe];/-> ⊢ ↑x ≤ 1e18 -/ linarith),
  fun f _=>by rw [E_push,Z.e _ (by tame)];ev [E_Ed,T_dg,Ed1];ec l y z;dsimp [tl];/-> l y z : ℝ≥0  ⊢ (1 + ↑y) / (1 + ↑y) * ((1 + ↑z) / (1 + ↑z)) * f (mg2 (1 + l, 1 + l) (y, y) (z, z)) = f (mg (1 + l) y z, mg (1 + l) y z) -/ fr⟩
def ce (j:Fin JJ) : ℕ := j/(160*10^48)
lemma ce_lt (j) : ce j<1600 := by have:=j.2.trans_eq JJ_def;unfold ce;/-> this : ↑j < 2560 * 10 ^ 50  ⊢ ↑j / (160 * 10 ^ 48) < 1600 -/ omega
notation:max "κu" j:max => ((ce j+1)/2:ℕ)
notation:max "κl" j:max => (min (κu j) 799:ℕ)
def vw (j:Fin JJ) : ℝ := if κu j=800 then j/JJ else κu j/800
lemma vw_le (j) : κl j≤ vw j*800∧vw j*800≤κu j∧(κu j:ℝ)≤800 := by have:=ce_lt j;unfold vw;/-> this : ce j < 1600  ⊢ ↑(min ((ce j + 1) / 2) 799) ≤ (if (ce j + 1) / 2 = 800 then ↑↑j / ↑JJ else ↑((ce j + 1) / 2) / 800) * 800 ∧ (if (ce j + 1) / 2 = 800 then ↑↑j / ↑JJ else ↑((ce j + 1) / 2) / 800) * 800 ≤ ↑((ce j + 1) / 2) ∧ ↑((ce j + 1) / 2) ≤ 800 -/ split_ifs with h<;>simp only [ce,JJ_def] at this h⊢<;>field_simp<;>norm_cast<;>omega
structure Cg extends Cf where
  (w G H B : ℕ)
  h : 0< w∧G+50< H∧ 274001≤ B
namespace Cg
variable (Z:Cg)
abbrev ι : Law (Fin (Z.B*Z.B)) := atm (fun j=>E Z.μ (hat Z.B j.1)/20) id
lemma hats {f δ} (t:Tame f) (c:∀x y:ℝ≥0,dl y x≤1/Z.B→|f y-f x|≤δ) : |E Z.ι (fun j=>f (j/Z.B))-E Z.μ f/20|≤δ := by
  have:=Z.i.hats (n:=Z.B) (N:=Z.B*Z.B) (by linarith [Z.h]) (by nlinarith [Z.h]) t fun x y _=>c x y
  --> this : |∑ j, E Z.μ (hat Z.B ↑j) * f (↑↑j / ↑Z.B) - E Z.μ f| ≤ 20 * δ
  rw [E_atm fun _=>div_nonneg (E_pos _ (hat0 _ _)) (by pos)];simp only [div_mul_eq_mul_div,←sum_div,id];/-> ⊢ |(∑ i, E Z.μ (hat Z.B ↑i) * f (↑↑i / ↑Z.B)) / 20 - E Z.μ f / 20| ≤ δ -/ grind
abbrev P : Par := ⟨Z.w,Z.H,Z.G,JJ,_,⟨Z.h.1.ne'⟩,ηj,φ0,Z.ι,Z.μ,la,ξ0,Z.S,by and_intros<;>infer_instance,
  ⟨ms_ηj,by norm_num,by simpa [Z.i.m,sub_eq_zero] using Z.hats (δ:=0) (.const 1),Z.i.m,by norm_num⟩,rfl,rfl,rfl⟩
abbrev D := Dm (Z.B*Z.B)
def val (a:Z.D) : ℝ≥0 := a.v/Z.B
def R : Rule Z.P.J Z.P.N Z.D := ⟨fun j=>⟨j,0,801,by simp⟩,fun j v a b=>⟨min ⌊(mg (la j*v.elim 1 ξ0) (Z.val a) (Z.val b)*Z.B:ℝ)⌋₊ (Z.B*Z.B),
  if v=some 0 then κl j-(a.c-1)-(b.c-1) else 0,v.elim 801 fun f=>if f=0 then 0 else 1+(κu j-a.g-b.g),by have:=ce_lt j;/-> this : ce j < 1600  ⊢ min ⌊↑(mg (la j * v.elim 1 ξ0) (Z.val a) (Z.val b)) * ↑Z.B⌋₊ (Z.B * Z.B) ≤ Z.B * Z.B ∧ (if v = some 0 then min ((ce j + 1) / 2) 799 - (a.c - 1) - (b.c - 1) else 0) ≤ 800 ∧ (v.elim 801 fun f => if f = 0 then 0 else 1 + ((ce j + 1) / 2 - a.g - b.g)) ≤ 801 -/ cases v<;>simp<;>grind⟩⟩
lemma ap (h:10^18≤ Z.B) : Z.P.Ap Z.val Z.B Z.R := by
  refine ⟨⟨by simp;omega,by simp [val],fun a b=>?_⟩,fun j v a b=>?_,fun f t l=>sub_le_iff_le_add'.1 (le_of_abs_le (Z.hats t fun x y h=>?_)),la_bd⟩
  --> a b : Z.D  ⊢ Z.val (a + b) = min (Z.val a + Z.val b) ↑Z.B
  · simp [val,←min_div_div_right,add_div]
  --> j : Fin Z.P.J;  v : Option (Fin 2);  a b : Z.D
  --> ⊢ dl (Z.val (Z.R.st j v a b)) (mg (Z.P.lam j * v.elim 1 Z.P.ξ) (Z.val a) (Z.val b)) ≤ 1 / ↑↑Z.B
  · rw [val];dsimp only [R];have:=(mg_le _ (Z.val a) (Z.val b)).trans (la_bd j v);generalize mg _ _ _=x at *
    --> x : ℝ≥0;  this : x ≤ 1e18  ⊢ dl (↑(min ⌊↑x * ↑Z.B⌋₊ (Z.B * Z.B)) / ↑Z.B) x ≤ 1 / ↑↑Z.B
    rw [min_eq_left (Nat.floor_le_of_le (by push_cast;gcongr;grw [this,←h];norm_num)),dl];push_cast;rw [div_sub' (by pos),abs_div,mul_comm _ (x:ℝ)];grw [Nat.abs_floor_sub_le (by pos)];/-> ⊢ 1 / |↑Z.B| ≤ 1 / ↑Z.B -/ simp
  --> f : ℝ≥0 → ℝ;  t : Tame f;  l : ∀ (a b : ℝ≥0), f a ≤ f b + dl a b;  x y : ℝ≥0;  h : dl y x ≤ 1 / ↑Z.B
  --> ⊢ |f y - f x| ≤ 1 / ↑↑Z.B
  have:=l x y;have:=l y x;push_cast;/-> this✝ : f x ≤ f y + dl x y;  this : f y ≤ f x + dl y x  ⊢ |f y - f x| ≤ 1 / ↑Z.B -/ grind
variable {Z} {n:ℕ}
abbrev ix (Z:Cg) (n) := Z.P.ix (Z.G+n) ((Z.G+n:ℕ)*Z.w)
lemma de0 (c f y z) : (Z.P.de Z.R c f y z (Z.ix 0)).g=0∧(Z.P.de Z.R c f y z (Z.ix 0)).c=801 := by
  rw [Par.de,Z.P.ed_ix _ _ _ _ _ (by linarith [Z.h])];simp [Par.ed,Par.vis];/-> ⊢ (if Z.G = 0 then Z.R.ini c.2.1.2 else Z.R.st c.1 none (y (Z.P.ix (Z.G - 1) (↑Z.G * ↑Z.w + ↑↑c.2.1.1 - ↑↑c.2.2.1.1))) (z (Z.P.ix (Z.G - 1) (↑Z.G * ↑Z.w + ↑↑c.2.1.1 - ↑↑c.2.2.2.1)))).g = 0 ∧ (if Z.G = 0 then Z.R.ini c.2.1.2 else Z.R.st c.1 none (y (Z.P.ix (Z.G - 1) (↑Z.G * ↑Z.w + ↑↑c.2.1.1 - ↑↑c.2.2.1.1))) (z (Z.P.ix (Z.G - 1) (↑Z.G * ↑Z.w + ↑↑c.2.1.1 - ↑↑c.2.2.2.1)))).c = 801 -/ split_ifs<;>simp [R]
lemma de1 (h:n<50) (c f y z) : Z.P.de Z.R c f y z (Z.ix (n+1))=Z.R.st c.1 f (y (Z.ix n)) (z (Z.ix n)) := by
  have k:=Z.h;have e (o:Fin Z.w):Z.P.ix (Z.G+n) ((Z.G+(n+1):ℕ)*Z.w+c.2.1.1-o)=Z.ix n:=Z.P.ix_eq (by linarith) (.inr (.inl (by simp;/-> k : 0 < Z.w ∧ Z.G + 50 < Z.H ∧ 274001 ≤ Z.B;  o : Fin Z.w  ⊢ (↑Z.G + ↑n) * ↑Z.w ≤ (↑Z.G + (↑n + 1)) * ↑Z.w + ↑↑c.2.1.1 - ↑↑o -/ linarith [o.2])))
  --> k : 0 < Z.w ∧ Z.G + 50 < Z.H ∧ 274001 ≤ Z.B
  rw [Par.de,Z.P.ed_ix _ _ _ _ _ (by linarith),Par.ed,if_neg (by simp),Par.vis,if_pos ⟨by simp,by have:=k.1;pos⟩];/-> ⊢ Z.R.st c.1 (some f) (y (Z.P.ix (Z.G + (n + 1) - 1) (↑(Z.G + (n + 1)) * ↑Z.w + ↑↑c.2.1.1 - ↑↑c.2.2.1.1))) (z (Z.P.ix (Z.G + (n + 1) - 1) (↑(Z.G + (n + 1)) * ↑Z.w + ↑↑c.2.1.1 - ↑↑c.2.2.2.1))) = … -/ erw [e,e]
def cc (y:Z.P.Ix→ Z.D) := min (y (Z.ix 33)).c (y (Z.ix 35)).c-1
def gg (y:Z.P.Ix→ Z.D) := (y (Z.ix 34)).g
def sE (e:Z.P.Th (Z.P.Ix→ Z.D)) : ℝ := let y i:=(Z.P.he Z.R e i).2
  if e.2.1=0 then -2*(κl e.1.1-∑i,cc (y i):ℕ)/800 else vw e.1.1-(min (κu e.1.1) (∑i,gg (y i)):ℕ)/800-∑i,if (y i (Z.ix 35)).c=0 then 0 else 1
lemma sc : Sc (Z.P.he Z.R) slot Prod.fst (vw ·.1) sE (gg ·.sum/800) 1 := fun I V _ _ en e σ d inj f=>by
  --> ⊢ ∃ M, Mat en M ∧ ∑ j, sE (e j) + ∑ v, (fun x => ↑(gg x.sum) / 800) (σ v) ≤ ∑ j ∈ M, (fun x => vw x.1) (e j).1 + 1 * ↑(∑ y, d y)
  obtain ⟨f1,f2⟩:=f.eq;let y j i:=(Z.P.he Z.R (e j) i).2;let x j i:=(Z.P.he Z.R (e j) i).1
  --> f1 : ∀ (v : V), σ v = ∑ p with en p = v, {(Z.P.he Z.R (e p.1) p.2).1} + ∑ h, d (v, h) • {h.1}
  --> f2 : ∀ (q : I × Fin 3), (Z.P.he Z.R (e q.1) q.2).2 = (∑ p ∈ {p | en p = en q}.erase q, {(Z.P.he Z.R (e p.1) p.2).1} + ∑ h, d (en q, h) • {h.1}).sum
  have a j i:(σ (en (j,i))).sum=x j i+y j i:=by simp only [y,f2 (j,i),f1];rw [←add_sum_erase _ _ (a:=(j,i)) (by simp),add_assoc,Multiset.sum_add];/-> ⊢ {(Z.P.he Z.R (e (j, i).1) (j, i).2).1}.sum + (∑ x ∈ {p | en p = en (j, i)}.erase (j, i), {(Z.P.he Z.R (e x.1) x.2).1} + ∑ h, d (en (j, i), h) • {h.1}).sum = x j i + (∑ p ∈ {p | en p = en (j, i)}.erase (j, i), {(Z.P.he Z.R (e p.1) p.2).1} + ∑ h, d (en (j, i), h) • {h.1}).sum -/ simp [x]
  have b v (z:∑h,d (v,h)=0) (φ:_→ℕ) (o:φ 0=0) (m:∀a b,φ (a+b)=max (φ a) (φ b)):φ (σ v).sum=0∨∃j i,en (j,i)=v∧φ (σ v).sum=φ (x j i):=by
    simp only [sum_eq_zero_iff,mem_univ,true_imp_iff] at z;simp only [f1,z,zero_smul,sum_const_zero,add_zero,Multiset.sum_sum,Multiset.sum_singleton]
    --> z : ∀ (i : (Z.P.Ix → Z.D) × (Z.P.Ix → Z.D)), d (v, i) = 0
    --> ⊢ φ (∑ x with en x = v, (Z.P.he Z.R (e x.1) x.2).1) = 0 ∨ ∃ j i, en (j, i) = v ∧ φ (∑ x with en x = v, (Z.P.he Z.R (e x.1) x.2).1) = φ (x j i)
    exact sum_induction _ (fun a=>φ a=0∨∃j i,en (j,i)=v∧φ a=φ (x j i)) (fun a b i j=>by rw [m,max_def];split_ifs<;>assumption) (.inl o) fun p m=>.inr ⟨_,_,(mem_filter.1 m).2,rfl⟩
  have c j i n (h:n<50):x j i (Z.ix (n+1))=Z.R.st (e j).1.1 (e j).2.1 (y j (i+1) (Z.ix n)) (y j (i+2) (Z.ix n)):=by fin_cases i<;>exact de1 h ..
  let ve j:=univ.map ⟨_,inj j⟩;let γ v:=gg (σ v).sum;let C v:=cc (σ v).sum;let k j:=κl (e j).1.1;let K j:=κu (e j).1.1;let F j:=(e j).2.1=0;let w j:ℝ:=vw (e j).1.1*800
  have wk j:k j≤ w j∧w j≤ K j∧(K j:ℝ)≤800:=vw_le _
  have eg j i (h:¬F j):γ (en (j,i))=gg (y j i):=by simp [γ,a,gg,c,R,show ¬_=_ from h]
  have ec j i (h:F j):C (en (j,i))=cc (y j i):=by simp [C,a,cc,c,R,show _=_ from h]
  have r i (f:Fin 3→ℕ):∑i,f i=f i+f (i+1)+f (i+2):=by rw [←Equiv.sum_comp (.addLeft i)];/-> ⊢ ∑ i_1, f ((Equiv.addLeft i) i_1) = f i + f (i + 1) + f (i + 2) -/ simp [Fin.sum_univ_three]
  let u j:ℕ:=if F j then 0 else K j;let δ j:ℝ:=(if F j then k j else 0:ℕ)-∑v∈ve j,(C v:ℝ)
  let S:Finset V:={v|∑h,d (v,h)=0∧γ v≠0∧∀j,v∈ve j→ u j≤∑v∈ve j,γ v}
  have s v:∃p:Option I,v∈S→(∃j:I,p=j∧v∈ve j∧γ v≤δ j+C v)∧((C v:ℝ)=0∨∃j,v∈ve j∧C v+∑v∈ve j,(γ v:ℝ)≤ u j+γ v):=by
    by_cases m:v∈S;swap;/-> m : v ∉ S -/ simp [m]
    --> m : v ∈ S
    obtain ⟨z,n,-⟩:=(mem_filter.1 m).2;obtain ⟨j,i,rfl,h:γ _=_⟩:=(b v z gg rfl fun _ _=>rfl).resolve_left n
    --> j : I;  i : Fin 3;  m : en (j, i) ∈ S;  z : ∑ h, d (en (j, i), h) = 0;  n : γ (en (j, i)) ≠ 0
    --> h : γ (en (j, i)) = gg (x j i)
    --> ⊢ ∃ p, en (j, i) ∈ S → (∃ j_1, p = some j_1 ∧ en (j, i) ∈ ve j_1 ∧ ↑(γ (en (j, i))) ≤ δ j_1 + ↑(C (en (j, i)))) ∧ (↑(C (en (j, i))) = 0 ∨ ∃ j_1, en (j, i) ∈ ve j_1 ∧ ↑(C (en (j, i))) + ∑ v ∈ ve j_1, ↑(γ v) ≤ ↑(u j_1) + ↑(γ (en (j, i))))
    refine ⟨j,fun _=>⟨⟨j,rfl,by simp [ve],?_⟩,?_⟩⟩
    --> ⊢ ↑(γ (en (j, i))) ≤ δ j + ↑(C (en (j, i)))
    · simp [gg,c,R] at h;split_ifs at h with f;swap;/-> f : ¬(e j).2.1 = 0;  h : γ (en (j, i)) = 0 -/ omega
      --> f : (e j).2.1 = 0
      --> h : γ (en (j, i)) = min ((ce (e j).1.1 + 1) / 2) 799 - ((y j (i + 1) (Z.ix 33)).c - 1) - ((y j (i + 2) (Z.ix 33)).c - 1)
      simp only [δ,ve,sum_map,Function.Embedding.coeFn_mk,ec j _ f,F,if_pos f];rw [sub_add_eq_add_sub,le_sub_iff_add_le];norm_cast;simp only [r i,cc,k];/-> ⊢ γ (en (j, i)) + (min (y j i (Z.ix 33)).c (y j i (Z.ix 35)).c - 1 + (min (y j (i + 1) (Z.ix 33)).c (y j (i + 1) (Z.ix 35)).c - 1) + (min (y j (i + 2) (Z.ix 33)).c (y j (i + 2) (Z.ix 35)).c - 1)) ≤ min ((ce (e j).1.1 + 1) / 2) 799 + (min (y j i (Z.ix 33)).c (y j i (Z.ix 35)).c - 1) -/ omega
    --> ⊢ ↑(C (en (j, i))) = 0 ∨ …
    generalize en (j,i)=v at z;have l:C v≤_-1:=Nat.sub_le_sub_right (min_le_right ..) 1;norm_cast;refine or_iff_not_imp_left.2 fun n=>?_
    --> z : ∑ h, d (v, h) = 0;  l : C v ≤ ((σ v).sum (Z.ix 35)).c - 1;  n : ¬C v = 0
    --> ⊢ ∃ j, v ∈ ve j ∧ C v + ∑ x ∈ ve j, γ x ≤ u j + γ v
    obtain h|⟨j,i,rfl,h⟩:=b v z (· (Z.ix 35)|>.c) rfl fun _ _=>rfl;/-> h : ((σ v).sum (Z.ix 35)).c = 0 -/ omega
    --> m : en (j✝, i✝) ∈ S;  n✝ : γ (en (j✝, i✝)) ≠ 0;  h✝ : γ (en (j✝, i✝)) = gg (x j✝ i✝)
    --> x✝ : en (j✝, i✝) ∈ S;  z : ∑ h, d (en (j, i), h) = 0
    --> l : C (en (j, i)) ≤ ((σ (en (j, i))).sum (Z.ix 35)).c - 1;  n : ¬C (en (j, i)) = 0
    --> h : ((σ (en (j, i))).sum (Z.ix 35)).c = (x j i (Z.ix 35)).c
    --> ⊢ ∃ j_1, en (j, i) ∈ ve j_1 ∧ C (en (j, i)) + ∑ x ∈ ve j_1, γ x ≤ u j_1 + γ (en (j, i))
    simp [c,R] at h;split_ifs at h with f;/-> f : (e j).2.1 = 0;  h : ((σ (en (j, i))).sum (Z.ix 35)).c = 0 -/ omega
    --> f : ¬(e j).2.1 = 0
    --> h : ((σ (en (j, i))).sum (Z.ix 35)).c = 1 + ((ce (e j).1.1 + 1) / 2 - (y j (i + 1) (Z.ix 34)).g - (y j (i + 2) (Z.ix 34)).g)
    refine ⟨j,by simp [ve],?_⟩;simp [ve,eg j _ f,u,F,f,r i,gg,K];/-> ⊢ C (en (j, i)) + ((y j i (Z.ix 34)).g + (y j (i + 1) (Z.ix 34)).g + (y j (i + 2) (Z.ix 34)).g) ≤ (ce (e j).1.1 + 1) / 2 + (y j i (Z.ix 34)).g -/ omega
  choose p s using s
  --> p : V → Option I;  s : ∀ v ∈ S, (∃ j, p v = some j ∧ v ∈ ve j ∧ ↑(γ v) ≤ δ j + ↑(C v)) ∧ …
  obtain ⟨M,m,h⟩:=exists_max_image {M|Mat en M} (∑j∈·,w j) ⟨∅,by rw [mem_filter_univ];simp [Mat]⟩;refine ⟨M,(mem_filter.1 m).2,?_⟩
  --> M : Finset I;  m : M ∈ {M | Mat en M};  h : ∀ x' ∈ {M | Mat en M}, ∑ j ∈ x', w j ≤ ∑ j ∈ M, w j
  --> ⊢ ∑ j, sE (e j) + ∑ v, (fun x => ↑(gg x.sum) / 800) (σ v) ≤ ∑ j ∈ M, (fun x => vw x.1) (e j).1 + 1 * ↑(∑ y, d y)
  let O j:=∀i,(y j i (Z.ix 35)).c=0;let pe j:ℝ:=if F j then 0 else K j-if O j then w j else 0
  have P:=peel ve (by simp [ve]) δ (u ·) (γ ·) (C ·) (by simp) (by simp) p (W:=∑j∈M,w j+∑j,pe j) (fun S A q=>by
    --> s : ∀ v ∈ S✝, …;  A : Finset I;  q : ∀ e ∈ A, ∀ v ∈ ve e, v ∈ S ∧ p v = some e
    --> ⊢ ∑ e ∈ A, (δ e + ∑ v ∈ ve e, ↑(C v)) + ∑ e with Disjoint (ve e) S, ↑(u e) ≤ ∑ j ∈ M, w j + ∑ j, pe j
    grw [←h {j|j∈A∨¬F j∧O j∧Disjoint (ve j) S},←Fintype.sum_ite_mem]
    --> ⊢ (∑ i, if i ∈ A then δ i + ∑ v ∈ ve i, ↑(C v) else 0) + ∑ e with Disjoint (ve e) S, ↑(u e) ≤ ∑ j with j ∈ A ∨ ¬F j ∧ O j ∧ Disjoint (ve j) S, w j + ∑ j, pe j
    · simp only [sum_filter,←sum_add_distrib];sm j;have:=wk j;have:(0:ℝ)≤ k j:=by simp
      --> j : I;  x✝ : j ∈ univ
      --> ⊢ ((if j ∈ A then δ j + ∑ v ∈ ve j, ↑(C v) else 0) + if Disjoint (ve j) S then ↑(u j) else 0) ≤ (if … then w j else 0) + pe j
      simp only [δ,u,pe,sub_add_cancel];push_cast;clear q s h b a c f1 f2 r;/-> ⊢ ((if j ∈ A then if F j then ↑(k j) else 0 else 0) + if Disjoint (ve j) S then if F j then 0 else ↑(K j) else 0) ≤ … + if F j then 0 else ↑(K j) - if O j then w j else 0 -/ grind only
    --> ⊢ {j | j ∈ A ∨ ¬F j ∧ O j ∧ Disjoint (ve j) S} ∈ {M | Mat en M}
    rw [mem_filter_univ];intro j m l n i o h;simp [ve,disjoint_left] at q m n
    --> j l : I;  i o : Fin 3;  h : en (j, i) = en (l, o)
    --> q : ∀ e ∈ A, ∀ (a : Fin 3), en (e, a) ∈ S ∧ p (en (e, a)) = some e
    --> m : j ∈ A ∨ ¬F j ∧ O j ∧ ∀ (a : Fin 3), en (j, a) ∉ S
    --> n : l ∈ A ∨ ¬F l ∧ O l ∧ ∀ (a : Fin 3), en (l, a) ∉ S  ⊢ j = l
    obtain m|m:=m<;>obtain n|n:=n;/-> m : j ∈ A;  n : l ∈ A -/ iterate 3 (clear *-q m n h;grind)
    --> m : ¬F j ∧ O j ∧ ∀ (a : Fin 3), en (j, a) ∉ S;  n : ¬F l ∧ O l ∧ ∀ (a : Fin 3), en (l, a) ∉ S
    by_contra t;have z:=m.2.1 i;simp only [y,f2 (j,i)] at z;rw [←add_sum_erase _ _ (a:=(l,o)) (by simp [h,Ne.symm t])] at z
    --> t : ¬j = l
    --> z : (({(Z.P.he Z.R (e (l, o).1) (l, o).2).1} + ∑ x ∈ ({p | en p = en (j, i)}.erase (j, i)).erase (l, o), {(Z.P.he Z.R (e x.1) x.2).1} + ∑ h, d (en (j, i), h) • {h.1}).sum (Z.ix 35)).c = 0
    --> ⊢ False
    simp only [x] at c;simp [c] at z;simp [R,show ¬_=_ from n.1] at z) S s
  --> P : ∑ v ∈ S, ↑(γ v) + ∑ e with Disjoint (ve e) S, ↑(u e) ≤ ∑ j ∈ M, w j + ∑ j, pe j + ∑ e, ↑(min 2 #({v ∈ S | p v = some e})) * max (δ e) 0
  have Q:∑v,γ v≤∑v∈S,γ v+800*∑y,d y+∑j,∑v∈ve j,if u j≤∑v∈ve j,γ v then 0 else γ v:=by
    conv_rhs=>enter [2,2,j];rw [←Fintype.sum_ite_mem]
    --> ⊢ ∑ v, γ v ≤ ∑ v ∈ S, γ v + 800 * ∑ y, d y + ∑ j, ∑ i, if i ∈ ve j then if u j ≤ ∑ v ∈ ve j, γ v then 0 else γ i else 0
    rw [sum_comm,←Fintype.sum_ite_mem S,Fintype.sum_prod_type,mul_sum,←sum_add_distrib,←sum_add_distrib];sm v;split_ifs with m;/-> v : V;  x✝ : v ∈ univ;  m : v ∈ S  ⊢ γ v ≤ γ v + 800 * ∑ y, d (v, y) + ∑ x, if v ∈ ve x then if u x ≤ ∑ v ∈ ve x, γ v then 0 else γ v else 0 -/ omega
    --> v : V;  x✝ : v ∈ univ;  m : v ∉ S
    --> ⊢ γ v ≤ 0 + 800 * ∑ y, d (v, y) + ∑ x, if v ∈ ve x then if u x ≤ ∑ v ∈ ve x, γ v then 0 else γ v else 0
    have:γ v≤800:=(Dm.h _).2.1;by_contra n;refine m (mem_filter.2 ⟨by simp,by omega,by omega,fun j m=>by_contra fun l=>n ?_⟩)
    --> n : ¬γ v ≤ 0 + 800 * ∑ y, d (v, y) + ∑ x, if v ∈ ve x then if u x ≤ ∑ v ∈ ve x, γ v then 0 else γ v else 0
    --> j : I;  m : v ∈ ve j;  l : ¬u j ≤ ∑ v ∈ ve j, γ v
    rw [←add_sum_erase _ _ (mem_univ j),if_pos m,if_neg l];/-> ⊢ γ v ≤ 0 + 800 * ∑ y, d (v, y) + (γ v + ∑ x ∈ univ.erase j, …) -/ omega
  have T:∑j,(800*sE (e j)+pe j+(min 2 #{v∈S|p v=j}:ℕ)*max (δ j) 0+(∑v∈ve j,if u j≤∑v∈ve j,γ v then 0 else γ v:ℕ))≤∑j with Disjoint (ve j) S,(u j:ℝ):=by
    rw [sum_filter];sm j;grw [min_le_left];by_cases f:(e j).2.1=0
    --> j : I;  x✝ : j ∈ univ;  f : (e j).2.1 = 0
    --> ⊢ 800 * sE (e j) + pe j + ↑2 * max (δ j) 0 + … ≤ if Disjoint (ve j) S then ↑(u j) else 0
    · simp [sE,pe,δ,u,F,f,ve,ec j _ f,←Nat.cast_sum,y,k,-Nat.cast_min];rw [←sub_self ((∑i,cc (y j i):ℕ):ℝ),max_sub_sub_right,←Nat.cast_max,←tsub_add_eq_max];push_cast;/-> ⊢ 800 * (-(2 * ↑(min ((ce (e j).1.1 + 1) / 2) 799 - ∑ x, cc (Z.P.he Z.R (e j) x).2)) / 800) + 2 * (↑(min ((ce (e j).1.1 + 1) / 2) 799 - ∑ i, cc (y j i)) + ∑ x, ↑(cc (y j x)) - ∑ x, ↑(cc (Z.P.he Z.R (e j) x).2)) ≤ ∑ x, ↑(cc (y j x)) - ∑ x, ↑(cc (y j x)) -/ linarith
    --> j : I;  x✝ : j ∈ univ;  f : ¬(e j).2.1 = 0
    --> ⊢ 800 * sE (e j) + pe j + ↑2 * max (δ j) 0 + … ≤ if Disjoint (ve j) S then ↑(u j) else 0
    rw [max_eq_right (by simp [δ,F,f];/-> ⊢ 0 ≤ ∑ v ∈ ve j, ↑(C v) -/ pos)]
    --> ⊢ 800 * sE (e j) + pe j + ↑2 * 0 + … ≤ …
    have o:w j-(if O j then w j else 0)≤800*∑i,if (y j i (Z.ix 35)).c=0 then 0 else 1:=by
      split_ifs with o;simp;/-> o : O j  ⊢ 0 ≤ ∑ i, if (y j i (Z.ix 35)).c = 0 then 0 else 1 -/ pos
      --> o : ¬O j  ⊢ w j - 0 ≤ 800 * ∑ i, if (y j i (Z.ix 35)).c = 0 then 0 else 1
      obtain ⟨i,o⟩:=not_forall.1 o;grw [←single_le_sum (fun _ _=>by pos) (mem_univ i),if_neg o];/-> i : Fin 3;  o : ¬(y j i (Z.ix 35)).c = 0  ⊢ w j - 0 ≤ 800 * 1 -/ linarith [wk j]
    have t:(∑v∈ve j,if u j≤∑v∈ve j,γ v then 0 else γ v)+u j≤ min (u j) (∑v∈ve j,γ v)+if Disjoint (ve j) S then u j else 0:=by
      by_cases l:u j≤∑v∈ve j,γ v;/-> l : u j ≤ ∑ v ∈ ve j, γ v -/ simp [l]
      --> l : ¬u j ≤ ∑ v ∈ ve j, γ v
      rw [if_pos (disjoint_left.2 fun v m n=>l ((mem_filter.1 n).2.2.2 j m))];simp [l];/-> ⊢ ∑ v ∈ ve j, γ v ≤ u j -/ omega
    generalize (∑v∈ve j,ite (u j≤∑v∈ve j,γ v) 0 (γ v))=z at t⊢;rw [sum_map,←Nat.cast_le (α:=ℝ)] at t;push_cast [sE,pe,u,F,if_neg f,Function.Embedding.coeFn_mk,eg j _ f] at t⊢;/-> z : ℕ;  t : ↑z + ↑(K j) ≤ min (↑(K j)) (∑ x, ↑(gg (y j x))) + if Disjoint (ve j) S then ↑(K j) else 0  ⊢ 800 * (vw (e j).1.1 - min (↑((ce (e j).1.1 + 1) / 2)) (∑ x, ↑(gg (Z.P.he Z.R (e j) x).2)) / 800 - ∑ x, if ((Z.P.he Z.R (e j) x).2 (Z.ix 35)).c = 0 then 0 else 1) + (↑(K j) - if O j then w j else 0) + 2 * 0 + ↑z ≤ if Disjoint (ve j) S then ↑(K j) else 0 -/ linarith
  rw [←Nat.cast_le (α:=ℝ)] at Q;push_cast [sum_add_distrib,←mul_sum,w,←sum_mul,←sum_div] at P Q T⊢;linarith
end Cg
end A
end

end

section -- A.Evol

set_option autoImplicit false
noncomputable section
namespace A
open Finset Filter Topology
open scoped NNReal
open Real (exp log)
/-! Density evolution of the max-product messages. -/
abbrev YY := ℝ≥0×ℕ
def st (m r:ℕ) : ℝ≥0 := if m≤ r then 1 else 0
@[push_cast] lemma st_coe (m r) : (st m r:ℝ)=if m≤ r then 1 else 0 := apply_ite ..
lemma st_le (m r) : (st m r:ℝ)≤1 := by rw [st_coe];/-> ⊢ (if m ≤ r then 1 else 0) ≤ 1 -/ grind
lemma st_sum {a n:ℕ} (h:a≤ n) : (a:ℝ)=∑m∈range n,(st (m+1) a:ℝ) := by simp [st_coe,show {m∈range n|m< a}=range a by grind]
section
variable {X:Type} [TopologicalSpace X] [Sp X] {f g:X→ℕ}
@[fun_prop] lemma tst (a:Tame f) (b:Tame g) : Tame fun x=>st (f x) (g x) := (Tame.disc (f:=fun p:_×_=>st p.1 p.2) 1 (by simp only [NNReal.abs_eq,st_le,implies_true])).nn.comp (a.pair b)
@[fun_prop] lemma tsb (a:Tame f) (b:Tame g) : Tame fun x=>f x-g x := .of_le ((continuous_of_discreteTopology (f:=fun p:ℕ×ℕ=>p.1-p.2)).comp (a.pair b).c) _ a.size (by simp [sz])
@[fun_prop] lemma tdv (a:Tame f) : Tame fun x=>f x/2 := .of_le ((continuous_of_discreteTopology (f:=(·/2))).comp a.c) _ a.size (by simp [sz,Nat.div_le_self])
@[fun_prop] lemma tmn (a:Tame f) (b:Tame g) : Tame fun x=>min (f x) (g x) := .of_le (a.c.min b.c) _ a.size (by simp [sz])
@[fun_prop] lemma tce {c:X→_} (t:Tame c) : Tame fun x=>ce (c x) := t.fn _
@[fun_prop] lemma tfv {n} {c:X→ Fin n} (t:Tame c) : Tame fun x=>(c x).1 := t.fn _
@[fun_prop] lemma tvw {c:X→_} (t:Tame c) : Tame fun x=>vw (c x) := t.fn _
@[fun_prop] lemma tla {c:X→_} (t:Tame c) : Tame fun x=>la (c x) := t.fn _
@[fun_prop] lemma tdg {n} {c:X→ Dm n} (t:Tame c) : Tame fun x=>(c x).g := t.fn _
@[fun_prop] lemma tdc {n} {c:X→ Dm n} (t:Tame c) : Tame fun x=>(c x).c := t.fn _
lemma Supp.t [AddCommMonoid X] [Mn X] {m:Law X} {S} (s:Supp m S) (z:S 0) (h:∀x y,S x→ S y→ S (x+y)) : Supp (T m) S := fun f t p=>by
  --> ⊢ 0 ≤ E (T m) f
  have:=s.good;refine nonneg_of_mul_nonneg_right ((sm_pw m f).nonneg fun k=>div_nonneg ?_ (by simp)) (Real.exp_pos _)
  --> this : Good m;  k : ℕ  ⊢ 0 ≤ E (pw m k) f
  induction k generalizing f with | zero=>exact p _ z | succ k i=>exact i (op m f) (by tame) fun x a=>s _ (by tame) fun y b=>p _ (h _ _ a b)
end
def th (e m j:ℕ) := if e=1 then m-(j+1)/2 else m+800+max ((j+1)/2) 1
def Em (e m) (A:Law YY) := bind ηj fun j=>bind A fun y=>bind A fun z=>(la j^e*st (th e m (1599-ce j)) (y.2+z.2)/(1+y.1)/(1+z.1):ℝ)•dirac (mg (la j) y.1 z.1)
def Tl (m) (A:Law YY) := bind A fun y=>(st m y.2:ℝ)•dirac y.1
instance (e m A) [Good A] : Good (Em e m A) := ⟨fun f t p=>by ev [Em];/-> ⊢ 0 ≤ E ηj fun x => E A fun x_1 => E A fun x_2 => ↑(la x) ^ e * ↑(st (th e m (1599 - ce x)) (x_1.2 + x_2.2)) / (1 + ↑x_1.1) / (1 + ↑x_2.1) * f (mg (la x) x_1.1 x_2.1) -/ exact E_pos _ (fun _=>by ep;pos) (.finite _)⟩
instance (m A) [Good A] : Good (Tl m A) := ⟨fun f t p=>by ev [Tl];ep;/-> x✝ : YY  ⊢ 0 ≤ ↑(st m x✝.2) * f x✝.1 -/ pos⟩
def Lk (e m A) := E (Em e m A) fun x=>E (Tl (801-m) A) fun y=>1/(1+y+x)
abbrev E4 {X} (A:Law X) (f:Fin JJ→ X→ X→ X→ℝ) := E ηj fun j=>E A fun y=>E A fun z=>E A fun x=>f j y z x
lemma sum_Lk (e A) : ∑m∈range 1600,Lk e (m+1) A=E4 A fun j y z x=>la j^e/pz (la j) (y.1,z.1,x.1)*#{m∈range 1600|801-(m+1)≤ x.2∧th e (m+1) (1599-ce j)≤ y.2+z.2} := by
  ev [Lk,Em,Tl,E4];ec j y z x;push_cast [card_filter,mul_sum,pz,ite_and];sc m;/-> j : Fin JJ;  y z x : YY;  m : ℕ;  x✝ : m ∈ range 1600  ⊢ (↑(la j) ^ e * if … then 1 else 0) / (1 + ↑y.1) / (1 + ↑z.1) * ((if 800 - m ≤ x.2 then 1 else 0) * (1 / (1 + ↑x.1 + ↑(la j) / ((1 + ↑y.1) * (1 + ↑z.1))))) = ↑(la j) ^ e / ((1 + ↑y.1) * (1 + ↑z.1) * (1 + ↑x.1) + ↑(la j)) * if 800 - m ≤ x.2 then if th e (m + 1) (1599 - ce j) ≤ y.2 + z.2 then 1 else 0 else 0 -/ split_ifs<;>fr
namespace Cg
variable {Z:Cg} {n:ℕ}
local notation "ν" => Z.P.nu Z.R
local notation "ρ" => T ν
abbrev x (y:Z.P.Lab Z.D) := y.1 (Z.P.ix 0 0)
abbrev X (y:Z.P.Lab Z.D) := y.1 (Z.P.ix Z.H (Z.H*Z.w))
section
variable {V:Type} [TopologicalSpace V] [Sp V] {f:V→ Z.P.Lab Z.D}
@[fun_prop] lemma tx (t:Tame f) : Tame fun v=>x (f v) := (Tame.app _).comp t.fst
@[fun_prop] lemma tX (t:Tame f) : Tame fun v=>X (f v) := (Tame.app _).comp t.fst
end
lemma x_ee (c f y z) : x (Z.P.ee Z.R c f y z)=mg (la c.1) (x y) (x z) := by
  simp only [x,Par.ee,Z.P.ed_ix _ _ _ _ _ (Nat.zero_le _)];/-> ⊢ Z.P.ed (fun x v => mg (la c.1 * v.elim 1 ξ0)) c f y.1 z.1 0 0 = mg (la c.1) (y.1 (Z.P.ix 0 0)) (z.1 (Z.P.ix 0 0)) -/ simp [Par.ed,Par.vis,Z.P.ix0 (_-_)]
lemma inv (g:_→ℝ) {t:ℕ} (h:Z.G+n≤ t) : Par.Inv t (t*Z.w) fun y=>g (x y,y.2 (Z.ix n)) := fun y z e=>congr(g (($e.p).1,$((e _ h _ (by gcongr)).2)))
lemma E_c (P:Par) (f:_→ℝ) : E P.cl (fun c=>f c.1)=E P.η f := by simp [Par.cl,P.m]
lemma supp_it {D} [Fintype D] [AddCommMonoid D] [TopologicalSpace D] [Sp D] [Mn D] (P:Par) (R) {S:P.Lab D→_} (z:S 0) (a:∀x y,S x→ S y→ S (x+y))
    (i:∀x j,S (fun _=>x,fun _=>Rule.ini R j)) (e:∀c f y z,S y→ S z→ S (P.ee R c f y z)) (k) : Supp (T (P.it R k)) S := by
  induction k<;>refine .t (fun f t p=>?_) z a<;>ev [Par.it,Par.Φ];/-> f : P.Lab D → ℝ;  t : Tame f;  p : ∀ (x : P.Lab D), S x → 0 ≤ f x  ⊢ 0 ≤ E P.μ fun x => E P.ι fun y => f (fun x_1 => x, fun x => R.ini y) -/ exact E_pos _ fun _=>E_pos _ fun _=>p _ (i ..)
  --> a✝ : Supp (T (P.it R n✝)) S;  f : P.Lab D → ℝ;  t : Tame f;  p : ∀ (x : P.Lab D), S x → 0 ≤ f x
  --> ⊢ 0 ≤ E P.cl fun x => E P.φ fun x_1 => E (T (P.it R n✝)) fun x_2 => E (T (P.it R n✝)) fun x_3 => tl (P.top x_2) * tl (P.top x_3) * f (P.ee R x x_1 x_2 x_3)
  rename_i s;/-> s : Supp (T (P.it R n✝)) S -/ exact E_pos _ fun c=>E_pos _ fun i=>s _ (by tame) fun y a=>s _ (by tame) fun z b=>mul_nonneg (by pos) (p _ (e _ _ _ _ a b))
lemma E_cl (f:_→ℝ) : E Z.P.cl (fun c=>f c.1)=E ηj f := E_c ..
lemma ua (h:n<50) (g:_→ℝ) (t:Tame g:=by tame) : E ν (fun y=>g (x y,y.2 (Z.ix (n+1))))=E ηj fun j=>E φ0 fun f=>E ρ fun y=>E ρ fun z=>
    tl (x y,X y)*tl (x z,X z)*g (mg (la j) (x y) (x z),Z.R.st j f (y.2 (Z.ix n)) (z.2 (Z.ix n))) := by
  rw [Z.P.stat Z.R le_rfl (inv (n:=n+1) g (by linarith [Z.h])),←E_cl (Z:=Z)];ev [Par.Φ,x_ee];/-> ⊢ (E Z.P.cl fun x => E φ0 fun x_1 => E (T (Z.P.nu Z.R)) fun x_2 => E (T (Z.P.nu Z.R)) fun x_3 => tl (Z.P.top x_2) * tl (Z.P.top x_3) * g (mg (la x.1) (Cg.x x_2) (Cg.x x_3), (Z.P.ee Z.R x x_1 x_2 x_3).2 (Z.ix (n + 1)))) = E Z.P.cl fun c => E φ0 fun f => E (T (Z.P.nu Z.R)) fun y => E (T (Z.P.nu Z.R)) fun z => tl (x y, X y) * tl (x z, X z) * g (mg (la c.1) (x y) (x z), Z.R.st c.1 (some f) (y.2 (Z.ix n)) (z.2 (Z.ix n))) -/ simp only [Par.ee,de1 h]
lemma ub (h:n<50) (g:_→ℝ) (t:Tame g:=by tame) : E ν (fun y=>X y*g (x y,y.2 (Z.ix (n+1))))=E ηj fun j=>E ρ fun y=>E ρ fun z=>
    mg (la j) (x y) (x z)*g (mg (la j) (x y) (x z),Z.R.st j (some 1) (y.2 (Z.ix n)) (z.2 (Z.ix n))) := by
  obtain ⟨a,b,-⟩:=Z.h;have i:=inv (n:=n+1) g (t:=Z.H) (by omega)
  --> a : 0 < Z.w;  b : Z.G + 50 < Z.H;  i : Par.Inv Z.H (↑Z.H * ↑Z.w) fun y => g (x y, y.2 (Z.ix (n + 1)))
  rw [Z.P.stat Z.R le_rfl (k:=Z.H*Z.w) (g:=fun y=>X y*g (x y,y.2 (Z.ix (n+1)))) (fun y z e=>congr(($e.p).2.toReal*$(i y z e))) (by tame),Par.Ni.mean Z.R (Z.P.ni Z.R _) le_rfl i (by tame),←E_cl (Z:=Z)]
  refine E_congr fun c=>?_;simp only [x_ee,Par.vis];simp [Par.ee,de1 h,show Z.G< Z.H∧ 0<(Z.H*Z.w+c.2.1.1:ℤ) from ⟨by omega,by have:=b.pos;pos⟩];/-> c : Z.P.C  ⊢ |1e-12| * (10 ^ 12 * E (T (Z.P.it Z.R Z.H)) fun y => E (T (Z.P.it Z.R Z.H)) fun z => ↑(mg (la c.1) (y.1 (Z.P.ix 0 0)) (z.1 (Z.P.ix 0 0))) * g (mg (la c.1) (x y) (x z), Z.R.st c.1 (some 1) (y.2 (Z.ix n)) (z.2 (Z.ix n)))) = E (T (Z.P.nu Z.R)) fun y => E (T (Z.P.nu Z.R)) fun z => ↑(mg (la c.1) (x y) (x z)) * g (mg (la c.1) (x y) (x z), Z.R.st c.1 (some 1) (y.2 (Z.ix n)) (z.2 (Z.ix n))) -/ ring
def Mo (y:Z.P.Lab Z.D) := (y.2 (Z.ix 0)).g=0∧∀n<35,(y.2 (Z.ix n)).g≤(y.2 (Z.ix (n+2))).g∧(y.2 (Z.ix (n+2))).c≤(y.2 (Z.ix n)).c
lemma mo (k) : Supp (T (Z.P.it Z.R k)) Mo := by
  refine supp_it Z.P _ (by simp [Mo]) (fun x y a b=>⟨by simp [a.1,b.1],fun n h=>by have:=a.2 n h;have:=b.2 n h;simp;omega⟩) (by simp [Mo,R]) (fun c i y z a b=>⟨(de0 ..).1,fun n h=>?_⟩) k
  --> c : Z.P.C;  i : Fin 2;  y z : Z.P.Lab Z.D;  a : Mo y;  b : Mo z;  n : ℕ;  h : n < 35
  --> ⊢ ((Z.P.ee Z.R c i y z).2 (Z.ix n)).g ≤ ((Z.P.ee Z.R c i y z).2 (Z.ix (n + 2))).g ∧ ((Z.P.ee Z.R c i y z).2 (Z.ix (n + 2))).c ≤ ((Z.P.ee Z.R c i y z).2 (Z.ix n)).c
  obtain _|n:=n;/-> h : 0 < 35  ⊢ ((Z.P.ee Z.R c i y z).2 (Z.ix 0)).g ≤ ((Z.P.ee Z.R c i y z).2 (Z.ix (0 + 2))).g ∧ ((Z.P.ee Z.R c i y z).2 (Z.ix (0 + 2))).c ≤ ((Z.P.ee Z.R c i y z).2 (Z.ix 0)).c -/ simp [Par.ee,de0,Dm.h]
  --> h : n + 1 < 35
  --> ⊢ ((Z.P.ee Z.R c i y z).2 (Z.ix (n + 1))).g ≤ ((Z.P.ee Z.R c i y z).2 (Z.ix (n + 1 + 2))).g ∧ ((Z.P.ee Z.R c i y z).2 (Z.ix (n + 1 + 2))).c ≤ ((Z.P.ee Z.R c i y z).2 (Z.ix (n + 1))).c
  have:=a.2 n (by omega);have:=b.2 n (by omega);simp (disch:=omega) only [Par.ee,de1];fin_cases i<;>simp [R,add_assoc]<;>omega
lemma Ex (f) (t:Tame f:=by tame) : E ρ (f <|x ·)=E (T Z.μ) f := T_hom x (·) (fun f t=>(Z.P.marg Z.R (Nat.zero_le _) 0 (f ·.1) (by tame)).trans (by rw [Nat.zero_sub];rfl)) (by simp [x]) .id f t
lemma EX (f) (t:Tame f:=by tame) : E ρ (fun y=>(1+X y)*f (x y))=E (T Z.μ) fun y=>(1+y)*f y := by
  rw [←Ex _ (by tame),←sub_eq_zero,←Par.Ni.v (Z.P.ni Z.R Z.H) (t:=0) (k:=0) (j:=Z.H*Z.w) (g:=(f <|x ·)) (by tame) (fun _ _ e=>congr(f ($e.p).1)) (by simp) le_rfl (by pos)];ec y;/-> y : Z.P.Lab Z.D  ⊢ (1 + ↑(X y)) * f (x y) - (1 + ↑(x y)) * f (x y) = (↑(y.1 (Z.P.ix Z.H (↑Z.H * ↑Z.w))) - ↑(y.1 (Z.P.ix 0 0))) * f (x y) -/ ring
set_option maxHeartbeats 1000000
set_option maxRecDepth 10000
attribute [local irreducible] Par.it T E Finset.range
def AA (Z:Cg) (n:ℕ) : Law YY := push (T (Z.P.nu Z.R)) fun y=>(x y,(y.2 (Z.ix n)).g)
def BB (Z:Cg) : ℕ→ Law YY | 0=>0 | n+1=>push (wt (T (Z.P.nu Z.R)) (1+X ·)) fun y=>(x y,800-((y.2 (Z.ix n)).c-1))
instance : Good (Z.AA n) := .push _ _
instance : Good (Z.BB n) := ⟨fun f t p=>by cases n;simp [BB];ev [BB];ep;/-> x✝ : Z.P.Lab Z.D  ⊢ 0 ≤ (1 + ↑(X x✝)) * f (x x✝, 800 - ((x✝.2 (Z.ix n✝)).c - 1)) -/ pos⟩
lemma kill (s:ℝ≥0) (r:Z.P.Lab Z.D→ℕ) (m) (z:r 0=0∧∀a b,r (a+b)=max (r a) (r b):=by simp) :
    E ρ (fun y=>(1-st (m+1) (r y))*ex s (x y))=Lp (T Z.μ) s*exp (-E ν fun y=>st (m+1) (r y)*ex s (x y)) := by
  rw [Lp,←Ex _ (by tame),T_char,T_char,←Real.exp_add];lin [sub_mul];/-> ⊢ exp (((E (Z.P.nu Z.R) fun x => ex ↑s ↑(Cg.x x)) - E (Z.P.nu Z.R) fun x => ↑(st (m + 1) (r x)) * ex ↑s ↑(Cg.x x)) - ms (Z.P.nu Z.R)) = exp ((E (Z.P.nu Z.R) fun x => ex ↑s ↑(Cg.x x)) - ms (Z.P.nu Z.R) + -…) -/ ring_nf
  --> ⊢ ex ↑s ↑(x 0) = 1
  all_goals simp [z,x,st_coe,mul_add,←Real.exp_add,ex,add_comm]
  --> ⊢ ∀ (a : Z.P.Ix → ℝ≥0) (b : Z.P.Ix → Z.D) (a_1 : Z.P.Ix → ℝ≥0) (b_1 : Z.P.Ix → Z.D), (1 - if m < r (a, b) ∨ m < r (a_1, b_1) then 1 else 0) * exp (-(↑s * ↑(a (Z.P.ix 0 0))) + -(↑s * ↑(a_1 (Z.P.ix 0 0)))) = (1 - if m < r (a, b) then 1 else 0) * exp (-(↑s * ↑(a (Z.P.ix 0 0)))) * ((1 - if m < r (a_1, b_1) then 1 else 0) * exp (-(↑s * ↑(a_1 (Z.P.ix 0 0)))))
  intros;/-> a✝¹ : Z.P.Ix → ℝ≥0;  b✝¹ : Z.P.Ix → Z.D;  a✝ : Z.P.Ix → ℝ≥0;  b✝ : Z.P.Ix → Z.D  ⊢ (1 - if m < r (a✝¹, b✝¹) ∨ m < r (a✝, b✝) then 1 else 0) * exp (-(↑s * ↑(a✝¹ (Z.P.ix 0 0))) + -(↑s * ↑(a✝ (Z.P.ix 0 0)))) = (1 - if m < r (a✝¹, b✝¹) then 1 else 0) * exp (-(↑s * ↑(a✝¹ (Z.P.ix 0 0)))) * ((1 - if m < r (a✝, b✝) then 1 else 0) * exp (-(↑s * ↑(a✝ (Z.P.ix 0 0))))) -/ split_ifs<;>first|omega|simp [←Real.exp_add]
lemma lpA (h:n≤50) (s:ℝ≥0) (m) : Lp (Tl m (Z.AA n)) s=Lp (T Z.μ) s*if m=0 then 1 else 1-exp (-((1-1e-12)*Lp (Em 0 m (Z.BB n)) s)) := by
  have e:=Ex (Z:=Z) (ex s ·);obtain _|m:=m;/-> e : (E (T (Z.P.nu Z.R)) fun x => ex ↑s ↑(Cg.x x)) = E (T Z.μ) fun x => ex ↑s ↑x  ⊢ Lp (Tl 0 (Z.AA n)) ↑s = Lp (T Z.μ) ↑s * if 0 = 0 then 1 else 1 - exp (-((1 - 1e-12) * Lp (Em 0 0 (Z.BB n)) ↑s)) -/ simpa [Tl,AA,st]
  --> e : (E (T (Z.P.nu Z.R)) fun x => ex ↑s ↑(Cg.x x)) = E (T Z.μ) fun x => ex ↑s ↑x
  --> ⊢ Lp (Tl (m + 1) (Z.AA n)) ↑s = Lp (T Z.μ) ↑s * if m + 1 = 0 then 1 else 1 - exp (-((1 - 1e-12) * Lp (Em 0 (m + 1) (Z.BB n)) ↑s))
  have k:=kill s (·.2 (Z.ix n)|>.g) m;lin [sub_mul,e] at k
  --> k : ((E (T Z.μ) fun x => ex ↑s ↑x) - E (T (Z.P.nu Z.R)) fun x => ↑(st (m + 1) (x.2 (Z.ix n)).g) * ex ↑s ↑(Cg.x x)) = Lp (T Z.μ) ↑s * exp (-E (Z.P.nu Z.R) fun y => ↑(st (m + 1) (y.2 (Z.ix n)).g) * ex ↑s ↑(x y))
  rw [show E ν _=(1-1e-12)*Lp (Em 0 (m+1) (Z.BB n)) s from ?_] at k;rw [if_neg (by simp),mul_sub,←k];/-> k : … = Lp (T Z.μ) ↑s * exp (-((1 - 1e-12) * Lp (Em 0 (m + 1) (Z.BB n)) ↑s))  ⊢ Lp (Tl (m + 1) (Z.AA n)) ↑s = Lp (T Z.μ) ↑s * 1 - ((E (T Z.μ) fun x => ex ↑s ↑x) - E (T (Z.P.nu Z.R)) fun x => ↑(st (m + 1) (x.2 (Z.ix n)).g) * ex ↑s ↑(Cg.x x)) -/ simp [Tl,AA]
  --> ⊢ (E (Z.P.nu Z.R) fun y => ↑(st (m + 1) (y.2 (Z.ix n)).g) * ex ↑s ↑(x y)) = (1 - 1e-12) * Lp (Em 0 (m + 1) (Z.BB n)) ↑s
  obtain _|n:=n
  --> h : 0 ≤ 50
  --> k : ((E (T Z.μ) fun x => ex ↑s ↑x) - E (T (Z.P.nu Z.R)) fun x => ↑(st (m + 1) (x.2 (Z.ix 0)).g) * ex ↑s ↑(Cg.x x)) = Lp (T Z.μ) ↑s * exp (-E (Z.P.nu Z.R) fun y => ↑(st (m + 1) (y.2 (Z.ix 0)).g) * ex ↑s ↑(x y))
  --> ⊢ (E (Z.P.nu Z.R) fun y => ↑(st (m + 1) (y.2 (Z.ix 0)).g) * ex ↑s ↑(x y)) = (1 - 1e-12) * Lp (Em 0 (m + 1) (Z.BB 0)) ↑s
  · rw [Z.P.stat Z.R le_rfl (inv (n:=0) (fun p=>st (m+1) p.2.g*ex s p.1) (by linarith [Z.h]))];/-> ⊢ (E (Z.P.Φ Z.R (Z.P.nu Z.R)) fun y => ↑(st (m + 1) (x y, y.2 (Z.ix 0)).2.g) * ex ↑s ↑(x y, y.2 (Z.ix 0)).1) = … -/ simp [Par.Φ,Par.ee,de0,st,Em,BB]
  --> h : n + 1 ≤ 50
  --> k : ((E (T Z.μ) fun x => ex ↑s ↑x) - E (T (Z.P.nu Z.R)) fun x => ↑(st (m + 1) (x.2 (Z.ix (n + 1))).g) * ex ↑s ↑(Cg.x x)) = Lp (T Z.μ) ↑s * exp (-E (Z.P.nu Z.R) fun y => ↑(st (m + 1) (y.2 (Z.ix (n + 1))).g) * ex ↑s ↑(x y))
  --> ⊢ (E (Z.P.nu Z.R) fun y => ↑(st (m + 1) (y.2 (Z.ix (n + 1))).g) * ex ↑s ↑(x y)) = (1 - 1e-12) * Lp (Em 0 (m + 1) (Z.BB (n + 1))) ↑s
  rw [ua h fun p=>st (m+1) p.2.g*ex s p.1];ev [↓E_φ,Lp,Em,BB];ec j y z;have:=ce_lt j;have:=(y.2 (Z.ix n)).h;have:=(z.2 (Z.ix n)).h
  --> j : Fin JJ;  y z : Z.P.Lab Z.D;  this✝¹ : ce j < 1600
  --> this✝ : (y.2 (Z.ix n)).v ≤ Z.B * Z.B ∧ (y.2 (Z.ix n)).g ≤ 800 ∧ (y.2 (Z.ix n)).c ≤ 801
  --> this : (z.2 (Z.ix n)).v ≤ Z.B * Z.B ∧ (z.2 (Z.ix n)).g ≤ 800 ∧ (z.2 (Z.ix n)).c ≤ 801  ⊢ (long)
  simp [R,th,st_coe,tl];split_ifs<;>first|omega|fr
lemma flag (h:n<50) (s:ℝ≥0) (m) : 1-2e-11≤ exp (-E ν fun y=>st (m+1) (y.2 (Z.ix (n+1))).c*ex s (x y)) := by
  have:E ν (fun y=>st (m+1) (y.2 (Z.ix (n+1))).c*ex s (x y))≤ E ν fun _=>1e-12:=by
    rw [ua h fun p=>st (m+1) p.2.c*ex s p.1,ua h fun _=>1e-12];ev [↓E_φ,R,Option.elim];em j y z;grw [ex1 (by pos) (by pos)];nth_grw 2 [st_le];simp [R,st];/-> j : Fin JJ;  y z : Z.P.Lab Z.D  ⊢ 1e-12 * (tl (x y, X y) * tl (x z, X z)) ≤ (1 - 1e-12) * (tl (x y, X y) * tl (x z, X z) * 1e-12) + 1e-12 * (tl (x y, X y) * tl (x z, X z) * 1e-12) -/ linarith [(by pos:0≤ tl (x y,X y)*tl (x z,X z))]
  --> this : (E (Z.P.nu Z.R) fun y => ↑(st (m + 1) (y.2 (Z.ix (n + 1))).c) * ex ↑s ↑(x y)) ≤ E (Z.P.nu Z.R) fun x => 1e-12
  grw [this,←Real.add_one_le_exp];/-> ⊢ 1 - 2e-11 ≤ (-E (Z.P.nu Z.R) fun x => 1e-12) + 1 -/ norm_num
lemma lpB (h:n<50) (s:ℝ≥0) {m} (l:m≤800) : ∃κ,1-2e-11≤κ∧κ≤1∧E ρ (fun y=>st m (800-((y.2 (Z.ix (n+1))).c-1))*ex s (x y))=Lp (T Z.μ) s*κ∧
    Lp (Tl m (Z.BB (n+2))) s=Lp (T Z.μ) s*(κ*(1+Lp (Em 1 m (Z.AA n)) s)) := by
  let f (p:_×Z.D):ℝ:=st m (800-(p.2.c-1))*ex s (p.1:ℝ≥0);let g y:=f (x y,y.2 (Z.ix (n+1)))
  have k:=kill s (·.2 (Z.ix (n+1))|>.c) (801-m);rw [E_congr (g:=g) fun y=>by have:=(y.2 (Z.ix (n+1))).h;simp only [g,f,st_coe];split_ifs<;>first|omega|ring1] at k
  --> k : E (T (Z.P.nu Z.R)) g = Lp (T Z.μ) ↑s * exp (-E (Z.P.nu Z.R) fun y => ↑(st (801 - m + 1) (y.2 (Z.ix (n + 1))).c) * ex ↑s ↑(x y))
  refine ⟨_,flag h s _,by simp;ep,k,?_⟩
  --> ⊢ Lp (Tl m (Z.BB (n + 2))) ↑s = Lp (T Z.μ) ↑s * (exp (-E (Z.P.nu Z.R) fun y => ↑(st (801 - m + 1) (y.2 (Z.ix (n + 1))).c) * ex ↑s ↑(x y)) * (1 + Lp (Em 1 m (Z.AA n)) ↑s))
  have e a b:g (a+b)=g a*g b:=by simp [g,f,x,st_coe,ex,mul_add,Real.exp_add];/-> ⊢ (if m ≤ 800 - (max (a.2 (Z.ix (n + 1))).c (b.2 (Z.ix (n + 1))).c - 1) then exp (-(↑s * ↑(b.1 (Z.P.ix 0 0)))) * exp (-(↑s * ↑(a.1 (Z.P.ix 0 0)))) else 0) = if m ≤ 800 - ((b.2 (Z.ix (n + 1))).c - 1) then if m ≤ 800 - ((a.2 (Z.ix (n + 1))).c - 1) then exp (-(↑s * ↑(a.1 (Z.P.ix 0 0)))) * exp (-(↑s * ↑(b.1 (Z.P.ix 0 0)))) else 0 else 0 -/ split_ifs<;>first|omega|ring
  trans E ρ g+E ρ fun y=>X y*g y;ev [Lp,Tl,BB];ec y;/-> y : Z.P.Lab Z.D  ⊢ (1 + ↑(X y)) * (↑(st m (800 - ((y.2 (Z.ix (n + 1))).c - 1))) * ex ↑s ↑(x y)) = g y + ↑(X y) * g y -/ ring
  --> ⊢ (E (T (Z.P.nu Z.R)) g + E (T (Z.P.nu Z.R)) fun y => ↑(X y) * g y) = …
  rw [mecke ν _ g (by simp [X]),←mul_assoc,←k,show Lp _ _=E ν fun y=>X y*g y from ?_];lin [e,mul_left_comm _ (E ρ _)];/-> ⊢ (E (T (Z.P.nu Z.R)) g + E (T (Z.P.nu Z.R)) g * E (Z.P.nu Z.R) fun x => ↑(X x) * g x) = E (T (Z.P.nu Z.R)) g * (1 + E (Z.P.nu Z.R) fun y => ↑(X y) * g y) -/ ring
  --> ⊢ Lp (Em 1 m (Z.AA n)) ↑s = E (Z.P.nu Z.R) fun y => ↑(X y) * g y
  rw [ub h f];ev [Lp,Em,AA];ec j y z;have:=ce_lt j;simp [f,R,th,st_coe,mg_coe];/-> j : Fin JJ;  y z : Z.P.Lab Z.D;  this : ce j < 1600  ⊢ (if m ≤ (y.2 (Z.ix n)).g + (z.2 (Z.ix n)).g + (1599 - ce j + 1) / 2 then ↑(la j) else 0) / (1 + ↑(x y)) / (1 + ↑(x z)) * ex (↑s) (↑(la j) / ((1 + ↑(x y)) * (1 + ↑(x z)))) = if m ≤ 800 - ((ce j + 1) / 2 - (y.2 (Z.ix n)).g - (z.2 (Z.ix n)).g) then ↑(la j) / ((1 + ↑(x y)) * (1 + ↑(x z))) * ex (↑s) (↑(la j) / ((1 + ↑(x y)) * (1 + ↑(x z)))) else 0 -/ split_ifs<;>first|omega|fr
lemma ms_BB : ms (Z.BB n)≤1e9 := by
  cases n;rw [ms,BB,E_lzero];/-> ⊢ 0 ≤ 1e9 -/ pos
  --> ⊢ ms (Z.BB (n✝ + 1)) ≤ 1e9
  ev [ms,BB];refine (EX fun _=>1).trans_le ?_;grw [E_mono _ fun y:ℝ≥0=>tail (x:=(1+y)*1) (ε:=2.718^19) y (by norm_num) (by simp) (by nlinarith [y.coe_nonneg]),E_mul,Z.i.om];/-> ⊢ 2.718 ^ 19 * (1 + 1e-40) ≤ 1e9 -/ norm_num
lemma score : E4 (T Z.μ) (fun j y z x=>vw j*(la j/pz (la j) (y,z,x)))+(3*∑m∈range 800,E (Tl (m+1) (Z.AA 34)) (fun y=>1/(1+y))+
    ∑m∈range 1600,Lk 1 (m+1) (Z.AA 34)-2*∑m∈range 1600,Lk 0 (m+1) (Z.BB 36))/800-1e-8≤ Z.P.score Z.R sE (gg ·/800) := by
  let g (y:Z.P.Lab Z.D):=(y.2 (Z.ix 34)).g;let b (y:Z.P.Lab Z.D):ℝ:=st 1 (y.2 (Z.ix 35)).c;let p j (y z u:Z.P.Lab Z.D):ℝ:=la j/((1+x y)*(1+x z)*(1+x u)+la j)
  have a1:E ρ b≤2e-11:=by have:=kill 0 (·.2 (Z.ix 35)|>.c) 0;have k:=flag (Z:=Z) (n:=34) (by simp) 0 0;simp [Lp,ex,E_sub] at this k;/-> this : (1 - E (T (Z.P.nu Z.R)) fun x => ↑(st 1 (x.2 (Z.ix 35)).c)) = exp (-E (Z.P.nu Z.R) fun x => ↑(st 1 (x.2 (Z.ix 35)).c));  k : 1 ≤ exp (-E (Z.P.nu Z.R) fun y => ↑(st 1 (y.2 (Z.ix 35)).c)) + 2e-11 -/ linarith
  have a2:E ρ (fun y=>tl (x y,X y))=1:=(EX fun y=>(1+y)⁻¹).trans (by rw [←ms_T Z.μ];ec y;simp;/-> y : ℝ≥0  ⊢ (1 + ↑y) * (1 + ↑y)⁻¹ = 1 -/ fr)
  have a3:E4 ρ (fun j y z u=>p j y z u*g u)≤ E ρ fun y=>X y*(g y/(1+x y)):=by
    rw [mecke ν _ _ (by simp [X])];refine le_trans ?_ ((ub (Z:=Z) (n:=0) (by simp) (fun p=>E ρ fun y=>g y/(1+(x y+p.1))) ((by tame:Tame fun p:ℝ≥0=>E ρ fun y=>g y/(1+(x y+p))).comp (.fst .id))).ge.trans ?_)
    --> ⊢ … ≤ E ηj fun j => E (T (Z.P.nu Z.R)) fun y => E (T (Z.P.nu Z.R)) fun z => ↑(mg (la j) (x y) (x z)) * E (T (Z.P.nu Z.R)) fun y_1 => ↑(g y_1) / (1 + (↑(x y_1) + ↑(mg (la j) (x y) (x z), Z.R.st j (some 1) (y.2 (Z.ix 0)) (z.2 (Z.ix 0))).1))
    · unfold E4;em j y z u;push_cast [p];/-> j : Fin JJ;  y z u : Z.P.Lab Z.D  ⊢ ↑(la j) / ((1 + ↑(x y)) * (1 + ↑(x z)) * (1 + ↑(x u)) + ↑(la j)) * ↑(g u) ≤ ↑(la j) / ((1 + ↑(x y)) * (1 + ↑(x z))) * (↑(g u) / (1 + (↑(x u) + ↑(la j) / ((1 + ↑(x y)) * (1 + ↑(x z)))))) -/ eqr
    --> ⊢ (E (Z.P.nu Z.R) fun y => ↑(X y) * E (T (Z.P.nu Z.R)) fun y_1 => ↑(g y_1) / (1 + (↑(x y_1) + ↑(x y, y.2 (Z.ix (0 + 1))).1))) ≤ E (Z.P.nu Z.R) fun a => ↑(X a) * E (T (Z.P.nu Z.R)) fun x => ↑(g (x + a)) / (1 + ↑(Cg.x (x + a)))
    em y z;gcongr;apply le_max_left;/-> y z : Z.P.Lab Z.D  ⊢ ↑(x (z + y)) ≤ ↑(x z) + ↑(x y) -/ rfl
  have a4:E4 ρ (fun j y z u=>p j y z u*g z)=E4 ρ fun j y z u=>p j y z u*g u:=by ec j y;rw [E_comm _ _ (by tame)];ec z u;unfold p;/-> j : Fin JJ;  y z u : Z.P.Lab Z.D  ⊢ ↑(la j) / ((1 + ↑(x y)) * (1 + ↑(x u)) * (1 + ↑(x z)) + ↑(la j)) * ↑(g u) = ↑(la j) / ((1 + ↑(x y)) * (1 + ↑(x z)) * (1 + ↑(x u)) + ↑(la j)) * ↑(g u) -/ ring
  have a5:E4 ρ (fun j y z u=>p j y z u*g y)=E4 ρ fun j y z u=>p j y z u*g z:=by ec j;rw [E_comm _ _ (by tame)];ec y z u;unfold p;/-> j : Fin JJ;  y z u : Z.P.Lab Z.D  ⊢ ↑(la j) / ((1 + ↑(x z)) * (1 + ↑(x y)) * (1 + ↑(x u)) + ↑(la j)) * ↑(g z) = ↑(la j) / ((1 + ↑(x y)) * (1 + ↑(x z)) * (1 + ↑(x u)) + ↑(la j)) * ↑(g z) -/ ring
  have a6:∑m∈range 800,E (Tl (m+1) (Z.AA 34)) (fun y=>1/(1+y))+E ρ (fun y=>X y*(g y/(1+x y)))=E ρ fun y=>tl (Z.P.top y)*(gg (Z.P.dd y)/800)*800:=by
    ev [Tl,AA];ec y;rw [←sum_mul,←st_sum (Dm.h _).2.1,gg,Par.dd_ix,tl];/-> y : Z.P.Lab Z.D  ⊢ ↑(y.2 (Z.ix 34)).g * (1 / (1 + ↑(x y))) + ↑(X y) * (↑(g y) / (1 + ↑(x y))) = (1 + ↑(Z.P.top y).2) / (1 + ↑(Z.P.top y).1) * (↑(y.2 (Z.P.ix (Z.G + 34) (↑(Z.G + 34) * ↑Z.w))).g / 800) * 800 -/ ring
  have a7:E4 ρ (fun _ y z u=>4e-12*(tl (x y,X y)*tl (x z,X z)*tl (x u,X u))+b y+b z+b u)≤1e-8:=by lin [E4,a2,ms_T,ms_ηj];/-> ⊢ 20 * 4e-12 + 20 * E (T (Z.P.nu Z.R)) b + 20 * E (T (Z.P.nu Z.R)) b + 20 * E (T (Z.P.nu Z.R)) b ≤ 1e-8 -/ linarith
  --> a7 : (E4 (T (Z.P.nu Z.R)) fun x y z u => 4e-12 * (tl (Cg.x y, X y) * tl (Cg.x z, X z) * tl (Cg.x u, X u)) + b y + b z + b u) ≤ 1e-8
  have a8:E4 (T Z.μ) (fun j y z x=>vw j*(la j/pz (la j) (y,z,x)))=E4 ρ fun j y z u=>vw j*p j y z u:=by unfold E4 pz;/-> ⊢ (E ηj fun j => E (T Z.μ) fun y => E (T Z.μ) fun z => E (T Z.μ) fun x => (fun j y z x => vw j * (↑(la j) / ((1 + ↑(y, z, x).1) * (1 + ↑(y, z, x).2.1) * (1 + ↑(y, z, x).2.2) + ↑(la j)))) j y z x) = E ηj fun j => E (T (Z.P.nu Z.R)) fun y => E (T (Z.P.nu Z.R)) fun z => E (T (Z.P.nu Z.R)) fun x => (fun j y z u => vw j * p j y z u) j y z x -/ iterate 3 (ec y;rw [←Ex _ (by tame)])
  rw [E_mulr] at a6;rw [Par.score,(eq_div_iff (by pos)).2 a6.symm]
  --> a6 : … = (E (T (Z.P.nu Z.R)) fun y => …) * 800
  --> ⊢ … ≤ E (Z.P.PE Z.R) sE + 3 * (((∑ m ∈ range 800, E (Tl (m + 1) (Z.AA 34)) fun y => 1 / (1 + ↑y)) + E (T (Z.P.nu Z.R)) fun y => ↑(X y) * (↑(g y) / (1 + ↑(x y)))) / 800)
  suffices E4 ρ (fun j y z u=>vw j*p j y z u-(p j y z u*g y+p j y z u*g z+p j y z u*g u)/800-(4e-12*(tl (x y,X y)*tl (x z,X z)*tl (x u,X u))+b y+b z+b u))+
    (∑m∈range 1600,Lk 1 (m+1) (Z.AA 34)-2*∑m∈range 1600,Lk 0 (m+1) (Z.BB 36))/800≤ E (Z.P.PE Z.R) sE by simp only [E4,E_add,E_sub,E_div] at *;linarith
  have k1 j (y z u:Z.D):#{m∈range 1600|801-(m+1)≤ u.g∧th 1 (m+1) (1599-ce j)≤ y.g+z.g}=min (y.g+z.g-κl j+u.g) 0+(min 1600 (y.g+z.g+(800-κu j))-(800-u.g)):=by
    rw [Nat.min_zero,zero_add,←Nat.card_Ico (800-_)];refine congrArg _ ?_;ext;simp [th];/-> a✝ : ℕ  ⊢ a✝ < 1600 ∧ 800 ≤ u.g + a✝ ∧ a✝ < y.g + z.g + (1599 - ce j + 1) / 2 ↔ 800 ≤ a✝ + u.g ∧ a✝ < 1600 ∧ a✝ < y.g + z.g + (800 - (ce j + 1) / 2) -/ omega
  have k0 j y z u:#{m∈range 1600|801-(m+1)≤800-u∧th 0 (m+1) (1599-ce j)≤800-y+(800-z)}=κl j-y-z-u:=by
    have:=ce_lt j;rw [←Nat.card_Ico u (_-_)];refine congrArg _ ?_;ext;simp [th];/-> this : ce j < 1600  ⊢ a✝ < 1600 ∧ 800 ≤ 800 - u + a✝ ∧ a✝ + 1 + 800 + max ((1599 - ce j + 1) / 2) 1 ≤ 800 - y + (800 - z) ↔ u ≤ a✝ ∧ a✝ < min ((ce j + 1) / 2) 799 - y - z -/ omega
  have c:Z.P.Hc:=(⟨0,Z.h.1⟩,⟨0,show 0< Z.B*Z.B by nlinarith [Z.h]⟩);clear a1 a2 a3 a4 a5 a6 a7 a8
  rw [show E _ sE=E4 ρ fun j y z u=>E φ0 fun f=>qq (la j,la j*ξ0 f) (x y,x z,x u) (X y,X z,X u)*sE (Z.P.dis ((j,c,c,c),f,y,z,u)) from
    .trans (by ev [Par.PE,↓E_φ];merge;rfl) (E_cl (Z:=Z) _)]
  --> ⊢ … ≤ E4 (T (Z.P.nu Z.R)) fun j y z u => E φ0 fun f => qq (la j, la j * ξ0 f) (x y, x z, x u) (X y, X z, X u) * sE (Z.P.dis ((j, c, c, c), f, y, z, u))
  ev [sum_Lk,E4,AA,BB,k1,k0,↓E_φ,sE,Fin.sum_univ_three,show ∀e,(Z.P.he Z.R e 0).2=e.2.2.1∧(Z.P.he Z.R e 1).2=e.2.2.2.1∧(Z.P.he Z.R e 2).2=e.2.2.2.2 from fun _=>⟨rfl,rfl,rfl⟩,
    Par.dis,gg,cc,ix,Par.dd_ix,qq,pz,show ∀n,(if n=0 then 0 else 1:ℝ)=st 1 n by rintro (_|n)<;>simp [st],Nat.min_zero,zero_add,if_true,one_ne_zero,if_false]
  em j;refine (mo _).mono fun y h=>(mo _).mono fun z i=>(mo _).mono fun u k=>?_
  --> j : Fin JJ;  y : Z.P.Lab Z.D;  h : Mo y;  z : Z.P.Lab Z.D;  i : Mo z;  u : Z.P.Lab Z.D;  k : Mo u
  --> ⊢ (long)
  rw [min_eq_right (h.2 33 (by simp)).2,min_eq_right (i.2 33 (by simp)).2,min_eq_right (k.2 33 (by simp)).2]
  have l:=ce_lt j;have e:min 1600 (g y+g z+(800-κu j))-(800-g u)+min (κu j) (g y+g z+g u)≤ g y+g z+g u:=by omega
  --> l : ce j < 1600  ⊢ (long)
  have o:min (κu j) (g y+g z+g u)≤800:=by omega
  rw [←Nat.cast_le (α:=ℝ)] at e o;simp only [Nat.cast_add] at e;simp only [Nat.sub_sub]
  --> o : ↑(min ((ce j + 1) / 2) (g y + g z + g u)) ≤ ↑800
  --> e : ↑(… - (800 - g u)) + ↑(min ((ce j + 1) / 2) (g y + g z + g u)) ≤ ↑(g y) + ↑(g z) + ↑(g u)
  --> ⊢ (long)
  have s:0≤4+vw j-(min (κu j) (g y+g z+g u):ℕ)/800-(b y+b z+b u):=by grw [o,←show 0≤ vw j by unfold vw;pos,show b y≤1 from st_le ..,show b z≤1 from st_le ..,show b u≤1 from st_le ..];ring_nf;/-> ⊢ 0 ≤ 0 -/ pos
  let P:ℝ:=(1+X y)*(1+X z)*(1+X u)/((1+x y)*(1+x z)*(1+x u)+la j)
  have t:P≤ tl (x y,X y)*tl (x z,X z)*tl (x u,X u):=by unfold P tl;grw [←(la j).coe_nonneg,add_zero];/-> ⊢ (1 + ↑(X y)) * (1 + ↑(X z)) * (1 + ↑(X u)) / ((1 + ↑(x y)) * (1 + ↑(x z)) * (1 + ↑(x u))) ≤ (1 + ↑(x y, X y).2) / (1 + ↑(x y, X y).1) * ((1 + ↑(x z, X z).2) / (1 + ↑(x z, X z).1)) * ((1 + ↑(x u, X u).2) / (1 + ↑(x u, X u).1)) -/ eqr
  linear_combination (norm:=(norm_num [P,p,g,b,ix];eqr)) p j y z u/800*e+1e-12*P*s+4e-12*t+(b y+b z+b u)*(div_le_one_of_le₀ (by simp;pos) (by pos):p j y z u≤1)+2e-12/800*P*
    Nat.cast_nonneg (α:=ℝ) (κl j-((y.2 (Z.ix 35)).c-1+((z.2 (Z.ix 35)).c-1)+((u.2 (Z.ix 35)).c-1)))
end Cg
end A
end

end

section -- A.Glue


set_option autoImplicit false
noncomputable section
namespace A
open Finset Filter Topology
open scoped NNReal
open Real (exp log)
open Numerics (ln lw lu cu bu bc m2 m3 mx res df kh mq side)
abbrev La : Lat := ⟨ln 0,lw 0,lu 0⟩
abbrev Lb : Lat := ⟨ln 1,lw 1,lu 1⟩
abbrev Ld : Lat := ⟨ln 2,lw 2,cu⟩
lemma lits : (7e10:ℝ)=70000000000∧(1e30:ℝ)=1000000000000000000000000000000∧(1e25:ℝ)=10000000000000000000000000∧(548e5:ℝ)=54800000∧(548e3:ℝ)=548000∧
  (1e38:ℝ)=100000000000000000000000000000000000000∧(1e7:ℝ)=10000000∧(1e10:ℝ)=10000000000∧(5e8:ℝ)=500000000∧(1e13:ℝ)=10000000000000 := by norm_num
macro "lit" t:term:term=>`(by simp only [lits];exact $t)
lemma lz0 (k) : 0< lz k := Real.exp_pos _
lemma masses (F:Facts) : ms Lb.l=1∧ms Ld.l=1 := by
  obtain ⟨a,b,-⟩:=F.2.1;simp [Lat.l,lw,abs_div,←sum_div,abs_of_pos a,abs_of_pos b];/-> a : 0 < Numerics.lm 1;  b : 0 < Numerics.lm 2  ⊢ (∑ i ∈ range (ln 1), |Numerics.lq 1 0 i + Numerics.lq 1 1 i|) / Numerics.lm 1 = 1 ∧ (∑ i ∈ range (ln 2), |Numerics.lq 2 0 i + Numerics.lq 2 1 i|) / Numerics.lm 2 = 1 -/ exact ⟨div_self a.ne',div_self b.ne'⟩
lemma close (F:Facts) : Close La := eta_close (lit F.2.2.1.1) fun i l=>by
  --> ⊢ |(fun z => 20 / 12.52069 * 1e38 * (1 / z) * (ex 5e-39 z - ex (1e-38 * (exp 12.52069 - 0.5)) z) - La.E fun k => lz k * ex (1e-38 * (lz k - 0.5)) z) (gz 93 69 i)| ≤ 0.72 * 14e-24
  have z:1≤ gz 93 69 i:=Real.one_le_exp (by grw [←Real.neg_one_le_cos];/-> ⊢ 0 ≤ ↑93 * (1 + -1) / 2 -/ simp)
  have e s (p:0≤ s∧s≤1e-32):|ex s (gz 93 69 i)-1-Numerics.em s (gz 93 69 i)|/gz 93 69 i≤1e-70:=by
    unfold Numerics.em;split_ifs with h;swap;/-> h : ¬|s * gz 93 69 i| < 1e-8  ⊢ |ex s (gz 93 69 i) - 1 - (Numerics.ex s (gz 93 69 i) - 1)| / gz 93 69 i ≤ 1e-70 -/ norm_num [Numerics.ex]
    --> h : |s * gz 93 69 i| < 1e-8
    --> ⊢ |ex s (gz 93 69 i) - 1 - ∑ i_1 ∈ range 5, (-(s * gz 93 69 i)) ^ (i_1 + 1) / ↑(i_1 + 1).factorial| / gz 93 69 i ≤ 1e-70
    have:=Real.exp_bound (x:=-(s*gz 93 69 i)) (n:=6) (by rw [abs_neg];linarith) (by simp)
    --> this : |exp (-(s * gz 93 69 i)) - ∑ m ∈ range 6, (-(s * gz 93 69 i)) ^ m / ↑m.factorial| ≤ |(-(s * gz 93 69 i))| ^ 6 * (↑(Nat.succ 6) / (↑(Nat.factorial 6) * ↑6))
    rw [sum_range_succ',add_comm,←sub_sub,pow_zero,Nat.factorial_zero,Nat.cast_one,div_one] at this;grw [this,abs_neg,pow_succ];nth_grw 1 [h];grw [abs_of_nonneg (by have:=p.1;pos),p.2];field_simp;/-> this : |exp (-(s * gz 93 69 i)) - 1 - ∑ k ∈ range 5, (-(s * gz 93 69 i)) ^ (k + 1) / ↑(k + 1).factorial| ≤ …  ⊢ 1e-8 ^ 5 * 1e-32 * ↑(Nat.succ 6) ≤ ↑(Nat.factorial 6) * ↑6 * 1e-70 -/ norm_num [Nat.factorial]
  have a:=e 5e-39 (by norm_num);have b:=e (1e-38*(exp 12.52069-0.5)) (by constructor<;>linarith [expL,Real.add_one_le_exp 12.52069])
  --> a : |ex 5e-39 (gz 93 69 i) - 1 - Numerics.em 5e-39 (gz 93 69 i)| / gz 93 69 i ≤ 1e-70
  --> b : |ex (1e-38 * (exp 12.52069 - 0.5)) (gz 93 69 i) - 1 - Numerics.em (1e-38 * (exp 12.52069 - 0.5)) (gz 93 69 i)| / gz 93 69 i ≤ 1e-70
  have c:|_-La.E fun k=>lz k*ex (1e-38*(lz k-0.5)) (gz 93 69 i)|≤_:=F.2.2.1.2 i l
  --> c : |20 / 12.52069 * 100000000000000000000000000000000000000 * (1 / Numerics.gz 93 69 i) * (Numerics.em 5e-39 (Numerics.gz 93 69 i) - Numerics.em (1e-38 * (exp 12.52069 - 0.5)) (Numerics.gz 93 69 i)) - La.E fun k => lz k * ex (1e-38 * (lz k - 0.5)) (gz 93 69 i)| ≤ 1e-23
  simp only [lits,show Numerics.gz=gz from rfl] at c⊢;generalize gz 93 69 i=t at *
  --> t : ℝ;  z : 1 ≤ t;  e : ∀ (s : ℝ), 0 ≤ s ∧ s ≤ 1e-32 → |ex s t - 1 - Numerics.em s t| / t ≤ 1e-70
  --> a : |ex 5e-39 t - 1 - Numerics.em 5e-39 t| / t ≤ 1e-70
  --> b : |ex (1e-38 * (exp 12.52069 - 0.5)) t - 1 - Numerics.em (1e-38 * (exp 12.52069 - 0.5)) t| / t ≤ 1e-70
  --> c : |… * (1 / t) * (Numerics.em 5e-39 t - Numerics.em (1e-38 * (exp 12.52069 - 0.5)) t) - La.E fun k => lz k * ex (1e-38 * (lz k - 0.5)) t| ≤ 1e-23
  --> ⊢ |20 / 12.52069 * 100000000000000000000000000000000000000 * (1 / t) * (ex 5e-39 t - ex (1e-38 * (exp 12.52069 - 0.5)) t) - La.E fun k => lz k * ex (1e-38 * (lz k - 0.5)) t| ≤ 0.72 * 14e-24
  nth_rw 3 [←abs_of_pos (by pos:0< t)] at a b;rw [←abs_div] at a b;rw [abs_le] at *
  --> a : -1e-70 ≤ (ex 5e-39 t - 1 - Numerics.em 5e-39 t) / t ∧ (ex 5e-39 t - 1 - Numerics.em 5e-39 t) / t ≤ 1e-70
  --> b : -1e-70 ≤ (… - …) / t ∧ (ex (1e-38 * (exp 12.52069 - 0.5)) t - 1 - Numerics.em (1e-38 * (exp 12.52069 - 0.5)) t) / t ≤ 1e-70
  --> c : (-1e-23 ≤ …) ∧ (20 / 12.52069 * 100000000000000000000000000000000000000 * (1 / t) * (Numerics.em 5e-39 t - Numerics.em (1e-38 * (exp 12.52069 - 0.5)) t) - La.E fun k => lz k * ex (1e-38 * (lz k - 0.5)) t) ≤ 1e-23
  --> ⊢ (-(0.72 * 14e-24) ≤ …) ∧ (20 / 12.52069 * 100000000000000000000000000000000000000 * (1 / t) * (ex 5e-39 t - ex (1e-38 * (exp 12.52069 - 0.5)) t) - La.E fun k => lz k * ex (1e-38 * (lz k - 0.5)) t) ≤ 0.72 * 14e-24
  exact ⟨by linear_combination c.1+20/12.52069*1e38*(a.1+b.2),by linear_combination c.2+20/12.52069*1e38*(a.2+b.1)⟩
lemma quad (F:Facts) : Qd := qd F.1.1 (lit F.1.2.1) F.1.2.2
lemma kh_eq : Kh=kh := by ext;/-> x✝³ : ℕ;  x✝² x✝¹ x✝ : ℝ  ⊢ Kh x✝³ x✝² x✝¹ x✝ = kh x✝³ x✝² x✝¹ x✝ -/ simp only [kh,Kh,one_div]
lemma resid (F:Facts) (o:E Lb.l om≤1.001) : Sl (T (Ed1 η0 Lb.l)-Lb.l) (fun _=>1) 4e-17 := by
  have m:=(masses F).1;have c:=(close F).sl;obtain ⟨-,⟨-,-,a,b⟩,-,⟨n,g⟩,-⟩:=F
  --> m : ms Lb.l = 1;  c : Sl (η0 - La.l) (fun x => 1) 2e-22;  a : ∀ i < ln 0, lu 0 i ≤ 2560
  --> b : ∀ i < ln 1, lu 1 i < 3200;  n : ∑ k ∈ range 8960, |m3 k| ≤ 20.5
  --> g : ∀ i < 5 * 93 * 38 + 1, |res (Numerics.gz 93 38 i)| ≤ 0.72 * 38e-18
  refine (Sl.of (ε:=39e-18) ?_ fun z i j=>?_).mono (by simp) (by norm_num)
  --> ⊢ (E (T (Ed1 η0 Lb.l) + Lb.l) fun x => 1 + ↑x) ≤ 1e13
  · grw [E_mono _ fun y:ℝ≥0=>tail (x:=1+y) (ε:=2.718^19) y (by norm_num) id (by nlinarith [y.coe_nonneg]),E_mul,E_ladd,o,(eta0.ed m).om];/-> ⊢ 2.718 ^ 19 * (1 + 1e-40 + 1.001) ≤ 1e13 -/ norm_num
  --> z : ℝ;  i : z ≥ 1;  j : z ≤ 2.718 ^ 93
  --> ⊢ |E (T (Ed1 η0 Lb.l) - Lb.l) fun y => ex (1e-38 * (0.5 + ↑y)) z| ≤ 39e-18
  have x k:0≤ mx k:=by unfold mx Numerics.lz;/-> ⊢ 0 ≤ 1e-38 * (exp (12.52069 / 2560 * ↑2560) / exp (12.52069 / 2560 * ↑k)) -/ pos
  have g:|res z|≤_:=Gd.le (Z:=1e42) (M:=exp (41:ℕ)*1+1) (f:=res) g (.sub (.mul (.rexp (.mono (.sum fun k _=>.mul (.const le_rfl) (.sub (.ex (x k)) (.const abs_one.le)))
    (by grw [←sum_mul,n];norm_num))) (.ex (by pos))) (.mono (.lat Lb (f:=fun k=>ex (1e-38*(lz k-0.5))) fun k=>.ex (by linarith [lz1 k])) ((E_lat ..).ge.trans m.le))) i j (by grw [(exp_nat _).2];/-> ⊢ 2.719 ^ 41 * 1 + 1 ≤ 38e-18 * 8 ^ 38 ∧ 2.719 ^ (93 + 1) ≤ 1e42 ∧ 10 ≤ 93 ∧ 0 < 38 ∧ 0 < 38e-18 -/ norm_num)
  --> g : |res z| ≤ 38e-18
  let f (y:ℝ≥0):=ex (1e-38*y) z-1
  have e:E (Ed1 La.l Lb.l) f=∑k∈range 8960,m3 k*(ex (mx k) z-1):=by
    have o a k:(if a≤ k∧k< a+6400 then m2 (k-a) else 0)=∑j∈range 6400,if a+j=k then m2 j else 0:=by
      simp only [←mem_Ico];rw [←sum_ite_eq' _ k (m2 <|·-a),sum_Ico_eq_sum_range];/-> ⊢ (∑ k_1 ∈ range (a + 6400 - a), if a + k_1 = k then m2 (a + k_1 - a) else 0) = … -/ simp only [Nat.add_sub_cancel_left]
    ev [Ed1,E_lat,Lat.E,m3,o,sum_mul,mul_assoc];rw [sum_comm];refine sum_congr rfl fun l h=>?_;rw [←mul_sum,sum_comm];congr 1
    --> l : ℕ;  h : l ∈ range (ln 0)
    --> ⊢ ∑ x ∈ range (ln 1), |lw 1 x| * ∑ x_1 ∈ range (ln 1), |lw 1 x_1| * f (mg (1 + lp (lu 0 l)) (lp (lu 1 x)) (lp (lu 1 x_1))) = ∑ y ∈ range 6400, ∑ x ∈ range 8960, (if 2560 - lu 0 l + y = x then m2 y else 0) * (ex (mx x) z - 1)
    simp only [ite_mul,zero_mul,sum_ite_eq];rw [sum_ite_of_true (by simp only [mem_range];omega)];simp only [m2,sum_mul,mul_assoc]
    --> ⊢ … = ∑ x ∈ range 6400, ∑ x_1 ∈ range (ln 1), |lw 1 x_1| * ∑ x_2 ∈ range (ln 1), |lw 1 x_2| * (↑(if lu 1 x_1 + lu 1 x_2 = x then 1 else 0) * (ex (mx (2560 - lu 0 l + x)) z - 1))
    rw [sum_comm];refine sum_congr rfl fun y i=>?_;rw [←mul_sum,sum_comm];congr 1;refine sum_congr rfl fun v j=>?_
    --> y : ℕ;  i : y ∈ range (ln 1);  v : ℕ;  j : v ∈ range (ln 1)
    --> ⊢ |lw 1 v| * f (mg (1 + lp (lu 0 l)) (lp (lu 1 y)) (lp (lu 1 v))) = ∑ x ∈ range 6400, |lw 1 v| * (↑(if lu 1 y + lu 1 v = x then 1 else 0) * (ex (mx (2560 - lu 0 l + x)) z - 1))
    rw [mem_range] at h i j;have i:=b y i;have j:=b v j;simp only [←mul_sum];push_cast [ite_mul,zero_mul,one_mul];rw [sum_ite_eq,if_pos (mem_range.2 (by omega))]
    --> h : l < ln 0;  i✝ : y < ln 1;  j✝ : v < ln 1;  i : lu 1 y < 3200;  j : lu 1 v < 3200
    --> ⊢ … = |lw 1 v| * (ex (mx (2560 - lu 0 l + (lu 1 y + lu 1 v))) z - 1)
    push_cast [f,lp_eq,add_sub_cancel,mx,Numerics.lz,lz,←Real.exp_add,←Real.exp_sub,a l h];/-> ⊢ |lw 1 v| * (ex (1e-38 * exp (12.52069 / 2560 * ↑(lu 0 l) - (12.52069 / 2560 * ↑(lu 1 y) + 12.52069 / 2560 * ↑(lu 1 v)))) z - 1) = |lw 1 v| * (ex (1e-38 * exp (12.52069 / 2560 * 2560 - 12.52069 / 2560 * (2560 - ↑(lu 0 l) + (↑(lu 1 y) + ↑(lu 1 v))))) z - 1) -/ ring_nf
  have d:|E (Ed1 (η0-La.l) Lb.l) f|≤4e-22:=by
    ev [Ed1];simp (disch:=tame) only [E_comm (_-_) Lb.l];grw [E_abs _ fun y=>E_abs _ (g:=fun _=>4e-22) fun v=>?_];/-> ⊢ (E Lb.l fun y => E Lb.l fun x => 4e-22) ≤ 4e-22 -/ simp [m]
    --> y v : ℝ≥0  ⊢ |E (η0 - La.l) fun x => f (mg (1 + x) y v)| ≤ 4e-22
    have:=c.2 (.mk (1e-38*z/(1+y)/(1+v)) (by pos));grw [ex1 (z:=0.5) (by pos) (by pos)] at this
    --> this : |E (η0 - La.l) fun y_1 => (fun x => 1) y_1 * ex (↑(NNReal.mk (1e-38 * z / (1 + ↑y) / (1 + ↑v)) ⋯)) (1 + ↑y_1)| ≤ 2e-22 * 1
    grw [E_sub,abs_sub,c.le,E_congr fun l=>?_,this];norm_num;simp [mg];/-> l : ℝ≥0  ⊢ 1e-38 * ((1 + ↑l) / ((1 + ↑y) * (1 + ↑v))) * z = 1e-38 * z / (1 + ↑y) / (1 + ↑v) * (1 + ↑l) -/ fr
  have p η [Good η]:0≤-E (Ed1 η Lb.l) f:=by merge;ep;simp [f];/-> x✝ : ℝ≥0  ⊢ 0 ≤ 1e-38 * ↑x✝ * z -/ pos
  have l:=ex_lip (p La.l) (p η0);rw [neg_neg,neg_neg,neg_sub_neg,abs_sub_comm (E ..)] at l;replace l:=l.trans d
  --> l : |exp (E (Ed1 η0 Lb.l) f) - exp (E (Ed1 La.l Lb.l) f)| ≤ 4e-22
  rw [show E _ _=(exp (E (Ed1 η0 Lb.l) f)-exp (E (Ed1 La.l Lb.l) f))*ex 5e-39 z+res z from ?_]
  --> ⊢ |(exp (E (Ed1 η0 Lb.l) f) - exp (E (Ed1 La.l Lb.l) f)) * ex 5e-39 z + res z| ≤ 39e-18
  · grw [abs_add_le,g,abs_mul,l,Real.abs_exp,show exp _≤_ from ex1 (by pos) (by pos)];/-> ⊢ 4e-22 * 1 + 38e-18 ≤ 39e-18 -/ norm_num
  --> ⊢ (E (T (Ed1 η0 Lb.l) - Lb.l) fun y => ex (1e-38 * (0.5 + ↑y)) z) = (exp (E (Ed1 η0 Lb.l) f) - exp (E (Ed1 La.l Lb.l) f)) * ex 5e-39 z + res z
  rw [e,res,sub_mul];erw [sub_add_sub_cancel];rw [E_lsub,E_lat,E_sub,←ms,←T_char _ (by simp [ex]) fun _ _=>by simp [←Real.exp_add];ring];congr 1
  --> ⊢ (E (T (Ed1 η0 Lb.l)) fun y => ex (1e-38 * (0.5 + ↑y)) z) = (E (T (Ed1 η0 Lb.l)) fun y => ex (1e-38 * ↑y) z) * ex 5e-39 z
  · ec y;simp [←Real.exp_add];/-> y : ℝ≥0  ⊢ -(1e-38 * (0.5 + ↑y) * z) = -(1e-38 * ↑y * z) + -(5e-39 * z) -/ ring
  --> ⊢ (Lb.E fun x => ex (1e-38 * (0.5 + ↑(lp x))) z) = ∑ y ∈ range (ln 1), |lw 1 y| * Numerics.ex (1e-38 * (Numerics.lz (lu 1 y) - 0.5)) z
  sc i;simp [Numerics.ex,Numerics.lz,lz];left;left;left;/-> i : ℕ;  x✝ : i ∈ range (ln 1)  ⊢ 0.5 + (exp (12.52069 / 2560 * ↑(lu 1 i)) - 1) = exp (12.52069 / 2560 * ↑(lu 1 i)) - 0.5 -/ ring
lemma scalar (F:Facts) : ∃μ,Int0 μ∧Eqv μ (Ed1 η0 (T μ))∧Sl (T μ-Ld.l) (fun _=>1) 18e-10∧∀ε>0,∃G,E (Pr k0 (indep μ) G) (fun p=>dl p.1 p.2)<ε := by
  obtain ⟨m,n⟩:=masses F;obtain ⟨-,-,-,-,⟨a,b,u⟩,i,-,-,-,-,-,be,hh,⟨c0,ht,cn,cs,mo,w1,w2⟩,s,⟨d,g⟩,p,-⟩:=id F
  --> m : ms Lb.l = 1;  n : ms Ld.l = 1;  a : ∑ i ∈ range 95, Numerics.nm 0 i ≤ 10000000000000000000000000
  --> b : ∀ g < 5 * 19 * 42 + 1, |∑ i ∈ range 95, |√(Numerics.gz 19 42 g) ^ 1 * ∑ k ∈ range 518, bc 0 i k * Numerics.e42 g k|| ≤ 0.72 * 7
  --> u : ∀ i < 95, Numerics.lz (bu 0 i) ≤ 500000000
  --> i : ∀ c < 5 * 13 * 40 + 1, ∀ g < 5 * 19 * 64 + 1, |kh 0 0 (Numerics.gx0 g) (Numerics.gy40 c) - ∑ i ∈ range 95, Numerics.ph0 g i * Numerics.kh40 c i| ≤ 0.72 * (0.72 * 24e-25)
  --> be : (∀ k < 518, 0 < Numerics.dw k) ∧ Numerics.psd 95 fun r s => ↑(if r = s then 1 else 0) - ∑ k ∈ range 518, Numerics.dx r k * Numerics.dx s k
  --> hh : ∀ g < 5 * 13 * 56 + 1, (Numerics.psd 95 fun i j => Numerics.kk g (bu 0 i + bu 0 j) + 1 * Numerics.dg i j + if i = j then 2e-23 else 0) ∧ Numerics.psd 95 fun i j => -Numerics.kk g (bu 0 i + bu 0 j) + 1 * Numerics.dg i j + if i = j then 2e-23 else 0
  --> c0 : ∀ k < 518, 0 ≤ Numerics.nc k
  --> ht : ∀ g < 3001, Numerics.psd 95 fun i j => Numerics.sq (bu 0 i + bu 0 j) * Numerics.li (g + (bu 0 i + bu 0 j)) + Numerics.nz g * Numerics.dg i j + if i = j then 2e-23 else 0
  --> cn : ∑ k ∈ range 518, |Numerics.nc k| ≤ 3
  --> cs : ∑ y ∈ range (ln 1), |lw 1 y| * (∑ k ∈ range 518, Numerics.nc k * Numerics.ex (Numerics.sn k) (Numerics.lz (lu 1 y)) + 80 * (1 - Numerics.ex (Numerics.sn 381) (Numerics.lz (lu 1 y)))) ≤ 0.389
  --> mo : ∑ y ∈ range (ln 1), |lw 1 y| * (1 + 1e-56 * (1 + (Numerics.lz (lu 1 y) - 1) / 54800000) ^ 200) ≤ 1.001
  --> w1 : Numerics.nm 1 44 ≤ 100
  --> w2 : ∑ y ∈ range (ln 1), |lw 1 y| * Numerics.es 1 44 (Numerics.lz (lu 1 y)) ≤ 0.124
  --> s : ∀ k < 5400, Numerics.lz 1 * ∑ y ∈ range (ln 2), |lw 2 y| * Numerics.sc (k + cu y) + 28832e-11 / (1 + Numerics.lz k / 548000) + 4e-21 ≤ 0.475 * (Numerics.lz k ^ 2 * Numerics.uu (Numerics.lz (k + 1)))
  --> d : ∑ y ∈ range (ln 1), |lw 1 y| * Numerics.lz (lu 1 y) + ∑ z ∈ range (ln 2), |lw 2 z| * Numerics.lz (cu z) ≤ 10000000000000
  --> g : ∀ i < 5 * 93 * 12 + 1, |df (Numerics.gz 93 12 i)| ≤ 0.72 * 2e-10
  --> p : Numerics.nm 1 44 ≤ 10000000 ∧ ∀ i < 5 * 19 * 65 + 1, |Numerics.pw 1 44 1 0 1 0 0 (Numerics.gz 19 65 i)| ≤ 0.72 * 1e-5
  have o:Bs.Ok ⟨0,95,bu 0,bc 0⟩:=⟨by simp,lit a,b⟩
  replace mo:E Lb.l om≤1.001:=by simp only [E_lat,om,lits,lp_eq];/-> ⊢ (Lb.E fun x => 1 + 1e-56 * (1 + (lz x - 1) / 54800000) ^ 200) ≤ 1.001 -/ exact mo
  obtain ⟨μ,i,e,l⟩:=fixed (quad F) eta0 m (resid F mo) (convex (L:=Numerics.dl) o rfl (o.ip (M:=6e9) (m:=64) (n:=40) o.n (by rw [kh_eq];exact i) (lit u) (by norm_num)) (lit u) (close F) m mo
    (by simp only [Fb,Lp,E_lat,lp_eq];push_cast at be;exact be) hh c0 (fun k l=>by
      --> k : ℕ;  l : k < 3001
      --> ⊢ Cvx { j := 0, n := 95, u := bu 0, C := bc 0 } Numerics.dl (fun i => La.E fun l => Kk (lz l / lz k) i) (es Numerics.nc (lz (k + 1)))
      rw [show (fun i=>La.E _)=fun i=>√(lz i)*La.E fun l=>log (1+lz l/lz (k+i)) by simp only [Lat.E,mul_sum,Kk,lz_add,div_div,mul_left_comm]];exact ht k l) cn cs fun a _ o m t=>by
    --> a : Law ℝ≥0;  x✝ : Good a;  o : E a om ≤ 1.001;  m : ms a = 1
    --> t : ∀ k ∈ range 518, |E (a - Lb.l) fun y => ex (sn k) (1 + ↑y)| ≤ 1e-6
    --> ⊢ (E a fun y => om y / √(1 + ↑y)) ≤ 0.126
    trans E a fun y=>es (bc 1 44) (1+y)+1.00001*om y-1
    --> ⊢ (E a fun y => om y / √(1 + ↑y)) ≤ E a fun y => es (bc 1 44) (1 + ↑y) + 1.00001 * om y - 1
    · em y;have a:=Gd.pw (C:=bc 1 44) (by simp only [Gd,Pw,←one_div];exact p.2) (lit p.1) y;simp [Pw,abs_le] at a;field_simp;/-> x✝ : Good a✝;  o : E a✝ om ≤ 1.001;  m : ms a✝ = 1;  t : ∀ k ∈ range 518, |E (a✝ - Lb.l) fun y => ex (sn k) (1 + ↑y)| ≤ 1e-6;  y : ℝ≥0;  a : 1 ≤ √(1 + ↑y) * es (bc 1 44) (1 + ↑y) + 1e-5 * om y ∧ √(1 + ↑y) * es (bc 1 44) (1 + ↑y) ≤ 1e-5 * om y + 1  ⊢ om y ≤ √(1 + ↑y) * (es (bc 1 44) (1 + ↑y) + om y * 1.00001 - 1) -/ nlinarith only [a.1,om1 y,(by simp:1≤√(1+y))]
    --> ⊢ (E a fun y => es (bc 1 44) (1 + ↑y) + 1.00001 * om y - 1) ≤ 0.126
    have:E (a-Lb.l) (fun y=>es (bc 1 44) (1+y))≤1e-4:=by lin [es];grw [sum_le_sum fun k l=>by grw [le_abs_self (_*_),abs_mul,t k l],←sum_mul,←Numerics.nm,w1];/-> ⊢ 100 * 1e-6 ≤ 1e-4 -/ norm_num
    have w:E Lb.l (fun y=>es (bc 1 44) (1+y))≤0.124:=by simp only [E_lat,lp_eq,add_sub_cancel];/-> ⊢ (Lb.E fun x => es (bc 1 44) (lz x)) ≤ 0.124 -/ exact w2
    lin [E_lsub,m] at this⊢;/-> this : ((E a fun y => es (bc 1 44) (1 + ↑y)) - E Lb.l fun y => es (bc 1 44) (1 + ↑y)) ≤ 1e-4  ⊢ (E a fun x => es (bc 1 44) (1 + ↑x)) + 1.00001 * E a om - 1 ≤ 0.126 -/ linarith)
  --> μ : Law ℝ≥0;  i : Int0 μ;  e : Eqv μ (Ed1 η0 (T μ));  l : Sl (T μ - Lb.l) (fun x => 1) 159e-11
  have:=i.s.good
  --> this : Good μ
  have d:=Sl.of (m:=Lb.l) (n:=Ld.l) (ε:=2e-10) (by simp only [E_ladd,E_lat,lp_eq,add_sub_cancel,lits];exact d) fun z i j=>by
    --> z : ℝ;  i : z ≥ 1;  j : z ≤ 2.718 ^ 93
    --> ⊢ |E (Lb.l - Ld.l) fun y => ex (1e-38 * (0.5 + ↑y)) z| ≤ 2e-10
    have k a (m:ms a.l=1):=(An.lat (Z:=1e42) a (f:=fun k=>ex (1e-38*(0.5+(lz k-1)))) fun k=>.ex (by linarith [lz1 k])).mono ((E_lat ..).ge.trans m.le)
    --> k : ∀ (a : Lat), ms a.l = 1 → An 1e42 (fun z => a.E fun x => ex (1e-38 * (0.5 + (lz x - 1))) z) 1
    simp only [E_lsub,E_lat,lp_eq];/-> ⊢ |(Lb.E fun x => ex (1e-38 * (0.5 + (lz x - 1))) z) - Ld.E fun x => ex (1e-38 * (0.5 + (lz x - 1))) z| ≤ 2e-10 -/ exact Gd.le (f:=df) g ((k _ m).sub (k _ n)) i j
  --> d : Sl (Lb.l - Ld.l) (fun x => 1) (2e-10 + 1e-24)
  have l:Sl (T μ-Ld.l) (fun _=>1) 18e-10:=⟨l.1,fun s=>by grw [←sub_add_sub_cancel _ Lb.l,E_ladd,abs_add_le,l.2,d.2,←add_mul];gcongr;/-> s : ℝ≥0  ⊢ 159e-11 + (2e-10 + 1e-24) ≤ 18e-10 -/ norm_num⟩
  --> l : Sl (T μ - Ld.l) (fun x => 1) 18e-10
  refine ⟨μ,i,e,l,endo i e (schur (close F) l (ms_T _) n fun k l=>?_)⟩
  --> k : ℕ;  l : k < 5400
  --> ⊢ (lz 1 * Ld.E fun y => La.E fun l => Ld.E fun z => ps (lz l / lz (k + y)) (lz z)) + 28832e-11 / (1 + lz k / 548e3) + 4e-21 ≤ 0.475 * (lz k ^ 2 * uu (lz (k + 1)))
  have e:(Ld.E fun y=>La.E fun l=>Ld.E fun z=>ps (lz l/lz (k+y)) (lz z))=Ld.E (Numerics.sc <|k+·):=
    sum_congr rfl fun y _=>congrArg _ (sum_congr rfl fun l h=>congrArg (|lw 0 l| *Numerics.s0 ·) (show lz (lu 0 l)/lz (k+cu y)=lz 2560/lz (2560-lu 0 l+(k+cu y)) by
      push_cast [lz,←Real.exp_sub,F.2.1.2.2.1 l (mem_range.1 h)];/-> ⊢ exp (12.52069 / 2560 * ↑(lu 0 l) - 12.52069 / 2560 * (↑k + ↑(cu y))) = exp (12.52069 / 2560 * 2560 - 12.52069 / 2560 * (2560 - ↑(lu 0 l) + (↑k + ↑(cu y)))) -/ ring_nf))
  simp only [lits,e];/-> ⊢ (lz 1 * Ld.E fun x => Numerics.sc (k + x)) + 28832e-11 / (1 + lz k / 548000) + 4e-21 ≤ … -/ exact s k l

lemma mv {f g:ℝ→ℝ} {a b} (d:∀t,a≤ t→ t≤ b→ HasDerivAt f (g t) t) (l:a≤ b) : ∃c,a≤ c∧c≤ b∧f b-f a=g c*(b-a) := by
  obtain rfl|l:=l.eq_or_lt;use a;/-> d : ∀ (t : ℝ), a ≤ t → t ≤ a → HasDerivAt f (g t) t;  l : a ≤ a  ⊢ a ≤ a ∧ a ≤ a ∧ f a - f a = g a * (a - a) -/ simp
  --> l : a < b
  obtain ⟨c,⟨i,j⟩,e⟩:=exists_hasDerivAt_eq_slope f g l (HasDerivAt.continuousOn fun t m=>d t m.1 m.2) fun t m=>d t m.1.le m.2.le
  --> c : ℝ;  e : g c = (f b - f a) / (b - a);  i : a < c;  j : c < b
  exact ⟨c,i.le,j.le,by simp [e,(sub_pos.2 l).ne']⟩
lemma parabola {c y m t:ℝ} (c0:0≤ c) (y0:-1< y) (a:m≤(2-c)*y^2/2) (b:m≤(2*y+2+c)*log (1+y)-(2+c)*y) (i:0≤ t) (j:t≤1) : m*t^2≤(2*(t*y)+2+c)*log (1+t*y)-(2+c)*(t*y) := by
  have w {s} (i:0≤ s) (j:s≤1):0<1+s*y:=by cases le_total 0 y<;>nlinarith only [i,j,y0,‹_≤_›]
  let g s:=y*(2*log (1+s*y)+c/(1+s*y)-c)-2*m*s;let P v:=y^2*(2*(1-y*v)-c*(1-y*v)^2)-2*m
  have u {a b} (i:0≤ a) (j:b≤1):=@mv (fun t=>(2*(t*y)+2+c)*log (1+t*y)-(2+c)*(t*y)-m*t^2) g a b fun t k l=>by have:=w (i.trans k) (l.trans j);dv;norm_num [g];generalize log _=l;/-> i✝ : 0 ≤ t✝;  j✝ : t✝ ≤ 1;  a b : ℝ;  i : 0 ≤ a;  j : b ≤ 1;  k : a ≤ t;  l✝ : t ≤ b;  this : 0 < 1 + t * y;  l : ℝ  ⊢ 2 * y * l + (2 * (t * y) + 2 + c) * (y / (1 + t * y)) - (2 + c) * y - m * (2 * t) = y * (2 * l + c / (1 + t * y) - c) - 2 * m * t -/ linear_combination 2*y*div_self this.ne'
  --> u : ∀ {a b : ℝ}, 0 ≤ a → b ≤ 1 → a ≤ b → ∃ c_1, a ≤ c_1 ∧ c_1 ≤ b ∧ (2 * (b * y) + 2 + c) * log (1 + b * y) - (2 + c) * (b * y) - m * b ^ 2 - ((2 * (a * y) + 2 + c) * log (1 + a * y) - (2 + c) * (a * y) - m * a ^ 2) = g c_1 * (b - a)
  have v {a b} (i:0≤ a) (j:b≤1):=@mv g (fun s=>P (s/(1+s*y))) a b fun t k l=>by have:=w (i.trans k) (l.trans j);unfold g P;dv;rw [mul_comm t y] at this⊢;/-> i✝ : 0 ≤ t✝;  j✝ : t✝ ≤ 1;  a b : ℝ;  i : 0 ≤ a;  j : b ≤ 1;  k : a ≤ t;  l : t ≤ b;  this : 0 < 1 + y * t  ⊢ y * (2 * ((0 + (1 * y + t * 0)) / (1 + y * t)) + (0 * (1 + y * t) - c * (0 + (1 * y + t * 0))) / (1 + y * t) ^ 2 - 0) - 2 * m * 1 = y ^ 2 * (2 * (1 - y * (t / (1 + y * t))) - c * (1 - y * (t / (1 + y * t))) ^ 2) - 2 * m -/ fr
  --> v : ∀ {a b : ℝ}, 0 ≤ a → b ≤ 1 → a ≤ b → ∃ c, a ≤ c ∧ c ≤ b ∧ g b - g a = P (c / (1 + c * y)) * (b - a)
  by_contra! h;obtain ⟨A,a0,a1,e⟩:=u le_rfl j i;obtain ⟨B,b0,b1,f⟩:=u i le_rfl j;simp at e f
  --> h : (2 * (t * y) + 2 + c) * log (1 + t * y) - (2 + c) * (t * y) < m * t ^ 2;  A : ℝ;  a0 : 0 ≤ A
  --> a1 : A ≤ t;  B : ℝ;  b0 : t ≤ B;  b1 : B ≤ 1
  --> e : (2 * (t * y) + 2 + c) * log (1 + t * y) - (2 + c) * (t * y) - m * t ^ 2 = g A * t
  --> f : (2 * y + 2 + c) * log (1 + y) - (2 + c) * y - m - ((2 * (t * y) + 2 + c) * log (1 + t * y) - (2 + c) * (t * y) - m * t ^ 2) = g B * (1 - t)
  --> ⊢ False
  have e:g A<0:=by nlinarith only [e,h,i]
  have f:0< g B:=by nlinarith only [f,h,j,b]
  obtain ⟨p,p0,p1,k⟩:=v le_rfl (a1.trans j) a0;obtain ⟨q,q0,q1,l⟩:=v a0 b1 (a1.trans b0);rw [show g 0=0 by simp [g]] at k
  --> p : ℝ;  p0 : 0 ≤ p;  p1 : p ≤ A;  k : g A - 0 = P (p / (1 + p * y)) * (A - 0);  q : ℝ;  q0 : A ≤ q
  --> q1 : q ≤ B;  l : g B - g A = P (q / (1 + q * y)) * (B - A)
  have x:=w p0 (by linarith);have z:p/(1+p*y)≤ q/(1+q*y):=by rw [div_le_div_iff₀ x (w ?_ ?_)]<;>linarith
  --> x : 0 < 1 + p * y
  have x:=div_nonneg p0 x.le;generalize p/_=p,q/_=q at k l x z
  --> p0 : 0 ≤ p✝;  p1 : p✝ ≤ A;  q0 : A ≤ q✝;  q1 : q✝ ≤ B;  x✝ : 0 < 1 + p✝ * y
  --> k : g A - 0 = P p * (A - 0);  l : g B - g A = P q * (B - A);  x : 0 ≤ p;  z : p ≤ q
  have k:P p<0:=by nlinarith only [k,e,a0]
  have l:0< P q:=by nlinarith only [l,e,f,a1,b0]
  have o:0≤ P 0:=by unfold P;/-> ⊢ 0 ≤ y ^ 2 * (2 * (1 - y * 0) - c * (1 - y * 0) ^ 2) - 2 * m -/ linarith
  have:0< p:=x.lt_of_ne (by rintro rfl;linarith);have:=sub_nonneg.2 z
  --> this : 0 ≤ q - p
  have:0< q*P p:=by rw [show q*P p=(q-p)*P 0+p*P q+c*y^4*q*p*(q-p) by unfold P;ring];have:=x.trans z;clear_value P;/-> this : 0 ≤ q  ⊢ 0 < (q - p) * P 0 + p * P q + c * y ^ 4 * q * p * (q - p) -/ pos
  nlinarith only [this,k,x,z]
lemma lp_le (y) : Numerics.lp y≤ log (1+y) := by
  unfold Numerics.lp;split_ifs with h;swap;/-> h : ¬|y| < 1e-6  ⊢ log (1 + y) ≤ log (1 + y) -/ rfl
  --> h : |y| < 1e-6  ⊢ y - y ^ 2 / 2 - 2 * |y| ^ 3 ≤ log (1 + y)
  have:=Real.abs_log_sub_add_sum_range_le (x:=-y) (by grind) 2;grw [abs_neg,←show 1/2≤1-|y| by linarith] at this;norm_num [sum_range_succ,abs_le] at this;/-> this : -(|y| ^ 3 / (1 / 2)) ≤ -y + y ^ 2 / 2 + log (1 + y) ∧ -y + y ^ 2 / 2 + log (1 + y) ≤ |y| ^ 3 / (1 / 2) -/ linarith
lemma le_mq {t:ℝ} (i:0≤ t) (j:t≤1) (a g) : a*t-g*t^2≤ mq a g := by
  unfold mq;nth_grw 1 [le_max_left a 1e-200];have p:0< max a 1e-200:=by pos
  --> ⊢ max a 1e-200 * t - g * t ^ 2 ≤ max (-g) 0 + max a 1e-200 ^ 2 / max (4 * g) (max a 1e-200)
  generalize max a _=A at *;obtain h|h:=le_total (4*g) A
  --> A : ℝ;  p : 0 < A;  h : 4 * g ≤ A  ⊢ A * t - g * t ^ 2 ≤ max (-g) 0 + A ^ 2 / max (4 * g) A
  · grw [max_eq_right h,sub_eq_add_neg,←neg_mul];nth_grw 1 [le_max_left (-g) 0];grw [j];/-> ⊢ A * 1 + max (-g) 0 * 1 ^ 2 ≤ max (-g) 0 + A ^ 2 / A -/ eqr
  --> A : ℝ;  p : 0 < A;  h : A ≤ 4 * g  ⊢ A * t - g * t ^ 2 ≤ max (-g) 0 + A ^ 2 / max (4 * g) A
  have:0< g:=by linarith
  grw [max_eq_left h,←le_max_right];field_simp;/-> ⊢ t * g * (A - t * g) * 4 ≤ g * 0 * 4 + A ^ 2 -/ linarith [sq_nonneg (A-2*g*t)]
lemma le_cell {B C x u a b ξ} (G g) (p:0< C) (q:C≤ B) (x0:0≤ x) (u0:0≤ u) (a0:0≤ a) (i:a≤ξ) (j:ξ≤ b) : G*(ξ-x)+g*(ξ-x)^2-phi C u ξ≤ Numerics.cell B x u G g a b := by
  have B0:=p.trans_le q;have z:=a0.trans i
  --> B0 : 0 < B;  z : 0 ≤ ξ
  obtain ⟨c,k,-,e⟩:=mv (f:=(phi · u ξ)) (g:=fun B=>3*log (1+ξ/B)-(2*ξ+3*B+u)*ξ/B/(B+ξ)) (fun t l _=>by have:=p.trans_le l;unfold phi;dv;fr) q
  --> c : ℝ;  k : C ≤ c
  --> e : phi B u ξ - phi C u ξ = (3 * log (1 + ξ / c) - (2 * ξ + 3 * c + u) * ξ / c / (c + ξ)) * (B - C)
  have:=p.trans_le k;grw [←sub_nonpos.1 (e.trans_le (mul_nonpos_of_nonpos_of_nonneg ?_ (by linarith)))];swap
  --> this : 0 < c  ⊢ 3 * log (1 + ξ / c) - (2 * ξ + 3 * c + u) * ξ / c / (c + ξ) ≤ 0
  · grw [Real.self_le_sinh_iff.2 (Real.log_nonneg (x:=1+ξ/c) (by simp;pos)),Real.sinh_log (by pos),sub_nonpos];field_simp;rw [←sub_nonneg];ring_nf;/-> ⊢ 0 ≤ ξ * u * 2 + ξ ^ 2 -/ pos
  --> this : 0 < c  ⊢ G * (ξ - x) + g * (ξ - x) ^ 2 - phi B u ξ ≤ Numerics.cell B x u G g a b
  have k b (h:(0:ℝ)≤ b) (m:ξ∈Set.uIcc x b):G*(ξ-x)+g*(ξ-x)^2-phi B u ξ+phi B u x≤ side B x u G g (b-x):=by
    rw [←segment_eq_uIcc,segment_eq_image'] at m;obtain ⟨t,⟨t0,t1⟩,rfl⟩:=m;obtain ⟨D,rfl⟩:=add_left_surjective x b;simp only [smul_eq_mul,add_sub_cancel_left] at z⊢
    --> t : ℝ;  t0 : 0 ≤ t;  t1 : t ≤ 1;  D : ℝ;  h : 0 ≤ (fun x_1 => x + x_1) D
    --> i : a ≤ (fun θ => x + θ • ((fun x_1 => x + x_1) D - x)) t
    --> j : (fun θ => x + θ • ((fun x_1 => x + x_1) D - x)) t ≤ b
    --> e : phi B u ((fun θ => x + θ • ((fun x_1 => x + x_1) D - x)) t) - phi C u ((fun θ => x + θ • ((fun x_1 => x + x_1) D - x)) t) = (3 * log (1 + (fun θ => x + θ • ((fun x_1 => x + x_1) D - x)) t / c) - (2 * (fun θ => x + θ • ((fun x_1 => x + x_1) D - x)) t + 3 * c + u) * (fun θ => x + θ • ((fun x_1 => x + x_1) D - x)) t / c / (c + (fun θ => x + θ • ((fun x_1 => x + x_1) D - x)) t)) * (B - C)
    --> z : 0 ≤ x + t * D
    --> ⊢ G * (t * D) + g * (t * D) ^ 2 - phi B u (x + t * D) + phi B u x ≤ side B x u G g D
    grw [side,←le_mq t0 t1,lp_le,←abs_nonneg,←abs_nonneg,add_zero,sub_zero];generalize e:min (_:ℝ) _=m
    --> m : ℝ
    --> e : min ((2 / (B + x) - (B + u) / (B + x) ^ 2) / 2 * D ^ 2) ((2 * (x + D) + 3 * B + u) * log (1 + D / (B + x)) - (2 * x + 3 * B + u) * (D / (B + x))) = m
    --> ⊢ … ≤ (G - (2 * log (1 + x / B) + (u - x) / (B + x))) * D * t - (m - g * D ^ 2) * t ^ 2
    have:=parabola (c:=(B+u)/(B+x)) (y:=D/(B+x)) (m:=m/(B+x)) (by pos) (by field_simp;linarith) (by grw [←e,min_le_left];eqr) (by grw [←e,min_le_right];generalize log _=l;eqr) t0 t1
    --> this : m / (B + x) * t ^ 2 ≤ (2 * (t * (D / (B + x))) + 2 + (B + u) / (B + x)) * log (1 + t * (D / (B + x))) - (2 + (B + u) / (B + x)) * (t * (D / (B + x)))
    rw [show 1+t*_=(1+(x+t*D)/B)/(1+x/B) by fr,Real.log_div (by pos) (by pos)] at this;unfold phi
    --> this : m / (B + x) * t ^ 2 ≤ … * (log (1 + (x + t * D) / B) - log (1 + x / B)) - …
    --> ⊢ G * (t * D) + g * (t * D) ^ 2 - ((2 * (x + t * D) + 3 * B + u) * log (1 + (x + t * D) / B) - 3 * (x + t * D)) + ((2 * x + 3 * B + u) * log (1 + x / B) - 3 * x) ≤ …
    generalize log (1+x/B)=l,log (1+(x+t*D)/B)=k at *;/-> l k : ℝ;  this : m / (B + x) * t ^ 2 ≤ … * (k - l) - …  ⊢ G * (t * D) + g * (t * D) ^ 2 - ((2 * (x + t * D) + 3 * B + u) * k - 3 * (x + t * D)) + ((2 * x + 3 * B + u) * l - 3 * x) ≤ (G - (2 * l + (u - x) / (B + x))) * D * t - (m - g * D ^ 2) * t ^ 2 -/ linear_combination (norm:=eqr) (B+x)*this
  grw [Numerics.cell,lp_le,le_sub_iff_add_le,le_max_iff]
  --> ⊢ … + ((2 * x + 3 * B + u) * log (1 + x / B) - 3 * x) ≤ side B x u G g (a - x) ∨ G * (ξ - x) + g * (ξ - x) ^ 2 - phi B u ξ + ((2 * x + 3 * B + u) * log (1 + x / B) - 3 * x) ≤ side B x u G g (b - x)
  exact (le_total ξ x).imp (k a a0 <|Set.mem_uIcc_of_ge i ·) (k b (z.trans j) <|Set.mem_uIcc_of_le · j)
end A
end

end

section -- A.Slice

set_option autoImplicit false
noncomputable section
namespace A
open Finset Filter Topology
open scoped NNReal
open Real (exp log)
open Numerics (bu bc ua ub up pa ds gg ll rr K0 Ku Q et Qx Qu g3 lg f2 Bu Bm p0 h0 hi lo mu ls)
lemma sum_sw {a b} (_:b< a) (f:ℕ→ℕ→ℝ) : ∑i∈range a,∑j∈range b,f i j=id (∑j∈range b,∑i∈range a,f i j) := sum_comm
macro "ns":tactic=>`(tactic|(simp (disch:=decide) only [rd,red,mul_sum,sum_mul,sum_sw,id];repeat with_reducible refine sum_congr rfl fun _ _=>?_))
lemma blk (f:ℕ→ℕ→ℝ) : ∑I∈range 3036,f (I/66) (I%66)=∑i∈range 46,∑j∈range 66,f i j := by
  rw [sum_blk le_rfl le_rfl,sum_ite_of_true];simp only [mem_range];/-> ⊢ ∀ x < 3036, x / 66 < 46 ∧ x % 66 < 66 -/ omega
abbrev B1 : Bs := ⟨0,44,bu 1,bc 1⟩
abbrev B3 : Bs := ⟨1,64,bu 2,bc 2⟩
local notation "ρ" => rd B1 B3
lemma kron {L M v w} (a:Bes 46 L (bc 1) v) (b:Bes 66 M (bc 2) w) (d) : ∑I∈range 3036,∑J∈range 3036,ρ d I*((∑r∈range 46,L r (I/66)*L r (J/66))*
    ∑r∈range 66,M r (I%66)*M r (J%66))*ρ d J≤∑k∈range 518,∑l∈range 518,v k*w l*d k l^2 := by
  trans ∑r∈range 46,∑s∈range 66,(∑i∈range 46,∑j∈range 66,L r i*M s j*red (bc 1 i) (bc 2 j) d)^2
  --> ⊢ … ≤ ∑ r ∈ range 46, ∑ s ∈ range 66, (∑ i ∈ range 46, ∑ j ∈ range 66, L r i * M s j * red (bc 1 i) (bc 2 j) d) ^ 2
  · simp only [←blk fun i j=>L _ i*M _ j*red (bc 1 i) (bc 2 j) d,sq,rd];simp (disch:=decide) only [mul_sum,sum_mul,sum_sw,id];sm r s;rw [sum_comm];sm I J;/-> r : ℕ;  x✝³ : r ∈ range 46;  s : ℕ;  x✝² : s ∈ range 66;  I : ℕ;  x✝¹ : I ∈ range 3036;  J : ℕ;  x✝ : J ∈ range 3036  ⊢ red (bc 1 (J / 66)) (bc 2 (J % 66)) d * (L r (J / 66) * L r (I / 66) * (M s (J % 66) * M s (I % 66))) * red (bc 1 (I / 66)) (bc 2 (I % 66)) d ≤ L r (J / 66) * M s (J % 66) * red (bc 1 (J / 66)) (bc 2 (J % 66)) d * (L r (I / 66) * M s (I % 66) * red (bc 1 (I / 66)) (bc 2 (I % 66)) d) -/ eqr
  --> ⊢ ∑ r ∈ range 46, ∑ s ∈ range 66, (∑ i ∈ range 46, ∑ j ∈ range 66, L r i * M s j * red (bc 1 i) (bc 2 j) d) ^ 2 ≤ …
  rw [sum_comm];refine le_trans (sum_le_sum fun s _=>le_of_eq_of_le ?_ (a.le fun k=>∑j∈range 66,M s j*∑l∈range 518,bc 2 j l*d k l)) ?_
  --> s : ℕ;  x✝ : s ∈ range 66
  --> ⊢ ∑ x ∈ range 46, (∑ i ∈ range 46, ∑ j ∈ range 66, L x i * M s j * red (bc 1 i) (bc 2 j) d) ^ 2 = ∑ r ∈ range 46, (∑ i ∈ range 46, L r i * ∑ k ∈ range 518, bc 1 i k * ∑ j ∈ range 66, M s j * ∑ l ∈ range 518, bc 2 j l * d k l) ^ 2
  · sc r;congr 1;ns;/-> r : ℕ;  x✝⁴ : r ∈ range 46;  x✝² : x✝³ ∈ range 46;  x✝ : x✝¹ ∈ range 66  ⊢ ∑ x ∈ range 518, ∑ i ∈ range 518, L r x✝³ * M s x✝¹ * (bc 1 x✝³ x * (bc 2 x✝¹ i * d x i)) = ∑ x ∈ range 518, ∑ i ∈ range 518, L r x✝³ * (bc 1 x✝³ x * (M s x✝¹ * (bc 2 x✝¹ i * d x i))) -/ ring
  --> ⊢ ∑ i ∈ range 66, ∑ k ∈ range 518, v k * (∑ j ∈ range 66, M i j * ∑ l ∈ range 518, bc 2 j l * d k l) ^ 2 ≤ …
  rw [sum_comm];refine sum_le_sum fun k h=>?_;have:=a.1 k (mem_range.1 h);simp only [mul_assoc,←mul_sum];/-> k : ℕ;  h : k ∈ range 518;  this : 0 < v k  ⊢ v k * ∑ i ∈ range 66, … ≤ v k * ∑ i ∈ range 518, w i * d k i ^ 2 -/ grw [b.le]
lemma el {s:ℝ} (p:0< s) (y:ℝ≥0) : ex s y≤(1+0.368/s)/(1+y) := by
  have:=Real.mul_exp_neg_le_exp_neg_one (s*y);have:=ex1 p.le y.coe_nonneg;field_simp;/-> this✝ : s * ↑y * exp (-(s * ↑y)) ≤ exp (-1);  this : ex s ↑y ≤ 1  ⊢ ex s ↑y * s * (1 + ↑y) ≤ s + 0.368 -/ nlinarith [Real.exp_neg_one_lt_d9]
lemma ex_one (s y) : ex s (1+y)=exp (-s)*ex s y := by simp [←Real.exp_add];/-> ⊢ -(s * (1 + y)) = -s + -(s * y) -/ ring
variable {μ:Law ℝ≥0} {ν D:Law P2} [Good μ] [Good ν] [Good D] (F:Facts) (h:Fx μ ν D) (s:Sl (T μ-Ld.l) (fun _=>1) 18e-10)
lemma pws {B i a b c d e ε} (g:Numerics.nm B i≤10000000∧Gd 19 65 ε (Numerics.pw B i a b c d e)) (h:a≤4∧ 0≤ e∧|c|+|d|≤1e5∧ 1e-26≤ε∧ 3e4^a*1e7+(3e4*6)^b*(|c|+|d| *6)≤ε*8^65:=by norm_num) (y:ℝ≥0) :
    |Pw (bc B i) a b c d e (1+y)|≤ε*om y := Gd.pw (by simp only [Gd,Pw,←one_div];exact g.2) (lit g.1) y h
include s in
lemma FF (k) : |E (T μ) (fun y=>ex (sn k) (1+y))-Numerics.F k|≤18e-10*f2 k := by simpa [E_lat] using! s.2 (.mk _ (sn0 k).le)
include s h in
lemma le_p0 (a:∀y:ℝ≥0,|Pw (bc 1 44) 1 0 1 0 0 (1+y)|≤1e-5*om y) : E (T μ) (fun y=>1/√(1+y))≤ p0 := by
  trans E (T μ) fun y=>es (bc 1 44) (1+y)+1e-5*om y
  --> ⊢ (E (T μ) fun y => 1 / √(1 + ↑y)) ≤ E (T μ) fun y => es (bc 1 44) (1 + ↑y) + 1e-5 * om y
  · em y;have a:=a y;simp [Pw,abs_le] at a;field_simp;/-> y : ℝ≥0;  a : 1 ≤ √(1 + ↑y) * es (bc 1 44) (1 + ↑y) + 1e-5 * om y ∧ √(1 + ↑y) * es (bc 1 44) (1 + ↑y) ≤ 1e-5 * om y + 1  ⊢ 1 ≤ √(1 + ↑y) * (es (bc 1 44) (1 + ↑y) + 1e-5 * om y) -/ nlinarith only [a.1,om1 y,(by simp:1≤√(1+y))]
  --> ⊢ (E (T μ) fun y => es (bc 1 44) (1 + ↑y) + 1e-5 * om y) ≤ p0
  lin [es,p0];grw [h.i.om];gcongr ?_+?_;swap;/-> ⊢ 1e-5 * (1 + 1e-40) ≤ 2e-5 -/ norm_num
  --> ⊢ (∑ x ∈ range 518, bc 1 44 x * E (T μ) fun x_1 => ex (sn x) (1 + ↑x_1)) ≤ ∑ k ∈ range 518, bc 1 44 k * Numerics.F k + Numerics.nm 1 44 * 18e-10
  rw [Numerics.nm,sum_mul,←sum_add_distrib];sm k;/-> k : ℕ;  x✝ : k ∈ range 518  ⊢ (bc 1 44 k * E (T μ) fun x => ex (sn k) (1 + ↑x)) ≤ bc 1 44 k * Numerics.F k + |bc 1 44 k| * 18e-10 -/ grw [←sub_le_iff_le_add',←mul_sub,le_abs_self (_*(_-_)),abs_mul,FF s,show f2 k≤1 from ex1 (sn0 k).le (by pos),mul_one]
include s h in
lemma bounds {a b} (p:E (T μ) (fun y=>1/√(1+y))≤ p0) (i:a≤ E D ψ) (j:E D ψ≤ b) (k l) :
    E (T (dg μ)) (e2 k l)≤ Bm k l∧lo k l a≤ sn l^2*E D (e2 k l)∧sn l^2*E D (e2 k l)≤ hi k l b := by
  have B k l:|E (T (dg μ)) (e2 k l)-(Bu k l-18e-10*(f2 k*f2 l))|≤18e-10*(f2 k*f2 l):=by
    simpa [E_lat,T_dg,Bu,add_mul,Real.exp_add,ex] using! s.2 (.mk _ (sn0 l).le+.mk _ (sn0 k).le)
  have m k (y:ℝ≥0):ex (sn k) (1+y)≤ exp (-sn k)*(ex (sn (min k 500)) (1+y)*exp (sn (min k 500))):=by
    simp only [ex,←Real.exp_add,Real.exp_le_exp];/-> ⊢ -(sn k * (1 + ↑y)) ≤ -sn k + (-(sn (min k 500) * (1 + ↑y)) + sn (min k 500)) -/ nlinarith only [y.coe_nonneg,show sn (min k 500)≤ sn k by unfold sn;/-> ⊢ exp (0.14 * ↑(min k 500) - 68) ≤ exp (0.14 * ↑k - 68) -/ grw [min_le_left]]
  have:=sn0 k;have:=sn0 l;have:=sn0 (min k 500);have:=sn0 (min l 500);have e:Numerics.sn=sn:=rfl
  --> this✝² : 0 < sn k;  this✝¹ : 0 < sn l;  this✝ : 0 < sn (min k 500);  this : 0 < sn (min l 500)
  have u:E (T (dg μ)) (e2 k l)≤ Bm k l:=by
    have this k l:E (T (dg μ)) (e2 k l)≤ Bu k l:=by linarith [abs_le.1 (B k l)]
    refine le_min (this ..) ?_;grw [←this];ev [T_dg,e2,e];em y;grw [m k,m l];/-> y : ℝ≥0  ⊢ exp (-sn k) * (ex (sn (min k 500)) (1 + ↑y) * exp (sn (min k 500))) * (exp (-sn l) * (ex (sn (min l 500)) (1 + ↑y) * exp (sn (min l 500)))) ≤ exp (-sn k) * exp (-sn l) * (ex (sn (min k 500)) (1 + ↑y) * ex (sn (min l 500)) (1 + ↑y) * exp (sn (min k 500)) * exp (sn (min l 500))) -/ eqr
  obtain ⟨v,w⟩:=h.box k l (b:=p0-a/4) (by linarith);rw [h.lap] at v w;have:=sn0 k;have:=sn0 l
  --> v : (exp (-sn l) * E (T μ) fun y => ex (sn k) (1 + ↑y)) * exp (-(0.71 * √(sn l) * (1675 * (p0 - a / 4) ^ 2))) ≤ E (T (dg μ)) (e2 k l) + sn l ^ 2 * E D (e2 k l)
  --> w : E (T (dg μ)) (e2 k l) + sn l ^ 2 * E D (e2 k l) ≤ exp (-sn l) * E (T μ) fun y => ex (sn k) (1 + ↑y)
  --> this : 0 < sn l
  have x:sn l^2*E D (e2 k l)≤ h0 k l:=by
    have f k:=sub_le_iff_le_add'.1 (le_of_abs_le (FF s k))
    --> f : ∀ (k : ℕ), (E (T μ) fun y => ex (sn k) (1 + ↑y)) ≤ Numerics.F k + 18e-10 * f2 k
    grw [h0,max_le (c:=E (T (dg μ)) (e2 k l)) (by linarith [abs_le.1 (B k l)]) (by unfold e2;ep),le_sub_iff_add_le',w,e,←f,←f];gcongr
    --> ⊢ (E (T μ) fun y => ex (sn k) (1 + ↑y)) ≤ min (E (T μ) fun y => ex (sn k) (1 + ↑y)) (exp (-sn k) * ((E (T μ) fun y => ex (sn (min k 500)) (1 + ↑y)) * exp (sn (min k 500))))
    refine le_min le_rfl ?_;em y;/-> y : ℝ≥0  ⊢ ex (sn k) (1 + ↑y) ≤ exp (-sn k) * (ex (sn (min k 500)) (1 + ↑y) * exp (sn (min k 500))) -/ apply m
  refine ⟨u,max_le ?_ (mul_nonneg (by pos) (by unfold e2;ep)),?_⟩
  --> ⊢ exp (-Numerics.sn l) * (Numerics.F k - 18e-10 * f2 k) * exp (-(0.71 * √(Numerics.sn l) * (1675 * (p0 - a / 4) ^ 2))) - Bm k l ≤ sn l ^ 2 * E D (e2 k l)
  · grw [sub_le_iff_le_add',←u,←v,e];gcongr;/-> ⊢ Numerics.F k - 18e-10 * f2 k ≤ E (T μ) fun y => ex (sn k) (1 + ↑y) -/ linarith [abs_le.1 (FF s k)]
  --> ⊢ sn l ^ 2 * E D (e2 k l) ≤ hi k l b
  rw [hi,e];split_ifs with c;swap;/-> c : ¬1 / 32768 < sn l  ⊢ sn l ^ 2 * E D (e2 k l) ≤ h0 k l -/ exact x
  --> c : 1 / 32768 < sn l
  --> ⊢ sn l ^ 2 * E D (e2 k l) ≤ min (h0 k l) (sn l ^ 2 * (exp (-sn k) * (1 + 0.368 / sn k) * (exp (-sn l) * √(1 + 0.368 / ((sn l - 1 / 32768) / 1.5)) ^ 3) * b))
  refine le_min x ?_;have c:=sub_pos.2 c;grw [←j];gcongr;em p
  --> c : 0 < sn l - 1 / 32768;  p : P2  ⊢ e2 k l p ≤ … * ψ p
  have q:ex (sn l) p.2=√(ex ((sn l-1/32768)/1.5) p.2)^3/exp (p.2/32768):=by simp only [ex,←Real.exp_half,←Real.exp_nat_mul,←Real.exp_sub];/-> ⊢ exp (-(sn l * ↑p.2)) = exp (↑3 * (-((sn l - 1 / 32768) / 1.5 * ↑p.2) / 2) - ↑p.2 / 32768) -/ ring_nf
  have:0<(sn l-1/32768)/1.5:=by pos
  generalize (sn l-_)/1.5=r at *;grw [e2,ex_one,ex_one,q,el ‹_› p.1,el this,←Real.add_one_le_exp (_/_),Real.sqrt_div' _ (by pos),ψ,←div_eq_mul_inv (√_),Real.sqrt_div_self']
  --> r : ℝ;  q : ex (sn l) ↑p.2 = √(ex r ↑p.2) ^ 3 / exp (↑p.2 / 32768);  this : 0 < r
  --> ⊢ exp (-sn k) * ((1 + 0.368 / sn k) / (1 + ↑p.1)) * (exp (-sn l) * ((√(1 + 0.368 / r) / √(1 + ↑p.2)) ^ 3 / (↑p.2 / 32768 + 1))) ≤ exp (-sn k) * (1 + 0.368 / sn k) * (exp (-sn l) * √(1 + 0.368 / r) ^ 3) * ((1 + ↑p.1)⁻¹ * ((1 / √(1 + ↑p.2)) ^ 3 * (32768 * (1 + ↑p.2 + 32767)⁻¹)))
  generalize √(1+_/r)=r;/-> q : ex (sn l) ↑p.2 = √(ex r✝ ↑p.2) ^ 3 / exp (↑p.2 / 32768);  this : 0 < r✝  ⊢ … * (exp (-sn l) * ((r / √(1 + ↑p.2)) ^ 3 / (↑p.2 / 32768 + 1))) ≤ exp (-sn k) * (1 + 0.368 / sn k) * (exp (-sn l) * r ^ 3) * … -/ eqr
def um (n:ℕ) : Law P2 := ∑i∈range 18,∑m∈range (Numerics.un n i),|up n i m|•dirac (lp (10*ua i),lp (10*ub n i m)) deriving Good
include F in
lemma Gk_eta (m:Law P2) [Good m] {b} (l:|b|≤6) : ∀x>0,∀y>0,Gk b η0 m x y≤ Gk b La.l m x y+ms m*1e-19 := fun x p y q=>by
  --> ⊢ Gk b η0 m x y ≤ Gk b La.l m x y + ms m * 1e-19
  rw [←E_const,Gk,Gk];merge;refine E_mono m (fun z=>?_) (by unfold Kq kq;tame) (by unfold Kq kq;/-> ⊢ Tame fun x_1 => (E La.l fun l => (√(x * (1 + ↑x_1.1)) * √(1 + ↑l) / (x * (1 + ↑x_1.1) + (1 + ↑l))) ^ (2 * 0 + 1) * (1 - 0 * (√(x * (1 + ↑x_1.1)) * √(1 + ↑l) / (x * (1 + ↑x_1.1) + (1 + ↑l))) ^ 2) * ((√(y * (1 + ↑x_1.2)) * √(1 + ↑l) / (y * (1 + ↑x_1.2) + (1 + ↑l))) ^ (2 * 1 + 1) * (1 - b * (√(y * (1 + ↑x_1.2)) * √(1 + ↑l) / (y * (1 + ↑x_1.2) + (1 + ↑l))) ^ 2))) + 1e-19 -/ tame)
  --> z : P2
  --> ⊢ (E η0 fun l => Kq 0 0 (x * (1 + ↑z.1)) (1 + ↑l) * Kq 1 b (y * (1 + ↑z.2)) (1 + ↑l)) ≤ (E La.l fun l => Kq 0 0 (x * (1 + ↑z.1)) (1 + ↑l) * Kq 1 b (y * (1 + ↑z.2)) (1 + ↑l)) + 1e-19
  have:=le_of_abs_le ((close F).sl.KK (z:=x*(1+z.1)) (c:=y*(1+z.2)) (by pos) (by pos) b)
  --> this : (E (η0 - La.l) fun y_1 => Kq 0 0 (1 + ↑y_1) (x * (1 + ↑z.1)) * Kq 1 b (1 + ↑y_1) (y * (1 + ↑z.2))) ≤ (1 + |b|) * 2e-22
  simp only [E_lsub,show ∀j b x y z,Kq j b x (y*z)=Kq j b (y*z) x by intros;unfold Kq kq;ring] at this;/-> this : ((E η0 fun y_1 => Kq 0 0 (x * (1 + ↑z.1)) (1 + ↑y_1) * Kq 1 b (y * (1 + ↑z.2)) (1 + ↑y_1)) - E La.l fun y_1 => Kq 0 0 (x * (1 + ↑z.1)) (1 + ↑y_1) * Kq 1 b (y * (1 + ↑z.2)) (1 + ↑y_1)) ≤ (1 + |b|) * 2e-22 -/ linarith
include F h s in
theorem slice : Be k0 ν≤27e-17 := by
  obtain ⟨-,-,-,-,-,-,⟨a1,a2,a3⟩,a4,⟨b1,b2,b3⟩,b4,b5,-,-,-,-,-,p1,p2,p3,p4,⟨l,r⟩,S,-⟩:=id F
  --> a1 : ∑ i ∈ range 44, Numerics.nm 1 i ≤ 10000000000
  --> a2 : ∀ g < 5 * 19 * 42 + 1, |∑ i ∈ range 44, |√(Numerics.gz 19 42 g) ^ 1 * ∑ k ∈ range 518, bc 1 i k * Numerics.e42 g k|| ≤ 0.72 * 7
  --> a3 : ∀ i < 44, Numerics.lz (bu 1 i) ≤ 500000000
  --> a4 : ∀ c < 5 * 13 * 23 + 1, ∀ g < 5 * 19 * 30 + 1, |Numerics.kh 0 0 (Numerics.gx1 g) (Numerics.gy21 c) - ∑ i ∈ range 44, Numerics.ph1 g i * Numerics.kh21 c i| ≤ 0.72 * (0.72 * 54e-11)
  --> b1 : ∑ i ∈ range 64, Numerics.nm 2 i ≤ 700000000000000
  --> b2 : ∀ g < 5 * 19 * 42 + 1, |∑ i ∈ range 64, |√(Numerics.gz 19 42 g) ^ 3 * ∑ k ∈ range 518, bc 2 i k * Numerics.e42 g k|| ≤ 0.72 * 7
  --> b3 : ∀ i < 64, Numerics.lz (bu 2 i) ≤ 500000000
  --> b4 : ∀ c < 5 * 13 * 26 + 1, ∀ g < 5 * 19 * 46 + 1, |Numerics.kh 1 0 (Numerics.gx2 g) (Numerics.gy42 c) - ∑ i ∈ range 64, Numerics.ph2 g i * Numerics.kh42 c i| ≤ 0.72 * (0.72 * 8e-11)
  --> b5 : ∀ c < 5 * 13 * 28 + 1, ∀ g < 5 * 19 * 46 + 1, |Numerics.kh 1 6 (Numerics.gx2 g) (Numerics.gy64 c) - ∑ i ∈ range 64, Numerics.ph2 g i * Numerics.kh64 c i| ≤ 0.72 * (0.72 * 8e-11)
  --> p1 : Numerics.nm 1 44 ≤ 10000000 ∧ ∀ i < 5 * 19 * 65 + 1, |Numerics.pw 1 44 1 0 1 0 0 (Numerics.gz 19 65 i)| ≤ 0.72 * 1e-5
  --> p2 : Numerics.nm 2 64 ≤ 10000000 ∧ ∀ i < 5 * 19 * 65 + 1, |Numerics.pw 2 64 3 0 1 0 0 (Numerics.gz 19 65 i)| ≤ 0.72 * 1e-5
  --> p3 : Numerics.nm 1 45 ≤ 10000000 ∧ ∀ i < 5 * 19 * 65 + 1, |Numerics.pw 1 45 0 0 0 1 0 (Numerics.gz 19 65 i)| ≤ 0.72 * 1e-19
  --> p4 : Numerics.nm 2 65 ≤ 10000000 ∧ ∀ i < 5 * 19 * 65 + 1, |Numerics.pw 2 65 0 3 0 32768 32767 (Numerics.gz 19 65 i)| ≤ 0.72 * 1e-19
  --> l : pa 0 0 ≤ 0;  r : 4 * p0 < pa Numerics.N 0
  have o1:B1.Ok:=⟨by simp,a1.trans (by norm_num),a2⟩;have o3:B3.Ok:=⟨by simp,b1.trans (by norm_num),b2⟩
  have i3:=o3.ip (M:=23e10) (m:=46) b1 (n:=26) (by rw [kh_eq];exact b4) (lit b3) (by norm_num)
  --> i3 : B3.Ip 0 8e-11
  have i5:=o3.ip (M:=6e13) (m:=46) b1 (n:=28) (by rw [kh_eq];exact b5) (lit b3) (by norm_num)
  --> i5 : B3.Ip 6 8e-11
  have bi m D G [Good m] [Good D] [Good G] {b} ε l j:=bilinear (η:=La.l) (b:=b) (ε:=ε) m D G (close F).kq o1 o3 (by simp) l
    (o1.ip (M:=6e9) (m:=30) (n:=23) a1 (by rw [kh_eq];exact a4) (lit a3) (by norm_num)) j (fun f _ p=>by
      --> h : Fx μ ν D✝;  m G : Law P2;  b ε : ℝ;  l : 0 ≤ b ∧ b ≤ 6;  j : B3.Ip b 8e-11;  f : ℝ≥0 → ℝ
      --> x✝ : Tame f;  p : ∀ (x : ℝ≥0), (fun x => 1 + ↑x ≤ 274e3) x → 0 ≤ f x  ⊢ 0 ≤ E La.l f
      rw [E_lat];/-> ⊢ 0 ≤ La.E fun x => f (lp x) -/ exact sum_nonneg fun i m=>mul_nonneg (by pos) (p _ (by beta_reduce;grw [lp_eq,lz,show La.u i≤_ from F.2.1.2.2.1 i (mem_range.1 m),←expL];/-> i : ℕ;  m : i ∈ range La.n  ⊢ 1 + (exp (12.52069 / 2560 * ↑2560) - 1) ≤ exp 12.52069 -/ simp)))
    (by linarith [show |ms η0-ms La.l|≤_ from (close F).sl.le,neg_abs_le (ms η0-ms La.l),eta0.m])
  --> bi : ∀ (m D G : Law P2) [Good m] [Good D] [Good G] {b : ℝ} (ε : ℝ), 0 ≤ b ∧ b ≤ 6 → B3.Ip b 8e-11 → ∀ (n : Law P2) [Good n], (∀ x > 0, ∀ y > 0, Gk b η0 n x y ≤ Gk b La.l m x y + ε) → 0 ≤ ε → Bf b η0 n D G ≤ Qf B1 B3 (fun i j => Gk b La.l m (lz i) (lz j)) (ρ fun k l => E D (e2 k l)) (ρ fun k l => E G (e2 k l)) + (72e-10 * ms m + ε) * Θ D * Θ G
  have p:=le_p0 h s (pws p1)
  --> p : (E (T μ) fun y => 1 / √(1 + ↑y)) ≤ p0
  obtain ⟨n,N,i,j⟩:∃n< Numerics.N,pa n 0≤ E D ψ∧E D ψ≤ pa (n+1) 0:=by
    by_contra! c;have this n (k:n≤ Numerics.N):pa n 0≤ E D ψ:=by induction n;exact l.trans (by ep);/-> c : ∀ n < Numerics.N, pa n 0 ≤ E D ψ → pa (n + 1) 0 < E D ψ;  a✝ : n✝ ≤ Numerics.N → pa n✝ 0 ≤ E D ψ;  k : n✝ + 1 ≤ Numerics.N  ⊢ pa (n✝ + 1) 0 ≤ E D ψ -/ exact (c _ k (by apply_assumption;omega)).le
    --> c : ∀ n < Numerics.N, pa n 0 ≤ E D ψ → pa (n + 1) 0 < E D ψ  ⊢ False
    linarith [this _ le_rfl,le_trans (a:=0) (by ep) h.bhat]
  obtain ⟨d0,κ,m,be,J,P⟩:=S n N;clear S a1 a2 a3 a4 b1 b2 b3 b4 b5
  --> d0 : ∀ k < 518, ∀ l < 518, 0 ≤ ds n k l;  κ : 0 ≤ pa n 2
  --> m : ∑ a ∈ range 18, ∑ m ∈ range (Numerics.un n a), |up n a m| * (Numerics.sq (10 * ua a) * Numerics.sq (10 * ub n a m) ^ 3) ≤ 10000000000
  --> be : ∀ b < 2, ∀ e < 3, (∀ k < 518, 0 < gg n b e k) ∧ Numerics.psd (Numerics.bn b) fun r s => ↑(if r = s then 1 else 0) - ∑ k ∈ range 518, Numerics.lx k n b e r * Numerics.lx k n b e s
  --> J : ∑ I ∈ range 3036, (Qx I n + 2 * Qu I n) * rr I n 0 + 87e-9 * mu n ^ 2 + ∑ k ∈ range 518, Numerics.cs k n + max (ls n (pa n 0 - 1e-6)) (ls n (pa (n + 1) 0 + 1e-6)) ≤ 1e-17
  --> P : Numerics.psd 3036 fun I J => ∑ e ∈ range 3, lg (I / 66) (J / 66) n 0 e * lg (I % 66) (J % 66) n 1 e - Q I J n 4 + if I = J then (if I = 3035 then pa n 2 else 0) - et I n else 0
  let u:=wt (um n) fun p=>√(1+p.1)*√(1+p.2)^3;have:Good u:=Pos.good _ (by tame)
  have eu:wt u wq=um n:=lext fun f=>by ev [u,wq];ec p;/-> f : P2 → ℝ;  p : P2  ⊢ √(1 + ↑p.1) * √(1 + ↑p.2) ^ 3 * (1 / (√(1 + ↑p.1) * √(1 + ↑p.2) ^ 3) * f p) = f p -/ fr
  have ed k l:E u (e2 k l)=Numerics.du k l n:=by ev [u,um,e2,lp_eq,add_sub_cancel,Numerics.du,Numerics.u3,mul_sum];sc i m;change _=√(lz _)*ex (sn k) (lz _)*(_*√(lz _)^3*ex (sn l) (lz _));/-> i : ℕ;  x✝¹ : i ∈ range 18;  m : ℕ;  x✝ : m ∈ range (Numerics.un n i)  ⊢ |up n i m| * (√(lz (10 * ua i)) * √(lz (10 * ub n i m)) ^ 3 * (ex (sn k) (lz (10 * ua i)) * ex (sn l) (lz (10 * ub n i m)))) = √(lz (10 * ua i)) * ex (sn k) (lz (10 * ua i)) * (|up n i m| * √(lz (10 * ub n i m)) ^ 3 * ex (sn l) (lz (10 * ub n i m))) -/ ring
  have eo:E (um n) (fun p=>om p.1*om p.2)=mu n:=by ev [um,om,lp_eq,lits];/-> ⊢ ∑ x ∈ range 18, ∑ i ∈ range (Numerics.un n x), |up n x i| * ((1 + 1e-56 * (1 + (lz (10 * ua x) - 1) / 54800000) ^ 200) * (1 + 1e-56 * (1 + (lz (10 * ub n x i) - 1) / 54800000) ^ 200)) = mu n -/ rfl
  have eθ:Θ u=mu n:=by rw [←eo,←eu];/-> ⊢ Θ u = E (wt u wq) fun p => om p.1 * om p.2 -/ rfl
  have mm:ms (um n)≤ mu n:=eo▸E_mono _ fun _=>one_le_mul_of_one_le_of_one_le (om1 _) (om1 _)
  have t0 x (p:x>0) y (q:y>0):Gk 0 η0 (dg (T μ)) x y≤ Gk 0 La.l (dg Ld.l) x y+361e-10:=by
    have a:=Gk_eta F (dg Ld.l) (b:=0) (by simp) x p y q
    --> a : Gk 0 η0 (dg Ld.l) x y ≤ Gk 0 La.l (dg Ld.l) x y + ms (dg Ld.l) * 1e-19
    have b:=E_mono η0 (fun l=>le_of_abs_le (s.KK (z:=(1+l)/x) (c:=(1+l)/y) (by pos) (by pos) 0)) (by unfold Kq kq;/-> ⊢ Tame fun l => E (T μ - Ld.l) fun y_1 => (√(1 + ↑y_1) * √((1 + ↑l) / x) / (1 + ↑y_1 + (1 + ↑l) / x)) ^ (2 * 0 + 1) * (1 - 0 * (√(1 + ↑y_1) * √((1 + ↑l) / x) / (1 + ↑y_1 + (1 + ↑l) / x)) ^ 2) * ((√(1 + ↑y_1) * √((1 + ↑l) / y) / (1 + ↑y_1 + (1 + ↑l) / y)) ^ (2 * 1 + 1) * (1 - 0 * (√(1 + ↑y_1) * √((1 + ↑l) / y) / (1 + ↑y_1 + (1 + ↑l) / y)) ^ 2)) -/ tame)
    --> b : (E η0 fun l => E (T μ - Ld.l) fun y_1 => Kq 0 0 (1 + ↑y_1) ((1 + ↑l) / x) * Kq 1 0 (1 + ↑y_1) ((1 + ↑l) / y)) ≤ E η0 fun l => (1 + |0|) * 18e-10
    have e {x} (p:0< x) j z c:Kq j 0 z (c/x)=Kq j 0 (x*z) c:=by rw [mul_comm,Kq_mul p]
    rw [E_comm _ _ (by unfold Kq kq;tame)] at b;simp [Gk,e p,e q,eta0.m,masses F] at a b⊢;linarith
  have q1:=bi _ D D _ (by simp) i3 _ t0 (by pos);have q2:=bi _ u D _ (by simp) i3 _ t0 (by pos)
  --> q1 : Bf 0 η0 (dg (T μ)) D D ≤ Qf B1 B3 (fun i j => Gk 0 La.l (dg Ld.l) (lz i) (lz j)) (ρ fun k l => E D (e2 k l)) (ρ fun k l => E D (e2 k l)) + (72e-10 * ms (dg Ld.l) + 361e-10) * Θ D * Θ D
  --> q2 : Bf 0 η0 (dg (T μ)) u D ≤ Qf B1 B3 (fun i j => Gk 0 La.l (dg Ld.l) (lz i) (lz j)) (ρ fun k l => E u (e2 k l)) (ρ fun k l => E D (e2 k l)) + (72e-10 * ms (dg Ld.l) + 361e-10) * Θ u * Θ D
  have q3:=bi (um n) D D _ (by simp) i5 _ (Gk_eta F _ (by simp)) (mul_nonneg (E_pos _ (by simp)) (by pos))
  --> q3 : Bf 6 η0 (um n) D D ≤ Qf B1 B3 (fun i j => Gk 6 La.l (um n) (lz i) (lz j)) (ρ fun k l => E D (e2 k l)) (ρ fun k l => E D (e2 k l)) + (72e-10 * ms (um n) + ms (um n) * 1e-19) * Θ D * Θ D
  have k0 i j k l:Gk 0 La.l (dg Ld.l) (lz (bu 1 i+bu 1 j)) (lz (bu 2 k+bu 2 l))=K0 (Numerics.bv 1 i+Numerics.bv 1 j) (Numerics.bv 2 k+Numerics.bv 2 l):=by
    ev [Gk,E_lat,lp_eq,add_sub_cancel,←lz_add];simp [K0,Numerics.H,Numerics.k1,Numerics.k3,mul_add];rfl
  have k6 i j k l:Gk 6 La.l (um n) (lz (bu 1 i+bu 1 j)) (lz (bu 2 k+bu 2 l))=Ku (Numerics.bv 1 i+Numerics.bv 1 j) (Numerics.bv 2 k+Numerics.bv 2 l) n:=by
    ev [Gk,um,E_lat,lp_eq,add_sub_cancel,←lz_add];simp [Ku,Numerics.H,Numerics.k1,Numerics.k3,mul_add];rfl
  let d k l:=E D (e2 k l);let δ k l:=d k l-ds n k l;let q (x y:ℕ→ℝ) c:=∑I∈range 3036,∑J∈range 3036,x I*Q I J n c*y J
  have eq x y c:q x y c=2*Qf B1 B3 (fun i j=>Gk 0 La.l (dg Ld.l) (lz i) (lz j)) x y+c*Qf B1 B3 (fun i j=>Gk 6 La.l (um n) (lz i) (lz j)) x y:=by
    simp only [Qf,k0,k6,mul_sum,←sum_add_distrib,q,Q];sc I J;/-> I : ℕ;  x✝¹ : I ∈ range 3036;  J : ℕ;  x✝ : J ∈ range 3036  ⊢ (long) -/ split_ifs<;>ring
  have θ:Θ D≤1.0001*ρ d 2968+_:=h.theta (pws p1) (pws p2);have z:|_-ρ d 3035|≤_:=h.psi (pws p3) (pws p4)
  --> θ : Θ D ≤ 1.0001 * ρ d 2968 + 2 * 1e-24;  z : |E D ψ - ρ d 3035| ≤ 1e-6
  have A:Be A.k0 ν≤ q (ρ d) (ρ d) 4+et 2968 n*ρ d 2968^2+2*q (rr · n 1) (ρ d) 0+87e-9*mu n^2+26e-17-
      red wn wn fun k l=>phi (E (T (dg μ)) (e2 k l)) (sn l^2*Numerics.du k l n) (sn l^2*d k l)/sn l^2:=by
    have a:=Θ0 D;have b:=eθ▸Θ0 u;have c:Θ D^2*0.999-1e-40≤ρ d 2968^2:=by grw [θ];/-> a : 0 ≤ Θ D;  b : 0 ≤ mu n  ⊢ (1.0001 * ρ d 2968 + 2 * 1e-24) ^ 2 * 0.999 - 1e-40 ≤ ρ d 2968 ^ 2 -/ linarith [sq_nonneg (ρ d 2968-1e-19),sq_nonneg (ρ d 2968)]
    --> a : 0 ≤ Θ D;  b : 0 ≤ mu n
    grw [h.be (quad F) u (by ev [ms,u,um,lp_eq,add_sub_cancel,mul_one,lits];exact m),eu,q1,q2,q3,mm,et,if_pos rfl,←c]
    rw [show (rr · n 1)=ρ (Numerics.du · · n) from rfl];simp only [eq,ed,eθ,ms_push,masses F,d]
    linarith [sq_nonneg (Θ D-mu n),sq_nonneg (Θ D),sq_nonneg (mu n-1e-9),sq_nonneg (mu n),(by pos:0≤ mu n*Θ D^2)]
  have ex I:ρ d I=rr I n 0+ρ δ I:=by change _=ρ (ds n) I+_;/-> ⊢ ρ d I = ρ (ds n) I + ρ δ I -/ simp only [rd,red,←sum_add_distrib,←mul_add,δ,add_sub_cancel]
  have qs x y c:q x y c=q y x c:=sum_comm.trans (by sc I J;simp only [Q,and_comm (a:=I/66<44∧_),Nat.add_comm (Numerics.bv _ (I/66)),Nat.add_comm (Numerics.bv _ (I%66))];/-> x y : ℕ → ℝ;  c : ℝ;  I : ℕ;  x✝¹ : I ∈ range 3036;  J : ℕ;  x✝ : J ∈ range 3036  ⊢ (long) -/ ring)
  have qa x c:q x (ρ d) c=q x (rr · n 0) c+q x (ρ δ) c:=by simp only [q,ex,mul_add,sum_add_distrib]
  have qx x:∑I∈range 3036,Qx I n*x I=q (rr · n 0) x 4+et 2968 n*rr 2968 n 0*x 2968:=by
    simp only [Qx,add_mul,sum_add_distrib,sum_mul];rw [sum_comm];/-> ⊢ ∑ y ∈ range 3036, ∑ x_1 ∈ range 3036, rr y n 0 * Q y x_1 n 4 * x x_1 + ∑ x_1 ∈ range 3036, et x_1 n * rr x_1 n 0 * x x_1 = … -/ simp [et,q]
  have qu x:∑I∈range 3036,Qu I n*x I=q (rr · n 1) x 0:=by simp only [Qu,sum_mul];/-> ⊢ ∑ I ∈ range 3036, ∑ i ∈ range 3036, rr i n 1 * Q i I n 0 * x I = q (fun x => rr x n 1) x 0 -/ exact sum_comm
  have G:∑I∈range 3036,Numerics.gr I n*ρ δ I=∑k∈range 518,∑l∈range 518,(∑i∈range 46,bc 1 i k*g3 l i n)*δ k l:=by
    have:=blk fun i j=>Numerics.gr (66*i+j) n*red (bc 1 i) (bc 2 j) δ;simp only [Nat.div_add_mod] at this;refine this.trans ?_;unfold g3;ns;ring
  have K:∑I∈range 3036,∑J∈range 3036,ρ δ I*(∑e∈range 3,lg (I/66) (J/66) n 0 e*lg (I%66) (J%66) n 1 e)*ρ δ J≤∑k∈range 518,∑l∈range 518,(∑e∈range 3,gg n 0 e k*gg n 1 e l)*δ k l^2:=by
    simp only [mul_sum,sum_mul,sum_comm (s:=range 3036) (t:=range 3),sum_comm (s:=range 518) (t:=range 3)];push_cast at be
    --> be : ∀ b < 2, ∀ e < 3, (∀ k < 518, 0 < gg n b e k) ∧ Numerics.psd (Numerics.bn b) fun r s => (if r = s then 1 else 0) - …
    --> ⊢ ∑ y ∈ range 3, ∑ x ∈ range 3036, ∑ x_1 ∈ range 3036, ρ δ x * (lg (x / 66) (x_1 / 66) n 0 y * lg (x % 66) (x_1 % 66) n 1 y) * ρ δ x_1 ≤ ∑ y ∈ range 3, ∑ x ∈ range 518, ∑ x_1 ∈ range 518, gg n 0 y x * gg n 1 y x_1 * δ x x_1 ^ 2
    exact sum_le_sum fun e m=>kron (be 0 (by simp) e (mem_range.1 m)) (be 1 (by simp) e (mem_range.1 m)) δ
  have C:∑k∈range 518,∑l∈range 518,(∑i∈range 46,bc 1 i k*g3 l i n)*δ k l+∑k∈range 518,∑l∈range 518,(∑e∈range 3,gg n 0 e k*gg n 1 e l)*δ k l^2-
      (red wn wn fun k l=>phi (E (T (dg μ)) (e2 k l)) (sn l^2*Numerics.du k l n) (sn l^2*d k l)/sn l^2)≤∑k∈range 518,Numerics.cs k n:=by
    simp only [red,mul_sum,←sum_add_distrib,←sum_sub_distrib];sm k l;obtain ⟨a,b,c⟩:=bounds h s p i j k l
    --> k : ℕ;  x✝¹ : k ∈ range 518;  l : ℕ;  x✝ : l ∈ range 518;  a : E (T (dg μ)) (e2 k l) ≤ Bm k l
    --> b : lo k l (pa n 0) ≤ sn l ^ 2 * E D (e2 k l);  c : sn l ^ 2 * E D (e2 k l) ≤ hi k l (pa (n + 1) 0)
    --> ⊢ … + … - wn k * (wn l * (… / sn l ^ 2)) ≤ Numerics.cl n k l
    have:=sn0 k;have:=sn0 l;have:=d0 k (mem_range.1 ‹_›) l (mem_range.1 ‹_›);have:0≤ Numerics.du k l n:=by rw [←ed];unfold e2;/-> this✝¹ : 0 < sn k;  this✝ : 0 < sn l;  this : 0 ≤ ds n k l  ⊢ 0 ≤ E u fun p => _root_.A.ex (sn k) (1 + ↑p.1) * _root_.A.ex (sn l) (1 + ↑p.2) -/ ep
    simp only [Numerics.cl,Numerics.wn,show Numerics.sn=sn from rfl,wn,δ,d];grw [←le_cell _ _ (by rw [T_e2,e2];pos) a (by pos) (by pos) (show 0≤ lo _ _ _ from le_max_right ..) b c]
    generalize phi _ _ _=x;/-> x : ℝ  ⊢ (long) -/ eqr
  have L:ls n (ρ d 3035)≤ max (ls n (pa n 0-1e-6)) (ls n (pa (n+1) 0+1e-6)):=by
    have a:0≤ρ d 3035-(pa n 0-1e-6)∧ 0≤ pa (n+1) 0+1e-6-ρ d 3035:=by constructor<;>linarith [abs_le.1 z]
    unfold ls;refine le_max_iff.2 ((le_total (2*pa n 2*(ρ d 3035-rr 3035 n 0)) (pa n 1)).imp (fun c=>?_) fun c=>?_)
    --> c : 2 * pa n 2 * (ρ d 3035 - rr 3035 n 0) ≤ pa n 1
    --> ⊢ pa n 2 * (ρ d 3035 - rr 3035 n 0) ^ 2 - pa n 1 * (ρ d 3035 - rr 3035 n 0) ≤ pa n 2 * (pa n 0 - 1e-6 - rr 3035 n 0) ^ 2 - pa n 1 * (pa n 0 - 1e-6 - rr 3035 n 0)
    · linarith [mul_le_mul_of_nonneg_left c a.1,mul_nonneg κ (pow_nonneg a.1 2)]
    --> c : pa n 1 ≤ 2 * pa n 2 * (ρ d 3035 - rr 3035 n 0)
    --> ⊢ pa n 2 * (ρ d 3035 - rr 3035 n 0) ^ 2 - pa n 1 * (ρ d 3035 - rr 3035 n 0) ≤ pa n 2 * (pa (n + 1) 0 + 1e-6 - rr 3035 n 0) ^ 2 - pa n 1 * (pa (n + 1) 0 + 1e-6 - rr 3035 n 0)
    linarith [mul_le_mul_of_nonneg_left c a.2,mul_nonneg κ (pow_nonneg a.2 2)]
  replace P:=P (ρ δ);simp only [mul_add,add_mul,mul_sub,sub_mul,sum_add_distrib,sum_sub_distrib,mul_ite,ite_mul,mul_zero,zero_mul,sum_ite_eq,sum_ite_mem,inter_self] at P
  --> P : 0 ≤ ∑ x ∈ range 3036, ∑ x_1 ∈ range 3036, (ρ δ x * ∑ e ∈ range 3, lg (x / 66) (x_1 / 66) n 0 e * lg (x % 66) (x_1 % 66) n 1 e) * ρ δ x_1 - ∑ x ∈ range 3036, ∑ x_1 ∈ range 3036, ρ δ x * Q x x_1 n 4 * ρ δ x_1 + ((∑ x ∈ range 3036, if x = 3035 then ρ δ x * pa n 2 * ρ δ x else 0) - ∑ x ∈ range 3036, ρ δ x * et x n * ρ δ x)
  simp only [Numerics.gr,add_mul,sum_add_distrib,mul_assoc (2:ℝ),←mul_sum,qx,qu] at G J
  --> G : 2 * (q (fun x => rr x n 0) (ρ δ) 4 + et 2968 n * rr 2968 n 0 * ρ δ 2968) + 2 * q (fun x => rr x n 1) (ρ δ) 0 + ∑ x ∈ range 3036, (if x = 3035 then pa n 1 else 0) * ρ δ x = …
  --> J : q (fun x => rr x n 0) (fun x => rr x n 0) 4 + et 2968 n * rr 2968 n 0 * rr 2968 n 0 + 2 * q (fun x => rr x n 1) (fun x => rr x n 0) 0 + 87e-9 * mu n ^ 2 + ∑ k ∈ range 518, Numerics.cs k n + … ≤ 1e-17
  rw [qa,qs (ρ d),qs (ρ d),qa,qa,qa,qs (ρ δ) (rr · n 0),ex] at A;rw [ls,ex] at L
  --> A : Be _root_.A.k0 ν ≤ q (fun x => rr x n 0) (fun x => rr x n 0) 4 + q (fun x => rr x n 0) (ρ δ) 4 + (q (fun x => rr x n 0) (ρ δ) 4 + q (ρ δ) (ρ δ) 4) + et 2968 n * (rr 2968 n 0 + ρ δ 2968) ^ 2 + 2 * (q (fun x => rr x n 1) (fun x => rr x n 0) 0 + q (fun x => rr x n 1) (ρ δ) 0) + 87e-9 * mu n ^ 2 + 26e-17 - …
  --> L : pa n 2 * (rr 3035 n 0 + ρ δ 3035 - rr 3035 n 0) ^ 2 - pa n 1 * (rr 3035 n 0 + ρ δ 3035 - rr 3035 n 0) ≤ …
  simp only [et,mul_ite,ite_mul,mul_zero,zero_mul,sum_ite_eq',mem_range,Nat.reduceLT,if_true,q] at P G J A
  --> P : 0 ≤ … + (ρ δ 3035 * pa n 2 * ρ δ 3035 - ρ δ 2968 * (174e-9 + 29e-9 * mu n) * ρ δ 2968)
  --> G : 2 * (∑ x ∈ range 3036, ∑ x_1 ∈ range 3036, rr x n 0 * Q x x_1 n 4 * ρ δ x_1 + (174e-9 + 29e-9 * mu n) * rr 2968 n 0 * ρ δ 2968) + 2 * ∑ x ∈ range 3036, ∑ x_1 ∈ range 3036, rr x n 1 * Q x x_1 n 0 * ρ δ x_1 + pa n 1 * ρ δ 3035 = …
  --> J : ∑ x ∈ range 3036, ∑ x_1 ∈ range 3036, rr x n 0 * Q x x_1 n 4 * rr x_1 n 0 + (174e-9 + 29e-9 * mu n) * rr 2968 n 0 * rr 2968 n 0 + 2 * ∑ x ∈ range 3036, ∑ x_1 ∈ range 3036, rr x n 1 * Q x x_1 n 0 * rr x_1 n 0 + 87e-9 * mu n ^ 2 + ∑ k ∈ range 518, Numerics.cs k n + … ≤ 1e-17
  linear_combination A+P+K+C+J+L+G
end A
end

end

section -- A.Chain


set_option autoImplicit false
noncomputable section
namespace A
open Finset Filter Topology
open scoped NNReal
open Real (exp log)
/-! Two-sided bounds on the density evolution, in the Cauchy order. -/
open Numerics (sg qt n1 n2 cx cf cN zw cL c0 ph cd go ck cw ew)
attribute [local irreducible] Finset.range
variable {σ M:ℝ} {A B:Law YY} [Good A] [Good B] {a b:Law ℝ≥0} [Good a] [Good b] {n o e:ℕ}
@[fun_prop] lemma tth {X} [TopologicalSpace X] [Sp X] {f:X→_} (m) (t:Tame f) : Tame fun x=>th e m (f x) := by simp only [th,←tsub_add_eq_max];/-> ⊢ Tame fun x => if e = 1 then m - (f x + 1) / 2 else m + 800 + ((f x + 1) / 2 - 1 + 1) -/ tame
abbrev Ca (a:Law ℝ≥0) (c:ℝ≥0) := E a fun y=>1/(1+y+c)
def Rl (σ:ℝ) (A B) := ∀m,∀c≤274e3,σ*Ca (Tl m A) c≤σ*Ca (Tl m B) c
lemma Rl.em (h:Rl σ A B) (e m c) : σ*Ca (Em e m A) c≤σ*Ca (Em e m B) c := by
  ev [Ca,Em];em j;let f (y z:YY):=σ*(la j^e*st (th e m (1599-ce j)) (y.2+z.2)/(1+y.1)/(1+z.1)*(1/(1+mg (la j) y.1 z.1+c)))
  --> j : Fin JJ
  --> ⊢ (E A fun x => E A fun x_1 => σ * (↑(la j) ^ e * ↑(st (th e m (1599 - ce j)) (x.2 + x_1.2)) / (1 + ↑x.1) / (1 + ↑x_1.1) * (1 / (1 + ↑(mg (la j) x.1 x_1.1) + ↑c)))) ≤ E B fun x => E B fun x_1 => σ * (↑(la j) ^ e * ↑(st (th e m (1599 - ce j)) (x.2 + x_1.2)) / (1 + ↑x.1) / (1 + ↑x_1.1) * (1 / (1 + ↑(mg (la j) x.1 x_1.1) + ↑c)))
  have k y:E A (f y)≤ E B (f y):=by
    refine (Eq.trans_le ?_ (mul_le_mul_of_nonneg_left (h (th e m (1599-ce j)-y.2) _ ((mg_le _ y.1 c).trans (la_le j))) (by pos:(0:ℝ)≤ la j^e/(1+y.1)/(1+c)))).trans_eq ?_
    --> ⊢ E A (f y) = ↑(la j) ^ e / (1 + ↑y.1) / (1 + ↑c) * (σ * Ca (Tl (th e m (1599 - ce j) - y.2) A) (mg (la j) y.1 c))
    all_goals ev [Ca,Tl];ec z;simp only [f,mg_coe,st,tsub_le_iff_left];fr
  refine (E_mono A k).trans (le_trans ?_ (E_mono B k));rw [E_comm A B (F:=f) (by tame)];em y z;simp only [f,mg_comm _ z.1,add_comm z.2];/-> y z : YY  ⊢ σ * (↑(la j) ^ e * ↑(st (th e m (1599 - ce j)) (y.2 + z.2)) / (1 + ↑z.1) / (1 + ↑y.1) * (1 / (1 + ↑(mg (la j) y.1 z.1) + ↑c))) ≤ σ * (↑(la j) ^ e * ↑(st (th e m (1599 - ce j)) (y.2 + z.2)) / (1 + ↑y.1) / (1 + ↑z.1) * (1 / (1 + ↑(mg (la j) y.1 z.1) + ↑c))) -/ eqr
lemma ms_Em (h:Ca (Tl 0 A) 0≤1.1) (e m) : ms (Em e m A)≤25*274e3^e := by
  trans E ηj fun _=>E (Tl 0 A) fun y=>E (Tl 0 A) fun z=>274e3^e*(1/(1+y+0))*(1/(1+z+0))
  --> ⊢ ms (Em e m A) ≤ E ηj fun x => E (Tl 0 A) fun y => E (Tl 0 A) fun z => 274e3 ^ e * (1 / (1 + ↑y + 0)) * (1 / (1 + ↑z + 0))
  · ev [ms,Em,Tl];em j y z;nth_grw 1 [st_le];grw [la_le];norm_num [st];/-> j : Fin JJ;  y z : YY  ⊢ 274000 ^ e / (1 + ↑y.1) / (1 + ↑z.1) ≤ 274000 ^ e * (1 + ↑y.1)⁻¹ * (1 + ↑z.1)⁻¹ -/ eqr
  --> ⊢ (E ηj fun x => E (Tl 0 A) fun y => E (Tl 0 A) fun z => 274e3 ^ e * (1 / (1 + ↑y + 0)) * (1 / (1 + ↑z + 0))) ≤ 25 * 274e3 ^ e
  have:0≤ Ca (Tl 0 A) 0:=by ep
  lin [ms_ηj];change _*Ca _ 0*(_*Ca _ 0)≤_;grw [h,h];field_simp;/-> ⊢ 1.1 ^ 2 * 20 ≤ 25 -/ norm_num
def Λ (c:ℝ≥0) : Law (Fin 518) := atm (fun k:Fin 518=>wn k*ex (sn k) c) id deriving Good
lemma E_Λ (c) (f:ℕ→ℝ) : E (Λ c) (f ·)=∑k∈range 518,wn k*ex (sn k) c*f k := by rw [Λ,E_atm (by unfold wn sn;pos),sum_range];/-> ⊢ ∑ i, wn ↑i * ex (sn ↑i) ↑c * f ↑(id i) = ∑ i, wn ↑i * ex (sn ↑i) ↑c * f ↑i -/ rfl
abbrev L2 (a:Law ℝ≥0) (k) := E a fun y=>ex (sn k) (1+y)
lemma Qd.lam (q:Qd) (s:|σ|=1) (a) [Good a] (c) : |σ*E (Λ c) (L2 a ·)-σ*Ca a c|≤ ms a*1e-27 := by
  rw [←mul_sub,abs_mul,s,one_mul,E_Λ,←E_const];merge;refine E_abs _ (fun y=>le_trans (le_of_eq ?_) ((q (1+y+c) (by simp [add_assoc];pos)).trans (by norm_num))) (by unfold sn;/-> ⊢ Tame fun x => ∑ i ∈ range 518, wn i * ex (exp (0.14 * ↑i - 68)) ↑c * ex (exp (0.14 * ↑i - 68)) (1 + ↑x) - 1 / (1 + ↑x + ↑c) -/ tame)
  --> y : ℝ≥0
  --> ⊢ |∑ i ∈ range 518, wn i * ex (sn i) ↑c * ex (sn i) (1 + ↑y) - 1 / (1 + ↑y + ↑c)| = |es wn (1 + ↑y + ↑c) - (1 + ↑y + ↑c)⁻¹|
  simp only [one_div,es,ex,mul_assoc,←Real.exp_add];congr! 3;/-> x✝ : ℕ;  a✝ : x✝ ∈ range 518  ⊢ 0.14 * (sn x✝ * exp (-(sn x✝ * ↑c) + -(sn x✝ * (1 + ↑y)))) = 0.14 * (sn x✝ * exp (-(sn x✝ * (1 + ↑y + ↑c)))) -/ ring_nf
def Pd (σ M:ℝ) (a) (u:ℕ→ℝ) := ∀π [Good π] c (n:ℕ),E (Λ c) (fun k=>σ*L2 π k*(Lp a (sn k)^n-u k^n))≤2e-27*ms π*M^n
lemma sg1 (h:o<2) : |sg o|=1 := by interval_cases o<;>norm_num [sg]
lemma Qd.pd (q:Qd) (s:o<2) (h:∀c,sg o*Ca a c≤ sg o*Ca b c) (i:ms a≤ M) (j:ms b≤ M) {u} (l:∀k<518,0≤ u k∧sg o*Lp b (sn k)≤ sg o*u k) : Pd (sg o) M a u := fun π _ c n=>by
  --> ⊢ (E (Λ c) fun k => sg o * L2 π ↑k * (Lp a (sn ↑k) ^ n - u ↑k ^ n)) ≤ 2e-27 * ms π * M ^ n
  have k c:sg o*Ca (pw a n) c≤ sg o*Ca (pw b n) c:=by
    induction n generalizing c with | zero=>rfl | succ n i
    --> i : ∀ (c : ℝ≥0), sg o * Ca (pw a n) c ≤ sg o * Ca (pw b n) c
    --> ⊢ sg o * Ca (pw a (n + 1)) c ≤ sg o * Ca (pw b (n + 1)) c
    have e (a b:Law ℝ≥0):sg o*Ca (conv a b) c=E a fun x=>sg o*Ca b (x+c):=by ev [Ca,conv];ec x y;push_cast;/-> x y : ℝ≥0  ⊢ sg o * (1 / (1 + (↑x + ↑y) + ↑c)) = sg o * (1 / (1 + ↑y + (↑x + ↑c))) -/ ring
    have f a b [Good a] [Good b]:Ca (conv a b) c=Ca (conv b a) c:=by ev [Ca,conv];swp a b;ec x y;/-> x y : ℝ≥0  ⊢ 1 / (1 + ↑(y + x) + ↑c) = 1 / (1 + ↑(x + y) + ↑c) -/ rw [add_comm x]
    grw [pw,e,E_mono _ fun x=>h (x+c),←e,f,e,E_mono _ fun x=>i (x+c),←e,f,pw]
  have e a [Good a] (i:ms a≤ M):|sg o*E (Λ c) (fun k=>L2 π k*Lp a (sn k)^n)-E π fun x=>sg o*Ca (pw a n) (x+c)|≤ ms π*M^n*1e-27:=by
    have:0≤ ms a:=E_pos _ (by simp);have:0≤ ms π:=E_pos _ (by simp);grw [←i];refine le_trans (le_of_eq ?_) ((q.lam (sg1 s) (conv π (pw a n)) c).trans ?_);congr 2
    --> ⊢ (sg o * E (Λ c) fun k => L2 π ↑k * Lp a (sn ↑k) ^ n) = sg o * E (Λ c) fun x => L2 (conv π (pw a n)) ↑x
    · congr 2;ext k;rw [Lp,←pw_char _ (by simp [ex]) (by simp [ex,mul_add,←Real.exp_add,add_comm]),←E_mulr];ev [L2,conv];ec x y;simp [←Real.exp_add];/-> k : Fin 518;  x y : ℝ≥0  ⊢ -(sn ↑k * (1 + ↑x)) + -(sn ↑k * ↑y) = -(sn ↑k * (1 + (↑x + ↑y))) -/ ring
    --> ⊢ (E π fun x => sg o * Ca (pw a n) (x + c)) = sg o * Ca (conv π (pw a n)) c
    · ev [Ca,conv];ec x y;push_cast;/-> x y : ℝ≥0  ⊢ sg o * (1 / (1 + ↑y + (↑x + ↑c))) = sg o * (1 / (1 + (↑x + ↑y) + ↑c)) -/ ring
    --> ⊢ ms (conv π (pw a n)) * 1e-27 ≤ ms π * ms a ^ n * 1e-27
    simp [conv]
  have:0≤ ms π:=E_pos _ (by simp);refine (E_mono _ (g:=fun k:Fin 518=>sg o*(L2 π k*Lp a (sn k)^n)-sg o*(L2 π k*Lp b (sn k)^n)) (fun k:Fin _=>?_) (.finite _) (.finite _)).trans ?_
  --> k : Fin 518  ⊢ … ≤ sg o * (L2 π ↑k * Lp a (sn ↑k) ^ n) - sg o * (L2 π ↑k * Lp b (sn ↑k) ^ n)
  · have:=sn0 k;have:0≤ L2 π k:=by ep
    have:0≤ Lp b (sn k):=by ep
    obtain ⟨_,l⟩:=l k k.2;/-> left✝ : 0 ≤ u ↑k;  l : sg o * Lp b (sn ↑k) ≤ sg o * u ↑k -/ interval_cases o<;>norm_num [sg] at l<;>linear_combination (norm:=(unfold sg;push_cast;eqr)) L2 π (‹Fin 518›)*pow_le_pow_left₀ ‹_› l n
  --> ⊢ (E (Λ c) fun k => sg o * (L2 π ↑k * Lp a (sn ↑k) ^ n) - sg o * (L2 π ↑k * Lp b (sn ↑k) ^ n)) ≤ 2e-27 * ms π * M ^ n
  lin [];/-> ⊢ ((sg o * E (Λ c) fun x => L2 π ↑x * Lp a (sn ↑x) ^ n) - sg o * E (Λ c) fun x => L2 π ↑x * Lp b (sn ↑x) ^ n) ≤ 2e-27 * ms π * M ^ n -/ linarith [abs_le.1 (e a i),abs_le.1 (e b j),E_mono π fun x=>k (x+c)]
lemma Pd.ph {u v} (h:Pd (sg o) (25*274e3^(n%2)) a u) (i:Pd (-sg o) (25*274e3^(n%2)) a v) (s:o<2) (p:ms b=1) (c m) :
    E (Λ c) (fun k=>sg o*L2 b k*(ph n o m (Lp a (sn k)) (Lp a (sn k))-ph n o m (u k) (v k)))≤1e-15 := by
  have h:=h b c;have i:=i b c;unfold Numerics.ph;split_ifs with e
  --> h : ∀ (n_1 : ℕ), (E (Λ c) fun k => sg o * L2 b ↑k * (Lp a (sn ↑k) ^ n_1 - u ↑k ^ n_1)) ≤ 2e-27 * ms b * (25 * 274e3 ^ (n % 2)) ^ n_1
  --> i : ∀ (n_1 : ℕ), (E (Λ c) fun k => -sg o * L2 b ↑k * (Lp a (sn ↑k) ^ n_1 - v ↑k ^ n_1)) ≤ 2e-27 * ms b * (25 * 274e3 ^ (n % 2)) ^ n_1
  --> e : n % 2 = 1
  --> ⊢ (E (Λ c) fun k => sg o * L2 b ↑k * ((1 - 2e-11 * ↑o) * (1 + Lp a (sn ↑k)) - (1 - 2e-11 * ↑o) * (1 + u ↑k))) ≤ 1e-15
  · have h:=h 1;norm_num [e,p] at h;lin [←mul_sub,add_sub_add_left_eq_sub,mul_left_comm _ (1-_:ℝ)];/-> h : (E (Λ c) fun k => sg o * L2 b ↑k * (Lp a (sn ↑k) - u ↑k)) ≤ 137 / 10000000000000000000000  ⊢ ((1 - 2e-11 * ↑o) * E (Λ c) fun x => sg o * L2 b ↑x * (Lp a (sn ↑x) - u ↑x)) ≤ 1e-15 -/ interval_cases o<;>push_cast<;>linarith
  --> h : ∀ (n_1 : ℕ), (E (Λ c) fun k => sg o * L2 b ↑k * (Lp a (sn ↑k) ^ n_1 - u ↑k ^ n_1)) ≤ 2e-27 * ms b * (25 * 274e3 ^ (n % 2)) ^ n_1
  --> i : ∀ (n_1 : ℕ), (E (Λ c) fun k => -sg o * L2 b ↑k * (Lp a (sn ↑k) ^ n_1 - v ↑k ^ n_1)) ≤ 2e-27 * ms b * (25 * 274e3 ^ (n % 2)) ^ n_1
  --> e : ¬n % 2 = 1;  h✝ : m = 0  ⊢ (E (Λ c) fun k => sg o * L2 b ↑k * (1 - 1)) ≤ 1e-15
  · norm_num
  --> h : ∀ (n_1 : ℕ), (E (Λ c) fun k => sg o * L2 b ↑k * (Lp a (sn ↑k) ^ n_1 - u ↑k ^ n_1)) ≤ 2e-27 * ms b * (25 * 274e3 ^ (n % 2)) ^ n_1
  --> i : ∀ (n_1 : ℕ), (E (Λ c) fun k => -sg o * L2 b ↑k * (Lp a (sn ↑k) ^ n_1 - v ↑k ^ n_1)) ≤ 2e-27 * ms b * (25 * 274e3 ^ (n % 2)) ^ n_1
  --> e : ¬n % 2 = 1;  h✝ : ¬m = 0
  --> ⊢ (E (Λ c) fun k => sg o * L2 b ↑k * (1 + Numerics.sh (exp ((1 - 1e-12) * Lp a (sn ↑k))) (exp ((1 - 1e-12) * Lp a (sn ↑k))) - (1 + Numerics.sh (exp ((1 - 1e-12) * u ↑k)) (exp ((1 - 1e-12) * v ↑k))))) ≤ 1e-15
  simp only [Nat.mod_two_not_eq_one.1 e,p,pow_zero,mul_one,neg_mul,E_neg] at h i
  --> h : ∀ (n : ℕ), (E (Λ c) fun k => sg o * L2 b ↑k * (Lp a (sn ↑k) ^ n - u ↑k ^ n)) ≤ 2e-27 * 25 ^ n
  --> i : ∀ (n : ℕ), (-E (Λ c) fun x => sg o * L2 b ↑x * (Lp a (sn ↑x) ^ n - v ↑x ^ n)) ≤ 2e-27 * 25 ^ n
  have x u v:=((((Sm.pow ((1-1e-12)*u)).add ((Sm.pow (-((1-1e-12)*u))).mul (-1))).add (((Sm.pow ((1-1e-12)*v)).add (.pow (-((1-1e-12)*v)))).mul (-1))).mul (1/2))
  --> x : ∀ (u v : ℝ), Sm (fun x => 1 / 2 * (((1 - 1e-12) * u) ^ x + -1 * (-((1 - 1e-12) * u)) ^ x + -1 * (((1 - 1e-12) * v) ^ x + (-((1 - 1e-12) * v)) ^ x))) (1 / 2 * (exp ((1 - 1e-12) * u) + -1 * exp (-((1 - 1e-12) * u)) + -1 * (exp ((1 - 1e-12) * v) + exp (-((1 - 1e-12) * v)))))
  have y (f:_→_) g (h:∀k,Sm (f k) (g k)):Sm (fun n=>E (Λ c) (f · n)) (E (Λ c) g):=by ev [Λ,atm,Sm,sum_div];/-> ⊢ HasSum (fun k => ∑ i, |wn ↑i * ex (sn ↑i) ↑c| * f (id i) k / ↑k.factorial) (∑ i, |wn ↑i * ex (sn ↑i) ↑c| * g (id i)) -/ exact hasSum_sum fun _ _=>(h _).mul _
  refine le_trans (E_congr fun k=>?_).le (((y _ _ fun k=>((x (Lp a (sn k)) (Lp a (sn k))).add ((x (u k) (v k)).mul (-1))).mul (sg o*L2 b k)).le ((Sm.pow (25:ℕ)).mul 2e-27) fun n=>?_).trans (by grw [(exp_nat _).2];/-> ⊢ 2e-27 * 2.719 ^ 25 ≤ 1e-15 -/ norm_num))
  --> k : Fin 518
  --> ⊢ … = sg o * L2 b ↑k * (1 / 2 * (exp ((1 - 1e-12) * Lp a (sn ↑k)) + -1 * exp (-((1 - 1e-12) * Lp a (sn ↑k))) + -1 * (exp ((1 - 1e-12) * Lp a (sn ↑k)) + exp (-((1 - 1e-12) * Lp a (sn ↑k))))) + -1 * (1 / 2 * (exp ((1 - 1e-12) * u ↑k) + -1 * exp (-((1 - 1e-12) * u ↑k)) + -1 * (exp ((1 - 1e-12) * v ↑k) + exp (-((1 - 1e-12) * v ↑k))))))
  · simp only [Numerics.sh,Real.exp_neg];ring
  --> h✝¹ : Pd (sg o) (25 * 274e3 ^ (n✝ % 2)) a u;  i✝ : Pd (-sg o) (25 * 274e3 ^ (n✝ % 2)) a v
  --> e : ¬n✝ % 2 = 1
  --> ⊢ (E (Λ c) fun x => sg o * L2 b ↑x * (1 / 2 * (((1 - 1e-12) * Lp a (sn ↑x)) ^ n + -1 * (-((1 - 1e-12) * Lp a (sn ↑x))) ^ n + -1 * (((1 - 1e-12) * Lp a (sn ↑x)) ^ n + (-((1 - 1e-12) * Lp a (sn ↑x))) ^ n)) + -1 * (1 / 2 * (((1 - 1e-12) * u ↑x) ^ n + -1 * (-((1 - 1e-12) * u ↑x)) ^ n + -1 * (((1 - 1e-12) * v ↑x) ^ n + (-((1 - 1e-12) * v ↑x)) ^ n))))) ≤ 2e-27 * ↑25 ^ n
  grw [←mul_le_of_le_one_left (b:=2e-27*_) (by pos) (pow_le_one₀ (a:=(1-1e-12:ℝ)) (n:=n) (by norm_num) (by norm_num)),Nat.cast_ofNat]
  --> ⊢ … ≤ (1 - 1e-12) ^ n * (2e-27 * 25 ^ n)
  obtain e|e:=n.even_or_odd;grw [←i n];rotate_left;grw [←h n]
  --> e : Odd n  ⊢ … ≤ (1 - 1e-12) ^ n * E (Λ c) fun k => sg o * L2 b ↑k * (Lp a (sn ↑k) ^ n - u ↑k ^ n)
  all_goals apply le_of_eq;simp only [←E_mul (Λ c),←E_neg (Λ c)];refine E_congr fun k=>?_;simp only [e.neg_pow,mul_pow];ring
def Aq (n o:ℕ) : Law YY := ∑i∈range 36,∑r∈range 801,|Numerics.qq n o i r*zw (n%2) i|•dirac (lp (80*i),r) deriving Good
lemma zw0 (e i) : 0< zw e i := by unfold zw Numerics.lz;/-> ⊢ 0 < exp (12.52069 / 2560 * ↑(80 * i)) / exp (12.52069 / 2560 * ↑(80 * i)) ^ e / ↑(2 ^ 29) -/ pos
lemma E_Aq (m f) : E (Tl m (Aq n o)) f=∑i∈range 36,qt n o i m*(zw (n%2) i*f (lp (80*i))) := by
  ev [Tl,Aq,qt,Nat.cast_sum,sum_mul];sc i r;/-> i : ℕ;  x✝¹ : i ∈ range 36;  r : ℕ;  x✝ : r ∈ range 801  ⊢ |↑(Numerics.qq n o i r) * zw (n % 2) i| * (↑(st m r) * f (lp (80 * i))) = ↑(if m ≤ r then Numerics.qq n o i r else 0) * (zw (n % 2) i * f (lp (80 * i))) -/ simp [abs_of_pos (zw0 ..),st_coe,mul_assoc]
lemma Aq_c (m) : Ca (Tl m (Aq n o)) 0=c0 n o m := by simp [Ca,E_Aq,c0];/-> ⊢ ∑ x ∈ range 36, ↑(qt n o x m) * (zw (n % 2) x * (lz (80 * x))⁻¹) = ∑ x ∈ range 36, ↑(qt n o x m) * (zw (n % 2) x * (Numerics.lz (80 * x))⁻¹) -/ rfl
lemma Aq_L (m k) : L2 (Tl m (Aq n o)) k=cL n o m k := by simp [L2,E_Aq];/-> ⊢ ∑ x ∈ range 36, ↑(qt n o x m) * (zw (n % 2) x * ex (sn k) (lz (80 * x))) = cL n o m k -/ rfl
lemma cvs {a b c} (N) (h:c*a+b≤ N) (f:ℕ→ℕ→ℕ) (g:ℕ→ℝ) : ∑u∈range N,(∑i∈range a,if c*i≤ u∧u< c*i+b then f i (u-c*i) else 0:ℕ)*g u=∑i∈range a,∑j∈range b,f i j*g (c*i+j) := by
  push_cast [sum_mul,ite_mul,zero_mul,←mem_Ico];rw [sum_comm];refine sum_congr rfl fun i m=>?_
  --> i : ℕ;  m : i ∈ range a
  --> ⊢ (∑ x ∈ range N, if x ∈ Ico (c * i) (c * i + b) then ↑(f i (x - c * i)) * g x else 0) = …
  rw [sum_ite_mem,inter_eq_right.2 fun u n=>by simp at m n⊢;nlinarith,sum_Ico_eq_sum_range];/-> ⊢ ∑ k ∈ range (c * i + b - c * i), ↑(f i (c * i + k - c * i)) * g (c * i + k) = … -/ simp
lemma cells (f:ℕ→ℝ→ℝ) (g:ℕ→ℝ) (h:∀j<1600,∀t,|t|≤0.00392→ f j (exp (12.52069/1600*(1599.5-j)-12.52069/JJ/2+t))+f j (exp (12.52069/1600*(1599.5-j)-12.52069/JJ/2-t))≤2*g j) :
    E ηj (fun j=>f (1599-ce j) (la j))≤20/1600*∑j∈range 1600,g j := by
  have e j:(la j:ℝ)=exp (uj j):=by rw [la,NNReal.coe_add,ly_eq (by pos)];/-> ⊢ ↑1 + (exp (uj j) - 1) = exp (uj j) -/ simp
  have s (f:ℕ→ℝ) a b:∑j∈range (b*a),f j=∑i∈range a,∑j∈range b,f (b*i+j):=by induction a<;>simp_all [mul_add,sum_range_add]
  have J:JJ=160*10^48*1600:=JJ_def;have p:0<160*10^48:=by pos
  rw [ηj,E_atm (by pos),←mul_sum];simp only [e,id,ce,uj];generalize 160*10^48=K at J p
  --> K : ℕ;  J : JJ = K * 1600;  p : 0 < K
  --> ⊢ 20 / ↑JJ * ∑ i, f (1599 - ↑i / K) (exp (12.52069 / ↑JJ * ↑↑i)) ≤ 20 / 1600 * ∑ j ∈ range 1600, g j
  rw [←sum_range fun j=>f (1599-j/K) (exp (12.52069/JJ*j)),←sum_range_reflect g];rw [J] at h⊢;grw [s,sum_le_sum (g:=fun i=>K*g (1599-i)) fun i m=>?_];rw [←mul_sum];push_cast;/-> h : ∀ j < 1600, ∀ (t : ℝ), |t| ≤ 392e-5 → f j (exp (12.52069 / 1600 * (1599.5 - ↑j) - 12.52069 / ↑(K * 1600) / 2 + t)) + f j (exp (12.52069 / 1600 * (1599.5 - ↑j) - 12.52069 / ↑(K * 1600) / 2 - t)) ≤ 2 * g j  ⊢ 20 / (↑K * 1600) * (↑K * ∑ i ∈ range 1600, g (1599 - i)) ≤ 20 / 1600 * ∑ i ∈ range 1600, g (1599 - i) -/ eqr
  --> h : ∀ j < 1600, ∀ (t : ℝ), |t| ≤ 392e-5 → f j (exp (12.52069 / 1600 * (1599.5 - ↑j) - 12.52069 / ↑(K * 1600) / 2 + t)) + f j (exp (12.52069 / 1600 * (1599.5 - ↑j) - 12.52069 / ↑(K * 1600) / 2 - t)) ≤ 2 * g j
  --> i : ℕ;  m : i ∈ range 1600
  --> ⊢ ∑ j ∈ range K, f (1599 - (K * i + j) / K) (exp (12.52069 / ↑(K * 1600) * ↑(K * i + j))) ≤ ↑K * g (1599 - i)
  rw [←mul_le_mul_iff_right₀ two_pos,two_mul];nth_rw 2 [←sum_range_reflect];grw [←sum_add_distrib,sum_le_sum (g:=fun _=>2*g (1599-i)) fun j n=>?_];simp;/-> ⊢ ↑K * (2 * g (1599 - i)) ≤ 2 * (↑K * g (1599 - i)) -/ eqr
  --> j : ℕ;  n : j ∈ range K
  --> ⊢ … + f (1599 - (K * i + (K - 1 - j)) / K) (exp (12.52069 / ↑(K * 1600) * ↑(K * i + (K - 1 - j)))) ≤ 2 * g (1599 - i)
  rw [mem_range] at m n;have:(j+0.5:ℝ)/K≤1:=div_le_one_of_le₀ (by grw [←Nat.add_one_le_of_lt n];norm_num) (by pos)
  --> m : i < 1600;  n : j < K
  convert! h (1599-i) (by omega) (12.52069/1600*((j+0.5)/K-0.5)) (abs_le.2 (by constructor<;>linarith [(by pos:(0:ℝ)≤(j+0.5)/K)])) using 4
  --> ⊢ (K * i + j) / K = i
  all_goals first|rw [Nat.mul_add_div p,Nat.div_eq_of_lt (by omega),add_zero]|(simp (disch:=omega) only [Nat.cast_add,Nat.cast_mul,Nat.cast_sub];push_cast;fr)
lemma kern (h:o<2) {x s t:ℝ} (p:0< x) (q:0< s) (l:|t|≤0.00392) : sg o*((x*exp t)^e*ex s (x*exp t))+sg o*((x*exp (-t))^e*ex s (x*exp (-t)))≤2*(sg o*(x^e*ex s x*cf e o (s*x))) := by
  have k t:(x*exp t)^e*ex s (x*exp t)=x^e*ex s x*exp (e*t-s*x*(exp t-1)):=by simp only [mul_pow,mul_assoc,ex,←Real.exp_nat_mul,←Real.exp_add];/-> ⊢ x ^ e * exp (↑e * t + -(s * (x * exp t))) = x ^ e * exp (-(s * x) + (↑e * t - s * (x * (exp t - 1)))) -/ ring_nf
  have:0< s*x:=by pos
  rw [k,k];generalize s*x=y at *;suffices sg o*(exp (e*t-y*(exp t-1))+exp (e* -t-y*(exp (-t)-1)))≤ sg o*(2*cf e o y) by linear_combination x^e*ex s x*this
  --> y : ℝ
  --> k : ∀ (t : ℝ), (x * exp t) ^ e * ex s (x * exp t) = x ^ e * ex s x * exp (↑e * t - y * (exp t - 1))
  --> this : 0 < y
  interval_cases o
  --> h : 0 < 2
  --> ⊢ sg 0 * (exp (↑e * t - y * (exp t - 1)) + exp (↑e * -t - y * (exp (-t) - 1))) ≤ sg 0 * (2 * cf e 0 y)
  · rw [cf,if_pos rfl,←Real.cosh_eq,show sg 0=1 by simp [sg]]
    --> ⊢ 1 * … ≤ 1 * (2 * Real.cosh (392e-5 * (↑e - y)))
    grw [←Real.add_one_le_exp t,←Real.add_one_le_exp (-t),←(Real.cosh_le_cosh (x:=t*(e-y))).2 (by grw [abs_mul,abs_mul,l,←le_abs_self 0.00392]),Real.cosh_eq];ring_nf;/-> ⊢ exp (↑e * t - t * y) + exp (-(↑e * t) + t * y) ≤ exp (↑e * t - t * y) + exp (-(↑e * t) + t * y) -/ rfl
  --> h : 1 < 2
  --> ⊢ sg 1 * (exp (↑e * t - y * (exp t - 1)) + exp (↑e * -t - y * (exp (-t) - 1))) ≤ sg 1 * (2 * cf e 1 y)
  rw [cf,if_neg (by simp),show sg 1=-1 by norm_num [sg]];simp only [neg_one_mul,neg_le_neg_iff]
  --> ⊢ 2 * exp (-(77e-7 * y)) ≤ exp (↑e * t - y * (exp t - 1)) + exp (↑e * -t - y * (exp (-t) - 1))
  have j a:exp (-(77e-7*y))*(a+77e-7*y+1)≤ exp a:=by grw [Real.add_one_le_exp,←Real.exp_add];/-> ⊢ exp (-(77e-7 * y) + (a + 77e-7 * y)) ≤ exp a -/ simp
  have c:Real.cosh t≤1+77e-7:=by grw [Real.cosh_le_exp_half_sq,←sq_abs,l,Real.exp_bound_div_one_sub_of_interval]<;>norm_num
  rw [Real.cosh_eq] at c;/-> c : (exp t + exp (-t)) / 2 ≤ 1 + 77e-7 -/ linear_combination j (e*t-y*(exp t-1))+j (e* -t-y*(exp (-t)-1))+2*y*exp (-(77e-7*y))*c
abbrev Ck := ∀k<518,∀e<2,∀o<2,∀u<5200,sg o*(cx u^e*ex (sn k) (cx u)*cf e o (sn k*cx u))≤ sg o*(ck e o (Numerics.ky k) u*cw e k)
lemma v1_eq (h:o<2) {p} (l:p∈range 72) (t) : Numerics.v1 n o p (min t 1601)=n1 n o p (min t 1601) := by
  have b:=min_le_right t 1601;generalize min t 1601=t at *;rw [mem_range] at l;refine ite_eq_right_iff.2 fun c=>?_
  --> l : p < 72;  b : t ≤ 1601;  c : n + o = 36 ∨ t / 801 + n % 2 = 1
  --> ⊢ Numerics.q3 ((n * 144 + o * 72 + p) * 1602 + t) = n1 n o p t
  trans Numerics.t1 n o p t;unfold Numerics.q3;/-> ⊢ Numerics.t1 (((n * 144 + o * 72 + p) * 1602 + t) / 230688) (((n * 144 + o * 72 + p) * 1602 + t) / 115344 % 2) (((n * 144 + o * 72 + p) * 1602 + t) / 1602 % 72) (((n * 144 + o * 72 + p) * 1602 + t) % 1602) = Numerics.t1 n o p t -/ congr 1<;>omega
  --> ⊢ Numerics.t1 n o p t = n1 n o p t
  rw [Numerics.t1,if_pos c];refine sum_congr rfl fun i x=>?_;rw [one_mul];refine ite_congr rfl (fun _=>?_) fun _=>rfl
  --> i : ℕ;  x : i ∈ range 36;  x✝ : i ≤ p ∧ p < i + 36
  --> ⊢ (if i ≤ p - i then Numerics.t0 n o i (p - i) t else Numerics.t0 n o (p - i) i t) = ∑ r ∈ range 801, Numerics.qq n o i r * qt n o (p - i) (t - r)
  have e i a (x:i≤ a) (y:a<36):Numerics.t0 n o i a t=∑r∈range 801,Numerics.qq n o i r*qt n o a (t-r):=(if_pos ⟨x,c⟩).trans (sum_congr rfl fun r z=>by
    --> x✝¹ : i✝ ∈ range 36;  x✝ : i✝ ≤ p ∧ p < i✝ + 36;  a : ℕ;  x : i ≤ a;  y : a < 36;  r : ℕ
    --> z : r ∈ range 801
    --> ⊢ (if t < r + 801 then Numerics.q1 ((n * 72 + o * 36 + i) * 1600 + r) * Numerics.q2 ((n * 72 + o * 36 + a) * 1602 + (t - r)) else 0) = Numerics.qq n o i r * qt n o a (t - r)
    rw [mem_range] at z;clear *-h x y z b;split_ifs;swap;/-> z : r < 801;  h✝ : ¬t < r + 801  ⊢ 0 = Numerics.qq n o i r * qt n o a (t - r) -/ (rw [qt,sum_ite_of_false (by simp;omega)];/-> ⊢ 0 = Numerics.qq n o i r * ∑ x ∈ range 801, 0 -/ simp)
    --> z : r < 801;  h✝ : t < r + 801
    --> ⊢ Numerics.q1 ((n * 72 + o * 36 + i) * 1600 + r) * Numerics.q2 ((n * 72 + o * 36 + a) * 1602 + (t - r)) = Numerics.qq n o i r * qt n o a (t - r)
    rw [Numerics.q1,Numerics.q2,if_pos (by omega)];/-> ⊢ Numerics.qq (((n * 72 + o * 36 + i) * 1600 + r) / 115200) (((n * 72 + o * 36 + i) * 1600 + r) / 57600 % 2) (((n * 72 + o * 36 + i) * 1600 + r) / 1600 % 36) (((n * 72 + o * 36 + i) * 1600 + r) % 1600) * qt (… / 115344) (((n * 72 + o * 36 + a) * 1602 + (t - r)) / 57672 % 2) (((n * 72 + o * 36 + a) * 1602 + (t - r)) / 1602 % 36) (((n * 72 + o * 36 + a) * 1602 + (t - r)) % 1602) = … -/ congr 2<;>omega)
  rw [mem_range] at x;split_ifs<;>rw [e _ _ (by omega) (by omega)];simp only [qt,mul_sum];rw [sum_comm];sc r s;/-> x : i < 36;  h✝ : ¬i ≤ p - i;  r : ℕ;  x✝¹ : r ∈ range 801;  s : ℕ;  x✝ : s ∈ range 801  ⊢ (Numerics.qq n o (p - i) s * if t - s ≤ r then Numerics.qq n o i r else 0) = Numerics.qq n o i r * if t - r ≤ s then Numerics.qq n o (p - i) s else 0 -/ simp only [mul_ite,mul_zero,ite_mul,zero_mul,tsub_le_iff_tsub_le (b:=r),mul_comm (Numerics.qq n o i r)]
lemma n2_eq (h:o<2) (m u) : n2 n o m u=(∑p∈range 72,if 50*p≤ u∧u<50*p+1600 then n1 n o p (min (th (n%2) m (u-50*p)) 1601) else 0)/2^28+(1-o) :=
  congrArg (·/2^28+(1-o)) (sum_congr rfl fun _ l=>by rw [v1_eq h l,show Numerics.th=th from rfl])
lemma v3_eq (h:o<2) (l:n<37) (m k) : Numerics.v3 n o m k=∑u∈range 5200,n2 n o m u*ck (n%2) o k u := by
  refine ite_eq_right_iff.2 fun c=>?_
  --> c : m < 1601 ∧ (m < 801 ∨ n + o = 36)
  --> ⊢ Numerics.t3 n o m k = ∑ u ∈ range 5200, n2 n o m u * ck (n % 2) o k u
  rw [Numerics.t3,if_pos c.2];refine sum_congr rfl fun i x=>?_;rw [mem_range] at x;rw [Numerics.t2,if_pos (by omega)];/-> i : ℕ;  x : i < 5200  ⊢ n2 ((((n + 37 * (1 - o)) * 1601 + m) * 5200 + i) / 8325200 % 37) (1 - (((n + 37 * (1 - o)) * 1601 + m) * 5200 + i) / 308032400) ((((n + 37 * (1 - o)) * 1601 + m) * 5200 + i) / 5200 % 1601) ((((n + 37 * (1 - o)) * 1601 + m) * 5200 + i) % 5200) * Numerics.cj (((n % 2 * 2 + o) * 128 + k) * 5200 + i) = n2 n o m i * ck (n % 2) o k i -/ congr 2<;>omega
lemma Ck.le (K:Ck) (v:n<37) (h:o<2) (m k) (l:k<518) : 0≤ cN n o m k∧sg o*Lp (Em (n%2) m (Aq n o)) (sn k)≤ sg o*cN n o m k := by
  have:0< cw (n%2) k:=by unfold cw Numerics.sn;/-> ⊢ 0 < 1 / (↑(2 ^ 29) * (min (exp (0.14 * ↑k - 68)) 7 / 4 + 15e-4) ^ (n % 2)) -/ pos
  refine ⟨by unfold cN;pos,?_⟩;let g (x:ℝ):=sg o*(x^(n%2)*ex (sn k) x);let N p j:=n1 n o p (min (th (n%2) m j) 1601)
  --> ⊢ sg o * Lp (Em (n % 2) m (Aq n o)) (sn k) ≤ sg o * cN n o m k
  refine le_trans (le_of_eq ?_) ((cells (fun j x=>∑p∈range 72,N p j*(g (x/lz (80*p))/2^58)) (fun j=>∑p∈range 72,N p j*(sg o*(ck (n%2) o (Numerics.ky k) (50*p+j)*cw (n%2) k)/2^58)) fun j a t b=>?_).trans ?_)
  --> ⊢ … = E ηj fun j => ∑ p ∈ range 72, ↑(N p (1599 - ce j)) * (g (↑(la j) / lz (80 * p)) / 2 ^ 58)
  · ev [Lp,Em];ec j;simp only [N,n1];rw [cvs 72 le_rfl fun i a=>∑r∈range 801,Numerics.qq n o i r*qt n o a (_-r)]
    --> j : Fin JJ
    --> ⊢ (E (Aq n o) fun x => E (Aq n o) fun x_1 => sg o * (↑(la j) ^ (n % 2) * ↑(st (th (n % 2) m (1599 - ce j)) (x.2 + x_1.2)) / (1 + ↑x.1) / (1 + ↑x_1.1) * ex (sn k) ↑(mg (la j) x.1 x_1.1))) = ∑ i ∈ range 36, ∑ j_1 ∈ range 36, ↑(∑ r ∈ range 801, Numerics.qq n o i r * qt n o j_1 (min (th (n % 2) m (1599 - ce j)) 1601 - r)) * (g (↑(la j) / lz (80 * (1 * i + j_1))) / 2 ^ 58)
    ev [Aq,qt,Nat.cast_sum,mul_sum,sum_mul,abs_mul,Nat.abs_cast,abs_of_pos (zw0 ..)];sc i;rw [sum_comm];sc a;refine sum_congr rfl fun r x=>sum_congr rfl fun s y=>?_;rw [mem_range] at x y
    --> i : ℕ;  x✝¹ : i ∈ range 36;  a : ℕ;  x✝ : a ∈ range 36;  r : ℕ;  x : r < 801;  s : ℕ;  y : s < 801
    --> ⊢ ↑(Numerics.qq n o i r) * zw (n % 2) i * (↑(Numerics.qq n o a s) * zw (n % 2) a * (sg o * (↑(la j) ^ (n % 2) * ↑(st (th (n % 2) m (1599 - ce j)) (r + s)) / (1 + ↑(lp (80 * i))) / (1 + ↑(lp (80 * a))) * ex (sn k) ↑(mg (la j) (lp (80 * i)) (lp (80 * a)))))) = ↑(Numerics.qq n o i r * if … - r ≤ s then Numerics.qq n o a s else 0) * (g (↑(la j) / lz (80 * (1 * i + a))) / 2 ^ 58)
    have:=lz0 (80*i);have:=lz0 (80*a);push_cast [lp_eq,add_sub_cancel,g,zw,one_mul,Nat.mul_add,lz_add,show Numerics.lz=lz from rfl,div_pow,mul_pow];generalize ex _ _=z;/-> this✝ : 0 < lz (80 * i);  this : 0 < lz (80 * a);  z : ℝ  ⊢ (long) -/ split_ifs<;>first|omega|fr
  --> j : ℕ;  a : j < 1600;  t : ℝ;  b : |t| ≤ 392e-5
  --> ⊢ ∑ p ∈ range 72, ↑(N p j) * (g (exp (12.52069 / 1600 * (1599.5 - ↑j) - 12.52069 / ↑JJ / 2 + t) / lz (80 * p)) / 2 ^ 58) + ∑ p ∈ range 72, ↑(N p j) * (g (exp (12.52069 / 1600 * (1599.5 - ↑j) - 12.52069 / ↑JJ / 2 - t) / lz (80 * p)) / 2 ^ 58) ≤ 2 * ∑ p ∈ range 72, ↑(N p j) * (sg o * (↑(ck (n % 2) o (Numerics.ky k) (50 * p + j)) * cw (n % 2) k) / 2 ^ 58)
  · rw [←sum_add_distrib,mul_sum];refine sum_le_sum fun p i=>?_;rw [mem_range] at i
    --> p : ℕ;  i : p < 72  ⊢ … + … ≤ 2 * (↑(N p j) * …)
    have e t:exp (12.52069/1600*(1599.5-j)-12.52069/JJ/2+t)/lz (80*p)=cx (50*p+j)*exp t:=by push_cast [lz,cx,←Real.exp_add,←Real.exp_sub,JJ_def];/-> ⊢ exp (12.52069 / 1600 * (1599.5 - ↑j) - 12.52069 / 256000000000000000000000000000000000000000000000000000 / 2 + t - 12.52069 / 2560 * (80 * ↑p)) = exp (12.52069 / 1600 * (1599.5 - (50 * ↑p + ↑j)) - 1252069e-55 / 5120 + t) -/ ring_nf
    grw [sub_eq_add_neg _ t,e,e,←K k l _ (by omega) o h _ (by omega)];/-> ⊢ ↑(N p j) * (g (cx (50 * p + j) * exp t) / 2 ^ 58) + ↑(N p j) * (g (cx (50 * p + j) * exp (-t)) / 2 ^ 58) ≤ 2 * (↑(N p j) * (sg o * (cx (50 * p + j) ^ (n % 2) * ex (sn k) (cx (50 * p + j)) * cf (n % 2) o (sn k * cx (50 * p + j))) / 2 ^ 58)) -/ linear_combination N p j/2^58*kern (e:=n%2) (x:=cx (50*p+j)) h (Real.exp_pos _) (sn0 k) b
  --> ⊢ 20 / 1600 * ∑ j ∈ range 1600, ∑ p ∈ range 72, ↑(N p j) * (sg o * (↑(ck (n % 2) o (Numerics.ky k) (50 * p + j)) * cw (n % 2) k) / 2 ^ 58) ≤ sg o * cN n o m k
  rw [sum_comm,←cvs 5200 le_rfl N fun u=>sg o*(ck (n%2) o (Numerics.ky k) u*cw (n%2) k)/2^58];delta cN;rw [v3_eq h v,Nat.cast_sum];simp only [sum_mul,sum_div,mul_sum];sm u
  --> u : ℕ;  x✝ : u ∈ range 5200
  --> ⊢ 20 / 1600 * (↑(∑ i ∈ range 72, if 50 * i ≤ u ∧ u < 50 * i + 1600 then N i (u - 50 * i) else 0) * (sg o * (↑(ck (n % 2) o (Numerics.ky k) u) * cw (n % 2) k) / 2 ^ 58)) ≤ sg o * (↑(n2 n o m u * ck (n % 2) o (Numerics.ky k) u) * cw (n % 2) k * 20 / 1600 / ↑(2 ^ 30))
  have r (a:ℕ):sg o*a≤ sg o*(2^28*(a/2^28+(1-o):ℕ)):=by clear *-h;interval_cases o<;>norm_num [sg]<;>norm_cast<;>omega
  rw [n2_eq h];have r:=r (∑i∈range 72,if 50*i≤ u∧u<50*i+1600 then N i (u-50*i) else 0)
  --> r : sg o * ↑(∑ i ∈ range 72, if 50 * i ≤ u ∧ u < 50 * i + 1600 then N i (u - 50 * i) else 0) ≤ sg o * (2 ^ 28 * ↑((∑ i ∈ range 72, if 50 * i ≤ u ∧ u < 50 * i + 1600 then N i (u - 50 * i) else 0) / 2 ^ 28 + (1 - o)))
  --> ⊢ … ≤ sg o * (↑(((∑ p ∈ range 72, if 50 * p ≤ u ∧ u < 50 * p + 1600 then n1 n o p (min (th (n % 2) m (u - 50 * p)) 1601) else 0) / 2 ^ 28 + (1 - o)) * ck (n % 2) o (Numerics.ky k) u) * cw (n % 2) k * 20 / 1600 / ↑(2 ^ 30))
  rw [Nat.cast_mul];/-> ⊢ … ≤ sg o * (↑… * ↑(ck (n % 2) o (Numerics.ky k) u) * cw (n % 2) k * 20 / 1600 / ↑(2 ^ 30)) -/ linear_combination 20/1600/2^58*ck (n%2) o (Numerics.ky k) u*cw (n%2) k*r
lemma go_le (m) (c:ℝ≥0) (i) (h:i≤518) : go n o m i≤0∧ex (sn (518-i)) c*go n o m i≤∑k∈Ico (518-i) 518,wn k*ex (sn k) c*cd n o m k (ph n o m (cN n o m k) (cN n (1-o) m k)) := by
  induction i with | zero=>rw [go];simp | succ i r
  --> r : i ≤ 518 → go n o m i ≤ 0 ∧ ex (sn (518 - i)) ↑c * go n o m i ≤ ∑ k ∈ Ico (518 - i) 518, wn k * ex (sn k) ↑c * cd n o m k (ph n o m (cN n o m k) (cN n (1 - o) m k))
  --> h : i + 1 ≤ 518
  --> ⊢ go n o m (i + 1) ≤ 0 ∧ ex (sn (518 - (i + 1))) ↑c * go n o m (i + 1) ≤ ∑ k ∈ Ico (518 - (i + 1)) 518, …
  obtain ⟨a,b⟩:=r (by omega);rw [go,if_neg (by simp),sum_eq_sum_Ico_succ_bot (by omega),show 518-(i+1)+1=518-i by omega,Nat.add_sub_cancel];use min_le_left ..
  --> a : go n o m i ≤ 0
  --> b : ex (sn (518 - i)) ↑c * go n o m i ≤ ∑ k ∈ Ico (518 - i) 518, wn k * ex (sn k) ↑c * cd n o m k (ph n o m (cN n o m k) (cN n (1 - o) m k))
  --> ⊢ ex (sn (518 - (i + 1))) ↑c * min 0 (go n o m i + Numerics.wn (518 - (i + 1)) * cd n o m (518 - (i + 1)) (ph n o m (cN n o m (518 - (i + 1))) (cN n (1 - o) m (518 - (i + 1))))) ≤ wn (518 - (i + 1)) * ex (sn (518 - (i + 1))) ↑c * cd n o m (518 - (i + 1)) (ph n o m (cN n o m (518 - (i + 1))) (cN n (1 - o) m (518 - (i + 1)))) + ∑ k ∈ Ico (518 - i) 518, …
  grw [←b,min_le_right,show Numerics.wn=wn from rfl];/-> ⊢ ex (sn (518 - (i + 1))) ↑c * (go n o m i + wn (518 - (i + 1)) * …) ≤ … + ex (sn (518 - i)) ↑c * go n o m i -/ nlinarith only [a,show ex (sn (518-i)) c≤ ex (sn (518-(i+1))) c by unfold ex sn;gcongr;/-> ⊢ i ≤ i + 1 -/ simp]
def Cg.W (Z:Cg) (n) := if n%2=1 then Z.AA (n-1) else Z.BB n
variable {Z:Cg}
instance : Good (Z.W n) := by unfold Cg.W;/-> ⊢ Good (if n % 2 = 1 then Z.AA (n - 1) else Z.BB n) -/ split_ifs<;>infer_instance
lemma ms_W (m) : ms (Tl m (Z.W n))≤1e9 := by
  trans ms (Z.W n);ev [ms,Tl];em y;/-> y : YY  ⊢ ↑(st m y.2) * 1 ≤ 1 -/ simp only [mul_one,st_le]
  --> ⊢ ms (Z.W n) ≤ 1e9
  unfold Cg.W;split_ifs;norm_num [Cg.AA];/-> h✝ : ¬n % 2 = 1  ⊢ ms (Z.BB n) ≤ 1e9 -/ exact Z.ms_BB
lemma lpW (h:n<36) (i:o<2) {m} (l:m≤800) (k) : sg o*L2 (Tl m (Z.W (n+1))) k≤ sg o*L2 (T Z.μ) k*ph n o m (Lp (Em (n%2) m (Z.W n)) (sn k)) (Lp (Em (n%2) m (Z.W n)) (sn k)) := by
  simp only [L2,Lp1];lift sn k to ℝ≥0 using (sn0 k).le with s;obtain e|e:=n.mod_two_eq_zero_or_one<;>simp [ph,Cg.W,e,Nat.add_mod n]
  --> s : ℝ≥0;  e : n % 2 = 0
  --> ⊢ sg o * (exp (-↑s) * Lp (Tl m (Z.AA n)) ↑s) ≤ if m = 0 then sg o * (exp (-↑s) * Lp (T Z.μ) ↑s) else sg o * (exp (-↑s) * Lp (T Z.μ) ↑s) * (1 + Numerics.sh (exp ((1 - 1e-12) * Lp (Em 0 m (Z.BB n)) ↑s)) (exp ((1 - 1e-12) * Lp (Em 0 m (Z.BB n)) ↑s)))
  · rw [Z.lpA (by omega),Numerics.sh,Real.exp_neg (_*_)];/-> ⊢ sg o * (exp (-↑s) * (Lp (T Z.μ) ↑s * if m = 0 then 1 else 1 - …⁻¹)) ≤ if m = 0 then sg o * (exp (-↑s) * Lp (T Z.μ) ↑s) else sg o * (exp (-↑s) * Lp (T Z.μ) ↑s) * (1 + (exp … - 1 / exp ((1 - 1e-12) * Lp (Em 0 m (Z.BB n)) ↑s) - exp ((1 - 1e-12) * Lp (Em 0 m (Z.BB n)) ↑s) - 1 / exp ((1 - 1e-12) * Lp (Em 0 m (Z.BB n)) ↑s)) / 2) -/ split_ifs<;>eqr
  --> s : ℝ≥0;  e : n % 2 = 1
  --> ⊢ sg o * (exp (-↑s) * Lp (Tl m (Z.BB (n + 1))) ↑s) ≤ sg o * (exp (-↑s) * Lp (T Z.μ) ↑s) * ((1 - 2e-11 * ↑o) * (1 + Lp (Em 1 m (Z.AA (n - 1))) ↑s))
  obtain _|n:=n;/-> h : 0 < 36;  e : 0 % 2 = 1  ⊢ sg o * (exp (-↑s) * Lp (Tl m (Z.BB (0 + 1))) ↑s) ≤ sg o * (exp (-↑s) * Lp (T Z.μ) ↑s) * ((1 - 2e-11 * ↑o) * (1 + Lp (Em 1 m (Z.AA (0 - 1))) ↑s)) -/ omega
  --> h : n + 1 < 36;  e : (n + 1) % 2 = 1
  --> ⊢ sg o * (exp (-↑s) * Lp (Tl m (Z.BB (n + 1 + 1))) ↑s) ≤ sg o * (exp (-↑s) * Lp (T Z.μ) ↑s) * ((1 - 2e-11 * ↑o) * (1 + Lp (Em 1 m (Z.AA (n + 1 - 1))) ↑s))
  obtain ⟨κ,a,b,-,c⟩:=Z.lpB (n:=n) (by omega) s l;rw [c,Nat.add_sub_cancel];have p a [Good a]:0≤ Lp a s:=by ep
  --> κ : ℝ;  a : 1 - 2e-11 ≤ κ;  b : κ ≤ 1
  --> c : Lp (Tl m (Z.BB (n + 2))) ↑s = Lp (T Z.μ) ↑s * (κ * (1 + Lp (Em 1 m (Z.AA n)) ↑s))
  --> ⊢ sg o * (exp (-↑s) * (Lp (T Z.μ) ↑s * (κ * (1 + Lp (Em 1 m (Z.AA n)) ↑s)))) ≤ sg o * (exp (-↑s) * Lp (T Z.μ) ↑s) * ((1 - 2e-11 * ↑o) * (1 + Lp (Em 1 m (Z.AA n)) ↑s))
  have:0≤ exp (-s)*Lp (T Z.μ) s*(1+Lp (Em 1 m (Z.AA n)) s):=by pos
  interval_cases o<;>push_cast [sg]<;>nlinarith only [a,b,this]
variable (q:Qd) (K:Ck) (s:Sl (T Z.μ-Ld.l) (fun _=>1) 18e-10) (C:∀n<37,∀o<2,c0 n o 0≤1.1)
include q K C in
lemma pdW (l:n<37) (h:∀o<2,Rl (sg o) (Z.W n) (Aq n o)) (i:o<2) (m) : Pd (sg o) (25*274e3^(n%2)) (Em (n%2) m (Z.W n)) (cN n o m) :=
  q.pd i ((h o i).em _ m) (ms_Em (le_trans (by simpa [sg,←Aq_c] using h 0 two_pos 0 0) (C n l 0 two_pos)) ..) (ms_Em (Aq_c 0▸C n l o i) ..) (K.le l i m)
include C in
lemma ms_Aq (l:n<37) (i:o<2) (m) : ms (Tl m (Aq n o))≤4e6 := by
  trans 2.719^15*Ca (Tl 0 (Aq n o)) 0;swap;grw [Aq_c,C n l o i];/-> ⊢ 2.719 ^ 15 * 1.1 ≤ 4e6 -/ norm_num
  --> ⊢ ms (Tl m (Aq n o)) ≤ 2.719 ^ 15 * Ca (Tl 0 (Aq n o)) 0
  ev [ms,Ca,Tl,Aq,mul_sum];refine sum_le_sum fun i h=>?_;sm r;have:=lz0 (80*i)
  --> i : ℕ;  h : i ∈ range 36;  r : ℕ;  x✝ : r ∈ range 801;  this : 0 < lz (80 * i)
  --> ⊢ |↑(Numerics.qq n o i r) * zw (n % 2) i| * (↑(st m r) * 1) ≤ 2.719 ^ 15 * (|↑(Numerics.qq n o i r) * zw (n % 2) i| * (↑(st 0 r) * (1 / (1 + ↑(lp (80 * i)) + ↑0))))
  grw [st_le,←(exp_nat _).2,←show lz (80*i)≤ exp (15:ℕ) by grw [lz,mem_range_le h];norm_num];simp [st];/-> ⊢ ↑(Numerics.qq n o i r) * |zw (n % 2) i| ≤ lz (80 * i) * (↑(Numerics.qq n o i r) * |zw (n % 2) i| * (lz (80 * i))⁻¹) -/ eqr
include q K C s in
theorem chain (G:∀m<801,∀n<36,∀o<2,o=1∧c0 (n+1) o m≤0∨ 0≤ go n o m 518) (n) (l:n<37) : ∀o<2,Rl (sg o) (Z.W n) (Aq n o) := by
  induction n with | zero=>simp [Rl,Ca,Tl,Aq,Cg.W,Cg.BB,Numerics.qq] | succ n r
  --> r : n < 37 → ∀ o < 2, Rl (sg o) (Z.W n) (Aq n o);  l : n + 1 < 37
  --> ⊢ ∀ o < 2, Rl (sg o) (Z.W (n + 1)) (Aq (n + 1) o)
  intro o i m c b;obtain h|h:=lt_or_ge 800 m
  --> o : ℕ;  i : o < 2;  m : ℕ;  c : ℝ≥0;  b : c ≤ 274e3;  h : 800 < m
  --> ⊢ sg o * Ca (Tl m (Z.W (n + 1))) c ≤ sg o * Ca (Tl m (Aq (n + 1) o)) c
  · rw [Ca,Ca,E_Aq,sum_eq_zero fun _ _=>by rw [qt,sum_ite_of_false (by simp;omega)];simp];unfold Cg.W
    --> ⊢ (sg o * E (Tl m (if (n + 1) % 2 = 1 then Z.AA (n + 1 - 1) else Z.BB (n + 1))) fun y => 1 / (1 + ↑y + ↑c)) ≤ sg o * 0
    split_ifs<;>simp [Tl,Cg.AA,Cg.BB,st,((Dm.h _).2.1.trans_lt h).not_ge,((Nat.sub_le ..).trans_lt h).not_ge]
  --> o : ℕ;  i : o < 2;  m : ℕ;  c : ℝ≥0;  b : c ≤ 274e3;  h : m ≤ 800
  --> ⊢ sg o * Ca (Tl m (Z.W (n + 1))) c ≤ sg o * Ca (Tl m (Aq (n + 1) o)) c
  obtain ⟨rfl,g⟩|g:=G m (by omega) n (by omega) o i
  --> i : 1 < 2;  g : c0 (n + 1) 1 m ≤ 0
  --> ⊢ sg 1 * Ca (Tl m (Z.W (n + 1))) c ≤ sg 1 * Ca (Tl m (Aq (n + 1) 1)) c
  · refine mul_le_mul_of_nonpos_left (le_trans (le_trans ?_ g) (by ep)) (by norm_num [sg]);rw [←Aq_c];unfold Ca;em y;gcongr;/-> y : ℝ≥0  ⊢ 0 ≤ c -/ simp
  --> g : 0 ≤ go n o m 518
  have p o i:=pdW (o:=o) q K C (by omega) (r (by omega)) i m
  --> p : ∀ o < 2, Pd (sg o) (25 * 274e3 ^ (n % 2)) (Em (n % 2) m (Z.W n)) (cN n o m)
  have a1:=(p o i).ph (by convert p (1-o) (by omega);interval_cases o<;>norm_num [sg]) i (ms_T Z.μ) c m
  --> a1 : (E (Λ c) fun k => sg o * L2 (T Z.μ) ↑k * (ph n o m (Lp (Em (n % 2) m (Z.W n)) (sn ↑k)) (Lp (Em (n % 2) m (Z.W n)) (sn ↑k)) - ph n o m (cN n o m ↑k) (cN n (1 - o) m ↑k))) ≤ 1e-15
  have a2:=abs_le.1 (q.lam (sg1 i) (Tl m (Z.W (n+1))) c);have a3:=abs_le.1 (q.lam (sg1 i) (Tl m (Aq (n+1) o)) c)
  --> a2 : -(ms (Tl m (Z.W (n + 1))) * 1e-27) ≤ (sg o * E (Λ c) fun x => L2 (Tl m (Z.W (n + 1))) ↑x) - sg o * Ca (Tl m (Z.W (n + 1))) c ∧ (sg o * E (Λ c) fun x => L2 (Tl m (Z.W (n + 1))) ↑x) - sg o * Ca (Tl m (Z.W (n + 1))) c ≤ ms (Tl m (Z.W (n + 1))) * 1e-27
  --> a3 : -(ms (Tl m (Aq (n + 1) o)) * 1e-27) ≤ (sg o * E (Λ c) fun x => L2 (Tl m (Aq (n + 1) o)) ↑x) - sg o * Ca (Tl m (Aq (n + 1) o)) c ∧ (sg o * E (Λ c) fun x => L2 (Tl m (Aq (n + 1) o)) ↑x) - sg o * Ca (Tl m (Aq (n + 1) o)) c ≤ ms (Tl m (Aq (n + 1) o)) * 1e-27
  let P k:=ph n o m (cN n o m k) (cN n (1-o) m k)
  have a4:0≤ E (Λ c) fun k=>cd n o m k (P k):=by rw [E_Λ c fun k=>cd n o m k (P k),range_eq_Ico];/-> ⊢ 0 ≤ ∑ k ∈ Ico 0 518, wn k * ex (sn k) ↑c * cd n o m k (P k) -/ exact le_trans (by pos) (go_le m c 518 le_rfl).2
  have a5:15e-16≤ E (Λ c) fun k=>if k.1=390 then 1e-7 else 0:=by
    have a:sn 390≤3e-6:=by grw [sn,show _-_≤-((13:ℕ):ℝ) by norm_num,Real.exp_neg,←(exp_nat _).1];/-> ⊢ (2.718 ^ 13)⁻¹ ≤ 3e-6 -/ norm_num
    have d:8e-7≤ sn 390:=by grw [sn,←show -((14:ℕ):ℝ)≤_-_ by norm_num,Real.exp_neg,(exp_nat _).2];/-> ⊢ 8e-7 ≤ (2.719 ^ 14)⁻¹ -/ norm_num
    have:=Real.add_one_le_exp (-(sn 390*c));nth_grw 1 [a,b] at this;rw [E_Λ c fun k=>if k=390 then 1e-7 else 0];simp [wn] at this⊢;/-> this : 1 ≤ 3e-6 * 274e3 + exp (-(sn 390 * ↑c))  ⊢ 15e-16 ≤ 0.14 * sn 390 * ex (sn 390) ↑c * 1e-7 -/ nlinarith only [this,d]
  refine le_of_sub_nonpos (le_trans ?_ (sub_nonpos.2 (E_mono (Λ c) (f:=fun k:Fin 518=>sg o*L2 (Tl m (Z.W (n+1))) k+cd n o m k (P k)+if k.1=390 then 1e-7 else 0)
    (g:=fun k:Fin 518=>sg o*L2 (Tl m (Aq (n+1) o)) k+_) (fun k=>?_) (.finite _) (.finite _)|>.trans ((E_add ..).trans_le (add_le_add le_rfl a1)))))
  --> ⊢ sg o * Ca (Tl m (Z.W (n + 1))) c - sg o * Ca (Tl m (Aq (n + 1) o)) c ≤ (E (Λ c) fun k => sg o * L2 (Tl m (Z.W (n + 1))) ↑k + cd n o m (↑k) (P ↑k) + if ↑k = 390 then 1e-7 else 0) - ((E (Λ c) fun k => sg o * L2 (Tl m (Aq (n + 1) o)) ↑k) + 1e-15)
  · rw [E_add,E_add,E_mul,E_mul];/-> ⊢ … ≤ (((sg o * E (Λ c) fun k => L2 (Tl m (Z.W (n + 1))) ↑k) + E (Λ c) fun k => cd n o m (↑k) (P ↑k)) + E (Λ c) fun k => if ↑k = 390 then 1e-7 else 0) - ((sg o * E (Λ c) fun k => L2 (Tl m (Aq (n + 1) o)) ↑k) + 1e-15) -/ linarith [ms_W (Z:=Z) (n:=n+1) m,ms_Aq C l i m]
  --> k : Fin 518
  --> ⊢ (sg o * L2 (Tl m (Z.W (n + 1))) ↑k + cd n o m (↑k) (P ↑k) + if ↑k = 390 then 1e-7 else 0) ≤ sg o * L2 (Tl m (Aq (n + 1) o)) ↑k + sg o * L2 (T Z.μ) ↑k * (ph n o m (Lp (Em (n % 2) m (Z.W n)) (sn ↑k)) (Lp (Em (n % 2) m (Z.W n)) (sn ↑k)) - ph n o m (cN n o m ↑k) (cN n (1 - o) m ↑k))
  grw [lpW (by omega) i h,cd,Aq_L,←FF s k,←abs_mul,←show ∀x,|sg o*x|=|x| by simp [sg1 i],←le_abs_self];unfold P;eqr
abbrev PF (l x y z:ℝ≥0) := l/pz l (x,y,z)
include s in
lemma pf_le (m:ms Ld.l=1) (l) : tri (PF l) Ld.l Ld.l Ld.l-54e-10≤ tri (PF l) (T Z.μ) (T Z.μ) (T Z.μ) := by
  have y:Sy (PF l):=by unfold PF pz;constructor<;>intros;tame;ring;/-> ⊢ ↑l / ((1 + ↑(x✝, y✝, z✝).1) * (1 + ↑(x✝, y✝, z✝).2.1) * (1 + ↑(x✝, y✝, z✝).2.2) + ↑l) = ↑l / ((1 + ↑(x✝, z✝, y✝).1) * (1 + ↑(x✝, z✝, y✝).2.1) * (1 + ↑(x✝, z✝, y✝).2.2) + ↑l) -/ ring
  have k a b [Good a] [Good b] (i:ms a=1) (j:ms b=1):-18e-10≤ tri (PF l) a b (T Z.μ-Ld.l):=by
    unfold tri PF pz;refine neg_le_of_abs_le ((E_abs a fun x=>E_abs b (g:=fun _=>18e-10) fun y=>?_).trans (by simp [i,j]))
    --> x y : ℝ≥0
    --> ⊢ |E (T Z.μ - Ld.l) fun z => ↑l / ((1 + ↑(x, y, z).1) * (1 + ↑(x, y, z).2.1) * (1 + ↑(x, y, z).2.2) + ↑l)| ≤ 18e-10
    exact ((s.frac (z:=l/(1+x)/(1+y)) (by pos) le_rfl).mono (fun _=>by fr) le_rfl).le
  have n:=ms_T Z.μ;simp only [tri3] at k;/-> n : ms (T Z.μ) = 1;  k : ∀ (a b : Law ℝ≥0) [Good a] [Good b], ms a = 1 → ms b = 1 → -18e-10 ≤ tri (PF l) a b (T Z.μ) - tri (PF l) a b Ld.l -/ linarith [k _ _ m m,k _ _ n n,k _ _ n m,y.r (T Z.μ) Ld.l (T Z.μ),y.r (T Z.μ) Ld.l Ld.l,y.l (T Z.μ) Ld.l Ld.l]
lemma vw1 (j) : vw j≤1 := by linarith [vw_le j]
lemma saw (P:ℕ→ℝ) (p:0≤ P 0) (m:Monotone P) (c:∀n,(1-13/JJ)*(P (n+1)-P n)≤ P (n+1+1)-P (n+1)) (t:P (JJ+1)-P JJ≤13/JJ*P JJ) : E ηj (fun j=>j/JJ*P j)-263e-8*(P JJ+P 0)≤ E ηj fun j=>vw j*P j := by
  let r n:ℕ:=(min n (1599*160*10^48)+160*10^48)%(320*10^48)
  let D (x:ℝ):=(857*10^97-x*(320*10^48+1-x)/2)/JJ;let g (x:ℝ):=(x-x^3)/6+0.1;let G (x:ℝ):=4096*10^147/JJ*g (x/(160*10^48)-1)
  have o n:0≤ G (r n)∧G (r n)≤4096*10^147/JJ*0.1642:=by
    have:(r n:ℝ)≤320*10^48:=by grw [show r n≤320*10^48 by unfold r;omega];/-> ⊢ ↑(320 * 10 ^ 48) ≤ 320 * 10 ^ 48 -/ norm_num
    have a:(0:ℝ)≤ r n/(160*10^48):=by linarith only [(r n).cast_nonneg (α:=ℝ)]
    have b:(0:ℝ)≤2-r n/(160*10^48):=by linarith
    unfold G g;generalize (r n/(160*10^48):ℝ)=x at a b;refine ⟨mul_nonneg (by pos) ?_,mul_le_mul_of_nonneg_left ?_ (by pos)⟩
    --> x : ℝ;  a : 0 ≤ x;  b : 0 ≤ 2 - x  ⊢ 0 ≤ (x - 1 - (x - 1) ^ 3) / 6 + 0.1
    all_goals linarith [(by pos:0≤(2-x+0.1546)*(x-0.4227)^2),(by pos:0≤(x+0.1546)*(x-1.5773)^2)]
  have k n (l:n≤ JJ):∑i∈range n,(i/JJ-vw (.ofNat _ i))*P i≤1e-7*JJ*P 0+(D (r n)+10^43)*P n+G (r n)*(P (n+1)-P n):=by
    induction n with | zero=>rw [sum_range_zero];norm_num [D,G,g,r,JJ_def];linarith [m zero_le_one] | succ n i
    --> i : n ≤ JJ → ∑ i ∈ range n, (↑i / ↑JJ - vw (Fin.ofNat JJ i)) * P i ≤ 1e-7 * ↑JJ * P 0 + (D ↑(r n) + 10 ^ 43) * P n + G ↑(r n) * (P (n + 1) - P n)
    --> l : n + 1 ≤ JJ
    --> ⊢ ∑ i ∈ range (n + 1), … ≤ 1e-7 * ↑JJ * P 0 + (D ↑(r (n + 1)) + 10 ^ 43) * P (n + 1) + G ↑(r (n + 1)) * (P (n + 1 + 1) - P (n + 1))
    suffices n/JJ-vw (.ofNat _ n)+D (r n)≤ D (r (n+1))∧G (r n)+13/JJ*(4096*10^147/JJ*0.1642)≤ D (r (n+1))+10^43+G (r (n+1)) by
      --> this : ↑n / ↑JJ - vw (Fin.ofNat JJ n) + D ↑(r n) ≤ D ↑(r (n + 1)) ∧ G ↑(r n) + 13 / ↑JJ * (4096 * 10 ^ 147 / ↑JJ * 0.1642) ≤ D ↑(r (n + 1)) + 10 ^ 43 + G ↑(r (n + 1))
      obtain ⟨a,b⟩:=this;have:=p.trans (m n.zero_le);have:0≤ P (n+1)-P n:=sub_nonneg.2 (m n.le_succ);obtain ⟨_,o⟩:=o (n+1);rw [sum_range_succ];clear_value G D
      --> a : ↑n / ↑JJ - vw (Fin.ofNat JJ n) + D ↑(r n) ≤ D ↑(r (n + 1))
      --> b : G ↑(r n) + 13 / ↑JJ * (4096 * 10 ^ 147 / ↑JJ * 0.1642) ≤ D ↑(r (n + 1)) + 10 ^ 43 + G ↑(r (n + 1))
      --> left✝ : 0 ≤ G ↑(r (n + 1));  o : G ↑(r (n + 1)) ≤ 4096 * 10 ^ 147 / ↑JJ * 0.1642
      --> ⊢ ∑ x ∈ range n, (↑x / ↑JJ - vw (Fin.ofNat JJ x)) * P x + (↑n / ↑JJ - vw (Fin.ofNat JJ n)) * P n ≤ …
      linear_combination i (by omega)+P n*a+(P (n+1)-P n)*(b+13/JJ*o)+G (r (n+1))*c n
    --> ⊢ ↑n / ↑JJ - vw (Fin.ofNat JJ n) + D ↑(r n) ≤ D ↑(r (n + 1)) ∧ G ↑(r n) + 13 / ↑JJ * (4096 * 10 ^ 147 / ↑JJ * 0.1642) ≤ D ↑(r (n + 1)) + 10 ^ 43 + G ↑(r (n + 1))
    clear o i c t;simp only [vw,ce,Fin.val_ofNat,Nat.mod_eq_of_lt l,D,G,g];rw [JJ_def] at l⊢;split_ifs with h
    --> l : n + 1 ≤ 2560 * 10 ^ 50;  h : (n / (160 * 10 ^ 48) + 1) / 2 = 800  ⊢ (long)
    · rw [show r (n+1)=0 by unfold r;omega,show r n=0 by unfold r;omega,sub_self];norm_num
    --> l : n + 1 ≤ 2560 * 10 ^ 50;  h : ¬(n / (160 * 10 ^ 48) + 1) / 2 = 800  ⊢ (long)
    have e:((n+160*10^48:ℕ):ℝ)=((n/(160*10^48)+1)/2*(320*10^48)+r n:ℕ):=congrArg _ (by unfold r;/-> ⊢ n + 160 * 10 ^ 48 = (n / (160 * 10 ^ 48) + 1) / 2 * (320 * 10 ^ 48) + (min n (1599 * 160 * 10 ^ 48) + 160 * 10 ^ 48) % (320 * 10 ^ 48) -/ omega)
    obtain a|⟨a,b⟩:r (n+1)=r n+1∨r (n+1)=0∧r n=320*10^48-1:=by unfold r;/-> ⊢ (min (n + 1) (1599 * 160 * 10 ^ 48) + 160 * 10 ^ 48) % (320 * 10 ^ 48) = (min n (1599 * 160 * 10 ^ 48) + 160 * 10 ^ 48) % (320 * 10 ^ 48) + 1 ∨ (min (n + 1) (1599 * 160 * 10 ^ 48) + 160 * 10 ^ 48) % (320 * 10 ^ 48) = 0 ∧ (min n (1599 * 160 * 10 ^ 48) + 160 * 10 ^ 48) % (320 * 10 ^ 48) = 320 * 10 ^ 48 - 1 -/ omega
    all_goals generalize (n/(160*10^48)+1)/2=x at e⊢;rw [a];(try rw [b] at e⊢);push_cast at e⊢;constructor<;>linarith
  --> k : ∀ n ≤ JJ, ∑ i ∈ range n, (↑i / ↑JJ - vw (Fin.ofNat JJ i)) * P i ≤ 1e-7 * ↑JJ * P 0 + (D ↑(r n) + 10 ^ 43) * P n + G ↑(r n) * (P (n + 1) - P n)
  have k:=k _ le_rfl;rw [sum_range] at k;simp only [Fin.ofNat_val_eq_self,sub_mul (_/_),sum_sub_distrib] at k;have:=p.trans (m JJ.zero_le);have:=(o JJ).1
  --> k : ∑ x, ↑↑x / ↑JJ * P ↑x - ∑ x, vw x * P ↑x ≤ 1e-7 * ↑JJ * P 0 + (D ↑(r JJ) + 10 ^ 43) * P JJ + G ↑(r JJ) * (P (JJ + 1) - P JJ)
  --> this✝ : 0 ≤ P JJ;  this : 0 ≤ G ↑(r JJ)
  rw [ηj,E_atm (by pos),E_atm (by pos),←mul_sum,←mul_sum,sub_le_comm,←mul_sub];simp only [id];grw [k,t];clear k t c o this;generalize P JJ=x at *;norm_num [D,G,g,r,JJ_def];linarith
lemma Ach.mid {b} (h:Ach (fun _=>(JJ:ℝ)⁻¹) vw b) : Ach (fun _:Fin JJ=>(JJ:ℝ)⁻¹) (·/JJ) ((1-1e-12)*b) := h.mono fun n h=>by
  --> ⊢ (1 - 1e-12) * b ≤ (un n (fun x => (↑JJ)⁻¹) fun x => ↑↑x / ↑JJ) / ↑n
  have J:=JJ_def;let ρ (j:Fin JJ):Fin JJ:=⟨if κu j=0∨κu j=800 then j else 640*10^48*κu j-1-j,by unfold ce;/-> J : JJ = 2560 * 10 ^ 50;  j : Fin JJ  ⊢ (if (↑j / (160 * 10 ^ 48) + 1) / 2 = 0 ∨ (↑j / (160 * 10 ^ 48) + 1) / 2 = 800 then ↑j else 640 * 10 ^ 48 * ((↑j / (160 * 10 ^ 48) + 1) / 2) - 1 - ↑j) < JJ -/ split_ifs<;>omega⟩
  --> J : JJ = 2560 * 10 ^ 50
  have i:ρ.Injective:=fun a b=>by simp only [ρ,Fin.ext_iff];/-> h✝ : Ach (fun x => (↑JJ)⁻¹) vw b✝;  h : b✝ ≤ un n (fun x => (↑JJ)⁻¹) vw / ↑n;  a b : Fin JJ  ⊢ ((if (ce a + 1) / 2 = 0 ∨ (ce a + 1) / 2 = 800 then ↑a else 640 * 10 ^ 48 * ((ce a + 1) / 2) - 1 - ↑a) = if (ce b + 1) / 2 = 0 ∨ (ce b + 1) / 2 = 800 then ↑b else 640 * 10 ^ 48 * ((ce b + 1) / 2) - 1 - ↑b) → ↑a = ↑b -/ split_ifs<;>unfold ce at *<;>omega
  have l j:(1-1e-12)*vw j≤(j/JJ+ρ j/JJ)/2:=by
    have a:(0:ℝ)≤ j/JJ:=by pos
    unfold vw;split_ifs with h;simp only [ρ,h,or_true,if_true];/-> h : (ce j + 1) / 2 = 800  ⊢ (1 - 1e-12) * (↑↑j / ↑JJ) ≤ (↑↑j / ↑JJ + ↑↑j / ↑JJ) / 2 -/ linarith
    --> h : ¬(ce j + 1) / 2 = 800
    --> ⊢ (1 - 1e-12) * (↑((ce j + 1) / 2) / 800) ≤ (↑↑j / ↑JJ + ↑↑(ρ j) / ↑JJ) / 2
    grw [←add_div,←Nat.cast_add,←show (640*10^48-1)*κu j≤ j+(ρ j).1 by simp only [ρ];split_ifs<;>unfold ce at *<;>omega];generalize κu j=x;rw [J];push_cast;/-> x : ℕ  ⊢ (1 - 1e-12) * (↑x / 800) ≤ 639999999999999999999999999999999999999999999999999 * ↑x / 256000000000000000000000000000000000000000000000000000 / 2 -/ linarith [x.cast_nonneg (α:=ℝ)]
  let w (j:Fin JJ):ℝ:=j/JJ;have t:=(WG_lip (Fin n) (w:=w) fun j=>div_le_one_of_le₀ (by simp) (by pos)).t;have s:=(WG_lip (Fin n) (w:=w∘ρ) fun j=>div_le_one_of_le₀ (by simp) (by pos)).t
  --> t : Tame (WG (Fin n) w);  s : Tame (WG (Fin n) (w ∘ ρ))
  have a:un n (fun _=>(JJ:ℝ)⁻¹) (w∘ρ)≤ un n (fun _=>(JJ:ℝ)⁻¹) w:=Po_le (by pos) (by pos) (Prod.map id ρ) (.prodMap (fun _ _=>id) i) (fun _=>le_rfl) s t (WG_map (fun _=>.refl _) ρ w)
  --> a : un n (fun x => (↑JJ)⁻¹) (w ∘ ρ) ≤ un n (fun x => (↑JJ)⁻¹) w
  grw [h,mul_div];gcongr;have:=(WG_lip (Fin n) vw1).t
  --> this : Tame (WG (Fin n) vw)
  --> ⊢ (1 - 1e-12) * un n (fun x => (↑JJ)⁻¹) vw ≤ un n (fun x => (↑JJ)⁻¹) fun x => ↑↑x / ↑JJ
  grw [un,←E_mul,E_mono _ (g:=fun g=>(WG _ w g+WG _ (w∘ρ) g)/2) (fun g=>?_) (.mul (.const _) this) (.mul (t.add s) (.const _)),E_div,E_add];unfold un at *;linarith
  --> g : Multiset ((Fin 3 → Fin n) × Fin JJ)
  --> ⊢ (1 - 1e-12) * WG (Fin n) vw g ≤ (WG (Fin n) w g + WG (Fin n) (w ∘ ρ) g) / 2
  obtain ⟨M,m,e⟩:=ex_W tc (vw ·.2) g;unfold WG;grw [e,←m.le,←m.le,mul_sum,←sum_add_distrib,sum_div];sm a;/-> M : Finset ((Fin 3 → Fin n) × Fin JJ);  m : Ok tc g M;  e : W tc (fun x => vw x.2) g = ∑ a ∈ M, vw a.2;  a : (Fin 3 → Fin n) × Fin JJ;  x✝ : a ∈ M  ⊢ (1 - 1e-12) * vw a.2 ≤ (w a.2 + (w ∘ ρ) a.2) / 2 -/ apply l
lemma ew_le (c:Close La) (k) : ew k-1e-20≤ E ηj fun j=>vw j*(la j/(lz k+la j)) := by
  change (20*log (1+_/lz k)-La.E fun l=>log (1+lz l/lz k))/_-_*(_/(lz k+_)+1/(lz k+1))-_≤_;have p:=lz1 k;generalize lz k=z at *
  --> z : ℝ;  p : 1 ≤ z
  --> ⊢ (20 * log (1 + exp 12.52069 / z) - La.E fun l => log (1 + lz l / z)) / 12.52069 - 263e-8 * (exp 12.52069 / (z + exp 12.52069) + 1 / (z + 1)) - 1e-20 ≤ E ηj fun j => vw j * (↑(la j) / (z + ↑(la j)))
  have r:=riemann (F:=fun u=>u*log (1+exp u/z)) (f:=fun u=>log (1+exp u/z)+u*(exp u/(z+exp u))) (by intro;dv;fr) fun a b i j k=>
    mvt (f:=fun u=>log (1+exp u/z)+u*(exp u/(z+exp u))) (g:=fun u=>exp u/(z+exp u)*(2+u*(z/(z+exp u)))) fun u m=>⟨by dv;fr,by
      --> a b : ℝ;  i : 0 ≤ a;  j : a ≤ b;  k : b ≤ 12.52069;  u : ℝ;  m : u ∈ Set.uIcc a b
      --> ⊢ |exp u / (z + exp u) * (2 + u * (z / (z + exp u)))| ≤ 1e14
      obtain ⟨m,n⟩:=Set.uIcc_of_le j▸m;have:=i.trans m;grw [abs_of_pos (by pos),div_le_one_of_le₀ (by simp;pos) (by pos),div_le_one_of_le₀ (by simp;pos) (by pos)];/-> m : a ≤ u;  n : u ≤ b;  this : 0 ≤ u  ⊢ 1 * (2 + u * 1) ≤ 1e14 -/ linarith⟩
  --> r : |(E ηj fun x => log (1 + exp (uj x) / z) + uj x * (exp (uj x) / (z + exp (uj x)))) - 20 / 12.52069 * (12.52069 * log (1 + exp 12.52069 / z) - 0 * log (1 + exp 0 / z))| ≤ 1e-35
  have e j:(la j:ℝ)=exp (uj j):=by rw [la,NNReal.coe_add,ly_eq (by pos)];simp
  have c:=(c.lg (a:=z⁻¹) (by pos)).trans (c:=16e-24) (by grw [←p];simp);simp (disch:=positivity) only [E_lsub,E_lat,η0,E_push,lp_eq,ly_eq,add_sub_cancel,inv_mul_eq_div] at c
  --> c : |(E ηj fun x => log (1 + exp (uj x) / z)) - La.E fun x => log (1 + lz x / z)| ≤ 16e-24
  rw [E_add,show E ηj (fun j=>uj j*_)=12.52069*E ηj fun j=>j/JJ*(la j/(z+la j)) by ec j;rw [e,uj];ring] at r
  --> r : |((E ηj fun x => log (1 + exp (uj x) / z)) + 12.52069 * E ηj fun j => ↑↑j / ↑JJ * (↑(la j) / (z + ↑(la j)))) - …| ≤ 1e-35
  have:=saw (fun j=>exp (12.52069/JJ*j)/(z+exp (12.52069/JJ*j))) (by pos) fun a b _=>by dsimp;rw [div_le_div_iff₀ (by pos) (by pos),mul_add,mul_add,mul_comm (exp _) (exp _)];/-> a b : ℕ;  x✝ : a ≤ b  ⊢ exp (12.52069 / ↑JJ * ↑a) * z + exp (12.52069 / ↑JJ * ↑b) * exp (12.52069 / ↑JJ * ↑a) ≤ exp (12.52069 / ↑JJ * ↑b) * z + exp (12.52069 / ↑JJ * ↑b) * exp (12.52069 / ↑JJ * ↑a) -/ gcongr
  have q (n:ℕ):exp (12.52069/JJ*(n+1:ℕ))=exp (12.52069/JJ*n)*(1+(exp (12.52069/JJ)-1)):=by simp [mul_add,Real.exp_add]
  have a:0≤ exp (12.52069/JJ)-1:=by simp;/-> ⊢ 0 ≤ 12.52069 / ↑JJ -/ pos
  have b:exp (12.52069/JJ)-1≤13/JJ:=by grw [Real.exp_bound_div_one_sub_of_interval]<;>norm_num [JJ_def]
  generalize exp _-1=d at q a b
  --> d : ℝ;  q : ∀ (n : ℕ), exp (12.52069 / ↑JJ * ↑(n + 1)) = exp (12.52069 / ↑JJ * ↑n) * (1 + d)
  --> a : 0 ≤ d;  b : d ≤ 13 / ↑JJ
  have s {x} (p:0< x):x*(1+d)/(z+x*(1+d))-x/(z+x)=d*z*x/(z+x)/(z+x*(1+d)):=by fr
  replace this:=this (fun n=>by grw [q (n+1),s (by pos),q,s (by pos),←b];field_simp;rw [←sub_nonneg];ring_nf;pos) (by grw [q,s (by pos),←b];field_simp;rw [←sub_nonneg];ring_nf;/-> ⊢ 0 ≤ d * exp (↑JJ * (↑JJ)⁻¹ * (1252069 / 100000)) + d ^ 2 * exp (↑JJ * (↑JJ)⁻¹ * (1252069 / 100000)) -/ pos)
  --> this : (E ηj fun j => ↑↑j / ↑JJ * (exp (12.52069 / ↑JJ * ↑↑j) / (z + exp (12.52069 / ↑JJ * ↑↑j)))) - 263e-8 * (exp (12.52069 / ↑JJ * ↑JJ) / (z + exp (12.52069 / ↑JJ * ↑JJ)) + exp (12.52069 / ↑JJ * ↑0) / (z + exp (12.52069 / ↑JJ * ↑0))) ≤ E ηj fun j => vw j * (exp (12.52069 / ↑JJ * ↑↑j) / (z + exp (12.52069 / ↑JJ * ↑↑j)))
  rw [div_mul_cancel₀ _ (NeZero.ne _)] at this;simp only [←e] at this;norm_num [abs_le] at this r c⊢;linarith
theorem upper (F:Facts) : value≤20-20*(0.854296016) := by
  obtain ⟨μ,i,e,s,en⟩:=scalar F;have:=i.s.good;let S:=Cf.S ⟨μ,i,e⟩;have q:=quad F;have m:=(masses F).2
  --> μ : Law ℝ≥0;  i : Int0 μ;  e : Eqv μ (Ed1 η0 (T μ));  s : Sl (T μ - Ld.l) (fun x => 1) 18e-10
  --> en : ∀ ε > 0, ∃ G, (E (Pr k0 (indep μ) G) fun p => dl p.1 p.2) < ε;  this : Good μ;  q : Qd
  --> m : ms Ld.l = 1
  obtain ⟨w,w0,G,H,l,h⟩:=achieve S μ (η:=27e-17) (η':=271e-18) (fun ν a f=>by
    --> ν : Law P2;  a : S.Adm ν;  f : Eqv ν (Ed S.κ (T ν) (T ν))  ⊢ Be S.κ ν ≤ 27e-17
    have:=a.1.b;obtain ⟨D,_,r⟩:=a.1.T.rep;exact slice F ⟨i,fun f t=>(S.e f t).symm,a.1,f,r⟩ s) (by norm_num) en 50
  --> w : ℕ;  w0 : w > 0;  G H : ℕ;  l : G + 50 < H
  obtain ⟨B,h,b⟩:=(h.and (eventually_ge_atTop (10^18))).exists;let Z:Cg:=⟨⟨μ,i,e⟩,w,G,H,B,by omega⟩
  --> B : ℕ;  b : 10 ^ 18 ≤ B
  refine le_trans (Ach.upper JJ <|Ach.mid (b:=0.854296016+1e-12) <|by
    --> ⊢ Ach (fun x => (↑JJ)⁻¹) vw (0.854296016 + 1e-12)
    convert! h Z.D Z.P Z.R Z.val ⟨rfl,rfl,rfl,rfl,rfl⟩ (Z.ap b) (w:=vw) (sV:=(Cg.gg ·/800)) (θ:=37e-10) Z.sc (by pos) (by norm_num) vw1 ?_ (b:=0.854296016+1e-12) using 2
    --> x✝ : Fin JJ  ⊢ (↑JJ)⁻¹ = pmf Z.P.η (fun x => x) x✝ / 20
    · simp [pmf,ηj,atm,ind,abs_div];/-> ⊢ (↑JJ)⁻¹ = 20 / ↑JJ / 20 -/ ring
    --> ⊢ 37e-10 * (0.854296016 + 1e-12) + 20 * 37e-10 ^ 2 + 271e-18 ≤ 37e-10 * Z.P.score Z.R Cg.sE fun x => ↑(Cg.gg x) / 800
    clear h;change Sl (T Z.μ-_) _ _ at s;clear_value Z;obtain ⟨K,⟨C,G⟩,v,-⟩:=F.2.2.2.2.2.2.2.2.2.2.2.2.2.2.2.2.2.2.2.2.2.2;have r:=chain q K s C G
    --> l : G✝ + 50 < H;  s : Sl (T Z.μ - Ld.l) (fun x => 1) 18e-10
    --> K : ∀ k < 518, ∀ e < 2, ∀ o < 2, ∀ u < 5200, sg o * (cx u ^ e * Numerics.ex (Numerics.sn k) (cx u) * cf e o (Numerics.sn k * cx u)) ≤ sg o * (↑(ck e o (Numerics.ky k) u) * cw e k)
    --> C : ∀ n < 37, ∀ o < 2, c0 n o 0 ≤ 1.1
    --> G : ∀ m < 801, ∀ n < 36, ∀ o < 2, o = 1 ∧ c0 (n + 1) o m ≤ 0 ∨ 0 ≤ go n o m 518
    --> v : 0.854296283 ≤ ∑ x ∈ range (Numerics.ln 2), |Numerics.lw 2 x| * ∑ y ∈ range (Numerics.ln 2), |Numerics.lw 2 y| * ∑ z ∈ range (Numerics.ln 2), |Numerics.lw 2 z| * ew (Numerics.cu x + Numerics.cu y + Numerics.cu z) + (3 * ∑ m ∈ range 800, c0 35 1 (m + 1) + Numerics.lk 35 1 - 2 * Numerics.lk 36 0) / 800
    --> r : ∀ n < 37, ∀ o < 2, Rl (sg o) (Z.W n) (Aq n o)
    have a1:∑m∈range 800,c0 35 1 (m+1)≤∑m∈range 800,E (Tl (m+1) (Z.AA 34)) fun y=>1/(1+y):=by
      sm m;have:=r 35 (by simp) 1 (by simp) (m+1) 0;norm_num [Aq_c,sg,Cg.W] at this;/-> m : ℕ;  x✝ : m ∈ range 800;  this : c0 35 1 (m + 1) ≤ Ca (Tl (m + 1) (Z.AA 34)) 0  ⊢ c0 35 1 (m + 1) ≤ E (Tl (m + 1) (Z.AA 34)) fun y => 1 / (1 + ↑y) -/ simpa [Ca] using this
    have a2 n o (l:n<37) (i:o<2):sg o*∑m∈range 1600,Lk (n%2) (m+1) (Z.W n)≤ sg o*Numerics.lk n o:=by
      rw [Numerics.lk,mul_sum,mul_sum];sm m;have p:=pdW q K C l (r n l) i (m+1) (Tl (801-(m+1)) (Aq n o)) 0 1
      --> m : ℕ;  x✝ : m ∈ range 1600
      --> p : (E (Λ 0) fun k => sg o * L2 (Tl (801 - (m + 1)) (Aq n o)) ↑k * (Lp (Em (n % 2) (m + 1) (Z.W n)) (sn ↑k) ^ 1 - cN n o (m + 1) ↑k ^ 1)) ≤ 2e-27 * ms (Tl (801 - (m + 1)) (Aq n o)) * (25 * 274e3 ^ (n % 2)) ^ 1
      --> ⊢ sg o * Lk (n % 2) (m + 1) (Z.W n) ≤ sg o * (∑ k ∈ range 518, Numerics.wn k * (cL n o (801 - (m + 1)) k * cN n o (m + 1) k) + sg o * 1e-10)
      have a:=ms_Aq C l i (801-(m+1));have b:=ms_Em (A:=Z.W n) (le_trans (by simpa [sg,←Aq_c] using r n l 0 two_pos 0 0) (C n l 0 two_pos)) (n%2) (m+1)
      --> a : ms (Tl (801 - (m + 1)) (Aq n o)) ≤ 4e6
      --> b : ms (Em (n % 2) (m + 1) (Z.W n)) ≤ 25 * 274e3 ^ (n % 2)
      have d:(274e3:ℝ)^(n%2)≤274e3:=by obtain e|e:=n.mod_two_eq_zero_or_one<;>norm_num [e]
      trans sg o*Ca (conv (Em (n%2) (m+1) (Z.W n)) (Tl (801-(m+1)) (Aq n o))) 0
      --> ⊢ sg o * Lk (n % 2) (m + 1) (Z.W n) ≤ sg o * Ca (conv (Em (n % 2) (m + 1) (Z.W n)) (Tl (801 - (m + 1)) (Aq n o))) 0
      · ev [Lk,Ca,conv,Em,NNReal.coe_zero,NNReal.coe_add,add_zero,←add_assoc,add_right_comm _ (mg ..).toReal];simp only [←E_mul ηj,←E_mul (Z.W n)]
        refine E_mono _ fun j=>E_mono _ fun y=>E_mono _ fun z=>?_;simp only [mul_left_comm (sg o)];/-> j : Fin JJ;  y z : YY  ⊢ ↑(la j) ^ (n % 2) * ↑(st (th (n % 2) (m + 1) (1599 - ce j)) (y.2 + z.2)) / (1 + ↑y.1) / (1 + ↑z.1) * (sg o * E (Tl (801 - (m + 1)) (Z.W n)) fun y_1 => 1 / (1 + ↑y_1 + ↑(mg (la j) y.1 z.1))) ≤ ↑(la j) ^ (n % 2) * ↑(st (th (n % 2) (m + 1) (1599 - ce j)) (y.2 + z.2)) / (1 + ↑y.1) / (1 + ↑z.1) * (sg o * E (Tl (801 - (m + 1)) (Aq n o)) fun y_1 => 1 / (1 + ↑y_1 + ↑(mg (la j) y.1 z.1))) -/ exact mul_le_mul_of_nonneg_left (r n l o i _ _ ((mg_le ..).trans (la_le j))) (by pos)
      --> ⊢ sg o * Ca (conv (Em (n % 2) (m + 1) (Z.W n)) (Tl (801 - (m + 1)) (Aq n o))) 0 ≤ …
      simp only [←Aq_L];generalize e:Tl _ _=π,f:Em _ _ _=u at *;have:Good π:=e▸inferInstance;have:Good u:=f▸inferInstance;have:0≤ ms π:=E_pos _ (by simp)
      --> π u : Law ℝ≥0;  e : Tl (801 - (m + 1)) (Aq n o) = π;  f : Em (n % 2) (m + 1) (Z.W n) = u
      --> p : (E (Λ 0) fun k => sg o * L2 π ↑k * (Lp u (sn ↑k) ^ 1 - cN n o (m + 1) ↑k ^ 1)) ≤ 2e-27 * ms π * (25 * 274e3 ^ (n % 2)) ^ 1
      --> a : ms π ≤ 4e6;  b : ms u ≤ 25 * 274e3 ^ (n % 2)
      --> ⊢ sg o * Ca (conv u π) 0 ≤ sg o * (∑ x ∈ range 518, Numerics.wn x * (L2 π x * cN n o (m + 1) x) + sg o * 1e-10)
      have c:=q.lam (sg1 i) (conv u π) 0;grw [show ms (conv u π)=_ from ms_prd ..,b,a,d] at c;grw [d,a] at p
      --> p : … ≤ 2e-27 * 4e6 * (25 * 274e3) ^ 1
      --> c : |(sg o * E (Λ 0) fun x => L2 (conv u π) ↑x) - sg o * Ca (conv u π) 0| ≤ 25 * 274e3 * 4e6 * 1e-27
      have e k:L2 (conv u π) k=L2 π k*Lp u (sn k):=by rw [←E_mul];ev [L2,conv];ec x y;simp [←Real.exp_add];/-> x y : ℝ≥0  ⊢ -(sn k * (1 + (↑x + ↑y))) = -(sn k * (1 + ↑y)) + -(sn k * ↑x) -/ ring
      rw [show ∑k∈_,_=E (Λ 0) fun k=>L2 π k*cN n o (m+1) k by simp [E_Λ 0 fun k=>L2 π k*cN n o (m+1) k,ex];rfl];simp only [e,pow_one,mul_sub,mul_assoc (sg o),E_sub,E_mul] at p c;/-> p : ((sg o * E (Λ 0) fun x => L2 π ↑x * Lp u (sn ↑x)) - sg o * E (Λ 0) fun x => L2 π ↑x * cN n o (m + 1) ↑x) ≤ 2e-27 * 4e6 * (25 * 274e3);  c : |(sg o * E (Λ 0) fun x => L2 π ↑x * Lp u (sn ↑x)) - sg o * Ca (conv u π) 0| ≤ 25 * 274e3 * 4e6 * 1e-27  ⊢ sg o * Ca (conv u π) 0 ≤ sg o * ((E (Λ 0) fun k => L2 π ↑k * cN n o (m + 1) ↑k) + sg o * 1e-10) -/ linarith [abs_le.1 c,show sg o^2=1 by rw [←sq_abs,sg1 i,one_pow]]
    have a3:(Ld.E fun x=>Ld.E fun y=>Ld.E fun z=>ew (x+y+z))-109e-9≤ E4 (T Z.μ) fun j y z x=>vw j*(la j/pz (la j) (y,z,x)):=by
      have k:E ηj vw≤20:=ms_ηj▸E_mono _ vw1
      trans E ηj fun j=>vw j*(tri (PF (la j)) Ld.l Ld.l Ld.l-54e-10);swap
      --> ⊢ (E ηj fun j => vw j * (tri (PF (la j)) Ld.l Ld.l Ld.l - 54e-10)) ≤ …
      · refine E_mono _ (fun j=>?_) (.finite _) (.finite _);have:0≤ vw j:=(by unfold vw;pos);grw [pf_le s m,tri];lin [];/-> j : Fin JJ  ⊢ (vw j * E (T Z.μ) fun x => E (T Z.μ) fun y => E (T Z.μ) fun z => PF (la j) x y z) ≤ vw j * E (T Z.μ) fun x => E (T Z.μ) fun x_1 => E (T Z.μ) fun x_2 => ↑(la j) / pz (la j) (x, x_1, x_2) -/ rfl
      --> ⊢ … ≤ E ηj fun j => vw j * (tri (PF (la j)) Ld.l Ld.l Ld.l - 54e-10)
      simp only [mul_sub,E_sub,E_mulr];grw [k,←show (Ld.E fun x=>Ld.E fun y=>Ld.E fun z=>ew (x+y+z)-1e-20)≤ E ηj _ from ?_]
      --> ⊢ … ≤ (Ld.E fun x => Ld.E fun y => Ld.E fun z => ew (x + y + z) - 1e-20) - 20 * 54e-10
      · rw [ms,E_lat] at m;simp only [Lat.E,mul_sub,sum_sub_distrib,←sum_mul,show ∑i∈range Ld.n,|Ld.p i|=1 by simpa [Lat.E] using m];/-> m : (Ld.E fun x => 1) = 1  ⊢ (long) -/ linarith
      --> ⊢ (Ld.E fun x => Ld.E fun y => Ld.E fun z => ew (x + y + z) - 1e-20) ≤ E ηj fun x => vw x * tri (PF (la x)) Ld.l Ld.l Ld.l
      unfold tri PF pz;merge;simp (disch:=tame) only [E_comm ηj Ld.l];simp only [E_lat,lp_eq,add_sub_cancel,←lz_add,Lat.E];gcongr;/-> a✝² : x✝¹ ∈ range (Numerics.ln 2);  a✝¹ : x✝ ∈ range (Numerics.ln 2);  x : ℕ;  a✝ : x ∈ range (Numerics.ln 2)  ⊢ ew (Numerics.cu x✝¹ + Numerics.cu x✝ + Numerics.cu x) - 1e-20 ≤ E ηj fun x_1 => vw x_1 * (↑(la x_1) / (lz (Numerics.cu x✝¹ + Numerics.cu x✝ + Numerics.cu x) + ↑(la x_1))) -/ exact ew_le (close F) _
    have a4:=a2 35 1;have a5:=a2 36 0;norm_num [sg,Cg.W] at a4 a5;grw [←Cg.score,←a3];unfold Lat.E;linarith) (by norm_num)
end A
end

end

section -- A.MainU

theorem main : Facts → Upper (2.91407968) :=
  fun F=>(A.upper F).trans (by norm_num)

end
```
